# LiBHO⁺: spin 3: bounds proved in Lean

## Problem

I want rigorous lower and upper bounds on the lowest energy, in hartree, of the ion LiBHO⁺ (SMILES [Li][O][BH+]), among states with a total spin of at least 3. The Hamiltonian is the nonrelativistic Coulomb one, with fixed point nuclei, and the energy includes their repulsion. The Lean file below gives their positions in bohr.

## Result

The exact value is between -107.407899 and -107.013546. The bounds differ by 0.37% of the size of the lower one.

## The claim in Lean 4

```lean
import Mathlib

open MeasureTheory

abbrev Space := EuclideanSpace ℝ (Fin 3)

/-- `N` quantum particles: their masses, their potential energy, and a condition on their wave function. -/
structure Particles (N : ℕ) where
  mass : Fin N → ℝ
  potential : (Fin N → Space) → ℝ
  Allowed : ((Fin N → Space) → ℝ) → Prop

def Particles.IsState {N : ℕ} (S : Particles N) (ψ : (Fin N → Space) → ℝ) : Prop :=
  ContDiff ℝ (⊤ : ℕ∞) ψ ∧ HasCompactSupport ψ ∧ S.Allowed ψ ∧ ∫ x, ψ x ^ 2 = 1

noncomputable def kinetic {N : ℕ} (mass : Fin N → ℝ) (ψ : (Fin N → Space) → ℝ)
    (x : Fin N → Space) : ℝ :=
  ∑ i, ∑ k, fderiv ℝ ψ x (Pi.single i (EuclideanSpace.single k 1)) ^ 2 / (2 * mass i)

noncomputable def Particles.energy {N : ℕ} (S : Particles N) (ψ : (Fin N → Space) → ℝ) : ℝ :=
  ∫ x, (kinetic S.mass ψ x + S.potential x * ψ x ^ 2)

noncomputable def Particles.groundEnergy {N : ℕ} (S : Particles N) : ℝ :=
  sInf (S.energy '' {ψ | S.IsState ψ})

/-- The Pauli principle for electrons, of which the first `up` have spin up and the rest spin down. -/
def Pauli {N : ℕ} (up : ℕ) (ψ : (Fin N → Space) → ℝ) : Prop :=
  ∀ i j : Fin N, i ≠ j → (i.val < up ↔ j.val < up) → ∀ x, ψ (x ∘ Equiv.swap i j) = -ψ x

/-- The Coulomb energy of electrons at `x`, among nuclei given as (charge, position). -/
noncomputable def coulomb {N : ℕ} (nuclei : List (ℝ × Space)) (x : Fin N → Space) : ℝ :=
  ∑ i, ((∑ j ∈ Finset.Iio i, 1 / ‖x i - x j‖) - (nuclei.map fun n => n.1 / ‖x i - n.2‖).sum)

/-- The Coulomb repulsion of the nuclei, with each pair counted once. -/
noncomputable def nuclearRepulsion : List (ℝ × Space) → ℝ
  | [] => 0
  | n :: rest => (rest.map fun m => n.1 * m.1 / ‖n.2 - m.2‖).sum + nuclearRepulsion rest

/-- `N` electrons, `up` of them with spin up, among fixed nuclei. -/
noncomputable def molecule (N up : ℕ) (nuclei : List (ℝ × Space)) : Particles N where
  mass _ := 1
  potential x := coulomb nuclei x + nuclearRepulsion nuclei
  Allowed := Pauli up

/-- The same particles, with a further condition on their wave function. -/
def Particles.restrict {N : ℕ} (S : Particles N) (P : ((Fin N → Space) → ℝ) → Prop) : Particles N :=
  { S with Allowed := fun ψ => S.Allowed ψ ∧ P ψ }

/-- The same particles, with `V` added to their potential energy. -/
def Particles.perturb {N : ℕ} (S : Particles N) (V : (Fin N → Space) → ℝ) : Particles N :=
  { S with potential := fun x => S.potential x + V x }

/-- The energy levels, by the min-max principle. They are counted from 0, with multiplicity. -/
noncomputable def Particles.level {N : ℕ} (S : Particles N) (k : ℕ) : ℝ :=
  sInf {E | ∃ ψ : Fin (k + 1) → (Fin N → Space) → ℝ, ∀ c : Fin (k + 1) → ℝ, ∑ a, c a ^ 2 = 1 →
    S.IsState (∑ a, c a • ψ a) ∧ S.energy (∑ a, c a • ψ a) ≤ E}

noncomputable def mean {N : ℕ} (f ψ : (Fin N → Space) → ℝ) : ℝ :=
  ∫ x, f x * ψ x ^ 2

/-- The value of `A` in the ground state, or its least value if there are several: the lower limit of
`A ψ` as the energy of `ψ` tends to the lowest. -/
noncomputable def Particles.groundValue {N : ℕ} (S : Particles N) (A : ((Fin N → Space) → ℝ) → ℝ) : ℝ :=
  sSup {a | ∃ ε > 0, ∀ ψ, S.IsState ψ → S.energy ψ ≤ S.groundEnergy + ε → a ≤ A ψ}

noncomputable def nuclei : List (ℝ × Space) :=
  [(3, !₂[0, 0, -3.776]), (8, !₂[0, 0, -0.335]), (5, !₂[0, 0, 1.964]),
   (1, !₂[0, 0, 4.188])]

noncomputable def quantity : ℝ :=
  (molecule 16 11 nuclei).groundEnergy

def Claim (bound : ℝ) : Prop :=
  bound ≤ quantity
```

## Numerical facts

These assertions were checked in ball arithmetic. The proof assumes them, as the proposition `Facts` about exact real numbers, with their definitions in the namespace `Numerics`. A body of `...` stands for an array in the certificate.

```python
# Coefficient k of a polynomial of degree n that lies below a function on the cell from r to R.
# d is the function's kth derivative in x^2 at x = r, and low bounds that derivative for all x >= r.
def qm_cell(n: Nat, r: Real, R: Real, k: Nat, d: Real, low: Real) -> Real:
    return (d if k < n else low) * (R**2 - r**2)**k / factorial(k) if r < R else (low if k == 0 else 0)

def qm_below_gaussian(c: Real, a: Real, n: Nat, r: Real, R: Real, k: Nat) -> Real:
    d = c * (-a)**k * exp(-a * r**2)
    return qm_cell(n, r, R, k, d, min(0, d))

def qm_below_shell(c: Real, a: Real, n: Nat, r: Real, R: Real, k: Nat) -> Real:
    d = c / a * (-a)**k * exp(-a * r**2)
    return qm_cell(n, r, R, k, d * (a * r**2 - k), -abs(d) * (a * r**2 + k + 1))

def qm_below_soft(c: Real, mu: Real, n: Nat, r: Real, R: Real, k: Nat) -> Real:
    d = c * (2 * mu / sqrt(pi)) * (-mu**2)**k * boys(k, mu**2 * r**2)
    return qm_cell(n, r, R, k, d, min(0, d))

def qm_below_power(c: Real, p: Nat, n: Nat, r: Real, R: Real, k: Nat) -> Real:
    d = c * prod(-(p / 2) - i for i in range(k)) / r**(p + 2 * k)
    return qm_cell(n, r, R, k, d, min(0, d))

def qm_below_poles(y: Real, z: Real, n: Nat, r: Real, R: Real, k: Nat) -> Real:
    return (qm_below_power(y, 2, n, r, R, k) + qm_below_power(z, 1, n, r, R, k) if 0 < r
        else 0 if k != 0 else y / R**2 + z / R if 0 < R and 0 <= 2 * y + z * R else -z**2 / (4 * y))

@table(48)
def ax_fac(n: Nat) -> Real:
    return factorial(n)

@table(24, 12, 12, 12)
def ax_cf(M: Nat, n: Nat, l: Nat, j: Nat) -> Real:
    return choose(n + M, j) * choose(n, j) * factorial(j) * factorial(n + M - j + l)

def ax_term(M: Nat, n: Nat, l: Nat, p: Real, s: Real, t: Real, e: Real, g: Real) -> Real:
    D = t + g * s
    w = g / D
    v = exp(e * w) / (D * sqrt(D))
    return v if M + n + l == 0 else (v * w ** M * ax_fac(M) if n + l == 0 else
        v * w ** M * ((p + g) / D) ** l / (p + g) ** n * sum(ax_cf(M, n, l, j) * (g * w) ** (n - j) for j in range(n + 1)))

ax_pi3 = pi ** 3
ax_pi32 = pi * sqrt(pi)

# The integral of s^n exp(-a |x - A|^2 - b |x - B|^2).
def ax_ov(n: Nat, a: Real, A: Real, b: Real, B: Real) -> Real:
    p = a + b
    d = A - B
    return exp(-(a * b / p * (d * d))) * ax_pi32 / (p * sqrt(p)) * (1 if n == 0 else ax_fac(n) / p ** n)

# <(T + k) chi(a, A) | s^n chi(b, B)> and <(T + k) chi | (T + k) chi>, for angular momentum m.
def rg_k1(k: Real, m: Nat, n: Nat, a: Real, A: Real, b: Real, B: Real) -> Real:
    return ax_ov(m + n, a, A, b, B) * (a * (2 * real(m) + 3) + k - 2 * a ** 2 * ((real(m) + n + 3 / 2) / (a + b) + (b * (A - B) / (a + b)) ** 2))

def rg_k2(k: Real, m: Nat, a: Real, A: Real, b: Real, B: Real) -> Real:
    w = a * b / (a + b)
    u = w * (A - B) ** 2
    l = 2 * real(m) + 3
    return ax_ov(m, a, A, b, B) * (w ** 2 * (l * (l + 2) - 4 * (l + 2) * u + 4 * u ** 2) + 2 * k * w * (l - 2 * u) + k ** 2)

def rg_sm(m: Nat, p: Real, g: Real) -> Real:
    return (g / (p + g)) ** (m + 1) * sqrt(g / (p + g))

# Sums of Gaussians. 0 to 3: above 1/r, for the nuclei. 4: below 1/r. 5: above 1/r.
# 6: the inverse of the short-range repulsion. 7: the long-range repulsion.
def kn(j: Nat) -> Nat: ...
def kc(j: Nat, k: Nat) -> Real: ...
def kg0(j: Nat, k: Nat) -> Real: ...
def ky(j: Nat) -> Real: ...
def kw0() -> Real: ...
@table(8, 48)
def kg(j: Nat, k: Nat) -> Real:
    return abs(kg0(j, k))

def pt_sign(j: Nat) -> Real:
    return -1 if j == 4 else 1

def pt_P(j: Nat, r: Real, R: Real, k: Nat) -> Real:
    return qm_below_poles(ky(j), -pt_sign(j), 6, r, R, k) + sum(qm_below_gaussian(pt_sign(j) * kc(j, i), kg(j, i), 6, r, R, k) for i in range(kn(j)))

def pt_mesh(i: Nat) -> Real:
    return 0 if i == 0 else exp(i / 100 - 24)

assert all((ky(j) == 0 if j == 4 else 0 < ky(j)) for j in range(6))
assert all(0 <= pt_P(j, pt_mesh(i), pt_mesh(i + 1), 0) + sum(min(0, pt_P(j, pt_mesh(i), pt_mesh(i + 1), k + 1)) for k in range(6)) for j in range(6) for i in range(3300))

# A linear function below e times the sum j, at s + x, for 0 <= x <= h.
def pt_lin(j: Nat, e: Real, s: Real, h: Real, x: Real) -> Real:
    return sum(exp(-kg(j, k) * s) * (e * kc(j, k) * (1 - kg(j, k) * x) - abs(e * kc(j, k)) * (kg(j, k) * h) ** 2) for k in range(kn(j)))

def pt_r(i: Nat) -> Real:
    return exp(i / 20000 - 11)

def pt_gap(s: Real, h: Real, x: Real, v: Real) -> Real:
    u = pt_lin(6, 1, s, h, x)
    return min(u - 0.000001, v + pt_lin(7, -1, s, h, x) - kw0() - 1 / u)

def pt_cell(r: Real, R: Real) -> Real:
    h = R ** 2 - r ** 2
    return min(pt_gap(r ** 2, h, 0, 1 / r), pt_gap(r ** 2, h, h, 1 / r - h / (2 * r ** 3)))

def pt_far(j: Nat, e: Real) -> Real:
    return sum(e * kc(j, k) if kg(j, k) == 0 else min(0, e * kc(j, k) * exp(-kg(j, k) * pt_r(400000) ** 2)) for k in range(kn(j)))

assert all(0 <= pt_cell(pt_r(i), pt_r(i + 1)) for i in range(400000))
assert 0 <= pt_gap(0, pt_r(0) ** 2, 0, 1 / pt_r(0)) and 0 <= pt_gap(0, pt_r(0) ** 2, pt_r(0) ** 2, 1 / pt_r(0))
assert 0.000001 <= pt_far(6, 1) and 1 / pt_far(6, 1) + kw0() <= pt_far(7, -1)
assert all(0 <= kc(7, k) and 0 < kg(7, k) for k in range(kn(7)))
assert all(max(0, pt_sign(j)) / pt_r(400000) <= pt_far(j, pt_sign(j)) for j in range(6))

def nuc_Z(a: Nat) -> Real:
    return 3 if a == 0 else 8 if a == 1 else 5 if a == 2 else real(1)
def nuc_R(a: Nat) -> Real:
    return -3.776 if a == 0 else -0.335 if a == 1 else 1.964 if a == 2 else 4.188
nuc_E = sum(nuc_Z(a) * nuc_Z(b) / abs(nuc_R(a) - nuc_R(b)) for a in range(4) for b in range(a))

# The repulsion of two Gaussian densities with the angular momenta M and -M.
def pt_eri(j: Nat, M: Nat, n: Nat, l: Nat, p: Real, P: Real, q: Real, Q: Real) -> Real:
    s = p + q
    t = p * q
    d = P - Q
    e = -(t * (d * d))
    return ax_pi3 * sum(kc(j, k) * ax_term(M, n, l, p, s, t, e, kg(j, k)) for k in range(kn(j)))

# The same, in a factor that depends only on the exponents, and the rest.
def pt_T(j: Nat, M: Nat, n: Nat, l: Nat, p: Real, q: Real, k: Nat) -> Real:
    return ax_pi3 * (kc(j, k) * ax_term(M, n, l, p, p + q, p * q, 0, kg(j, k)))
@table(8, 48)
def pt_z(j: Nat, k: Nat) -> Nat:
    return 1 if kg(j, k) == 0 else 0
@table(8, 48)
def pt_i(j: Nat, k: Nat) -> Real:
    return 1 / kg(j, k)
def pt_x(j: Nat, k: Nat, x: Real, s: Real) -> Real:
    return 1 if pt_z(j, k) == 1 else exp(x / (s + pt_i(j, k)))

# A symmetric matrix of size 2 h, folded into h rows and 2 h + 1 columns.
def tri_i(h: Nat, r: Nat, c: Nat) -> Nat:
    return r + h if c <= r + h else h - 1 - r
def tri_j(h: Nat, r: Nat, c: Nat) -> Nat:
    return c if c <= r + h else 2 * h - c
def tri_r(h: Nat, i: Nat) -> Nat:
    return i - h if h <= i else h - 1 - i
def tri_c(h: Nat, i: Nat, j: Nat) -> Nat:
    return j if h <= i else 2 * h - j

def ob_k() -> Real: ...
def ob_mu(s: Nat) -> Real: ...
def ob_M() -> Nat: ...
def ob_N() -> Nat: ...
assert 0 < ob_k() and ob_mu(1) <= ob_mu(0)
ob_th = 1 - 8 * sum(nuc_Z(a) * ky(a) for a in range(4))

# Sums of heat kernels above the free resolvent.
def nk_n(j: Nat) -> Nat: ...
def nk_c(j: Nat) -> Real: ...
def nk_d0(j: Nat, t: Nat) -> Real: ...
def nk_g0(j: Nat, t: Nat) -> Real: ...
@table(3, 16)
def nk_d(j: Nat, t: Nat) -> Real:
    return abs(nk_d0(j, t))
@table(3, 16)
def nk_g(j: Nat, t: Nat) -> Real:
    return max(nk_g0(j, t), 0.000000001)
def nk_s(i: Nat) -> Real:
    return ob_k() * (exp(i / 4000) - 1)
assert all(1 <= (nk_s(i) + ob_k()) * (abs(nk_c(j)) + sum(nk_d(j, t) * exp(-(nk_s(i + 1) / (2 * nk_g(j, t)))) for t in range(nk_n(j)))) for j in range(3) for i in range(120000))
assert all(1 <= (nk_s(120000) + ob_k()) * abs(nk_c(j)) for j in range(3))

# Primitives. Set 0 spans the orbitals, 1 is for the one-electron problem, 2 has the sources, and 3 is for the upper bound.
def pn(s: Nat, m: Nat) -> Nat: ...
def pa0(s: Nat, m: Nat, i: Nat) -> Real: ...
def pz(s: Nat, m: Nat, i: Nat) -> Real: ...
@table(4, 12, ob_N())
def pa(s: Nat, m: Nat, i: Nat) -> Real:
    return max(pa0(s, m, i), 0.000000001)

def src_C(m: Nat, k: Nat, j: Nat) -> Real: ...
def src_c(k: Nat) -> Real: ...
def src_n() -> Nat: ...
def src_r(j: Nat) -> Real:
    return sum(src_c(k) * src_C(0, k, j) for k in range(pn(2, 0)))
assert src_n() <= pn(2, 0) and all(j < src_n() or src_r(j) == 0 for j in range(pn(2, 0)))
def src_A(m: Nat, j: Nat, k: Nat) -> Real:
    return kc(7, k) * (ax_pi32 / ((pa(2, m, j) + kg(7, k)) * sqrt(pa(2, m, j) + kg(7, k))) * (kg(7, k) / (pa(2, m, j) + kg(7, k))) ** m)
def src_a(m: Nat, j: Nat, k: Nat) -> Real:
    return pa(2, m, j) * kg(7, k) / (pa(2, m, j) + kg(7, k))

# The potential, in groups: the four nuclei, a smooth part and a constant. Family 6 has the orbitals' primitives.
assert all(8 <= kn(a) for a in range(4))
def gp_n(g: Nat) -> Nat:
    return kn(g) - 8 if g < 4 else 4 * 8 + src_n() * kn(7) if g == 4 else 1
@table(7, 100)
def gp_c(g: Nat, k: Nat) -> Real:
    return 0 if gp_n(g) <= k else -nuc_Z(g) * kc(g, 8 + k) if g < 4 else (
        -nuc_Z(k // 8) * kc(k // 8, k % 8) if k < 4 * 8 else src_r((k - 4 * 8) // kn(7)) * src_A(0, (k - 4 * 8) // kn(7), (k - 4 * 8) % kn(7))) if g == 4 else 1
@table(7, 100)
def gp_a(g: Nat, k: Nat) -> Real:
    return 0 if gp_n(g) <= k else kg(g, 8 + k) if g < 4 else (
        kg(k // 8, k % 8) if k < 4 * 8 else src_a(0, (k - 4 * 8) // kn(7), (k - 4 * 8) % kn(7))) if g == 4 else 0
@table(7, 100)
def gp_z(g: Nat, k: Nat) -> Real:
    return 0 if gp_n(g) <= k else nuc_R(g) if g < 4 else (nuc_R(k // 8) if k < 4 * 8 else pz(2, 0, (k - 4 * 8) // kn(7))) if g == 4 else 0

def fm_s(g: Nat) -> Nat:
    return 0 if g == 6 else 1
def fm_j(g: Nat) -> Nat:
    return 0 if g < 4 else 1 if g == 4 else 2
@table(7, ob_M(), ob_N(), 72)
def fm_A(g: Nat, m: Nat, a: Nat, k: Nat) -> Real:
    return gp_c(g, k) * exp(-(gp_a(g, k) * pa(fm_s(g), m, a) / (gp_a(g, k) + pa(fm_s(g), m, a)) * ((gp_z(g, k) - pz(fm_s(g), m, a)) * (gp_z(g, k) - pz(fm_s(g), m, a)))))
@table(7, ob_M(), ob_N(), 72)
def fm_p(g: Nat, m: Nat, a: Nat, k: Nat) -> Real:
    return gp_a(g, k) + pa(fm_s(g), m, a)
@table(7, ob_M(), ob_N(), 72)
def fm_z(g: Nat, m: Nat, a: Nat, k: Nat) -> Real:
    return (gp_a(g, k) * gp_z(g, k) + pa(fm_s(g), m, a) * pz(fm_s(g), m, a)) / (gp_a(g, k) + pa(fm_s(g), m, a))

def fm_ov(g: Nat, m: Nat, a: Nat, q: Real, w: Real) -> Real:
    return sum(fm_A(g, m, a, k) * ax_ov(m, fm_p(g, m, a, k), fm_z(g, m, a, k), q, w) for k in range(gp_n(g)))

def fm_N0(g: Nat, m: Nat, a: Nat, b: Nat) -> Real:
    return sum(fm_A(g, m, b, l) * (abs(nk_c(fm_j(g))) * fm_ov(g, m, a, fm_p(g, m, b, l), fm_z(g, m, b, l)) + sum(
        nk_d(fm_j(g), t) * (rg_sm(m, fm_p(g, m, b, l), nk_g(fm_j(g), t)) * fm_ov(g, m, a, fm_p(g, m, b, l) * nk_g(fm_j(g), t) / (fm_p(g, m, b, l) + nk_g(fm_j(g), t)), fm_z(g, m, b, l)))
        for t in range(nk_n(fm_j(g))))) for l in range(gp_n(g))) if a < pn(fm_s(g), m) and b <= a else 0

# The same, with tables for the pairs of exponents.
def fm_n(y: Nat) -> Nat: ...
def fm_m(c: Nat) -> Nat: ...
def fm_x(c: Nat, y: Nat) -> Real: ...
def fm_i(y: Nat, m: Nat, a: Nat, b: Nat) -> Nat: ...
def fm_q(j: Nat, t: Nat, q: Real) -> Real:
    return q * nk_g(j, t) / (q + nk_g(j, t)) if t < nk_n(j) else q
def fm_T0(g: Nat, c: Nat, l: Nat, k: Nat, t: Nat) -> Real:
    q = gp_a(g, l) + fm_x(c, 1)
    return (nk_d(fm_j(g), t) * rg_sm(fm_m(c), q, nk_g(fm_j(g), t)) if t < nk_n(fm_j(g)) else abs(nk_c(fm_j(g)))) * ax_ov(fm_m(c), gp_a(g, k) + fm_x(c, 0), 0, fm_q(fm_j(g), t, q), 0)
def fm_W0(g: Nat, c: Nat, l: Nat, k: Nat, t: Nat) -> Real:
    p = gp_a(g, k) + fm_x(c, 0)
    q = fm_q(fm_j(g), t, gp_a(g, l) + fm_x(c, 1))
    return -(p * q / (p + q))
@table(4, fm_n(0), gp_n(1), gp_n(1), nk_n(0) + 1)
def fm_T1(g: Nat, c: Nat, l: Nat, k: Nat, t: Nat) -> Real:
    return fm_T0(g, c, l, k, t)
@table(fm_n(0), gp_n(4), gp_n(4), nk_n(1) + 1)
def fm_T2(c: Nat, l: Nat, k: Nat, t: Nat) -> Real:
    return fm_T0(4, c, l, k, t)
@table(4, fm_n(1), gp_n(1), gp_n(1), nk_n(0) + 1)
def fm_W1(g: Nat, c: Nat, l: Nat, k: Nat, t: Nat) -> Real:
    return fm_W0(g, c, l, k, t)
@table(fm_n(1), gp_n(4), gp_n(4), nk_n(1) + 1)
def fm_W2(c: Nat, l: Nat, k: Nat, t: Nat) -> Real:
    return fm_W0(4, c, l, k, t)
def fm_N1(g: Nat, c: Nat, e: Nat, l: Nat, k: Nat, d: Real) -> Real:
    x = d * d
    return sum(fm_T2(c, l, k, t) * exp(fm_W2(e, l, k, t) * x) if g == 4 else fm_T1(g, c, l, k, t) * exp(fm_W1(g, e, l, k, t) * x) for t in range(nk_n(fm_j(g)) + 1))
@table(7, ob_M(), ob_N(), ob_N())
def fm_NN(g: Nat, m: Nat, a: Nat, b: Nat) -> Real:
    c = fm_i(0, m, a, b)
    e = fm_i(1, m, a, b)
    return sum(fm_A(g, m, b, l) * sum(fm_A(g, m, a, k) * fm_N1(g, c, e, l, k, fm_z(g, m, a, k) - fm_z(g, m, b, l)) for k in range(gp_n(g))) for l in range(gp_n(g))) if (
        g < 5 and a < pn(fm_s(g), m) and b <= a and fm_m(c) == m and fm_x(c, 0) == pa(fm_s(g), m, a) and fm_x(c, 1) == pa(fm_s(g), m, b) and fm_x(e, 0) == pa(fm_s(g), m, a) and fm_x(e, 1) == pa(fm_s(g), m, b)) else fm_N0(g, m, a, b)

@table(7, ob_M(), ob_N(), ob_N())
def fm_X(g: Nat, m: Nat, a: Nat, b: Nat) -> Real:
    return sum(fm_A(g, m, a, l) * (abs(nk_c(fm_j(g))) * rg_k1(ob_k(), m, 0, pa(1, m, b), pz(1, m, b), fm_p(g, m, a, l), fm_z(g, m, a, l)) + sum(
        nk_d(fm_j(g), t) * (rg_sm(m, fm_p(g, m, a, l), nk_g(fm_j(g), t)) * rg_k1(ob_k(), m, 0, pa(1, m, b), pz(1, m, b), fm_p(g, m, a, l) * nk_g(fm_j(g), t) / (fm_p(g, m, a, l) + nk_g(fm_j(g), t)), fm_z(g, m, a, l)))
        for t in range(nk_n(fm_j(g))))) for l in range(gp_n(g))) if a < pn(fm_s(g), m) and b < pn(1, m) else 0

@table(3, ob_M(), ob_N(), ob_N())
def fm_TT(j: Nat, m: Nat, a: Nat, b: Nat) -> Real:
    return abs(nk_c(j)) * rg_k2(ob_k(), m, pa(1, m, a), pz(1, m, a), pa(1, m, b), pz(1, m, b)) + sum(
        nk_d(j, t) * (rg_sm(m, pa(1, m, b), nk_g(j, t)) * rg_k2(ob_k(), m, pa(1, m, a), pz(1, m, a), pa(1, m, b) * nk_g(j, t) / (pa(1, m, b) + nk_g(j, t)), pz(1, m, b)))
        for t in range(nk_n(j))) if a < pn(1, m) and b < pn(1, m) else 0

@table(7, ob_M(), ob_N(), ob_N())
def fm_O(g: Nat, m: Nat, a: Nat, b: Nat) -> Real:
    return fm_ov(g, m, a, pa(1, m, b), pz(1, m, b)) if a < pn(fm_s(g), m) and b < pn(1, m) else 0

@table(ob_M(), ob_N(), ob_N())
def ob_T(m: Nat, a: Nat, b: Nat) -> Real:
    return rg_k1(ob_k(), m, 0, pa(1, m, a), pz(1, m, a), pa(1, m, b), pz(1, m, b))
def ob_P(m: Nat, i: Nat, a: Nat) -> Real: ...
@table(ob_M(), ob_N(), ob_N())
def ob_Ti(m: Nat, a: Nat, b: Nat) -> Real:
    return sum(ob_P(m, i, a) * ob_P(m, i, b) for i in range(pn(1, m)))

@table(7, ob_M(), ob_N(), ob_N())
def fm_C(g: Nat, m: Nat, a: Nat, b: Nat) -> Real:
    return sum(fm_O(g, m, a, c) * ob_Ti(m, b, c) for c in range(pn(1, m))) if a < pn(fm_s(g), m) and b < pn(1, m) else 0
@table(7, ob_M(), ob_N(), ob_N())
def fm_D(g: Nat, m: Nat, a: Nat, b: Nat) -> Real:
    return sum(fm_C(g, m, a, c) * fm_TT(fm_j(g), m, b, c) for c in range(pn(1, m))) - 2 * fm_X(g, m, a, b) if a < pn(fm_s(g), m) and b < pn(1, m) else 0
@table(7, ob_M(), ob_N(), ob_N())
def fm_G(g: Nat, m: Nat, a: Nat, b: Nat) -> Real:
    return fm_NN(g, m, max(a, b), min(a, b)) + sum(fm_C(g, m, a, c) * fm_D(g, m, b, c) for c in range(pn(1, m))) if a < pn(fm_s(g), m) and b < pn(fm_s(g), m) else 0

# A label is 64 times the spin, plus the angular momentum, plus 16.
def am(l: Nat) -> Nat:
    return l - 16 + (16 - l)

# Orthonormal orbitals: set 0 for the lower bound, and 1 for the upper.
def or_n(x: Nat, m: Nat) -> Nat: ...
def or_C(x: Nat, m: Nat, i: Nat, p: Nat) -> Real: ...
@table(2, 12, ob_N(), ob_N())
def or_S(x: Nat, m: Nat, p: Nat, q: Nat) -> Real:
    return ax_ov(m, pa(3 * x, m, p), pz(3 * x, m, p), pa(3 * x, m, q), pz(3 * x, m, q))
@table(2, 12, ob_N(), ob_N())
def or_SC(x: Nat, m: Nat, i: Nat, p: Nat) -> Real:
    return sum(or_S(x, m, p, q) * or_C(x, m, i, q) for q in range(pn(3 * x, m)))
@table(2, 12, ob_N(), ob_N())
def or_W(x: Nat, m: Nat, i: Nat, j: Nat) -> Real:
    return sum(or_C(x, m, j, p) * or_SC(x, m, i, p) for p in range(pn(3 * x, m))) - sum(or_W(x, m, k, j) * or_W(x, m, k, i) / or_W(x, m, k, k) for k in range(i)) if j < or_n(x, m) and i <= j else 0
@table(2, 12, ob_N(), ob_N())
def or_L(x: Nat, m: Nat, i: Nat, k: Nat) -> Real:
    return or_W(x, m, k, i) / sqrt(or_W(x, m, k, k))
@table(2, 12, ob_N(), ob_N())
def or_U(x: Nat, m: Nat, i: Nat, p: Nat) -> Real:
    return (or_C(x, m, i, p) - sum(or_L(x, m, i, k) * or_U(x, m, k, p) for k in range(i))) / sqrt(or_W(x, m, i, i)) if i < or_n(x, m) else 0
@table(12, ob_N(), ob_N())
def or_O(m: Nat, i: Nat, p: Nat) -> Real:
    return sum(or_U(0, m, i, q) * or_S(0, m, q, p) for q in range(pn(0, m)))
assert all(0 < or_W(x, m, i, i) for x in range(2) for m in range(12) for i in range(or_n(x, m)))
assert all(or_n(0, m) == pn(0, m) for m in range(12))

# The first ac_n(x, 1, m) orbitals are active. They use the first ac_n(x, 0, m) primitives.
def ac_n0(x: Nat, y: Nat, m: Nat) -> Nat: ...
def ac_n(x: Nat, y: Nat, m: Nat) -> Nat:
    return ac_n0(x, y, m) if m < 5 else 0
assert all(ac_n(x, 0, m) <= pn(3 * x, m) and ac_n(x, 1, m) <= or_n(x, m) and all(p < ac_n(x, 0, m) or or_U(x, m, i, p) == 0 for i in range(ac_n(x, 1, m)) for p in range(pn(3 * x, m))) for x in range(2) for m in range(5))

# The repulsion integrals of active orbitals. Lists 0, 1 and 2 have the products of two primitives,
# of an orbital and a primitive, and of two orbitals, by their angular momentum M.
def fb_ix(L: Nat, M: Nat, a: Nat, p: Nat, b: Nat, q: Nat) -> Nat: ...
def fb_dc(L: Nat, g: Nat, k: Nat) -> Nat: ...
def fb_of(L: Nat, M: Nat) -> Nat: ...
def fb_n(L: Nat, M: Nat) -> Nat: ...
def fb_rm(r: Nat) -> Nat: ...
def fb_is(L: Nat, g: Nat, M: Nat, a: Nat, p: Nat, b: Nat, q: Nat) -> Nat:
    return 1 if fb_dc(L, g, 0) == M and fb_dc(L, g, 1) == a and fb_dc(L, g, 2) == p and fb_dc(L, g, 3) == b and fb_dc(L, g, 4) == q else 0
assert all(fb_rm(fb_of(3, M) + r) == M for M in range(9) for r in range(fb_n(3, M)))
assert all(not (a + b == M or a == b + M or b == a + M) or
    all(fb_ix(0, M, a, p, b, q) < 2 * fb_n(3, M) and (fb_is(0, fb_of(0, M) + fb_ix(0, M, a, p, b, q), M, a, p, b, q) == 1 or fb_is(0, fb_of(0, M) + fb_ix(0, M, a, p, b, q), M, b, q, a, p) == 1) for p in range(ac_n(1, 0, a)) for q in range(ac_n(1, 0, b)))
    and (a < b or all(fb_ix(1, M, a, p, b, q) < fb_n(1, M) and fb_is(1, fb_of(1, M) + fb_ix(1, M, a, p, b, q), M, a, p, b, q) == 1 for p in range(ac_n(1, 1, a)) for q in range(ac_n(1, 0, b))))
    and all(fb_ix(2, M, a, p, b, q) < fb_n(2, M) and (b <= a and fb_is(2, fb_of(2, M) + fb_ix(2, M, a, p, b, q), M, a, p, b, q) == 1 or a <= b and fb_is(2, fb_of(2, M) + fb_ix(2, M, a, p, b, q), M, b, q, a, p) == 1) for p in range(ac_n(1, 1, a)) for q in range(ac_n(1, 1, b)))
    for M in range(9) for a in range(5) for b in range(5))

def fb_val(k: Nat, a: Nat, p: Nat, b: Nat, q: Nat) -> Real:
    u = pa(3 * 1, a, p)
    v = pa(3 * 1, b, q)
    y = pz(3 * 1, a, p)
    z = pz(3 * 1, b, q)
    return exp(-(u * v / (u + v) * ((y - z) * (y - z)))) if k == 0 else u + v if k == 1 else (u * y + v * z) / (u + v)
@table(fb_of(0, 9), 3)
def fb_v(g: Nat, k: Nat) -> Real:
    return fb_val(k, fb_dc(0, g, 1), fb_dc(0, g, 2), fb_dc(0, g, 3), fb_dc(0, g, 4))
def fb_e(M: Nat, g: Nat, f: Nat) -> Real:
    return fb_v(g, 0) * fb_v(f, 0) * pt_eri(5, M, (fb_dc(0, g, 1) + fb_dc(0, g, 3) - M) // 2, (fb_dc(0, f, 1) + fb_dc(0, f, 3) - M) // 2, fb_v(g, 1), fb_v(g, 2), fb_v(f, 1), fb_v(f, 2))
# The same, with a table for classes of products that have the same exponent.
def fb_cl(g: Nat) -> Nat: ...
def fb_rep(c: Nat) -> Nat: ...
def fb_T0(c: Nat, g: Nat, f: Nat, k: Nat) -> Real:
    return pt_T(5, c, (fb_dc(0, g, 1) + fb_dc(0, g, 3) - c) // 2, (fb_dc(0, f, 1) + fb_dc(0, f, 3) - c) // 2, fb_v(g, 1), fb_v(f, 1), k)
def fb_T(c: Nat, e: Nat, k: Nat) -> Real:
    M = fb_dc(0, fb_rep(c), 0)
    return fb_T0(M, fb_rep(fb_of(4, M) + e), fb_rep(c), k) if e < fb_n(4, M) else 0
@table(fb_of(0, 9))
def fb_ok(g: Nat) -> Nat:
    M = fb_dc(0, g, 0)
    f = fb_rep(fb_of(4, M) + fb_cl(g))
    return M + 1 if fb_cl(g) < fb_n(4, M) and fb_dc(0, f, 0) == M and fb_dc(0, f, 1) + fb_dc(0, f, 3) == fb_dc(0, g, 1) + fb_dc(0, g, 3) and fb_v(f, 1) == fb_v(g, 1) else 0
def fb_e2(M: Nat, g: Nat, f: Nat) -> Real:
    x = (fb_v(g, 2) - fb_v(f, 2)) * (fb_v(f, 2) - fb_v(g, 2))
    s = (fb_v(g, 1) + fb_v(f, 1)) / (fb_v(g, 1) * fb_v(f, 1))
    c = fb_of(4, M) + fb_cl(f)
    e = fb_cl(g)
    return fb_v(g, 0) * fb_v(f, 0) * sum(fb_T(c, e, k) * pt_x(5, k, x, s) for k in range(kn(5))) if fb_ok(g) == M + 1 and fb_ok(f) == M + 1 else fb_e(M, g, f)
def fb_AO(r: Nat, c: Nat) -> Real:
    M = fb_rm(r)
    return fb_e2(M, fb_of(0, M) + tri_j(fb_n(3, M), r - fb_of(3, M), c), fb_of(0, M) + tri_i(fb_n(3, M), r - fb_of(3, M), c)) if c <= 2 * fb_n(3, M) else 0
def fb_H1(g: Nat, y: Nat) -> Real:
    M = fb_dc(0, g, 0)
    t = fb_of(1, M) + y
    def f(d: Nat, u: Real) -> Real:
        return u * fb_AO(fb_of(3, M) + tri_r(fb_n(3, M), max(g - fb_of(0, M), d)), tri_c(fb_n(3, M), max(g - fb_of(0, M), d), min(g - fb_of(0, M), d)))
    return sum(f(fb_ix(0, M, fb_dc(1, t, 3), fb_dc(1, t, 4), fb_dc(1, t, 1), p), or_U(1, fb_dc(1, t, 1), fb_dc(1, t, 2), p)) for p in range(ac_n(1, 0, fb_dc(1, t, 1)))) if y < fb_n(1, M) else 0
def fb_H2(g: Nat, y: Nat) -> Real:
    M = fb_dc(0, g, 0)
    t = fb_of(2, M) + y
    return sum(or_U(1, fb_dc(2, t, 3), fb_dc(2, t, 4), q) * fb_H1(g, fb_ix(1, M, fb_dc(2, t, 1), fb_dc(2, t, 2), fb_dc(2, t, 3), q)) for q in range(ac_n(1, 0, fb_dc(2, t, 3)))) if y < fb_n(2, M) else 0
def fb_H3(g: Nat, y: Nat) -> Real:
    M = fb_dc(2, g, 0)
    t = fb_of(1, M) + y
    return sum(or_U(1, fb_dc(1, t, 1), fb_dc(1, t, 2), p) * fb_H2(fb_of(0, M) + fb_ix(0, M, fb_dc(1, t, 3), fb_dc(1, t, 4), fb_dc(1, t, 1), p), g - fb_of(2, M)) for p in range(ac_n(1, 0, fb_dc(1, t, 1)))) if y < fb_n(1, M) else 0
def fb_H4(g: Nat, y: Nat) -> Real:
    M = fb_dc(2, g, 0)
    t = fb_of(2, M) + y
    return sum(or_U(1, fb_dc(2, t, 3), fb_dc(2, t, 4), q) * fb_H3(g, fb_ix(1, M, fb_dc(2, t, 1), fb_dc(2, t, 2), fb_dc(2, t, 3), q)) for q in range(ac_n(1, 0, fb_dc(2, t, 3)))) if y < fb_n(2, M) else 0
def fb_W(a: Nat, i: Nat, b: Nat, j: Nat, c: Nat, k: Nat, d: Nat, l: Nat) -> Real:
    M = a - c + (c - a)
    return fb_H4(fb_of(2, M) + fb_ix(2, M, am(b), j, am(d), l), fb_ix(2, M, am(a), i, am(c), k)) if a + b == c + d else 0

# Single and double excitations. The first 16 spin orbitals are occupied, and up_n more are empty.
def up_n() -> Nat: ...
def up_s(p: Nat) -> Nat: ...
def up_l(p: Nat) -> Nat: ...
def up_p(p: Nat) -> Nat: ...
def up_b(p: Nat) -> Nat: ...
assert all(up_p(p) < ac_n(1, 1, am(up_l(p))) and up_s(p) < 2 and up_b(p) < 16 + up_n() and up_b(up_b(p)) == p and up_s(up_b(p)) == up_s(p) and up_l(up_b(p)) == 32 - up_l(p) and up_p(up_b(p)) == up_p(p) for p in range(16 + up_n()))
assert all(up_b(p) < 16 and up_s(p) == (0 if p < 11 else 1) for p in range(16))
assert all(p == q or not (up_s(p) == up_s(q) and up_l(p) == up_l(q) and up_p(p) == up_p(q)) for p in range(16 + up_n()) for q in range(16 + up_n()))
@table(16 + up_n())
def up_L(p: Nat) -> Nat:
    return 64 * up_s(p) + up_l(p)
@table(16 + up_n(), 16 + up_n())
def up_LL(p: Nat, q: Nat) -> Nat:
    return up_L(p) + up_L(q)

# Lists of occupied pairs, and of excitations.
def up_key(y: Nat, i: Nat, j: Nat) -> Nat:
    return (up_LL(i, j) if j < i else 0) if y == 0 else up_L(16 + j) + 128 - up_L(i)
def up_cnt(y: Nat, l: Nat) -> Nat: ...
def up_m(y: Nat, l: Nat, k: Nat, e: Nat) -> Nat: ...
def up_at(y: Nat, i: Nat, j: Nat) -> Nat: ...
def up_sz(y: Nat) -> Nat:
    return 16 if y == 0 else up_n()
assert all(up_at(y, i, j) < up_cnt(y, up_key(y, i, j)) and up_m(y, up_key(y, i, j), up_at(y, i, j), 0) == i and up_m(y, up_key(y, i, j), up_at(y, i, j), 1) == j for y in range(2) for i in range(16) for j in range(up_sz(y)))
assert all(up_m(y, l, k, 0) < 16 and up_m(y, l, k, 1) < up_sz(y) and up_key(y, up_m(y, l, k, 0), up_m(y, l, k, 1)) == l and up_at(y, up_m(y, l, k, 0), up_m(y, l, k, 1)) == k for y in range(2) for l in range(256) for k in range(up_cnt(y, l)))

def up_raw(k: Nat) -> Real: ...
def up_o(p: Nat, q: Nat) -> Nat: ...
def up_c0(i: Nat, a: Nat) -> Real: ...
@table(16, up_n())
def up_c(i: Nat, a: Nat) -> Real:
    return up_c0(i, a) if up_s(16 + a) == up_s(i) else 0
def up_t0(i: Nat, j: Nat, a: Nat, b: Nat) -> Real:
    return up_raw(up_o(i, j) + up_o(16 + a, 16 + b)) if b < a else -up_raw(up_o(i, j) + up_o(16 + b, 16 + a)) if a < b else 0
@table(up_n(), up_n(), 16, 16)
def up_t(a: Nat, b: Nat, i: Nat, j: Nat) -> Real:
    return (up_t0(i, j, a, b) if j < i else -up_t0(j, i, a, b) if i < j else 0) if up_LL(i, j) == up_LL(16 + a, 16 + b) else 0
def up_R(i: Nat, a: Nat, j: Nat, b: Nat) -> Real:
    l = up_L(i) + 128 - up_L(16 + a)
    return sum(up_t(a, up_m(1, l, k, 1), i, up_m(1, l, k, 0)) * up_t(b, up_m(1, l, k, 1), j, up_m(1, l, k, 0)) for k in range(up_cnt(1, l)))
up_N = 1 + sum(up_c(i, a) * up_c(i, a) + 1 / 4 * up_R(i, a, i, a) for i in range(16) for a in range(up_n()))
@table(up_n(), up_n())
def up_rv(a: Nat, b: Nat) -> Real:
    return sum(up_c(i, a) * up_c(i, b) + 1 / 2 * up_R(i, a, i, b) for i in range(16))
@table(16, 16)
def up_ro(i: Nat, j: Nat) -> Real:
    return sum(up_c(i, a) * up_c(j, a) + 1 / 2 * up_R(i, a, j, a) for a in range(up_n()))
@table(16, up_n())
def up_ka(i: Nat, a: Nat) -> Real:
    return up_c(i, a) + sum(up_t(a, b, i, j) * up_c(j, b) for j in range(16) for b in range(up_n()))
def up_d(i: Nat, j: Nat) -> Real:
    return real(1) if i == j else 0
def up_G0(i: Nat, j: Nat, k: Nat, l: Nat) -> Real:
    return (up_d(i, k) * up_d(j, l) - up_d(i, l) * up_d(j, k)) * up_N - up_d(i, k) * up_ro(j, l) - up_d(j, l) * up_ro(i, k) + up_d(i, l) * up_ro(j, k) + up_d(j, k) * up_ro(i, l) + 1 / 2 * sum(up_t(a, b, i, j) * up_t(a, b, k, l) for a in range(up_n()) for b in range(up_n()))
def up_G1(i: Nat, j: Nat, k: Nat, a: Nat) -> Real:
    return up_d(i, k) * up_ka(j, a) - up_d(j, k) * up_ka(i, a) - sum(up_t(a, b, j, i) * up_c(k, b) for b in range(up_n()))
def up_G2(i: Nat, a: Nat, j: Nat, b: Nat) -> Real:
    return up_d(i, j) * up_rv(a, b) - (up_c(j, a) * up_c(i, b) + up_R(j, a, i, b))
def up_G3(i: Nat, a: Nat, b: Nat, c: Nat) -> Real:
    return sum(up_t(b, c, i, j) * up_c(j, a) for j in range(16))
@table(up_n(), up_n(), 36)
def up_T(a: Nat, b: Nat, k: Nat) -> Real:
    return up_t(a, b, up_m(0, up_LL(16 + a, 16 + b), k, 0), up_m(0, up_LL(16 + a, 16 + b), k, 1))
def up_G4(a: Nat, b: Nat, c: Nat, d: Nat) -> Real:
    return sum(up_T(a, b, k) * up_T(c, d, k) for k in range(up_cnt(0, up_LL(16 + a, 16 + b))))
def up_G(p: Nat, q: Nat, r: Nat, s: Nat) -> Real:
    return (up_G0(p, q, r, s) if s < 16 else up_G1(p, q, r, s - 16) if r < 16 else up_t(r - 16, s - 16, p, q)) if q < 16 else (
        up_G1(r, s, p, q - 16) if s < 16 else up_G2(p, q - 16, r, s - 16) if r < 16 else up_G3(p, q - 16, r - 16, s - 16)) if p < 16 else (
        up_t(p - 16, q - 16, r, s) if s < 16 else up_G3(r, s - 16, p - 16, q - 16) if r < 16 else up_G4(p - 16, q - 16, r - 16, s - 16))
def up_g(p: Nat, q: Nat) -> Real:
    return (up_d(p, q) * up_N - up_ro(p, q) if q < 16 else up_ka(p, q - 16)) if p < 16 else (up_ka(q, p - 16) if q < 16 else up_rv(p - 16, q - 16))

up_lam = 1 + 120 * ky(5)
@table(5, ob_N(), ob_N())
def up_h0(m: Nat, p: Nat, q: Nat) -> Real:
    a = pa(3, m, p)
    z = pz(3, m, p)
    return rg_k1(0, m, 0, a, z, pa(3, m, q), pz(3, m, q)) + sum(-(nuc_Z(n) * kc(4, k) / up_lam) * (exp(-(kg(4, k) * a / (kg(4, k) + a) * ((nuc_R(n) - z) * (nuc_R(n) - z))))
        * ax_ov(m, kg(4, k) + a, (kg(4, k) * nuc_R(n) + a * z) / (kg(4, k) + a), pa(3, m, q), pz(3, m, q))) for n in range(4) for k in range(kn(4))) if p < pn(3, m) and q < pn(3, m) else 0
@table(16 + up_n(), 16 + up_n())
def up_h(p: Nat, q: Nat) -> Real:
    m = am(up_l(p))
    return (sum(or_U(1, m, up_p(p), a) * up_h0(m, a, b) * or_U(1, m, up_p(q), b) for a in range(pn(3, m)) for b in range(pn(3, m))) if up_l(p) == up_l(q) else 0) if up_s(p) == up_s(q) else 0
def up_W(p: Nat, q: Nat, r: Nat, s: Nat) -> Real:
    return fb_W(up_l(p), up_p(p), up_l(q), up_p(q), up_l(r), up_p(r), up_l(s), up_p(s)) if up_s(p) == up_s(r) and up_s(q) == up_s(s) else 0
def up_E2(q: Nat, p: Nat) -> Real:
    l = up_LL(q, p)
    return sum((up_W(q, p, s, r) - up_W(q, p, r, s) - (up_W(p, q, s, r) - up_W(p, q, r, s))) * up_G(p, q, r, s) if up_LL(s, r) == l else 0 for s in range(16 + up_n()) for r in range(s)) if p < q else 0
# The same, with tables that are freed afterwards.
def up_two() -> Real:
    @table(fb_of(4, 9), fb_n(4, 9), kn(5))
    def in_fb_T(c: Nat, e: Nat, k: Nat) -> Real:
        M = fb_dc(0, fb_rep(c), 0)
        return fb_T0(M, fb_rep(fb_of(4, M) + e), fb_rep(c), k) if e < fb_n(4, M) else 0
    def in_fb_e2(M: Nat, g: Nat, f: Nat) -> Real:
        x = (fb_v(g, 2) - fb_v(f, 2)) * (fb_v(f, 2) - fb_v(g, 2))
        s = (fb_v(g, 1) + fb_v(f, 1)) / (fb_v(g, 1) * fb_v(f, 1))
        c = fb_of(4, M) + fb_cl(f)
        e = fb_cl(g)
        return fb_v(g, 0) * fb_v(f, 0) * sum(in_fb_T(c, e, k) * pt_x(5, k, x, s) for k in range(kn(5))) if fb_ok(g) == M + 1 and fb_ok(f) == M + 1 else fb_e(M, g, f)
    @table(fb_of(3, 9), 2 * fb_n(3, 9) + 1)
    def in_fb_AO(r: Nat, c: Nat) -> Real:
        M = fb_rm(r)
        return in_fb_e2(M, fb_of(0, M) + tri_j(fb_n(3, M), r - fb_of(3, M), c), fb_of(0, M) + tri_i(fb_n(3, M), r - fb_of(3, M), c)) if c <= 2 * fb_n(3, M) else 0
    @table(fb_of(0, 9), fb_n(1, 9))
    def in_fb_H1(g: Nat, y: Nat) -> Real:
        M = fb_dc(0, g, 0)
        t = fb_of(1, M) + y
        def f(d: Nat, u: Real) -> Real:
            return u * in_fb_AO(fb_of(3, M) + tri_r(fb_n(3, M), max(g - fb_of(0, M), d)), tri_c(fb_n(3, M), max(g - fb_of(0, M), d), min(g - fb_of(0, M), d)))
        return sum(f(fb_ix(0, M, fb_dc(1, t, 3), fb_dc(1, t, 4), fb_dc(1, t, 1), p), or_U(1, fb_dc(1, t, 1), fb_dc(1, t, 2), p)) for p in range(ac_n(1, 0, fb_dc(1, t, 1)))) if y < fb_n(1, M) else 0
    @table(fb_of(0, 9), fb_n(2, 9))
    def in_fb_H2(g: Nat, y: Nat) -> Real:
        M = fb_dc(0, g, 0)
        t = fb_of(2, M) + y
        return sum(or_U(1, fb_dc(2, t, 3), fb_dc(2, t, 4), q) * in_fb_H1(g, fb_ix(1, M, fb_dc(2, t, 1), fb_dc(2, t, 2), fb_dc(2, t, 3), q)) for q in range(ac_n(1, 0, fb_dc(2, t, 3)))) if y < fb_n(2, M) else 0
    @table(fb_of(2, 9), fb_n(1, 9))
    def in_fb_H3(g: Nat, y: Nat) -> Real:
        M = fb_dc(2, g, 0)
        t = fb_of(1, M) + y
        return sum(or_U(1, fb_dc(1, t, 1), fb_dc(1, t, 2), p) * in_fb_H2(fb_of(0, M) + fb_ix(0, M, fb_dc(1, t, 3), fb_dc(1, t, 4), fb_dc(1, t, 1), p), g - fb_of(2, M)) for p in range(ac_n(1, 0, fb_dc(1, t, 1)))) if y < fb_n(1, M) else 0
    @table(fb_of(2, 9), fb_n(2, 9))
    def in_fb_H4(g: Nat, y: Nat) -> Real:
        M = fb_dc(2, g, 0)
        t = fb_of(2, M) + y
        return sum(or_U(1, fb_dc(2, t, 3), fb_dc(2, t, 4), q) * in_fb_H3(g, fb_ix(1, M, fb_dc(2, t, 1), fb_dc(2, t, 2), fb_dc(2, t, 3), q)) for q in range(ac_n(1, 0, fb_dc(2, t, 3)))) if y < fb_n(2, M) else 0
    def in_fb_W(a: Nat, i: Nat, b: Nat, j: Nat, c: Nat, k: Nat, d: Nat, l: Nat) -> Real:
        M = a - c + (c - a)
        return in_fb_H4(fb_of(2, M) + fb_ix(2, M, am(b), j, am(d), l), fb_ix(2, M, am(a), i, am(c), k)) if a + b == c + d else 0
    def in_up_W(p: Nat, q: Nat, r: Nat, s: Nat) -> Real:
        return in_fb_W(up_l(p), up_p(p), up_l(q), up_p(q), up_l(r), up_p(r), up_l(s), up_p(s)) if up_s(p) == up_s(r) and up_s(q) == up_s(s) else 0
    @table(16 + up_n(), 16 + up_n())
    def in_up_E2(q: Nat, p: Nat) -> Real:
        l = up_LL(q, p)
        return sum((in_up_W(q, p, s, r) - in_up_W(q, p, r, s) - (in_up_W(p, q, s, r) - in_up_W(p, q, r, s))) * up_G(p, q, r, s) if up_LL(s, r) == l else 0 for s in range(16 + up_n()) for r in range(s)) if p < q else 0
    return sum(in_up_E2(q, p) for q in range(16 + up_n()) for p in range(q))
up_H = nuc_E * up_N + up_lam * sum(up_h(p, q) * up_g(p, q) for p in range(16 + up_n()) for q in range(16 + up_n())) + up_two() / 2
up_E = show(up_H / up_N)
assert 0 < up_N

# Spin orbitals. The first 16 are occupied, the first 18 have extended pairs, and the first so_A are active.
def so_n() -> Nat: ...
def so_A() -> Nat: ...
def so_lab(p: Nat) -> Nat: ...
def so_pos(p: Nat) -> Nat: ...
def so_mem(l: Nat, k: Nat) -> Nat: ...
@table(256)
def so_cnt(l: Nat) -> Nat:
    return pn(0, am(l % 64)) if l < 128 and am(l % 64) < 8 else 0
@table(256)
def so_cnA(l: Nat) -> Nat:
    return ac_n(0, 1, am(l % 64)) if l < 128 else 0
assert 18 <= so_A() and so_A() <= so_n() and 8 <= ob_M() and ob_M() <= 12 and all(m < 8 or pn(0, m) == 0 for m in range(12))
assert all(so_pos(p) < so_cnt(so_lab(p)) and so_mem(so_lab(p), so_pos(p)) == p and (so_pos(p) < so_cnA(so_lab(p)) if p < so_A() else so_cnA(so_lab(p)) <= so_pos(p)) for p in range(so_n()))
assert all(so_mem(l, k) < so_n() and so_lab(so_mem(l, k)) == l and so_pos(so_mem(l, k)) == k for l in range(128) for k in range(so_cnt(l)))
def so_bar(p: Nat) -> Nat:
    return so_mem(so_lab(p) // 64 * 64 + (32 - so_lab(p) % 64), so_pos(p))

# The repulsion integrals of active orbitals. Lists 0, 1 and 2 have the products of two primitives,
# of an orbital and a primitive, and of two orbitals, by their angular momentum M.
def fa_ix(L: Nat, M: Nat, a: Nat, p: Nat, b: Nat, q: Nat) -> Nat: ...
def fa_dc(L: Nat, g: Nat, k: Nat) -> Nat: ...
def fa_of(L: Nat, M: Nat) -> Nat: ...
def fa_n(L: Nat, M: Nat) -> Nat: ...
def fa_rm(r: Nat) -> Nat: ...
def fa_is(L: Nat, g: Nat, M: Nat, a: Nat, p: Nat, b: Nat, q: Nat) -> Nat:
    return 1 if fa_dc(L, g, 0) == M and fa_dc(L, g, 1) == a and fa_dc(L, g, 2) == p and fa_dc(L, g, 3) == b and fa_dc(L, g, 4) == q else 0
assert all(fa_rm(fa_of(3, M) + r) == M for M in range(9) for r in range(fa_n(3, M)))
assert all(not (a + b == M or a == b + M or b == a + M) or
    all(fa_ix(0, M, a, p, b, q) < 2 * fa_n(3, M) and (fa_is(0, fa_of(0, M) + fa_ix(0, M, a, p, b, q), M, a, p, b, q) == 1 or fa_is(0, fa_of(0, M) + fa_ix(0, M, a, p, b, q), M, b, q, a, p) == 1) for p in range(ac_n(0, 0, a)) for q in range(ac_n(0, 0, b)))
    and (a < b or all(fa_ix(1, M, a, p, b, q) < fa_n(1, M) and fa_is(1, fa_of(1, M) + fa_ix(1, M, a, p, b, q), M, a, p, b, q) == 1 for p in range(ac_n(0, 1, a)) for q in range(ac_n(0, 0, b))))
    and all(fa_ix(2, M, a, p, b, q) < fa_n(2, M) and (b <= a and fa_is(2, fa_of(2, M) + fa_ix(2, M, a, p, b, q), M, a, p, b, q) == 1 or a <= b and fa_is(2, fa_of(2, M) + fa_ix(2, M, a, p, b, q), M, b, q, a, p) == 1) for p in range(ac_n(0, 1, a)) for q in range(ac_n(0, 1, b)))
    for M in range(9) for a in range(5) for b in range(5))

def fa_val(k: Nat, a: Nat, p: Nat, b: Nat, q: Nat) -> Real:
    u = pa(3 * 0, a, p)
    v = pa(3 * 0, b, q)
    y = pz(3 * 0, a, p)
    z = pz(3 * 0, b, q)
    return exp(-(u * v / (u + v) * ((y - z) * (y - z)))) if k == 0 else u + v if k == 1 else (u * y + v * z) / (u + v)
@table(fa_of(0, 9), 3)
def fa_v(g: Nat, k: Nat) -> Real:
    return fa_val(k, fa_dc(0, g, 1), fa_dc(0, g, 2), fa_dc(0, g, 3), fa_dc(0, g, 4))
def fa_e(M: Nat, g: Nat, f: Nat) -> Real:
    return fa_v(g, 0) * fa_v(f, 0) * pt_eri(6, M, (fa_dc(0, g, 1) + fa_dc(0, g, 3) - M) // 2, (fa_dc(0, f, 1) + fa_dc(0, f, 3) - M) // 2, fa_v(g, 1), fa_v(g, 2), fa_v(f, 1), fa_v(f, 2))
# The same, with a table for classes of products that have the same exponent.
def fa_cl(g: Nat) -> Nat: ...
def fa_rep(c: Nat) -> Nat: ...
def fa_T0(c: Nat, g: Nat, f: Nat, k: Nat) -> Real:
    return pt_T(6, c, (fa_dc(0, g, 1) + fa_dc(0, g, 3) - c) // 2, (fa_dc(0, f, 1) + fa_dc(0, f, 3) - c) // 2, fa_v(g, 1), fa_v(f, 1), k)
@table(fa_of(4, 9), fa_n(4, 9), kn(6))
def fa_T(c: Nat, e: Nat, k: Nat) -> Real:
    M = fa_dc(0, fa_rep(c), 0)
    return fa_T0(M, fa_rep(fa_of(4, M) + e), fa_rep(c), k) if e < fa_n(4, M) else 0
@table(fa_of(0, 9))
def fa_ok(g: Nat) -> Nat:
    M = fa_dc(0, g, 0)
    f = fa_rep(fa_of(4, M) + fa_cl(g))
    return M + 1 if fa_cl(g) < fa_n(4, M) and fa_dc(0, f, 0) == M and fa_dc(0, f, 1) + fa_dc(0, f, 3) == fa_dc(0, g, 1) + fa_dc(0, g, 3) and fa_v(f, 1) == fa_v(g, 1) else 0
def fa_e2(M: Nat, g: Nat, f: Nat) -> Real:
    x = (fa_v(g, 2) - fa_v(f, 2)) * (fa_v(f, 2) - fa_v(g, 2))
    s = (fa_v(g, 1) + fa_v(f, 1)) / (fa_v(g, 1) * fa_v(f, 1))
    c = fa_of(4, M) + fa_cl(f)
    e = fa_cl(g)
    return fa_v(g, 0) * fa_v(f, 0) * sum(fa_T(c, e, k) * pt_x(6, k, x, s) for k in range(kn(6))) if fa_ok(g) == M + 1 and fa_ok(f) == M + 1 else fa_e(M, g, f)
@table(fa_of(3, 9), 2 * fa_n(3, 9) + 1)
def fa_AO(r: Nat, c: Nat) -> Real:
    M = fa_rm(r)
    return fa_e2(M, fa_of(0, M) + tri_j(fa_n(3, M), r - fa_of(3, M), c), fa_of(0, M) + tri_i(fa_n(3, M), r - fa_of(3, M), c)) if c <= 2 * fa_n(3, M) else 0
@table(fa_of(0, 9), fa_n(1, 9))
def fa_H1(g: Nat, y: Nat) -> Real:
    M = fa_dc(0, g, 0)
    t = fa_of(1, M) + y
    def f(d: Nat, u: Real) -> Real:
        return u * fa_AO(fa_of(3, M) + tri_r(fa_n(3, M), max(g - fa_of(0, M), d)), tri_c(fa_n(3, M), max(g - fa_of(0, M), d), min(g - fa_of(0, M), d)))
    return sum(f(fa_ix(0, M, fa_dc(1, t, 3), fa_dc(1, t, 4), fa_dc(1, t, 1), p), or_U(0, fa_dc(1, t, 1), fa_dc(1, t, 2), p)) for p in range(ac_n(0, 0, fa_dc(1, t, 1)))) if y < fa_n(1, M) else 0
@table(fa_of(0, 9), fa_n(2, 9))
def fa_H2(g: Nat, y: Nat) -> Real:
    M = fa_dc(0, g, 0)
    t = fa_of(2, M) + y
    return sum(or_U(0, fa_dc(2, t, 3), fa_dc(2, t, 4), q) * fa_H1(g, fa_ix(1, M, fa_dc(2, t, 1), fa_dc(2, t, 2), fa_dc(2, t, 3), q)) for q in range(ac_n(0, 0, fa_dc(2, t, 3)))) if y < fa_n(2, M) else 0
@table(fa_of(2, 9), fa_n(1, 9))
def fa_H3(g: Nat, y: Nat) -> Real:
    M = fa_dc(2, g, 0)
    t = fa_of(1, M) + y
    return sum(or_U(0, fa_dc(1, t, 1), fa_dc(1, t, 2), p) * fa_H2(fa_of(0, M) + fa_ix(0, M, fa_dc(1, t, 3), fa_dc(1, t, 4), fa_dc(1, t, 1), p), g - fa_of(2, M)) for p in range(ac_n(0, 0, fa_dc(1, t, 1)))) if y < fa_n(1, M) else 0
@table(fa_of(2, 9), fa_n(2, 9))
def fa_H4(g: Nat, y: Nat) -> Real:
    M = fa_dc(2, g, 0)
    t = fa_of(2, M) + y
    return sum(or_U(0, fa_dc(2, t, 3), fa_dc(2, t, 4), q) * fa_H3(g, fa_ix(1, M, fa_dc(2, t, 1), fa_dc(2, t, 2), fa_dc(2, t, 3), q)) for q in range(ac_n(0, 0, fa_dc(2, t, 3)))) if y < fa_n(2, M) else 0
def fa_W(a: Nat, i: Nat, b: Nat, j: Nat, c: Nat, k: Nat, d: Nat, l: Nat) -> Real:
    M = a - c + (c - a)
    return fa_H4(fa_of(2, M) + fa_ix(2, M, am(b), j, am(d), l), fa_ix(2, M, am(a), i, am(c), k)) if a + b == c + d else 0

# Images of a pair: bit 0 exchanges the electrons, and bit 1 conjugates.
def im_l(d: Nat, a: Nat, b: Nat) -> Nat:
    return 32 - (b if d % 2 == 1 else a) if 2 <= d else (b if d % 2 == 1 else a)
def im_i(d: Nat, i: Nat, j: Nat) -> Nat:
    return j if d % 2 == 1 else i
def im_M(d: Nat, M: Nat) -> Nat:
    return 64 - M if 2 <= d else M
def im_x(d: Nat, e: Nat) -> Nat:
    return (d + e) % 2 + (2 if 2 <= d and e < 2 or d < 2 and 2 <= e else 0)

# Pairs of active primitives (list 0) and of active orbitals (list 1), by the sum of their labels.
def pl_n(L: Nat, M: Nat) -> Nat: ...
def pl_o(L: Nat, M: Nat, a: Nat) -> Nat: ...
def pl_d(L: Nat, M: Nat, x: Nat, k: Nat) -> Nat: ...
def pl_i(L: Nat, a: Nat, i: Nat, b: Nat, j: Nat) -> Nat:
    return pl_o(L, a + b, a) + i * ac_n(0, L, am(b)) + j
def pl_im(d: Nat, a: Nat, i: Nat, b: Nat, j: Nat) -> Nat:
    return pl_i(1, im_l(d, a, b), im_i(d, i, j), im_l(d, b, a), im_i(d, j, i))
assert all(pl_i(L, a, i, b, j) < pl_n(L, a + b) and pl_d(L, a + b, pl_i(L, a, i, b, j), 0) == a and pl_d(L, a + b, pl_i(L, a, i, b, j), 1) == i and pl_d(L, a + b, pl_i(L, a, i, b, j), 2) == b and pl_d(L, a + b, pl_i(L, a, i, b, j), 3) == j
    for L in range(2) for a in range(21) for b in range(21) for i in range(ac_n(0, L, am(a))) for j in range(ac_n(0, L, am(b))))
assert all(pl_d(1, M, x, 0) + pl_d(1, M, x, 2) == M and pl_d(1, M, x, 1) < ac_n(0, 1, am(pl_d(1, M, x, 0))) and pl_d(1, M, x, 3) < ac_n(0, 1, am(pl_d(1, M, x, 2)))
    and pl_i(1, pl_d(1, M, x, 0), pl_d(1, M, x, 1), pl_d(1, M, x, 2), pl_d(1, M, x, 3)) == x for M in range(41) for x in range(pl_n(1, M)))
@table(41, 4, pl_n(1, 32))
def pl_p(M: Nat, d: Nat, x: Nat) -> Nat:
    return pl_im(d, pl_d(1, M, x, 0), pl_d(1, M, x, 1), pl_d(1, M, x, 2), pl_d(1, M, x, 3)) if x < pl_n(1, M) else 0

# A list of pairs of primitives, and functions made of them. ls_N has half the list's length, the number of
# such functions, the number of all pair functions, the number of angular momenta and the most primitives of one.
def ls_N(i: Nat) -> Nat: ...
def ls_g(u: Nat, k: Nat) -> Nat: ...
def ls_at(M: Nat, m: Nat, p: Nat, q: Nat) -> Nat: ...
def ls_lo(y: Nat) -> Nat: ...
def ls_len(y: Nat) -> Nat: ...
def ls_c(y: Nat, k: Nat) -> Real: ...
def bz_M(y: Nat) -> Nat: ...
assert all(ls_lo(y) + ls_len(y) <= 2 * ls_N(0) and all(ls_g(ls_lo(y) + k, 0) + ls_g(ls_lo(y) + k, 2) == bz_M(y) for k in range(ls_len(y))) for y in range(ls_N(1)))
assert all(9 <= ls_g(u, 2) and ls_g(u, 2) <= ls_g(u, 0) and 16 <= ls_g(u, 0) and ls_g(u, 0) <= 23 and ls_g(u, 1) < pn(0, am(ls_g(u, 0))) and ls_g(u, 3) < pn(0, am(ls_g(u, 2)))
    and ls_at(ls_g(u, 0) + ls_g(u, 2) - 32, ls_g(u, 0) - 16, ls_g(u, 1), ls_g(u, 3)) == u for u in range(2 * ls_N(0)))
@table(ls_N(3), ls_N(4), ls_N(3), ls_N(4), 3)
def ls_v(a: Nat, p: Nat, b: Nat, q: Nat, k: Nat) -> Real:
    return fa_val(k, a, p, b, q)
def ls_e(a: Nat, p: Nat, b: Nat, q: Nat, c: Nat, r: Nat, d: Nat, s: Nat) -> Real:
    return ls_v(am(a), p, am(c), r, 0) * ls_v(am(b), q, am(d), s, 0) * pt_eri(6, a - c + (c - a), (am(a) + am(c) - (a - c + (c - a))) // 2, (am(b) + am(d) - (a - c + (c - a))) // 2,
        ls_v(am(a), p, am(c), r, 1), ls_v(am(a), p, am(c), r, 2), ls_v(am(b), q, am(d), s, 1), ls_v(am(b), q, am(d), s, 2)) if a + b == c + d else 0
def ls_f(d: Nat, u: Nat, v: Nat) -> Real:
    return ls_e(ls_g(u, 0), ls_g(u, 1), ls_g(u, 2), ls_g(u, 3), im_l(d, ls_g(v, 0), ls_g(v, 2)), im_i(d, ls_g(v, 1), ls_g(v, 3)), im_l(d, ls_g(v, 2), ls_g(v, 0)), im_i(d, ls_g(v, 3), ls_g(v, 1)))
@table(2, ls_N(0), 2 * ls_N(0) + 1)
def ls_E(d: Nat, r: Nat, c: Nat) -> Real:
    return ls_f(d, tri_i(ls_N(0), r, c), tri_j(ls_N(0), r, c))
@table(2, ls_N(9), 2 * ls_N(9) + 1)
def ls_E2(d: Nat, r: Nat, c: Nat) -> Real:
    return ls_f(d + 2, tri_i(ls_N(9), r, c), tri_j(ls_N(9), r, c))
def ls_F(d: Nat, u: Nat, v: Nat) -> Real:
    return ls_E2(d - 2, tri_r(ls_N(9), u), tri_c(ls_N(9), u, v)) if 2 <= d else ls_E(d, tri_r(ls_N(0), u), tri_c(ls_N(0), u, v))
@table(4, 2 * ls_N(0), ls_N(1))
def ls_P(d: Nat, u: Nat, y: Nat) -> Real:
    return sum(ls_c(y, k) * ls_F(d, max(u, ls_lo(y) + k), min(u, ls_lo(y) + k)) for k in range(ls_len(y))) if ls_g(u, 0) + ls_g(u, 2) == im_M(d, bz_M(y)) else 0
def ls_A0(w: Nat, u: Nat) -> Real:
    M = ls_g(u, 0) + ls_g(u, 2)
    return ls_e(pl_d(0, M, w, 0), pl_d(0, M, w, 1), pl_d(0, M, w, 2), pl_d(0, M, w, 3), ls_g(u, 0), ls_g(u, 1), ls_g(u, 2), ls_g(u, 3)) if w < pl_n(0, M) else 0
# The same, with a table for classes of pairs that have the same exponents.
def ls_k(y: Nat, M: Nat, w: Nat) -> Nat: ...
def ls_T0(a: Nat, p: Nat, b: Nat, q: Nat, c: Nat, r: Nat, d: Nat, s: Nat, k: Nat) -> Real:
    return pt_T(6, a - c + (c - a), (am(a) + am(c) - (a - c + (c - a))) // 2, (am(b) + am(d) - (a - c + (c - a))) // 2, pa(0, am(a), p) + pa(0, am(c), r), pa(0, am(b), q) + pa(0, am(d), s), k)
@table(ls_N(6), ls_N(7), kn(6))
def ls_T(e: Nat, c: Nat, k: Nat) -> Real:
    u = ls_k(1, 0, c)
    M = ls_g(u, 0) + ls_g(u, 2)
    w = ls_k(1, M, e)
    return ls_T0(pl_d(0, M, w, 0), pl_d(0, M, w, 1), pl_d(0, M, w, 2), pl_d(0, M, w, 3), ls_g(u, 0), ls_g(u, 1), ls_g(u, 2), ls_g(u, 3), k)
def ls_same(a: Nat, p: Nat, b: Nat, q: Nat) -> Nat:
    return 1 if a == b and pa(0, am(b), p) == pa(0, am(b), q) else 0
def ls_e2(a: Nat, p: Nat, b: Nat, q: Nat, c: Nat, r: Nat, d: Nat, s: Nat, e: Nat, f: Nat) -> Real:
    x = (ls_v(a, p, c, r, 2) - ls_v(b, q, d, s, 2)) * (ls_v(b, q, d, s, 2) - ls_v(a, p, c, r, 2))
    t = (ls_v(a, p, c, r, 1) + ls_v(b, q, d, s, 1)) / (ls_v(a, p, c, r, 1) * ls_v(b, q, d, s, 1))
    return ls_v(a, p, c, r, 0) * ls_v(b, q, d, s, 0) * sum(ls_T(e, f, k) * pt_x(6, k, x, t) for k in range(kn(6)))
@table(pl_n(0, 32), 2 * ls_N(0))
def ls_AO(w: Nat, u: Nat) -> Real:
    M = ls_g(u, 0) + ls_g(u, 2)
    v = ls_k(1, 0, ls_k(0, 0, u))
    x = ls_k(1, M, ls_k(0, M, w))
    return ls_e2(am(pl_d(0, M, w, 0)), pl_d(0, M, w, 1), am(pl_d(0, M, w, 2)), pl_d(0, M, w, 3), am(ls_g(u, 0)), ls_g(u, 1), am(ls_g(u, 2)), ls_g(u, 3), ls_k(0, M, w), ls_k(0, 0, u)) if (
        w < pl_n(0, M) and pl_d(0, M, w, 0) + pl_d(0, M, w, 2) == M and ls_same(ls_g(v, 0), ls_g(v, 1), ls_g(u, 0), ls_g(u, 1)) == 1 and ls_same(ls_g(v, 2), ls_g(v, 3), ls_g(u, 2), ls_g(u, 3)) == 1
        and ls_same(pl_d(0, M, x, 0), pl_d(0, M, x, 1), pl_d(0, M, w, 0), pl_d(0, M, w, 1)) == 1 and ls_same(pl_d(0, M, x, 2), pl_d(0, M, x, 3), pl_d(0, M, w, 2), pl_d(0, M, w, 3)) == 1) else ls_A0(w, u)
@table(pl_n(0, 32), ls_N(1))
def ls_YA(w: Nat, y: Nat) -> Real:
    return sum(ls_c(y, k) * ls_AO(w, ls_lo(y) + k) for k in range(ls_len(y)))
def ls_Y0(y: Nat, x: Nat) -> Real:
    a = pl_d(1, bz_M(y), x, 0)
    b = pl_d(1, bz_M(y), x, 2)
    return sum(or_U(0, am(a), pl_d(1, bz_M(y), x, 1), p) * sum(or_U(0, am(b), pl_d(1, bz_M(y), x, 3), q) * ls_YA(pl_i(0, a, p, b, q), y) for q in range(ac_n(0, 0, am(b)))) for p in range(ac_n(0, 0, am(a))))
@table(ls_N(1), 9, ac_n(0, 1, 0), ac_n(0, 0, 0))
def ls_Y1(y: Nat, m: Nat, j: Nat, p: Nat) -> Real:
    b = bz_M(y) - (m + 12)
    return sum(or_U(0, am(b), j, q) * ls_YA(pl_i(0, m + 12, p, b, q), y) for q in range(ac_n(0, 0, am(b)))) if p < ac_n(0, 0, am(m + 12)) else 0
@table(ls_N(1), pl_n(1, 32))
def ls_YB(y: Nat, x: Nat) -> Real:
    a = pl_d(1, bz_M(y), x, 0)
    return sum(or_U(0, am(a), pl_d(1, bz_M(y), x, 1), p) * ls_Y1(y, a - 12, pl_d(1, bz_M(y), x, 3), p) for p in range(ac_n(0, 0, am(a)))) if 12 <= a and bz_M(y) - a == pl_d(1, bz_M(y), x, 2) else ls_Y0(y, x)

# Every pair function has a part in the active pairs, from an approximate inverse of their matrix.
def bz_raw(k: Nat) -> Nat: ...
def bz_off(M: Nat) -> Nat: ...
def bz_s(y: Nat) -> Real: ...
def bz_row(y: Nat) -> Nat: ...
def bz_X(y: Nat, x: Nat) -> Nat: ...
def bz_t(M: Nat, d: Nat, x: Nat, y: Nat) -> Nat:
    return max(pl_p(M, d, x), pl_p(M, d, y)) * (max(pl_p(M, d, x), pl_p(M, d, y)) + 1) // 2 + min(pl_p(M, d, x), pl_p(M, d, y))
def bz_O(M: Nat, x: Nat, y: Nat) -> Nat:
    t = min(bz_t(M, 0, x, y), bz_t(M, 1, x, y))
    return bz_raw(bz_off(M) + (min(t, min(bz_t(M, 2, x, y), bz_t(M, 3, x, y))) if M == 32 else t))
@table(ls_N(2), pl_n(1, 32))
def bz_q(y: Nat, x: Nat) -> Nat:
    r = 0 if pl_n(1, bz_M(y)) <= x else bz_X(y, x) if y < ls_N(5) else bz_O(bz_M(y), bz_row(y), x)
    return 524288 + r // 2 if r % 2 == 0 else 524287 - r // 2
@table(ls_N(2), pl_n(1, 32))
def bz_Z(y: Nat, x: Nat) -> Real:
    return 0 if pl_n(1, bz_M(y)) <= x else bz_s(y) * (real(bz_q(y, x)) - 524288)
def bz_U(m: Nat, x: Nat, y: Nat) -> Real:
    return fa_W(pl_d(1, m + 32, x, 0), pl_d(1, m + 32, x, 1), pl_d(1, m + 32, x, 2), pl_d(1, m + 32, x, 3), pl_d(1, m + 32, y, 0), pl_d(1, m + 32, y, 1), pl_d(1, m + 32, y, 2), pl_d(1, m + 32, y, 3)) if x < pl_n(1, m + 32) and y < pl_n(1, m + 32) else 0
def bz_P(y: Nat, x: Nat) -> Real:
    return sum(bz_Z(y, k) * bz_U(bz_M(y) - 32, x, k) for k in range(pl_n(1, bz_M(y)))) + (ls_YB(y, x) if y < ls_N(1) else 0) if x < pl_n(1, bz_M(y)) else 0
def bz_Q(y: Nat, z: Nat, d: Nat) -> Real:
    return sum(bz_Z(z, k) * bz_P(y, pl_p(bz_M(z), d, k)) for k in range(pl_n(1, bz_M(z)))) + (sum(bz_Z(y, k) * ls_YB(z, pl_p(bz_M(y), d, k)) for k in range(pl_n(1, bz_M(y))))
        + (sum(ls_c(y, k) * ls_P(d, ls_lo(y) + k, z) for k in range(ls_len(y))) if y < ls_N(1) else 0) if z < ls_N(1) else 0) if bz_M(y) == im_M(d, bz_M(z)) else 0

# The function of each pair of spin orbitals is a sum of images of those.
def bz_n(p: Nat, q: Nat) -> Nat: ...
def bz_b(p: Nat, q: Nat, c: Nat) -> Nat: ...
def bz_d(p: Nat, q: Nat, c: Nat) -> Nat: ...
assert all(32 <= bz_M(bz_b(p, q, c)) and bz_M(bz_b(p, q, c)) < 41 and im_M(bz_d(p, q, c), bz_M(bz_b(p, q, c))) == so_lab(p) % 64 + so_lab(q) % 64 and (ls_N(1) <= bz_b(p, q, c) or p < 18 and q < 18)
    for p in range(so_A()) for q in range(so_A()) for c in range(bz_n(p, q)))
def bz_co(p: Nat, q: Nat, r: Nat, s: Nat) -> Real:
    return sum(bz_Z(bz_b(p, q, c), pl_im(bz_d(p, q, c), so_lab(r) % 64, so_pos(r), so_lab(s) % 64, so_pos(s))) for c in range(bz_n(p, q)))
def bz_gr(p: Nat, q: Nat, r: Nat, s: Nat) -> Real:
    return sum(bz_Q(bz_b(p, q, c), bz_b(r, s, e), im_x(bz_d(p, q, c), bz_d(r, s, e))) for c in range(bz_n(p, q)) for e in range(bz_n(r, s)))
def bz_W0(p: Nat, q: Nat, r: Nat, s: Nat) -> Real:
    return 2 * bz_co(p, q, r, s) - bz_gr(p, q, r, s) if so_lab(r) // 64 == so_lab(p) // 64 and so_lab(s) // 64 == so_lab(q) // 64 and so_lab(r) % 64 + so_lab(s) % 64 == so_lab(p) % 64 + so_lab(q) % 64 else 0

# The same in integer arithmetic, with a bound on the error.
def fx_floor(n: Nat, a: Nat, h: Nat, x: Real) -> Nat:
    return a if n == 0 else fx_floor(n - 1, a + h if real(a + h) < x else a, h // 2, x)
def fx_hi(v: Real) -> Nat:
    return fx_floor(32, 0, 2147483648, (v + 400.3) * 4194304)
def fx_lo(v: Real, h: Nat) -> Nat:
    return fx_floor(32, 0, 2147483648, ((v + 400.3) * 4194304 - h) * 4294967296)
def fx_v(h: Nat, l: Nat, n: Nat) -> Real:
    return (h + l / 4294967296) / 4194304 - 400.3 * n
@table(ls_N(8), pl_n(1, 32), pl_n(1, 32))
def bz_Uh(m: Nat, x: Nat, k: Nat) -> Nat:
    return fx_hi(bz_U(m, x, k)) if x < pl_n(1, m + 32) and k < pl_n(1, m + 32) else 0
@table(ls_N(8), pl_n(1, 32), pl_n(1, 32))
def bz_Ul(m: Nat, x: Nat, k: Nat) -> Nat:
    return fx_lo(bz_U(m, x, k), bz_Uh(m, x, k)) if x < pl_n(1, m + 32) and k < pl_n(1, m + 32) else 0
@table(9, pl_n(1, 32))
def bz_Us(m: Nat, x: Nat) -> Real:
    return sum(fx_v(bz_Uh(m, x, k), bz_Ul(m, x, k), 1) for k in range(pl_n(1, m + 32)))
@table(ls_N(2))
def bz_qs(y: Nat) -> Nat:
    return sum(bz_q(y, k) for k in range(pl_n(1, bz_M(y))))
@table(ls_N(2), pl_n(1, 32))
def bz_P1(y: Nat, x: Nat) -> Real:
    m = bz_M(y) - 32
    n = pl_n(1, bz_M(y))
    return bz_s(y) * (fx_v(sum(bz_q(y, k) * bz_Uh(m, x, k) for k in range(n)), sum(bz_q(y, k) * bz_Ul(m, x, k) for k in range(n)), bz_qs(y)) - 524288 * bz_Us(m, x)) + (ls_YB(y, x) if y < ls_N(1) else 0) if x < n else 0
@table(ls_N(2), pl_n(1, 32))
def bz_Ph(y: Nat, x: Nat) -> Nat:
    return fx_hi(bz_P1(y, x))
@table(ls_N(2), pl_n(1, 32))
def bz_Pl(y: Nat, x: Nat) -> Nat:
    return fx_lo(bz_P1(y, x), bz_Ph(y, x))
@table(ls_N(2), 4)
def bz_Ps(y: Nat, d: Nat) -> Real:
    return sum(fx_v(bz_Ph(y, pl_p(bz_M(y), d, k)), bz_Pl(y, pl_p(bz_M(y), d, k)), 1) for k in range(pl_n(1, bz_M(y))))
@table(ls_N(2), ls_N(2), 4)
def bz_Q1(y: Nat, z: Nat, d: Nat) -> Real:
    M = bz_M(z)
    return (bz_s(z) * (fx_v(sum(bz_q(z, k) * bz_Ph(y, pl_p(M, d, k)) for k in range(pl_n(1, M))), sum(bz_q(z, k) * bz_Pl(y, pl_p(M, d, k)) for k in range(pl_n(1, M))), bz_qs(z)) - 524288 * bz_Ps(y, d))
        + (sum(bz_Z(y, k) * ls_YB(z, pl_p(bz_M(y), d, k)) for k in range(pl_n(1, bz_M(y))))
        + (sum(ls_c(y, k) * ls_P(d, ls_lo(y) + k, z) for k in range(ls_len(y))) if y < ls_N(1) else 0) if z < ls_N(1) else 0) if bz_M(y) == im_M(d, M) else 0) if y <= z else 0
assert all(abs(fx_v(bz_Uh(m, x, k), bz_Ul(m, x, k), 1) - bz_U(m, x, k)) <= 0.00000000000000006 for m in range(9) for x in range(pl_n(1, m + 32)) for k in range(pl_n(1, m + 32)))
assert all(abs(fx_v(bz_Ph(y, x), bz_Pl(y, x), 1) - bz_P1(y, x)) <= 0.00000000000000006 for y in range(ls_N(2)) for x in range(pl_n(1, bz_M(y))))
assert all(bz_b(p, q, c) < ls_N(2) for p in range(so_A()) for q in range(so_A()) for c in range(bz_n(p, q)))
@table(ls_N(2))
def bz_l(y: Nat) -> Real:
    return 1 + sum(abs(bz_Z(y, k)) for k in range(pl_n(1, bz_M(y))))
def bz_L(p: Nat, q: Nat) -> Real:
    return sum(bz_l(bz_b(p, q, c)) for c in range(bz_n(p, q)))
def bz_gr1(p: Nat, q: Nat, r: Nat, s: Nat) -> Real:
    return sum(bz_Q1(min(bz_b(p, q, c), bz_b(r, s, e)), max(bz_b(p, q, c), bz_b(r, s, e)), im_x(bz_d(p, q, c), bz_d(r, s, e))) for c in range(bz_n(p, q)) for e in range(bz_n(r, s)))
def bz_W(p: Nat, q: Nat, r: Nat, s: Nat) -> Real:
    return 2 * bz_co(p, q, r, s) - bz_gr1(p, q, r, s) - (0.00000000000000006 * (so_A() * so_A()) * bz_L(p, q) ** 2 if p == r and q == s else 0) if (
        so_lab(r) // 64 == so_lab(p) // 64 and so_lab(s) // 64 == so_lab(q) // 64 and so_lab(r) % 64 + so_lab(s) % 64 == so_lab(p) % 64 + so_lab(q) % 64) else 0

# The list's functions in the orthonormal orbitals.
def ls_C(y: Nat, a: Nat, p: Nat, b: Nat, q: Nat) -> Real:
    u = ls_at(a + b - 32, a - 16, p, q)
    return ls_c(y, u - ls_lo(y)) if ls_lo(y) <= u and u < ls_lo(y) + ls_len(y) and ls_g(u, 0) == a and ls_g(u, 1) == p and ls_g(u, 2) == b and ls_g(u, 3) == q else 0
def ls_H0(y: Nat, m: Nat, i: Nat, q: Nat) -> Real:
    return sum(or_O(am(m + 16), i, p) * ls_C(y, m + 16, p, bz_M(y) - (m + 16), q) for p in range(pn(0, am(m + 16)))) if bz_M(y) - (m + 16) <= m + 16 and i < pn(0, am(m + 16)) and q < pn(0, am(bz_M(y) - (m + 16))) else 0
@table(ls_N(1), 2, ls_N(4), ls_N(4))
def ls_H1(y: Nat, m: Nat, i: Nat, j: Nat) -> Real:
    return ls_H0(y, m, i, j)
@table(ls_N(1), 2, pn(0, 2), ls_N(4))
def ls_H2(y: Nat, m: Nat, i: Nat, j: Nat) -> Real:
    return ls_H0(y, m + 2, i, j)
@table(ls_N(1), 4, pn(0, 4), pn(0, 2))
def ls_H3(y: Nat, m: Nat, i: Nat, j: Nat) -> Real:
    return ls_H0(y, m + 4, i, j)
def ls_H(y: Nat, m: Nat, i: Nat, j: Nat) -> Real:
    return ls_H3(y, m - 4, i, j) if 4 <= m else ls_H2(y, m - 2, i, j) if 2 <= m else ls_H1(y, m, i, j)
def ls_V0(y: Nat, m: Nat, i: Nat, j: Nat) -> Real:
    return sum(or_O(am(bz_M(y) - (m + 16)), j, q) * ls_H(y, m, i, q) for q in range(pn(0, am(bz_M(y) - (m + 16))))) if bz_M(y) - (m + 16) <= m + 16 and i < pn(0, am(m + 16)) and j < pn(0, am(bz_M(y) - (m + 16))) else 0
@table(ls_N(1), 2, ls_N(4), ls_N(4))
def ls_V1(y: Nat, m: Nat, i: Nat, j: Nat) -> Real:
    return ls_V0(y, m, i, j)
@table(ls_N(1), 2, pn(0, 2), ls_N(4))
def ls_V2(y: Nat, m: Nat, i: Nat, j: Nat) -> Real:
    return ls_V0(y, m + 2, i, j)
@table(ls_N(1), 4, pn(0, 4), pn(0, 2))
def ls_V3(y: Nat, m: Nat, i: Nat, j: Nat) -> Real:
    return ls_V0(y, m + 4, i, j)
def ls_V(y: Nat, m: Nat, i: Nat, j: Nat) -> Real:
    return ls_V3(y, m - 4, i, j) if 4 <= m else ls_V2(y, m - 2, i, j) if 2 <= m else ls_V1(y, m, i, j)
def ls_h(y: Nat, a: Nat, i: Nat, b: Nat, j: Nat) -> Real:
    return ls_V(y, a - 16, i, j) if y < ls_N(1) and a + b == bz_M(y) and b <= a and 16 <= a else 0
def bz_g(t: Nat, u: Nat, a: Nat, b: Nat) -> Real:
    return sum(ls_h(bz_b(t, u, c), im_l(bz_d(t, u, c), so_lab(a) % 64, so_lab(b) % 64), im_i(bz_d(t, u, c), so_pos(a), so_pos(b)), im_l(bz_d(t, u, c), so_lab(b) % 64, so_lab(a) % 64), im_i(bz_d(t, u, c), so_pos(b), so_pos(a)))
        for c in range(bz_n(t, u))) if so_lab(a) // 64 == so_lab(t) // 64 and so_lab(b) // 64 == so_lab(u) // 64 else 0

# Squares of cubic operators, which take in the pair terms that leave the active orbitals.
def fo_e(a: Nat) -> Real: ...
def fo_h(t: Nat) -> Real: ...
def fo_s0(a: Nat, k: Nat) -> Real: ...
def fo_t(t: Nat, u: Nat, v: Nat, k: Nat) -> Real: ...
def fo_w0(t: Nat, b: Nat) -> Real: ...
def fo_xi() -> Real: ...
@table(so_n())
def fo_E(a: Nat) -> Real:
    return fo_e(a) ** 2
assert 0 < fo_xi() and all(a < so_A() or 0 < fo_E(a) for a in range(so_n()))
@table(18, so_n())
def fo_w(t: Nat, b: Nat) -> Real:
    return max(fo_w0(t, b), 0.000000001)
@table(18, 18)
def fo_e2(t: Nat, u: Nat) -> Real:
    return fo_h(t) ** 2 + fo_h(u) ** 2 if t < 16 and u < 16 else 0
def fo_s(a: Nat, v: Nat) -> Real:
    return fo_s0(a, so_pos(v)) if so_lab(a) == so_lab(v) and so_A() <= a and v < so_A() else 0
def fo_G(t: Nat, u: Nat, a: Nat, b: Nat) -> Real:
    return (bz_g(t, u, a, b) - bz_g(u, t, a, b) - bz_g(t, u, b, a) + bz_g(u, t, b, a)) / 2
def fo_l(t: Nat, u: Nat, a: Nat) -> Nat:
    return so_lab(t) + so_lab(u) - so_lab(a)

def fo_K1(t: Nat, u: Nat, a: Nat, k: Nat) -> Real:
    return fo_G(t, u, a, so_mem(fo_l(t, u, a), k)) / (fo_E(a) + fo_E(so_mem(fo_l(t, u, a), k)) + fo_e2(t, u)) if u < t and so_A() <= a and k < so_cnt(fo_l(t, u, a)) else 0
@table(9, 19, so_n(), ls_N(4))
def fo_K2(r: Nat, c: Nat, a: Nat, k: Nat) -> Real:
    return fo_K1(tri_i(9, r, c), tri_j(9, r, c), a, k)
def fo_K(t: Nat, u: Nat, a: Nat, b: Nat) -> Real:
    return fo_K2(tri_r(9, t), tri_c(9, t, u), a, so_pos(b))

def fo_V0(t: Nat, u: Nat, a: Nat, v: Nat, y: Nat) -> Real:
    return sum(fo_s0(a, k) * fo_t(t, u, so_mem(so_lab(a), k), so_pos(v)) for k in range(so_cnA(so_lab(a)))) if y == 0 else (
        fo_G(t, u, a, v) + sum(fo_s(so_mem(so_lab(v), k), v) * fo_E(so_mem(so_lab(v), k)) * fo_K(t, u, so_mem(so_lab(v), k), a) for k in range(so_cnt(so_lab(v)))))
def fo_V1(t: Nat, u: Nat, a: Nat, k: Nat, y: Nat) -> Real:
    return fo_V0(t, u, a, so_mem(fo_l(t, u, a), k), y) if u < t and so_A() <= a and k < so_cnA(fo_l(t, u, a)) else 0
@table(9, 19, so_n(), so_cnA(16), 2)
def fo_V2(r: Nat, c: Nat, a: Nat, k: Nat, y: Nat) -> Real:
    return fo_V1(tri_i(9, r, c), tri_j(9, r, c), a, k, y)
def fo_V(t: Nat, u: Nat, a: Nat, v: Nat, y: Nat) -> Real:
    return fo_V2(tri_r(9, t), tri_c(9, t, u), a, so_pos(v), y)
def fo_KV(t: Nat, u: Nat, a: Nat, v: Nat) -> Real:
    return (fo_V(t, u, a, v, 1) - fo_E(a) * fo_V(t, u, a, v, 0)) / (fo_E(a) + fo_E(v) + (fo_e2(t, u) if 16 <= v else 0))

def fo_T0(t: Nat, u: Nat, a: Nat, b: Nat) -> Real:
    return ((fo_K(t, u, a, b) if so_A() <= b else fo_KV(t, u, a, b) + fo_V(t, u, a, b, 0)) if so_A() <= a else
        (-fo_KV(t, u, b, a) if so_A() <= b else fo_t(t, u, a, so_pos(b)))) if so_lab(a) + so_lab(b) == so_lab(t) + so_lab(u) else 0
def fo_T(t: Nat, u: Nat, a: Nat, b: Nat) -> Real:
    return fo_T0(t, u, a, b) if u < t else -fo_T0(u, t, a, b) if t < u else 0
def fo_H(t: Nat, u: Nat, a: Nat, b: Nat) -> Real:
    return (fo_T(t, u, a, b) if a < b else -fo_T(t, u, b, a) if b < a else 0) if t < 16 and u < 16 and 16 <= a and 16 <= b else 0
# The amplitudes of the particles' squares (y = 0) and of the holes' (y = 1).
def fo_X(y: Nat, t: Nat, u: Nat, a: Nat, b: Nat) -> Real:
    return fo_e(a) * fo_T(t, u, a, b) if y == 0 else fo_h(t) * fo_H(t, u, a, b)
def fo_L(a: Nat, p: Nat) -> Real:
    return fo_e(a) * ((real(1) if a == p else 0) + fo_s(a, p))
@table(so_n(), 18)
def fo_m(a: Nat, t: Nat) -> Real:
    return sum(fo_X(0, t, j, a, j) for j in range(16))

def fo_D(t: Nat, u: Nat, p: Nat, b: Nat) -> Real:
    return fo_G(t, u, p, b) - sum(2 * fo_L(so_mem(so_lab(p), k), p) * fo_X(0, t, u, so_mem(so_lab(p), k), b) for k in range(so_cnt(so_lab(p)))) - (fo_h(t) ** 2 + fo_h(u) ** 2) * fo_H(t, u, p, b)
@table(18, 18, 18, 18)
def fo_TT(t: Nat, u: Nat, v: Nat, w: Nat) -> Real:
    return sum(fo_E(a) * sum(fo_T(t, u, a, so_mem(fo_l(t, u, a), k)) * fo_T(v, w, a, so_mem(fo_l(t, u, a), k)) for k in range(so_cnt(fo_l(t, u, a)))) for a in range(so_n())) if u < t and w < v and v <= t and so_lab(t) + so_lab(u) == so_lab(v) + so_lab(w) else 0
def fo_nx(l: Nat) -> Nat: ...
@table(so_A(), so_A(), 18, 7)
def fo_Z(p: Nat, q: Nat, t: Nat, k: Nat) -> Real:
    return fo_X(1, t, so_mem(fo_l(p, q, t), k), p, q)
def fo_ZZ(p: Nat, q: Nat, r: Nat, s: Nat) -> Real:
    return sum(sum(fo_Z(p, q, t, k) * fo_Z(r, s, t, k) for k in range(min(fo_nx(fo_l(p, q, t)), so_cnt(fo_l(p, q, t))))) for t in range(18)) if so_lab(p) + so_lab(q) == so_lab(r) + so_lab(s) else 0
assert all(so_pos(u) < fo_nx(so_lab(u)) for u in range(16))
def fo_C(p: Nat, q: Nat, r: Nat, s: Nat) -> Real:
    return (fo_D(r, s, p, q) - fo_D(r, s, q, p) if r < 18 else 0) - ((fo_TT(p, q, r, s) if r <= p else fo_TT(r, s, p, q)) if p < 18 and r < 18 else 0) - (1 + fo_xi()) * fo_ZZ(p, q, r, s)

@table(so_A(), 18, 2, 18, ls_N(4))
def fo_R(b: Nat, u: Nat, y: Nat, t: Nat, k: Nat) -> Real:
    return fo_X(y, t, u, so_mem(fo_l(t, u, b), k), b) if k < so_cnt(fo_l(t, u, b)) else 0
@table(so_A(), 18, so_A(), 18)
def fo_G2(b: Nat, u: Nat, c: Nat, v: Nat) -> Real:
    return sum(fo_R(b, u, y, t, k) * fo_R(c, v, y, t, k) for y in range(2) for t in range(18) for k in range(so_cnt(fo_l(t, u, b)))) if c <= b and so_lab(b) + so_lab(v) == so_lab(c) + so_lab(u) else 0
def fo_GA(b: Nat, u: Nat, c: Nat, v: Nat) -> Real:
    return (fo_G2(b, u, c, v) if c <= b else fo_G2(c, v, b, u)) if u < 18 and v < 18 else 0
def fo_g1(b: Nat, u: Nat) -> Real:
    return -sum(fo_X(0, t, u, a, b) * fo_m(a, t) for t in range(18) for a in range(so_n())) if u < 18 else 0
fo_g0 = sum(fo_m(a, t) ** 2 for t in range(18) for a in range(so_n()))

@table(2, 18, so_n())
def fo_N(y: Nat, t: Nat, b: Nat) -> Real:
    return sum(fo_X(y, t, u, so_mem(fo_l(t, u, b), k), b) ** 2 for u in range(18) for k in range(so_cnt(fo_l(t, u, b))))
@table(18)
def fo_S(t: Nat) -> Real:
    return sum((0 if b < so_A() else fo_N(0, t, b) + 2 * fo_N(1, t, b)) / fo_w(t, b) for b in range(so_n()))
fo_c = sum(fo_h(t) ** 2 + sum(fo_N(1, t, b) for b in range(so_n())) / 2 for t in range(18))
def fo_B(p: Nat, q: Nat) -> Real:
    return sum(fo_L(so_mem(so_lab(p), k), p) * (fo_L(so_mem(so_lab(p), k), q) - 2 * (fo_m(so_mem(so_lab(p), k), q) if q < 18 else 0)) for k in range(so_cnt(so_lab(p)))) + (
        (-1 if p < 16 else -2) * sum(fo_X(0, t, u, so_mem(fo_l(t, u, p), k), p) * fo_X(0, t, u, so_mem(fo_l(t, u, p), k), q) for t in range(18) for u in range(t) for k in range(so_cnt(fo_l(t, u, p)))) if q < 16 else 0) + (
        (1 + 1 / fo_xi()) * sum(fo_S(t) * fo_w(t, p) for t in range(18)) - (fo_h(p) ** 2 if p < 18 else 0) if p == q else 0)

# Squares of quadratic operators: c a (y = 0) and c c (y = 1), in blocks, with integer coefficients.
def sq_b(y: Nat, p: Nat, q: Nat) -> Nat: ...
def sq_o(y: Nat, p: Nat, q: Nat) -> Nat: ...
def sq_s(y: Nat, p: Nat, q: Nat) -> Real: ...
def sq_r(y: Nat, b: Nat) -> Nat: ...
def sq_len() -> Nat: ...
def sq_byte(i: Nat, k: Nat) -> Nat: ...
def sq_0(k: Nat) -> Real: ...
@table(sq_len())
def sq_q(k: Nat) -> Nat:
    return 256 * sq_byte(0, k) + sq_byte(1, k)
assert sq_r(0, 0) == 0 and sq_r(1, 0) == 0 and all((sq_b(0, p, q) == 0 or sq_b(0, p, q) + so_lab(q) == so_lab(p) + 128) and (sq_b(1, p, q) == 0 or sq_b(1, p, q) == so_lab(p) + so_lab(q)) for p in range(so_A()) for q in range(so_A()))
@table(2, so_A(), so_A())
def sq_t(y: Nat, p: Nat, q: Nat) -> Nat:
    return sum(sq_q(sq_o(y, p, q) + k) for k in range(sq_r(y, sq_b(y, p, q))))
def sq_dot(n: Nat, a: Nat, b: Nat) -> Nat:
    return sum(sq_q(a + k) * sq_q(b + k) for k in range(n)) + n * 1082146816
def sq_Z(y: Nat, p: Nat, q: Nat, r: Nat, s: Nat) -> Real:
    return sq_s(y, p, q) * sq_s(y, r, s) * (real(sq_dot(sq_r(y, sq_b(y, p, q)), sq_o(y, p, q), sq_o(y, r, s))) - 32896 * (sq_t(y, p, q) + sq_t(y, r, s))) if sq_b(y, p, q) == sq_b(y, r, s) else 0
def sq_L(y: Nat, p: Nat, q: Nat, k: Nat) -> Real:
    return sq_s(y, p, q) * (real(sq_q(sq_o(y, p, q) + k)) - 32896)

# Squares with the number of electrons outside the active orbitals, and of c.
def sq_l(y: Nat, p: Nat, k: Nat) -> Real: ...
@table(5, so_A(), so_A())
def sq_S(y: Nat, p: Nat, q: Nat) -> Real:
    return sum(sq_l(y, p, k) * sq_l(y, q, k) for k in range(so_cnA(so_lab(p)))) if so_lab(p) == so_lab(q) else 0
@table(5)
def sq_tr(y: Nat) -> Real:
    return sum(sq_S(y, p, p) for p in range(so_A()))

# The long-range repulsion's modes, and the operators that they are compared with.
def dr_X(b: Nat, u: Nat, k: Nat) -> Real: ...
def dr_l(b: Nat, u: Nat) -> Nat:
    return min(so_lab(u) + 16 - so_lab(b), 20)
def dr_r(l: Nat) -> Nat:
    return pn(2, am(l)) if 13 <= l and l <= 19 else 0
@table(so_A(), so_A(), 32)
def dr_A(b: Nat, u: Nat, k: Nat) -> Real:
    return dr_X(b, u, k) - dr_X(so_bar(u), so_bar(b), k)
def dr_AA(b: Nat, u: Nat, c: Nat, v: Nat) -> Real:
    return sum(dr_A(b, u, k) * dr_A(c, v, k) for k in range(dr_r(dr_l(b, u)))) if dr_l(b, u) == dr_l(c, v) else 0
def dr_K(l: Nat, a: Nat, b: Nat) -> Real:
    return sum(src_C(am(l), b, j) * sum(src_A(am(l), j, k) * sum(src_C(am(l), a, i) * ax_ov(am(l), pa(2, am(l), i), pz(2, am(l), i), src_a(am(l), j, k), pz(2, am(l), j)) for i in range(dr_r(l))) for k in range(kn(7))) for j in range(dr_r(l)))
assert all(dr_r(l) <= 32 for l in range(21))
assert psd(21 * 32, lambda a, b: (real(1) if a == b else 0) - (dr_K(a // 32, a % 32, b % 32) if a % 32 < dr_r(a // 32) and b % 32 < dr_r(b // 32) and a // 32 == b // 32 else 0))

def sq_G(b: Nat, u: Nat, c: Nat, v: Nat) -> Real:
    return sq_Z(0, b, u, c, v) + 0.5 * dr_AA(b, u, c, v) + (1 + fo_xi()) * fo_GA(b, u, c, v)
def sq_g(b: Nat, u: Nat) -> Real:
    return (sum(sq_L(0, b, u, k) * sq_0(k) for k in range(sq_r(0, 128))) if sq_b(0, b, u) == 128 else 0) + (1 + fo_xi()) * fo_g1(b, u)
def sq_C(p: Nat, q: Nat, r: Nat, s: Nat) -> Real:
    return 0.5 * bz_W(p, q, r, s) + sq_G(p, s, r, q) - sq_Z(1, p, q, r, s) + (sum(sq_S(y, p, r) - sq_S(2 + y, p, r) if so_lab(q) // 64 == y else 0 for y in range(2)) if q == s else 0)
def sq_D(p: Nat, q: Nat, r: Nat, s: Nat) -> Real:
    return sq_C(p, q, r, s) - sq_C(q, p, r, s) - sq_C(p, q, s, r) + sq_C(q, p, s, r) + fo_C(p, q, r, s)

# What is left of the two-electron terms is positive.
def dd_n(l: Nat) -> Nat: ...
def dd_m(l: Nat, i: Nat, k: Nat) -> Nat: ...
def dd_p(p: Nat, q: Nat) -> Nat: ...
assert all(dd_p(p, q) < dd_n(so_lab(p) + so_lab(q)) and dd_m(so_lab(p) + so_lab(q), dd_p(p, q), 0) == p and dd_m(so_lab(p) + so_lab(q), dd_p(p, q), 1) == q for p in range(so_A()) for q in range(p))
assert all(psd(dd_n(l), lambda i, j: sq_D(dd_m(l, i, 0), dd_m(l, i, 1), dd_m(l, j, 0), dd_m(l, j, 1))) for l in range(256))

def sq_N(y: Nat) -> Real:
    return 11 if y == 0 else real(5)
def sq_B1(p: Nat, q: Nat) -> Real:
    return sum(sq_G(p, u, q, u) for u in range(so_A())) + 2 * sq_g(p, q) - sum(sq_Z(1, p, r, q, r) - sq_Z(1, r, p, q, r) - sq_Z(1, p, r, r, q) + sq_Z(1, r, p, r, q) for r in range(so_A())) - sq_S(4, p, q) + sum(
        (sq_N(y) - (real(1) if so_lab(q) // 64 == y else 0)) * (sq_S(y, p, q) - sq_S(2 + y, p, q)) - (sq_tr(2 + y) * (real(1) if so_lab(p) // 64 == y else 0) if p == q else 0) for y in range(2))
def sq_v() -> Real: ...
def sq_B(p: Nat, q: Nat) -> Real:
    return fo_B(p, q) + (sq_B1(p, q) if p < so_A() and q < so_A() else 0) - (sq_v() ** 2 * (real(1) if so_lab(p) // 64 == 1 else 0) if p == q else 0)
sq_c = fo_c + (sum(sq_0(k) * sq_0(k) for k in range(sq_r(0, 128))) + (1 + fo_xi()) * fo_g0) + sum(sq_Z(1, p, q, p, q) - sq_Z(1, p, q, q, p) for p in range(so_A()) for q in range(so_A())) + sq_tr(4) + sum(sq_tr(2 + y) * sq_N(y) for y in range(2)) + sq_v() ** 2 * sq_N(1)
sq_E = nuc_E + 120 * kw0() - 8 * sum(kc(7, k) for k in range(kn(7))) - sum(src_c(k) ** 2 for k in range(pn(2, 0))) / 2 - sq_c

# Boxes in a quadrant, for Poincare's inequality. bx_n counts: boxes with a positive weight, all boxes, and the intervals and cells in each direction.
def bx_n(i: Nat) -> Nat: ...
def iv_a(d: Nat, i: Nat) -> Real: ...
def iv_b(d: Nat, i: Nat) -> Real: ...
def bx_i(j: Nat, d: Nat) -> Nat: ...
def bx_W(j: Nat) -> Real: ...
def bx_r(j: Nat, d: Nat) -> Nat: ...
def bx_g(d: Nat, i: Nat) -> Real: ...
def bx_f(i: Nat) -> Real: ...
def bx_a(j: Nat, d: Nat) -> Real:
    return iv_a(d // 2, bx_i(j, d))
def bx_b(j: Nat, d: Nat) -> Real:
    return iv_b(d // 2, bx_i(j, d))
def bx_V(j: Nat) -> Real:
    return 4 * ((bx_b(j, 0) - bx_a(j, 0)) * (bx_b(j, 1) - bx_a(j, 1)) * (bx_b(j, 2) - bx_a(j, 2)))
assert all(0 <= bx_a(j, 0) and 0 <= bx_a(j, 1) and all(-256 <= bx_a(j, d) and bx_a(j, d) < bx_b(j, d) and bx_b(j, d) <= 256 for d in range(3)) for j in range(bx_n(1)))
assert all(bx_b(i, 0) <= bx_a(j, 0) or bx_b(j, 0) <= bx_a(i, 0) or bx_b(i, 1) <= bx_a(j, 1) or bx_b(j, 1) <= bx_a(i, 1) or bx_b(i, 2) <= bx_a(j, 2) or bx_b(j, 2) <= bx_a(i, 2) for i in range(bx_n(1)) for j in range(i))
assert sum(bx_V(j) for j in range(bx_n(1))) == 134217728
assert bx_n(0) <= bx_n(1) and 0 < bx_f(0) and 0 < bx_f(1)
assert all(0 < bx_W(j) and all(2 * bx_W(j) / bx_f(0) <= (pi / (bx_b(j, d) - bx_a(j, d))) ** 2 for d in range(3)) for j in range(bx_n(0)))

bx_c = ob_mu(0) + ob_th * ob_k()
@table(bx_n(4), 5, 72)
def bx_Er(i: Nat, g: Nat, k: Nat) -> Real:
    return gp_c(g, k) * exp(-gp_a(g, k) * (bx_g(0, i) if gp_c(g, k) < 0 else bx_g(0, i + 1)))
@table(bx_n(5), 5, 72)
def bx_Ez(i: Nat, g: Nat, k: Nat) -> Real:
    return exp(-gp_a(g, k) * (max(0, max(bx_g(1, i) - gp_z(g, k), gp_z(g, k) - bx_g(1, i + 1))) if gp_c(g, k) < 0 else max(bx_g(1, i + 1) - gp_z(g, k), gp_z(g, k) - bx_g(1, i))) ** 2)
@table(bx_n(4), bx_n(5))
def bx_Wg(i: Nat, l: Nat) -> Real:
    return bx_c - sum(bx_Er(i, g, k) * bx_Ez(l, g, k) for g in range(5) for k in range(gp_n(g)))
assert all(0 < bx_r(j, 1) and 0 < bx_r(j, 3) and bx_g(0, bx_r(j, 0)) <= bx_a(j, 0) ** 2 + bx_a(j, 1) ** 2 and bx_b(j, 0) ** 2 + bx_b(j, 1) ** 2 <= bx_g(0, bx_r(j, 0) + bx_r(j, 1))
    and bx_g(1, bx_r(j, 2)) <= bx_a(j, 2) and bx_b(j, 2) <= bx_g(1, bx_r(j, 2) + bx_r(j, 3))
    and all(bx_Wg(bx_r(j, 0) + i, bx_r(j, 2) + l) <= (bx_W(j) if j < bx_n(0) else 0) for i in range(bx_r(j, 1)) for l in range(bx_r(j, 3))) for j in range(bx_n(1)))
assert all(abs(gp_z(g, k)) <= 16 for g in range(5) for k in range(gp_n(g))) and bx_c <= sum(min(0, gp_c(g, k) * exp(-gp_a(g, k) * 57600)) for g in range(5) for k in range(gp_n(g)))

# An antiderivative of t^k exp(-a t^2), and a second one of exp(-a t^2).
def bx_A(k: Nat, a: Real, t: Real) -> Real:
    return sqrt(pi) / (2 * sqrt(a)) * erf(sqrt(a) * t) if k == 0 else -exp(-a * t ** 2) / (2 * a) if k == 1 else (real(k - 1) * bx_A(k - 2, a, t) - t ** (k - 1) * exp(-a * t ** 2)) / (2 * a)
def bx_F(a: Real, t: Real) -> Real:
    return t * bx_A(0, a, t) - bx_A(1, a, t)
def bx_D(g: Real, a: Real, b: Real, c: Real, d: Real) -> Real:
    return bx_F(g, b - c) - bx_F(g, b - d) - (bx_F(g, a - c) - bx_F(g, a - d))
@table(bx_n(2), bx_n(2), 2, nk_n(2))
def bx_Gx(i: Nat, j: Nat, p: Nat, t: Nat) -> Real:
    return 2 * (bx_D(nk_g(2, t), iv_a(0, i), iv_b(0, i), iv_a(0, j), iv_b(0, j)) + (-1) ** p * bx_D(nk_g(2, t), iv_a(0, i), iv_b(0, i), -iv_b(0, j), -iv_a(0, j)))
@table(bx_n(3), bx_n(3), nk_n(2))
def bx_Gz(i: Nat, j: Nat, t: Nat) -> Real:
    return nk_d(2, t) * (nk_g(2, t) * sqrt(nk_g(2, t)) / ax_pi32) * bx_D(nk_g(2, t), iv_a(1, i), iv_b(1, i), iv_a(1, j), iv_b(1, j))
@table(ob_M(), ob_N(), ob_M(), bx_n(2), 2)
def bx_Mx(m: Nat, a: Nat, k: Nat, i: Nat, p: Nat) -> Real:
    return (1 + (-1) ** (p + k)) * (bx_A(k, pa(1, m, a), iv_b(0, i)) - bx_A(k, pa(1, m, a), iv_a(0, i))) if a < pn(1, m) and k <= m else 0
@table(ob_M(), ob_N(), bx_n(3))
def bx_Mz(m: Nat, a: Nat, i: Nat) -> Real:
    return bx_A(0, pa(1, m, a), iv_b(1, i) - pz(1, m, a)) - bx_A(0, pa(1, m, a), iv_a(1, i) - pz(1, m, a)) if a < pn(1, m) else 0
@table(2 * ob_M() - 1, ob_M())
def bx_y(e: Nat, k: Nat) -> Real:
    return choose((e + 1) // 2, k) * (0 if (k + e) % 2 == 1 else (1 if e == 0 else sqrt(2)) * (-1) ** (k // 2))
def bx_O0(e: Nat, j: Nat, a: Nat, p: Nat, q: Nat) -> Real:
    return sum(bx_y(e, k) * (bx_Mx((e + 1) // 2, a, (e + 1) // 2 - k, bx_i(j, 0), p) * bx_Mx((e + 1) // 2, a, k, bx_i(j, 1), q) * bx_Mz((e + 1) // 2, a, bx_i(j, 2))) for k in range((e + 1) // 2 + 1))
def bx_cl(e: Nat) -> Nat:
    return 2 * (((e + 1) // 2 + e) % 2) + e % 2
@table(2 * ob_M() - 1, bx_n(0), ob_N())
def bx_O(e: Nat, j: Nat, a: Nat) -> Real:
    return bx_O0(e, j, a, bx_cl(e) // 2, bx_cl(e) % 2)
@table(2 * ob_M() - 1, bx_n(0), ob_N())
def bx_B(e: Nat, j: Nat, i: Nat) -> Real:
    return sum(ob_P((e + 1) // 2, i, a) * bx_O(e, j, a) for a in range(pn(1, (e + 1) // 2)))
@table(ob_M(), ob_N(), ob_N())
def bx_PT(m: Nat, i: Nat, a: Nat) -> Real:
    return sum(ob_T(m, a, b) * ob_P(m, i, b) for b in range(pn(1, m)))
assert all(psd(pn(1, m), lambda i, j: (real(1) if i == j else 0) - sum(ob_P(m, i, a) * bx_PT(m, j, a) for a in range(pn(1, m)))) for m in range(ob_M()))
def bx_N(c: Nat, i: Nat, j: Nat) -> Real:
    return abs(nk_c(2)) * (bx_V(i) if i == j else 0) + sum(bx_Gx(bx_i(i, 0), bx_i(j, 0), c // 2, t) * bx_Gx(bx_i(i, 1), bx_i(j, 1), c % 2, t) * bx_Gz(bx_i(i, 2), bx_i(j, 2), t) for t in range(nk_n(2)))
assert all(psd(bx_n(0), lambda i, j: (bx_f(1) * bx_V(i) / bx_W(i) if i == j else 0) - bx_N(c, i, j)
    + sum(sum(bx_B(e, i, k) * bx_B(e, j, k) for k in range(pn(1, (e + 1) // 2))) if bx_cl(e) == c else 0 for e in range(2 * ob_M() - 1))) for c in range(4))

# The functions that the long-range modes make of the active orbitals, by a list of products for each angular momentum.
def ff_n(l: Nat) -> Nat: ...
def ff_d(l: Nat, d: Nat, k: Nat) -> Nat: ...
def ff_o(l: Nat, u: Nat) -> Nat: ...
def ff_i(l: Nat, u: Nat, j: Nat, p: Nat) -> Nat:
    return ff_o(l, u) + j * ac_n(0, 0, am(u)) + p
assert all(ff_i(l, u, j, p) < ff_n(l) and ff_d(l, ff_i(l, u, j, p), 0) == u and ff_d(l, ff_i(l, u, j, p), 1) == j and ff_d(l, ff_i(l, u, j, p), 2) == p or ac_n(0, 1, am(l)) == 0
    for l in range(21) for u in range(21) for j in range(dr_r(u + 16 - l)) for p in range(ac_n(0, 0, am(u))))
assert all(ff_d(l, d, 1) < dr_r(ff_d(l, d, 0) + 16 - l) and ff_d(l, d, 2) < ac_n(0, 0, am(ff_d(l, d, 0))) and ff_i(l, ff_d(l, d, 0), ff_d(l, d, 1), ff_d(l, d, 2)) == d for l in range(21) for d in range(ff_n(l)))
def ff_k(l: Nat, d: Nat) -> Nat:
    return (am(ff_d(l, d, 0) + 16 - l) + am(ff_d(l, d, 0)) - am(l)) // 2
def ff_v0(s: Nat, j: Nat, k: Nat, m: Nat, p: Nat, i: Nat) -> Real:
    u = src_a(s, j, k)
    v = pa(0, m, p)
    y = pz(2, s, j)
    z = pz(0, m, p)
    return src_A(s, j, k) * exp(-(u * v / (u + v) * ((y - z) * (y - z)))) if i == 0 else u + v if i == 1 else (u * y + v * z) / (u + v)
@table(21, ff_n(16), kn(7), 3)
def ff_v(l: Nat, d: Nat, k: Nat, i: Nat) -> Real:
    return ff_v0(am(ff_d(l, d, 0) + 16 - l), ff_d(l, d, 1), k, am(ff_d(l, d, 0)), ff_d(l, d, 2), i) if d < ff_n(l) else 1
def ff_ov(l: Nat, d: Nat, n: Nat, q: Real, w: Real) -> Real:
    return sum(ff_v(l, d, k, 0) * ax_ov(am(l) + (ff_k(l, d) + n), ff_v(l, d, k, 1), ff_v(l, d, k, 2), q, w) for k in range(kn(7)))
@table(9, ff_n(16), ff_n(16))
def ff_S(m: Nat, d: Nat, e: Nat) -> Real:
    return sum(ff_v(m + 12, e, k, 0) * ff_ov(m + 12, d, ff_k(m + 12, e), ff_v(m + 12, e, k, 1), ff_v(m + 12, e, k, 2)) for k in range(kn(7))) if d < ff_n(m + 12) and e <= d else 0
@table(9, ob_N(), 2, ff_n(16))
def ff_O0(m: Nat, a: Nat, y: Nat, d: Nat) -> Real:
    return (ff_ov(m + 12, d, 0, pa(1, am(m + 12), a), pz(1, am(m + 12), a)) if y == 0 else
        sum(ff_v(m + 12, d, k, 0) * rg_k1(ob_k(), am(m + 12), ff_k(m + 12, d), pa(1, am(m + 12), a), pz(1, am(m + 12), a), ff_v(m + 12, d, k, 1), ff_v(m + 12, d, k, 2)) for k in range(kn(7)))) if d < ff_n(m + 12) else 0
@table(so_A(), ff_n(16))
def ff_c(b: Nat, d: Nat) -> Real:
    l = so_lab(b) % 64
    return sum(sum(dr_A(b, u, k) * src_C(am(dr_l(b, u)), k, ff_d(l, d, 1)) for k in range(dr_r(dr_l(b, u)))) * or_U(0, am(so_lab(u) % 64), so_pos(u), ff_d(l, d, 2)) if so_lab(u) + l == so_lab(b) + ff_d(l, d, 0) else 0 for u in range(so_A()))
@table(so_A(), ff_n(16))
def ff_H(b: Nat, d: Nat) -> Real:
    return sum(ff_c(b, e) * ff_S(so_lab(b) % 64 - 12, max(d, e), min(d, e)) for e in range(ff_n(so_lab(b) % 64)))
@table(so_A(), 2, ob_N())
def ff_O(b: Nat, y: Nat, a: Nat) -> Real:
    return sum(ff_c(b, d) * ff_O0(so_lab(b) % 64 - 12, a, y, d) for d in range(ff_n(so_lab(b) % 64)))
def ff_C(b: Nat, a: Nat) -> Real: ...
@table(so_A(), ob_N())
def ff_D(b: Nat, a: Nat) -> Real:
    m = am(so_lab(b) % 64)
    return sum(ff_C(b, c) * rg_k2(ob_k(), m, pa(1, m, a), pz(1, m, a), pa(1, m, c), pz(1, m, c)) for c in range(pn(1, m))) - 2 * ff_O(b, 1, a)
def ff_G(b: Nat, c: Nat) -> Real:
    return sum(ff_c(b, d) * ff_H(c, d) for d in range(ff_n(so_lab(b) % 64))) + sum(ff_C(b, a) * ff_D(c, a) for a in range(pn(1, am(so_lab(b) % 64))))

# The one-electron inequality, for each spin and each sign of the angular momentum.
def lo_e(g: Nat) -> Real: ...
def lo_Y(m: Nat, i: Nat, j: Nat) -> Real: ...
assert all(0 < lo_e(g) for g in range(8)) and sum(lo_e(g) for g in range(8)) + (bx_f(0) + bx_f(1)) <= ob_th
@table(ob_M(), ob_N(), ob_N())
def lo_O(m: Nat, i: Nat, a: Nat) -> Real:
    return sum(or_U(0, m, i, p) * fm_O(6, m, p, a) for p in range(pn(0, m)))
@table(ob_M(), ob_N(), ob_N())
def lo_YU(m: Nat, j: Nat, p: Nat) -> Real:
    return sum(lo_Y(m, j, i) * or_U(0, m, i, p) for i in range(pn(0, m)))
@table(ob_M(), ob_N(), ob_N())
def lo_GY(m: Nat, j: Nat, p: Nat) -> Real:
    return sum(fm_G(6, m, p, q) * lo_YU(m, j, q) for q in range(pn(0, m)))
def lo_YY(m: Nat, i: Nat, j: Nat) -> Real:
    return lo_e(6) * (2 * lo_Y(m, i, j) - sum(lo_YU(m, i, p) * lo_GY(m, j, p) for p in range(pn(0, m))))
def lo_c(s: Nat, g: Nat) -> Real:
    return -(ob_mu(s) + ob_th * ob_k()) if g == 5 else 1
def lo_H(s: Nat, m: Nat, a: Nat, b: Nat) -> Real:
    return ob_th * ob_T(m, a, b) + sum(lo_c(s, g) * fm_O(g, m, a, b) - lo_c(s, g) ** 2 / lo_e(g) * fm_G(g, m, a, b) for g in range(6))
def lo_l(s: Nat, z: Nat, m: Nat) -> Nat:
    return 64 * s + (16 + m if z == 0 else 16 - m)
@table(2, 2, ob_M(), ls_N(4), ls_N(4))
def lo_B(s: Nat, z: Nat, m: Nat, i: Nat, j: Nat) -> Real:
    l = lo_l(s, z, m)
    return sq_B(so_mem(l, i), so_mem(l, j)) + (ff_G(so_mem(l, i), so_mem(l, j)) / ob_k() / (4 * lo_e(7)) if i < so_cnA(l) and j < so_cnA(l) else 0) if i < pn(0, m) and j < pn(0, m) else 0
@table(2, 2, ob_M(), ls_N(4), ob_N())
def lo_W(s: Nat, z: Nat, m: Nat, i: Nat, a: Nat) -> Real:
    return sum(lo_B(s, z, m, i, j) * lo_O(m, j, a) for j in range(pn(0, m))) - (ff_O(so_mem(lo_l(s, z, m), i), 0, a) if i < so_cnA(lo_l(s, z, m)) else 0)
def lo_Q(s: Nat, z: Nat, m: Nat, i: Nat, j: Nat) -> Real:
    n = pn(1, m)
    return (lo_H(s, m, i, j) - sum(lo_O(m, r, i) * lo_W(s, z, m, r, j) for r in range(pn(0, m))) if j < n else -sum(lo_O(m, r, i) * lo_B(s, z, m, r, j - n) for r in range(pn(0, m)))) if i < n else (
        -lo_W(s, z, m, i - n, j) if j < n else lo_YY(m, i - n, j - n) - lo_B(s, z, m, i - n, j - n))
assert all(psd(pn(1, m) + pn(0, m), lambda i, j: lo_Q(s, z, m, i, j)) for m in range(ob_M()) for s in range(2) for z in range(2))
lo_E = show(sq_E + 11 * ob_mu(0) + 5 * ob_mu(1))

assert -107.407899 <= lo_E
assert up_E < -107.013546
```

## Proof

Comments that start with `-->` or `/->` are Lean's own output: what is new in the first goal and its hypotheses before the next tactic, apart from very long entries. In them, … is a subterm that hasn't changed since that goal or hypothesis was last shown.

```lean
-- Left out here: 1167 repetitive declarations (Config, unit, unitOf, …, integral_cuboid_grid).
section
noncomputable section
namespace AX
open QM Finset Numerics
open scoped ComplexConjugate Nat

def zeta (x : Space) : ℂ := ⟨x 0, x 1⟩
def ctr (c : ℝ) : Space := !₂[0, 0, c]
def env (p c : ℝ) (x : Space) : ℝ := Real.exp (-p * ‖x - ctr c‖ ^ 2)

theorem norm_split (x y : Space) : ‖x - y‖ ^ 2 = ‖zeta x - zeta y‖ ^ 2 + (x 2 - y 2) ^ 2 := by
  rw [EuclideanSpace.real_norm_sq_eq, Complex.sq_norm]
  simp [Fin.sum_univ_three, zeta, Complex.normSq_apply]; ring

theorem norm_ctr (x : Space) (c : ℝ) : ‖x - ctr c‖ ^ 2 = ‖zeta x‖ ^ 2 + (x 2 - c) ^ 2 := by
  rw [norm_split]
  have : zeta (ctr c) = 0 := by simp [zeta, ctr, Complex.ext_iff]
  rw [this]; simp [ctr]

theorem norm_zeta (x : Space) : ‖zeta x‖ ^ 2 = x 0 ^ 2 + x 1 ^ 2 := by
  rw [Complex.sq_norm]; simp [zeta, Complex.normSq_apply]; ring

theorem integral_split (f : ℂ → ℂ) (g : ℝ → ℝ) :
    ∫ x : Space, f (zeta x) * (g (x 2) : ℂ) = (∫ w, f w) * ((∫ t, g t : ℝ) : ℂ) := …  -- left out, as it's proved elsewhere

def tm (a b : ℕ) (p : ℝ) (w : ℂ) : ℂ := w ^ a * conj w ^ b * (Real.exp (-p * ‖w‖ ^ 2) : ℝ)

theorem tm_integrable (a b : ℕ) {p : ℝ} (hp : 0 < p) : Integrable (tm a b p) := by
  have h : Integrable fun w : ℂ => ‖w‖ ^ (a + b) * Real.exp (-p * ‖w‖ ^ 2) :=
    (((Trial.gaussian (Proper.id (E := ℂ)) hp).tempered_mul (Tempered.id.norm.pow (a + b)))).integrable
  refine h.mono' (by unfold tm; fun_prop) (.of_forall fun w => le_of_eq ?_)
  simp only [tm, norm_mul, norm_pow, Complex.norm_conj, Complex.norm_real, pow_add, Real.norm_eq_abs, Real.abs_exp]

theorem tm_int (a b : ℕ) {p : ℝ} (hp : 0 < p) :
    ∫ w, tm a b p w = ((if a = b then Real.pi * a ! / p ^ (a + 1) else 0 : ℝ) : ℂ) := by
  split_ifs with h
  --> h : a = b  ⊢ ∫ (w : ℂ), tm a b p w = ↑(Real.pi * ↑a ! / p ^ (a + 1))
  · subst h
    --> ⊢ ∫ (w : ℂ), tm a a p w = ↑(Real.pi * ↑a ! / p ^ (a + 1))
    have e (w : ℂ) : tm a a p w = ((‖w‖ ^ ((2 * a : ℕ) : ℝ) * Real.exp (-p * ‖w‖ ^ (2 : ℝ)) : ℝ) : ℂ) := by
      rw [Real.rpow_natCast, Real.rpow_two, tm, ← mul_pow, Complex.mul_conj', ← pow_mul]; /-> ⊢ ↑‖w‖ ^ (2 * a) * ↑(Real.exp (-p * ‖w‖ ^ 2)) = ↑(‖w‖ ^ (2 * a) * Real.exp (-p * ‖w‖ ^ 2)) -/ norm_cast
    simp only [e]
    --> ⊢ ∫ (w : ℂ), ↑(‖w‖ ^ ↑(2 * a) * Real.exp (-p * ‖w‖ ^ 2)) = ↑(Real.pi * ↑a ! / p ^ (a + 1))
    rw [integral_complex_ofReal, Complex.integral_rpow_mul_exp_neg_mul_rpow (by norm_num) (by
      --> ⊢ -2 < ↑(2 * a)
      have : (0 : ℝ) ≤ (2 * a : ℕ) := by positivity
      linarith) hp]
    --> ⊢ ↑(2 * Real.pi / 2 * p ^ (-(↑(2 * a) + 2) / 2) * Real.Gamma ((↑(2 * a) + 2) / 2)) = ↑(Real.pi * ↑a ! / p ^ (a + 1))
    congr 1
    --> ⊢ 2 * Real.pi / 2 * p ^ (-(↑(2 * a) + 2) / 2) * Real.Gamma ((↑(2 * a) + 2) / 2) = Real.pi * ↑a ! / p ^ (a + 1)
    rw [show (((2 * a : ℕ) : ℝ) + 2) / 2 = a + 1 by push_cast; ring, Real.Gamma_nat_eq_factorial,
      show -(((2 * a : ℕ) : ℝ) + 2) / 2 = -((a + 1 : ℕ) : ℝ) by push_cast; ring, Real.rpow_neg hp.le, Real.rpow_natCast]
    --> ⊢ 2 * Real.pi / 2 * (p ^ (a + 1))⁻¹ * ↑a ! = Real.pi * ↑a ! / p ^ (a + 1)
    field_simp
  --> h : ¬a = b  ⊢ ∫ (w : ℂ), tm a b p w = ↑0
  · have hne : (a : ℝ) - b ≠ 0 := sub_ne_zero.2 (by exact_mod_cast h)
    let u : Circle := Circle.exp (Real.pi / (a - b))
    have hu : (u : ℂ) ^ a * conj (u : ℂ) ^ b = -1 := by
      rw [← Complex.exp_pi_mul_I]
      --> ⊢ ↑u ^ a * (starRingEnd ℂ) ↑u ^ b = Complex.exp (↑Real.pi * Complex.I)
      simp only [u, Circle.coe_exp, ← Complex.exp_conj, ← Complex.exp_nat_mul, ← Complex.exp_add, map_mul,
        Complex.conj_ofReal, Complex.conj_I]
      --> ⊢ Complex.exp (↑a * (↑(Real.pi / (↑a - ↑b)) * Complex.I) + ↑b * (↑(Real.pi / (↑a - ↑b)) * -Complex.I)) = Complex.exp (↑Real.pi * Complex.I)
      congr 1
      --> ⊢ ↑a * (↑(Real.pi / (↑a - ↑b)) * Complex.I) + ↑b * (↑(Real.pi / (↑a - ↑b)) * -Complex.I) = ↑Real.pi * Complex.I
      have : (a : ℂ) - b ≠ 0 := by exact_mod_cast hne
      push_cast; field_simp; /-> ⊢ ↑a + -↑b = ↑a - ↑b -/ ring
    have h1 := (rotation u).measurePreserving.integral_comp (rotation u).toHomeomorph.measurableEmbedding (tm a b p)
    --> h1 : ∫ (x : ℂ), tm a b p ((rotation u) x) ∂volume = ∫ (y : ℂ), tm a b p y ∂volume
    have e (w : ℂ) : tm a b p (rotation u w) = -tm a b p w := by
      simp only [tm, LinearIsometryEquiv.norm_map]
      --> ⊢ (rotation u) w ^ a * (starRingEnd ℂ) ((rotation u) w) ^ b * ↑(Real.exp (-p * ‖w‖ ^ 2)) = -(w ^ a * (starRingEnd ℂ) w ^ b * ↑(Real.exp (-p * ‖w‖ ^ 2)))
      simp only [rotation_apply, map_mul, mul_pow]
      --> ⊢ ↑u ^ a * w ^ a * ((starRingEnd ℂ) ↑u ^ b * (starRingEnd ℂ) w ^ b) * ↑(Real.exp (-p * ‖w‖ ^ 2)) = …
      linear_combination (w ^ a * conj w ^ b * (Real.exp (-p * ‖w‖ ^ 2) : ℝ)) * hu
    simp only [e, integral_neg] at h1
    --> h1 : -∫ (a_1 : ℂ), tm a b p a_1 ∂volume = ∫ (a_1 : ℂ), tm a b p a_1 ∂volume
    push_cast
    --> ⊢ ∫ (w : ℂ), tm a b p w = 0
    linear_combination (-1 / 2) * h1

theorem tm_conv (a b : ℕ) (hab : b ≤ a) {p g : ℝ} (hp : 0 < p) (hg : 0 ≤ g) (v : ℂ) :
    ∫ w, tm a b p w * (Real.exp (-g * ‖v - w‖ ^ 2) : ℝ) = ∑ j ∈ range (b + 1),
      ((a.choose j * b.choose j * (Real.pi * j ! / (p + g) ^ (j + 1)) * (g / (p + g)) ^ (a - j + (b - j)) : ℝ) : ℂ) *
        tm (a - j) (b - j) (p * g / (p + g)) v := by
  have hP : 0 < p + g := by linarith
  rw [← integral_add_right_eq_self _ (((g / (p + g) : ℝ) : ℂ) * v)]
  --> ⊢ ∫ (x : ℂ), tm a b p (x + ↑(g / (p + g)) * v) * ↑(Real.exp (-g * ‖v - (x + ↑(g / (p + g)) * v)‖ ^ 2)) ∂volume = …
  have e (w : ℂ) : tm a b p (w + ((g / (p + g) : ℝ) : ℂ) * v) *
      (Real.exp (-g * ‖v - (w + ((g / (p + g) : ℝ) : ℂ) * v)‖ ^ 2) : ℝ) = ∑ j ∈ range (b + 1), ∑ i ∈ range (a + 1),
      (((a.choose i * b.choose j * (g / (p + g)) ^ (a - i + (b - j)) : ℝ) : ℂ) *
        tm (a - i) (b - j) (p * g / (p + g)) v) * tm i j (p + g) w := by
    have h : Real.exp (-p * ‖w + ((g / (p + g) : ℝ) : ℂ) * v‖ ^ 2) * Real.exp (-g * ‖v - (w + ((g / (p + g) : ℝ) : ℂ) * v)‖ ^ 2) =
        Real.exp (-(p * g / (p + g)) * ‖v‖ ^ 2) * Real.exp (-(p + g) * ‖w‖ ^ 2) := by
      simp only [← Real.exp_add, Complex.sq_norm, Complex.normSq_apply, Complex.add_re, Complex.add_im, Complex.sub_re,
        Complex.sub_im, Complex.re_ofReal_mul, Complex.im_ofReal_mul]
      --> ⊢ Real.exp (-p * ((w.re + g / (p + g) * v.re) * (w.re + g / (p + g) * v.re) + (w.im + g / (p + g) * v.im) * (w.im + g / (p + g) * v.im)) + -g * ((v.re - (w.re + g / (p + g) * v.re)) * (v.re - (w.re + g / (p + g) * v.re)) + (v.im - (w.im + g / (p + g) * v.im)) * (v.im - (w.im + g / (p + g) * v.im)))) = Real.exp (-(p * g / (p + g)) * (v.re * v.re + v.im * v.im) + -(p + g) * (w.re * w.re + w.im * w.im))
      congr 1; field_simp; /-> ⊢ -(p * ((w.re * (p + g) + g * v.re) ^ 2 + ((p + g) * w.im + g * v.im) ^ 2)) + -(g * (((p + g) * v.re - (w.re * (p + g) + g * v.re)) ^ 2 + ((p + g) * v.im - ((p + g) * w.im + g * v.im)) ^ 2)) = (p + g) * (-(p * g * (v.re ^ 2 + v.im ^ 2)) + -((p + g) ^ 2 * (w.re ^ 2 + w.im ^ 2))) -/ ring
    rw [tm, mul_assoc, ← Complex.ofReal_mul, h, map_add, add_pow, add_pow, sum_mul_sum, sum_comm, sum_mul]
    --> ⊢ ∑ i ∈ range (b + 1), (∑ x ∈ range (a + 1), w ^ x * (↑(g / (p + g)) * v) ^ (a - x) * ↑(a.choose x) * ((starRingEnd ℂ) w ^ i * (starRingEnd ℂ) (↑(g / (p + g)) * v) ^ (b - i) * ↑(b.choose i))) * ↑(Real.exp (-(p * g / (p + g)) * ‖v‖ ^ 2) * Real.exp (-(p + g) * ‖w‖ ^ 2)) = …
    refine sum_congr rfl fun j _ => ?_
    --> j : ℕ;  x✝ : j ∈ range (b + 1)
    --> ⊢ (∑ x ∈ range (a + 1), … * ((starRingEnd ℂ) w ^ j * … ^ (b - j) * ↑(b.choose j))) * … = …
    rw [sum_mul]
    --> ⊢ ∑ i ∈ range (a + 1), w ^ i * (↑(g / (p + g)) * v) ^ (a - i) * ↑(a.choose i) * … * … = …
    refine sum_congr rfl fun i _ => ?_
    --> i : ℕ;  x✝ : i ∈ range (a + 1)
    --> ⊢ w ^ i * (↑(g / (p + g)) * v) ^ (a - i) * ↑(a.choose i) * ((starRingEnd ℂ) w ^ j * (starRingEnd ℂ) (↑(g / (p + g)) * v) ^ (b - j) * ↑(b.choose j)) * ↑(Real.exp (-(p * g / (p + g)) * ‖v‖ ^ 2) * Real.exp (-(p + g) * ‖w‖ ^ 2)) = ↑(↑(a.choose i) * ↑(b.choose j) * (g / (p + g)) ^ (a - i + (b - j))) * tm (a - i) (b - j) (p * g / (p + g)) v * tm i j (p + g) w
    simp only [tm, map_mul, Complex.conj_ofReal, Complex.ofReal_mul, Complex.ofReal_pow, Complex.ofReal_natCast]
    --> ⊢ … * ((starRingEnd ℂ) w ^ j * (↑(g / (p + g)) * (starRingEnd ℂ) v) ^ (b - j) * ↑(b.choose j)) * (↑(Real.exp (-(p * g / (p + g)) * ‖v‖ ^ 2)) * ↑(Real.exp (-(p + g) * ‖w‖ ^ 2))) = ↑(a.choose i) * ↑(b.choose j) * ↑(g / (p + g)) ^ (a - i + (b - j)) * (v ^ (a - i) * (starRingEnd ℂ) v ^ (b - j) * ↑(Real.exp (-(p * g / (p + g)) * ‖v‖ ^ 2))) * (w ^ i * (starRingEnd ℂ) w ^ j * ↑(Real.exp (-(p + g) * ‖w‖ ^ 2)))
    ring
  simp only [e]
  --> ⊢ ∫ (x : ℂ), ∑ j ∈ range (b + 1), ∑ i ∈ range (a + 1), ↑(↑(a.choose i) * ↑(b.choose j) * (g / (p + g)) ^ (a - i + (b - j))) * tm (a - i) (b - j) (p * g / (p + g)) v * tm i j (p + g) x ∂volume = …
  rw [integral_finsetSum _ fun j _ => integrable_finsetSum _ fun i _ => (tm_integrable i j hP).const_mul _]
  --> ⊢ ∑ i ∈ range (b + 1), ∫ (a_1 : ℂ), ∑ i_1 ∈ range (a + 1), ↑(↑(a.choose i_1) * ↑(b.choose i) * (g / (p + g)) ^ (a - i_1 + (b - i))) * tm (a - i_1) (b - i) (p * g / (p + g)) v * tm i_1 i (p + g) a_1 = …
  refine sum_congr rfl fun j hj => ?_
  --> j : ℕ;  hj : j ∈ range (b + 1)
  --> ⊢ ∫ (a_1 : ℂ), ∑ i ∈ range (a + 1), ↑(↑(a.choose i) * ↑(b.choose j) * (g / (p + g)) ^ (a - i + (b - j))) * tm (a - i) (b - j) (p * g / (p + g)) v * tm i j (p + g) a_1 = …
  rw [integral_finsetSum _ fun i _ => (tm_integrable i j hP).const_mul _]
  --> ⊢ ∑ i ∈ range (a + 1), ∫ (a_1 : ℂ), … = …
  simp only [integral_const_mul, tm_int _ _ hP]
  --> ⊢ ∑ x ∈ range (a + 1), ↑(↑(a.choose x) * ↑(b.choose j) * (g / (p + g)) ^ (a - x + (b - j))) * tm (a - x) (b - j) (p * g / (p + g)) v * ↑(if x = j then Real.pi * ↑x ! / (p + g) ^ (x + 1) else 0) = …
  rw [sum_eq_single_of_mem j (by simp only [mem_range] at *; omega) (fun i _ h => by simp [h]), if_pos rfl]
  --> ⊢ ↑(↑(a.choose j) * ↑(b.choose j) * (g / (p + g)) ^ (a - j + (b - j))) * … * ↑(Real.pi * ↑j ! / (p + g) ^ (j + 1)) = ↑(↑(a.choose j) * ↑(b.choose j) * (Real.pi * ↑j ! / (p + g) ^ (j + 1)) * (g / (p + g)) ^ (a - j + (b - j))) * tm (a - j) (b - j) (p * g / (p + g)) v
  push_cast; /-> ⊢ ↑(a.choose j) * ↑(b.choose j) * (↑g / (↑p + ↑g)) ^ (a - j + (b - j)) * … * (↑Real.pi * ↑j ! / (↑p + ↑g) ^ (j + 1)) = ↑(a.choose j) * ↑(b.choose j) * (↑Real.pi * ↑j ! / (↑p + ↑g) ^ (j + 1)) * (↑g / (↑p + ↑g)) ^ (a - j + (b - j)) * … -/ ring

theorem zint (p c : ℝ) : ∫ t, Real.exp (-p * (t - c) ^ 2) = √(Real.pi / p) := by
  rw [integral_sub_right_eq_self (fun t => Real.exp (-p * t ^ 2)), integral_gaussian]

theorem zprod {p g : ℝ} (h : 0 < p + g) (c d t : ℝ) :
    Real.exp (-p * (t - c) ^ 2) * Real.exp (-g * (t - d) ^ 2) =
      Real.exp (-(p * g / (p + g)) * (d - c) ^ 2) * Real.exp (-(p + g) * (t - (p * c + g * d) / (p + g)) ^ 2) := by
  simp only [← Real.exp_add]; congr 1; field_simp; ring

def gs (a b : ℕ) (p c : ℝ) (x : Space) : ℂ := zeta x ^ a * conj (zeta x) ^ b * (env p c x : ℝ)

theorem gs_split (a b : ℕ) (p c : ℝ) (x : Space) :
    gs a b p c x = tm a b p (zeta x) * (Real.exp (-p * (x 2 - c) ^ 2) : ℝ) := by
  rw [gs, tm, env, norm_ctr, mul_add, Real.exp_add, Complex.ofReal_mul]; /-> ⊢ zeta x ^ a * (starRingEnd ℂ) (zeta x) ^ b * (↑(Real.exp (-p * ‖zeta x‖ ^ 2)) * …) = zeta x ^ a * (starRingEnd ℂ) (zeta x) ^ b * ↑(Real.exp (-p * ‖zeta x‖ ^ 2)) * ↑(Real.exp (-p * (x.ofLp 2 - c) ^ 2)) -/ ring

theorem env_mul {p q : ℝ} (h : 0 < p + q) (c d : ℝ) (x : Space) :
    env p c x * env q d x = Real.exp (-(p * q / (p + q) * ((c - d) * (c - d)))) * env (p + q) ((p * c + q * d) / (p + q)) x := by
  simp only [env, norm_ctr, ← Real.exp_add]; congr 1; field_simp; /-> ⊢ (-(p * (‖zeta x‖ ^ 2 + (x.ofLp 2 - c) ^ 2)) + -(q * (‖zeta x‖ ^ 2 + (x.ofLp 2 - d) ^ 2))) * (p + q) = -(p * q * (c - d) ^ 2) + -(‖zeta x‖ ^ 2 * (p + q) ^ 2 + (x.ofLp 2 * (p + q) - (p * c + q * d)) ^ 2) -/ ring

theorem gs_mul {p q : ℝ} (h : 0 < p + q) (a b a' b' : ℕ) (c d : ℝ) (x : Space) :
    gs a b p c x * gs a' b' q d x = (Real.exp (-(p * q / (p + q) * ((c - d) * (c - d)))) : ℝ) *
      gs (a + a') (b + b') (p + q) ((p * c + q * d) / (p + q)) x := by
  have := congrArg Complex.ofReal (env_mul h c d x)
  --> this : ↑(env p c x * env q d x) = ↑(Real.exp (-(p * q / (p + q) * ((c - d) * (c - d)))) * env (p + q) ((p * c + q * d) / (p + q)) x)
  simp only [Complex.ofReal_mul] at this
  --> this : ↑(env p c x) * ↑(env q d x) = ↑(Real.exp …) * ↑(env (p + q) ((p * c + q * d) / (p + q)) x)
  simp only [gs, pow_add]
  --> ⊢ zeta x ^ a * (starRingEnd ℂ) (zeta x) ^ b * ↑(env p c x) * (zeta x ^ a' * (starRingEnd ℂ) (zeta x) ^ b' * ↑(env q d x)) = … * (zeta x ^ a * zeta x ^ a' * ((starRingEnd ℂ) (zeta x) ^ b * (starRingEnd ℂ) (zeta x) ^ b') * ↑(env (p + q) ((p * c + q * d) / (p + q)) x))
  linear_combination (zeta x ^ a * zeta x ^ a' * conj (zeta x) ^ b * conj (zeta x) ^ b') * this

theorem gs_conj (a b : ℕ) (p c : ℝ) (x : Space) : conj (gs a b p c x) = gs b a p c x := by
  simp only [gs, map_mul, map_pow, Complex.conj_conj, Complex.conj_ofReal]; /-> ⊢ (starRingEnd ℂ) (zeta x) ^ a * zeta x ^ b * ↑(env p c x) = zeta x ^ b * (starRingEnd ℂ) (zeta x) ^ a * ↑(env p c x) -/ ring

theorem gs_int (a b : ℕ) {p : ℝ} (hp : 0 < p) (c : ℝ) :
    ∫ x, gs a b p c x = ((if a = b then Real.pi * a ! / p ^ (a + 1) * √(Real.pi / p) else 0 : ℝ) : ℂ) := by
  simp only [gs_split]
  --> ⊢ ∫ (x : Space), tm a b p (zeta x) * ↑(Real.exp (-p * (x.ofLp 2 - c) ^ 2)) = …
  rw [integral_split (tm a b p) fun t => Real.exp (-p * (t - c) ^ 2), tm_int a b hp, zint, ← Complex.ofReal_mul]
  --> ⊢ ↑((if a = b then Real.pi * ↑a ! / p ^ (a + 1) else 0) * √(Real.pi / p)) = …
  simp only [ite_mul, zero_mul]

theorem gs_conv (a b : ℕ) (hab : b ≤ a) {p g : ℝ} (hp : 0 < p) (hg : 0 ≤ g) (c : ℝ) (x : Space) :
    ∫ y, (Real.exp (-g * ‖x - y‖ ^ 2) : ℝ) * gs a b p c y = ∑ j ∈ range (b + 1),
      ((a.choose j * b.choose j * (Real.pi * j ! / (p + g) ^ (j + 1)) * (g / (p + g)) ^ (a - j + (b - j)) *
        √(Real.pi / (p + g)) : ℝ) : ℂ) * gs (a - j) (b - j) (p * g / (p + g)) c x := by
  have hP : 0 < p + g := by linarith
  have := integral_split (fun w => tm a b p w * (Real.exp (-g * ‖zeta x - w‖ ^ 2) : ℝ))
    fun t => Real.exp (-p * (t - c) ^ 2) * Real.exp (-g * (t - x 2) ^ 2)
  --> this : ∫ (x_1 : Space), tm a b p (zeta x_1) * ↑(Real.exp (-g * ‖zeta x - zeta x_1‖ ^ 2)) * ↑(Real.exp (-p * (x_1.ofLp 2 - c) ^ 2) * Real.exp (-g * (x_1.ofLp 2 - x.ofLp 2) ^ 2)) = (∫ (w : ℂ), tm a b p w * ↑(Real.exp (-g * ‖zeta x - w‖ ^ 2))) * ↑(∫ (t : ℝ), Real.exp (-p * (t - c) ^ 2) * Real.exp (-g * (t - x.ofLp 2) ^ 2))
  refine Eq.trans ?_ (this.trans ?_)
  --> ⊢ … = ∫ (x_1 : Space), tm a b p (zeta x_1) * ↑(Real.exp (-g * ‖zeta x - zeta x_1‖ ^ 2)) * ↑(Real.exp (-p * (x_1.ofLp 2 - c) ^ 2) * Real.exp (-g * (x_1.ofLp 2 - x.ofLp 2) ^ 2))
  · congr 1; ext y
    --> y : Space
    --> ⊢ … = tm a b p (zeta y) * ↑(Real.exp (-g * ‖zeta x - zeta y‖ ^ 2)) * ↑(Real.exp (-p * (y.ofLp 2 - c) ^ 2) * Real.exp (-g * (y.ofLp 2 - x.ofLp 2) ^ 2))
    rw [gs_split, norm_split, mul_add, Real.exp_add, ← neg_sub (y 2), neg_sq]
    --> ⊢ ↑(Real.exp (-g * ‖zeta x - zeta y‖ ^ 2) * …) * (tm a b p (zeta y) * ↑(Real.exp (-p * (y.ofLp 2 - c) ^ 2))) = tm a b p (zeta y) * ↑(Real.exp (-g * ‖zeta x - zeta y‖ ^ 2)) * ↑(Real.exp (-p * (y.ofLp 2 - c) ^ 2) * Real.exp (-g * (y.ofLp 2 - x.ofLp 2) ^ 2))
    simp only [Complex.ofReal_mul]; /-> ⊢ … * ↑(Real.exp (-g * (y.ofLp 2 - x.ofLp 2) ^ 2)) * (tm a b p (zeta y) * ↑(Real.exp (-p * (y.ofLp 2 - c) ^ 2))) = tm a b p (zeta y) * ↑(Real.exp (-g * ‖zeta x - zeta y‖ ^ 2)) * (↑(Real.exp (-p * (y.ofLp 2 - c) ^ 2)) * ↑(Real.exp (-g * (y.ofLp 2 - x.ofLp 2) ^ 2))) -/ ring
  --> ⊢ (∫ (w : ℂ), tm a b p w * ↑(Real.exp (-g * ‖zeta x - w‖ ^ 2))) * ↑(∫ (t : ℝ), Real.exp (-p * (t - c) ^ 2) * Real.exp (-g * (t - x.ofLp 2) ^ 2)) = …
  · simp only [zprod hP, integral_const_mul, zint, tm_conv a b hab hp hg, sum_mul, gs_split]
    refine sum_congr rfl fun j _ => ?_
    --> j : ℕ;  x✝ : j ∈ range (b + 1)
    --> ⊢ ↑(… * (g / (p + g)) ^ (a - j + (b - j))) * tm (a - j) (b - j) (p * g / (p + g)) (zeta x) * ↑(Real.exp (-(p * g / (p + g)) * (x.ofLp 2 - c) ^ 2) * √(Real.pi / (p + g))) = ↑(↑(a.choose j) * ↑(b.choose j) * (Real.pi * ↑j ! / (p + g) ^ (j + 1)) * (g / (p + g)) ^ (a - j + (b - j)) * √(Real.pi / (p + g))) * (tm (a - j) (b - j) (p * g / (p + g)) (zeta x) * ↑(Real.exp (-(p * g / (p + g)) * (x.ofLp 2 - c) ^ 2)))
    simp only [Complex.ofReal_mul]; /-> ⊢ ↑↑(a.choose j) * ↑↑(b.choose j) * ↑… * ↑((g / (p + g)) ^ (a - j + (b - j))) * … * (… * ↑√(Real.pi / (p + g))) = ↑↑(a.choose j) * ↑↑(b.choose j) * ↑(Real.pi * ↑j ! / (p + g) ^ (j + 1)) * ↑((g / (p + g)) ^ (a - j + (b - j))) * ↑√(Real.pi / (p + g)) * (tm (a - j) (b - j) (p * g / (p + g)) (zeta x) * ↑(Real.exp (-(p * g / (p + g)) * (x.ofLp 2 - c) ^ 2))) -/ ring

/-- Complex functions whose parts are trial functions. -/
structure CT (f : Space → ℂ) : Prop where
  re : Trial fun x => (f x).re
  im : Trial fun x => (f x).im

theorem trial_env {p : ℝ} (hp : 0 < p) (c : ℝ) : Trial (env p c) := by
  unfold env; fun_prop (disch := positivity)

theorem CT.mul {f g : Space → ℂ} (hf : CT f) (h1 : Tempered fun x => (g x).re) (h2 : Tempered fun x => (g x).im) :
    CT fun x => g x * f x :=
  ⟨(hf.1.tempered_mul h1).sub (hf.2.tempered_mul h2), (hf.2.tempered_mul h1).add (hf.1.tempered_mul h2)⟩

theorem ct_gs (a b : ℕ) {p : ℝ} (hp : 0 < p) (c : ℝ) : CT (gs a b p c) := by
  have h0 : Tempered fun x : Space => x 0 := by fun_prop
  have h1 : Tempered fun x : Space => x 1 := by fun_prop
  induction a with
  | zero =>
    --> ⊢ CT (gs 0 b p c)
    induction b with
    --> ⊢ CT (gs 0 0 p c)
    | zero => exact ⟨by simpa [gs] using trial_env hp c, by simpa [gs] using Trial.zero⟩
    | succ b ih =>
      --> ih : CT (gs 0 b p c)  ⊢ CT (gs 0 (b + 1) p c)
      convert ih.mul (g := fun x => conj (zeta x)) h0 h1.neg using 2
      --> x✝ : Space  ⊢ gs 0 (b + 1) p c x✝ = (starRingEnd ℂ) (zeta x✝) * gs 0 b p c x✝
      simp only [gs]; /-> ⊢ zeta x✝ ^ 0 * (starRingEnd ℂ) (zeta x✝) ^ (b + 1) * ↑(env p c x✝) = (starRingEnd ℂ) (zeta x✝) * (zeta x✝ ^ 0 * (starRingEnd ℂ) (zeta x✝) ^ b * ↑(env p c x✝)) -/ ring
  | succ a ih =>
    --> ih : CT (gs a b p c)  ⊢ CT (gs (a + 1) b p c)
    convert ih.mul (g := zeta) h0 h1 using 2
    --> x✝ : Space  ⊢ gs (a + 1) b p c x✝ = zeta x✝ * gs a b p c x✝
    simp only [gs]; /-> ⊢ zeta x✝ ^ (a + 1) * (starRingEnd ℂ) (zeta x✝) ^ b * ↑(env p c x✝) = zeta x✝ * (zeta x✝ ^ a * (starRingEnd ℂ) (zeta x✝) ^ b * ↑(env p c x✝)) -/ ring

theorem CT.integrable {f : Space → ℂ} (hf : CT f) : Integrable f :=
  Integrable.re_im_iff.1 ⟨hf.1.integrable, hf.2.integrable⟩

theorem ax_term_eq (M n l : ℕ) (p s t e g : ℝ) : ax_term M n l p s t e g =
    Real.exp (e * (g / (t + g * s))) / ((t + g * s) * √(t + g * s)) * (g / (t + g * s)) ^ M * ((p + g) / (t + g * s)) ^ l /
      (p + g) ^ n * ∑ j ∈ range (n + 1), ax_cf M n l j * (g * (g / (t + g * s))) ^ (n - j) := by
  simp only [ax_term]
  split_ifs with h h'
  --> h : M + n + l = 0
  --> ⊢ … = Real.exp (e * (g / (t + g * s))) / ((t + g * s) * √(t + g * s)) * (g / (t + g * s)) ^ M * ((p + g) / (t + g * s)) ^ l / (p + g) ^ n * …
  · obtain ⟨rfl, rfl, rfl⟩ : M = 0 ∧ n = 0 ∧ l = 0 := by omega
    --> ⊢ … = … * (g / (t + g * s)) ^ 0 * ((p + g) / (t + g * s)) ^ 0 / (p + g) ^ 0 * ∑ j ∈ range (0 + 1), ax_cf 0 0 0 j * (g * (g / (t + g * s))) ^ (0 - j)
    simp [ax_cf]
  --> h : ¬M + n + l = 0;  h' : n + l = 0
  --> ⊢ … * ax_fac M = Real.exp (e * (g / (t + g * s))) / ((t + g * s) * √(t + g * s)) * (g / (t + g * s)) ^ M * ((p + g) / (t + g * s)) ^ l / (p + g) ^ n * …
  · obtain ⟨rfl, rfl⟩ : n = 0 ∧ l = 0 := by omega
    --> ⊢ … = … * ((p + g) / (t + g * s)) ^ 0 / (p + g) ^ 0 * ∑ j ∈ range (0 + 1), ax_cf M 0 0 j * (g * (g / (t + g * s))) ^ (0 - j)
    simp [ax_cf, ax_fac]
  --> h : ¬M + n + l = 0;  h' : ¬n + l = 0
  --> ⊢ … = Real.exp (e * (g / (t + g * s))) / ((t + g * s) * √(t + g * s)) * (g / (t + g * s)) ^ M * ((p + g) / (t + g * s)) ^ l / (p + g) ^ n * ∑ j ∈ range (n + 1), ax_cf M n l j * (g * (g / (t + g * s))) ^ (n - j)
  · rfl

def eri1 (a b c d : ℕ) (p P q Q g : ℝ) : ℝ :=
  if a + c = b + d then
    ax_pi3 * ax_term (a - b + (b - a)) (min a b) (min c d) p (p + q) (p * q) (-(p * q * ((P - Q) * (P - Q)))) g else 0

theorem gs_eri_aux (a b c d : ℕ) (hab : b ≤ a) {p q g : ℝ} (hp : 0 < p) (hq : 0 < q) (hg : 0 ≤ g) (P Q : ℝ) :
    ∫ x, (∫ y, (Real.exp (-g * ‖x - y‖ ^ 2) : ℝ) * gs a b p P y) * gs c d q Q x = (eri1 a b c d p P q Q g : ℝ) := by
  have hP : 0 < p + g := by linarith
  have hR : 0 < p * g / (p + g) + q := by positivity
  have hD : 0 < p * q + g * (p + q) := by positivity
  simp only [gs_conv a b hab hp hg, sum_mul, mul_assoc _ (gs _ _ _ _ _), gs_mul hR]
  --> ⊢ ∫ (x : Space), ∑ x_1 ∈ range (b + 1), ↑(↑(a.choose x_1) * ↑(b.choose x_1) * (Real.pi * ↑x_1 ! / (p + g) ^ (x_1 + 1)) * (g / (p + g)) ^ (a - x_1 + (b - x_1)) * √(Real.pi / (p + g))) * (↑(Real.exp (-(p * g / (p + g) * q / (p * g / (p + g) + q) * ((P - Q) * (P - Q))))) * gs (a - x_1 + c) (b - x_1 + d) (p * g / (p + g) + q) ((p * g / (p + g) * P + q * Q) / (p * g / (p + g) + q)) x) = ↑(eri1 a b c d p P q Q g)
  rw [integral_finsetSum _ fun j _ => (((ct_gs _ _ hR _).integrable).const_mul _).const_mul _]
  --> ⊢ ∑ i ∈ range (b + 1), ∫ (a_1 : Space), ↑(↑(a.choose i) * ↑(b.choose i) * (Real.pi * ↑i ! / (p + g) ^ (i + 1)) * (g / (p + g)) ^ (a - i + (b - i)) * √(Real.pi / (p + g))) * (… * gs (a - i + c) (b - i + d) (p * g / (p + g) + q) … a_1) = ↑(eri1 a b c d p P q Q g)
  simp only [integral_const_mul, gs_int _ _ hR, ← Complex.ofReal_mul, ← Complex.ofReal_sum]
  --> ⊢ ↑(∑ i ∈ range (b + 1), … * √(Real.pi / (p + g)) * (Real.exp … * if a - i + c = b - i + d then Real.pi * ↑(a - i + c)! / (p * g / (p + g) + q) ^ (a - i + c + 1) * √(Real.pi / (p * g / (p + g) + q)) else 0)) = ↑(eri1 a b c d p P q Q g)
  congr 1
  --> ⊢ ∑ i ∈ range (b + 1), … = eri1 a b c d p P q Q g
  unfold eri1
  --> ⊢ … = if a + c = b + d then ax_pi3 * ax_term (a - b + (b - a)) (min a b) (min c d) p (p + q) (p * q) (-(p * q * ((P - Q) * (P - Q)))) g else 0
  split_ifs with h
  --> h : a + c = b + d  ⊢ (long)
  · obtain ⟨M, rfl⟩ := Nat.exists_eq_add_of_le hab
    --> M : ℕ;  hab : b ≤ b + M;  h : b + M + c = b + d
    --> ⊢ ∑ i ∈ range (b + 1), ↑((b + M).choose i) * ↑(b.choose i) * … * (g / (p + g)) ^ (b + M - i + (b - i)) * √(Real.pi / (p + g)) * (… * if b + M - i + c = b - i + d then Real.pi * ↑(b + M - i + c)! / (p * g / (p + g) + q) ^ (b + M - i + c + 1) * √(Real.pi / (p * g / (p + g) + q)) else 0) = ax_pi3 * ax_term (b + M - b + (b - (b + M))) (min (b + M) b) (min c d) p (p + q) (p * q) (-(p * q * ((P - Q) * (P - Q)))) g
    obtain rfl : d = c + M := by omega
    --> ⊢ ∑ i ∈ range (b + 1), … * (… * if b + M - i + c = b - i + (c + M) then … else 0) = ax_pi3 * ax_term (b + M - b + (b - (b + M))) (min (b + M) b) (min c (c + M)) p (p + q) (p * q) (-(p * q * ((P - Q) * (P - Q)))) g
    rw [show b + M - b + (b - (b + M)) = M by omega, min_eq_right hab, min_eq_left (by omega), ax_term_eq, mul_sum, mul_sum]
    --> ⊢ … = ∑ i ∈ range (b + 1), ax_pi3 * (Real.exp (-(p * q * ((P - Q) * (P - Q))) * (g / (p * q + g * (p + q)))) / ((p * q + g * (p + q)) * √(p * q + g * (p + q))) * (g / (p * q + g * (p + q))) ^ M * ((p + g) / (p * q + g * (p + q))) ^ c / (p + g) ^ b * (ax_cf M b c i * (g * (g / (p * q + g * (p + q)))) ^ (b - i)))
    refine sum_congr rfl fun j hj => ?_
    --> j : ℕ;  hj : j ∈ range (b + 1)
    --> ⊢ ↑((b + M).choose j) * ↑(b.choose j) * (Real.pi * ↑j ! / (p + g) ^ (j + 1)) * (g / (p + g)) ^ (b + M - j + (b - j)) * √(Real.pi / (p + g)) * (… * if b + M - j + c = b - j + (c + M) then Real.pi * ↑(b + M - j + c)! / (p * g / (p + g) + q) ^ (b + M - j + c + 1) * √(Real.pi / (p * g / (p + g) + q)) else 0) = ax_pi3 * (… * (ax_cf M b c j * (g * (g / (p * q + g * (p + q)))) ^ (b - j)))
    obtain ⟨i, rfl⟩ := Nat.exists_eq_add_of_le (Nat.lt_succ_iff.1 (mem_range.1 hj))
    --> i : ℕ;  hab : j + i ≤ j + i + M;  h : j + i + M + c = j + i + (c + M);  hj : j ∈ range (j + i + 1)
    --> ⊢ ↑((j + i + M).choose j) * ↑((j + i).choose j) * … * (g / (p + g)) ^ (j + i + M - j + (j + i - j)) * √(Real.pi / (p + g)) * (… * if j + i + M - j + c = j + i - j + (c + M) then Real.pi * ↑(j + i + M - j + c)! / (p * g / (p + g) + q) ^ (j + i + M - j + c + 1) * √(Real.pi / (p * g / (p + g) + q)) else 0) = ax_pi3 * (… / (p + g) ^ (j + i) * (ax_cf M (j + i) c j * (g * (g / (p * q + g * (p + q)))) ^ (j + i - j)))
    rw [if_pos (by omega), ax_cf, show j + i + M - j = i + M by omega, show j + i - j = i by omega]
    --> ⊢ … * (g / (p + g)) ^ (i + M + i) * √(Real.pi / (p + g)) * (… * (Real.pi * ↑(i + M + c)! / (p * g / (p + g) + q) ^ (i + M + c + 1) * √(Real.pi / (p * g / (p + g) + q)))) = ax_pi3 * (… * (↑((j + i + M).choose j) * ↑((j + i).choose j) * ↑j ! * ↑(i + M + c)! * (g * (g / (p * q + g * (p + q)))) ^ i))
    have e1 : p * g / (p + g) + q = (p * q + g * (p + q)) / (p + g) := by field_simp; /-> ⊢ p * g + (p + g) * q = p * q + g * (p + q) -/ ring
    have e2 : -(p * g / (p + g) * q / (p * g / (p + g) + q) * ((P - Q) * (P - Q))) =
        -(p * q * ((P - Q) * (P - Q))) * (g / (p * q + g * (p + q))) := by rw [e1]; /-> ⊢ -(p * g / (p + g) * q / ((p * q + g * (p + q)) / (p + g)) * ((P - Q) * (P - Q))) = … -/ field_simp
    rw [e2, e1, ax_pi3]
    --> ⊢ … * (… * (Real.pi * ↑(i + M + c)! / ((p * q + g * (p + q)) / (p + g)) ^ (i + M + c + 1) * √(Real.pi / ((p * q + g * (p + q)) / (p + g))))) = Real.pi ^ 3 * (Real.exp (-(p * q * ((P - Q) * (P - Q))) * (g / (p * q + g * (p + q)))) / … * (g / (p * q + g * (p + q))) ^ M * … / (p + g) ^ (j + i) * …)
    generalize p * q + g * (p + q) = D at *
    --> D : ℝ;  hD : 0 < D;  e1 : p * g / (p + g) + q = D / (p + g)
    --> e2 : … = -(p * q * ((P - Q) * (P - Q))) * (g / D)
    --> ⊢ … * (Real.exp (-(p * q * ((P - Q) * (P - Q))) * (g / D)) * (Real.pi * ↑(i + M + c)! / (D / (p + g)) ^ (i + M + c + 1) * √(Real.pi / (D / (p + g))))) = Real.pi ^ 3 * (Real.exp (-(p * q * ((P - Q) * (P - Q))) * (g / D)) / (D * √D) * (g / D) ^ M * ((p + g) / D) ^ c / (p + g) ^ (j + i) * (… * (g * (g / D)) ^ i))
    generalize p + g = R at *
    --> R : ℝ;  hP : 0 < R;  hR : 0 < p * g / R + q;  e1 : p * g / R + q = D / R
    --> e2 : -(p * g / R * q / (p * g / R + q) * ((P - Q) * (P - Q))) = -(p * q * ((P - Q) * (P - Q))) * (g / D)
    --> ⊢ … * (Real.pi * ↑j ! / R ^ (j + 1)) * (g / R) ^ (i + M + i) * √(Real.pi / R) * (… * (Real.pi * ↑(i + M + c)! / (D / R) ^ (i + M + c + 1) * √(Real.pi / (D / R)))) = Real.pi ^ 3 * (… * (R / D) ^ c / R ^ (j + i) * …)
    generalize Real.exp _ = E
    --> E : ℝ  ⊢ … * (E * …) = Real.pi ^ 3 * (E / (D * √D) * (g / D) ^ M * (R / D) ^ c / R ^ (j + i) * …)
    simp only [Real.sqrt_div Real.pi_pos.le, Real.sqrt_div hD.le]
    --> ⊢ … * (√Real.pi / √R) * (E * (… * (√Real.pi / (√D / √R)))) = …
    have h1 := Real.sqrt_pos.2 hD
    --> h1 : 0 < √D
    have h2 := Real.sqrt_pos.2 hP
    --> h2 : 0 < √R
    rw [show Real.pi ^ 3 = Real.pi ^ 2 * √Real.pi ^ 2 by rw [Real.sq_sqrt Real.pi_pos.le]; /-> ⊢ Real.pi ^ 3 = Real.pi ^ 2 * Real.pi -/ ring]
    --> ⊢ … = Real.pi ^ 2 * √Real.pi ^ 2 * …
    simp only [div_pow, mul_pow, pow_add]
    --> ⊢ … * (Real.pi * ↑j ! / (R ^ j * R ^ 1)) * (g ^ i / R ^ i * (g ^ M / R ^ M) * (g ^ i / R ^ i)) * (√Real.pi / √R) * (E * (Real.pi * ↑(i + M + c)! / (D ^ i / R ^ i * (D ^ M / R ^ M) * (D ^ c / R ^ c) * (D ^ 1 / R ^ 1)) * (√Real.pi / (√D / √R)))) = Real.pi ^ 2 * √Real.pi ^ 2 * (E / (D * √D) * (g ^ M / D ^ M) * (R ^ c / D ^ c) / (R ^ j * R ^ i) * (… * (g ^ i * (g ^ i / D ^ i))))
    field_simp
  --> h : ¬a + c = b + d
  --> ⊢ ∑ i ∈ range (b + 1), ↑(a.choose i) * ↑(b.choose i) * (Real.pi * ↑i ! / (p + g) ^ (i + 1)) * (g / (p + g)) ^ (a - i + (b - i)) * √(Real.pi / (p + g)) * (Real.exp (-(p * g / (p + g) * q / (p * g / (p + g) + q) * ((P - Q) * (P - Q)))) * if a - i + c = b - i + d then Real.pi * ↑(a - i + c)! / (p * g / (p + g) + q) ^ (a - i + c + 1) * √(Real.pi / (p * g / (p + g) + q)) else 0) = 0
  · refine sum_eq_zero fun j hj => ?_
    --> j : ℕ;  hj : j ∈ range (b + 1)
    --> ⊢ ↑(a.choose j) * ↑(b.choose j) * (Real.pi * ↑j ! / (p + g) ^ (j + 1)) * (g / (p + g)) ^ (a - j + (b - j)) * √(Real.pi / (p + g)) * (… * if a - j + c = b - j + d then Real.pi * ↑(a - j + c)! / (p * g / (p + g) + q) ^ (a - j + c + 1) * √(Real.pi / (p * g / (p + g) + q)) else 0) = 0
    rw [if_neg (by simp only [mem_range] at hj; omega)]; /-> ⊢ ↑(a.choose j) * ↑(b.choose j) * (Real.pi * ↑j ! / (p + g) ^ (j + 1)) * (g / (p + g)) ^ (a - j + (b - j)) * √(Real.pi / (p + g)) * (Real.exp (-(p * g / (p + g) * q / (p * g / (p + g) + q) * ((P - Q) * (P - Q)))) * 0) = 0 -/ simp

theorem gs_eri (a b c d : ℕ) {p q g : ℝ} (hp : 0 < p) (hq : 0 < q) (hg : 0 ≤ g) (P Q : ℝ) :
    ∫ x, (∫ y, (Real.exp (-g * ‖x - y‖ ^ 2) : ℝ) * gs a b p P y) * gs c d q Q x = (eri1 a b c d p P q Q g : ℝ) := by
  rcases le_total b a with h | h
  --> h : b ≤ a
  · exact gs_eri_aux a b c d h hp hq hg P Q
  --> h : a ≤ b
  · have := congrArg conj (gs_eri_aux b a d c h hp hq hg P Q)
    --> this : (starRingEnd ℂ) (∫ (x : Space), (∫ (y : Space), ↑(Real.exp (-g * ‖x - y‖ ^ 2)) * gs b a p P y) * gs d c q Q x) = (starRingEnd ℂ) ↑(eri1 b a d c p P q Q g)
    simp only [← integral_conj, map_mul, gs_conj, Complex.conj_ofReal] at this
    --> this : ∫ (x : Space), (∫ (x_1 : Space), ↑(Real.exp (-g * ‖x - x_1‖ ^ 2)) * gs a b p P x_1) * gs c d q Q x = ↑(eri1 b a d c p P q Q g)
    rw [this, eri1, eri1, min_comm b, min_comm d, add_comm (b - a)]
    --> ⊢ ↑(if b + d = a + c then ax_pi3 * ax_term (a - b + (b - a)) (min a b) (min c d) p (p + q) (p * q) (-(p * q * ((P - Q) * (P - Q)))) g else 0) = ↑(if a + c = b + d then ax_pi3 * ax_term (a - b + (b - a)) (min a b) (min c d) p (p + q) (p * q) (-(p * q * ((P - Q) * (P - Q)))) g else 0)
    simp only [eq_comm (a := b + d)]

theorem ax_ov_eq (n : ℕ) {a b : ℝ} (h : 0 < a + b) (A B : ℝ) : ax_ov n a A b B =
    Real.exp (-(a * b / (a + b) * ((A - B) * (A - B)))) * (Real.pi * n ! / (a + b) ^ (n + 1) * √(Real.pi / (a + b))) := by
  have h1 := Real.sqrt_pos.2 h
  --> h1 : 0 < √(a + b)
  have : (if n = 0 then 1 else (n ! : ℝ) / (a + b) ^ n) = n ! / (a + b) ^ n := by split_ifs with h <;> simp [h]
  simp only [ax_ov, ax_fac, ax_pi32, this, Real.sqrt_div Real.pi_pos.le]
  --> ⊢ … * (Real.pi * √Real.pi) / ((a + b) * √(a + b)) * (↑n ! / (a + b) ^ n) = Real.exp (-(a * b / (a + b) * ((A - B) * (A - B)))) * (Real.pi * ↑n ! / (a + b) ^ (n + 1) * (√Real.pi / √(a + b)))
  field_simp; /-> ⊢ (a + b) ^ (n + 1) = (a + b) * (a + b) ^ n -/ ring

theorem gs_ov (a b c d : ℕ) {p q : ℝ} (h : 0 < p + q) (P Q : ℝ) :
    ∫ x, gs a b p P x * gs c d q Q x = ((if a + c = b + d then ax_ov (a + c) p P q Q else 0 : ℝ) : ℂ) := by
  simp only [gs_mul h, integral_const_mul, gs_int _ _ h, ← Complex.ofReal_mul, ax_ov_eq _ h, mul_ite, mul_zero]

end AX
end
end

-- Module NLem
section
noncomputable section
namespace AX
open QM Finset Numerics FourierTransform
open scoped ComplexConjugate RealInnerProductSpace SchwartzMap

def cv (g : ℝ) (f : Space → ℝ) (x : Space) : ℝ := ∫ y, Real.exp (-g * ‖x - y‖ ^ 2) * f y
def cN (g : ℝ) : ℝ := g * √g / ax_pi32

theorem rpow32 {x : ℝ} (hx : 0 < x) : x ^ (3 / 2 : ℝ) = x * √x := by
  rw [show (3 / 2 : ℝ) = 1 + 1 / 2 by norm_num, Real.rpow_add hx, Real.rpow_one, Real.sqrt_eq_rpow]

theorem cN_eq {g : ℝ} (hg : 0 < g) : cN g = (g / Real.pi) ^ (3 / 2 : ℝ) := by
  rw [rpow32 (by positivity), cN, ax_pi32, Real.sqrt_div hg.le]; /-> ⊢ g * √g / (Real.pi * √Real.pi) = g / Real.pi * (√g / √Real.pi) -/ field_simp

theorem gauss_abs {g : ℝ} (hg : 0 ≤ g) (r : ℝ) : ‖Real.exp (-g * r ^ 2)‖ ≤ 1 := by
  rw [Real.norm_eq_abs, Real.abs_exp]; exact Real.exp_le_one_iff.2 (by nlinarith [sq_nonneg r])

theorem cv_integrable {g : ℝ} (hg : 0 ≤ g) {f : Space → ℝ} (hf : Integrable f) (x : Space) :
    Integrable fun y => Real.exp (-g * ‖x - y‖ ^ 2) * f y :=
  hf.bdd_mul (c := 1) (by fun_prop) (.of_forall fun _ => gauss_abs hg _)

theorem cv_joint {g : ℝ} (hg : 0 ≤ g) {f h : Space → ℝ} (hf : Integrable f) (hh : Integrable h) :
    Integrable (fun p : Space × Space => Real.exp (-g * ‖p.1 - p.2‖ ^ 2) * (f p.1 * h p.2)) (volume.prod volume) :=
  (hf.mul_prod hh).bdd_mul (c := 1) (by fun_prop) (.of_forall fun _ => gauss_abs hg _)

theorem cv_outer {g : ℝ} (hg : 0 ≤ g) {f h : Space → ℝ} (hf : Integrable f) (hh : Integrable h) :
    Integrable fun x => f x * cv g h x := by
  simpa only [mul_left_comm _ (f _), integral_const_mul, cv] using (cv_joint hg hf hh).integral_prod_left

theorem cv_prod {g : ℝ} (hg : 0 ≤ g) {f h : Space → ℝ} (hf : Integrable f) (hh : Integrable h) :
    ∫ x, f x * cv g h x = ∫ p : Space × Space, Real.exp (-g * ‖p.1 - p.2‖ ^ 2) * (f p.1 * h p.2) ∂(volume.prod volume) := by
  rw [integral_prod _ (cv_joint hg hf hh)]
  --> ⊢ ∫ (x : Space), f x * cv g h x = ∫ (x : Space) (y : Space), Real.exp (-g * ‖(x, y).1 - (x, y).2‖ ^ 2) * (f (x, y).1 * h (x, y).2)
  simp only [mul_left_comm _ (f _), integral_const_mul, cv]

theorem cv_symm {g : ℝ} (hg : 0 ≤ g) {f h : Space → ℝ} (hf : Integrable f) (hh : Integrable h) :
    ∫ x, f x * cv g h x = ∫ x, h x * cv g f x := by
  rw [cv_prod hg hf hh, cv_prod hg hh hf, ← integral_prod_swap]
  --> ⊢ ∫ (z : Space × Space), Real.exp (-g * ‖z.swap.1 - z.swap.2‖ ^ 2) * (f z.swap.1 * h z.swap.2) ∂volume.prod volume = ∫ (p : Space × Space), Real.exp (-g * ‖p.1 - p.2‖ ^ 2) * (h p.1 * f p.2) ∂volume.prod volume
  congr 1; ext p
  --> p : Space × Space  ⊢ Real.exp (-g * ‖p.swap.1 - p.swap.2‖ ^ 2) * (f p.swap.1 * h p.swap.2) = …
  simp only [Prod.fst_swap, Prod.snd_swap, norm_sub_rev p.2, mul_comm (f _)]

theorem cv_le {g : ℝ} (hg : 0 < g) {f : Space → ℝ} (hf : Rapid f) : cN g * ∫ x, f x * cv g f x ≤ ∫ x, f x ^ 2 := by
  have iK : Integrable fun x : Space => Real.exp (-g * ‖x‖ ^ 2) := (Trial.gaussian Proper.id hg).integrable
  have i2 := (hf.pow 2).integrable
  --> i2 : Integrable (fun x => f x ^ 2) volume
  set I := ∫ x : Space, Real.exp (-g * ‖x‖ ^ 2) with hI
  have h1 : cN g * I = 1 := by
    rw [hI, GaussianFourier.integral_rexp_neg_mul_sq_norm hg, cN_eq hg, finrank_euclideanSpace_fin]
    --> ⊢ (g / Real.pi) ^ (3 / 2) * (Real.pi / g) ^ (↑3 / 2) = 1
    push_cast
    --> ⊢ (g / Real.pi) ^ (3 / 2) * (Real.pi / g) ^ (3 / 2) = 1
    rw [← Real.mul_rpow (by positivity) (by positivity), show g / Real.pi * (Real.pi / g) = 1 by field_simp, Real.one_rpow]
  have e : cv g (fun y => f y ^ 2) = convolution (fun y => f y ^ 2) (fun x : Space => Real.exp (-g * ‖x‖ ^ 2)) (ContinuousLinearMap.mul ℝ ℝ) volume := by
    ext x; /-> x : Space  ⊢ cv g (fun y => f y ^ 2) x = MeasureTheory.convolution (fun y => f y ^ 2) (fun x => Real.exp (-g * ‖x‖ ^ 2)) (ContinuousLinearMap.mul ℝ ℝ) volume x -/ simp only [cv, MeasureTheory.convolution, ContinuousLinearMap.mul_apply', mul_comm]
  have i3 : Integrable (cv g fun y => f y ^ 2) := e ▸ i2.integrable_convolution _ iK
  have h2 : ∫ x, cv g (fun y => f y ^ 2) x = (∫ x, f x ^ 2) * I := by
    rw [e, integral_convolution _ i2 iK]; /-> ⊢ ((ContinuousLinearMap.mul ℝ ℝ) (∫ (x : Space), f x ^ 2)) (∫ (x : Space), Real.exp (-g * ‖x‖ ^ 2)) = (∫ (x : Space), f x ^ 2) * I -/ rfl
  have h3 : ∫ x, 2 * (f x * cv g f x) ≤ ∫ x, (I * f x ^ 2 + cv g (fun y => f y ^ 2) x) := by
    refine integral_mono ((cv_outer hg.le hf.integrable hf.integrable).const_mul 2) ((i2.const_mul I).add i3) fun x => ?_
    --> x : Space  ⊢ 2 * (f x * cv g f x) ≤ I * f x ^ 2 + cv g (fun y => f y ^ 2) x
    simp only [cv]
    --> ⊢ 2 * (f x * ∫ (y : Space), Real.exp (-g * ‖x - y‖ ^ 2) * f y) ≤ I * f x ^ 2 + ∫ (y : Space), Real.exp (-g * ‖x - y‖ ^ 2) * f y ^ 2
    rw [hI, ← integral_sub_left_eq_self (fun x : Space => Real.exp (-g * ‖x‖ ^ 2)) volume x, ← integral_mul_const, ← integral_const_mul, ← integral_const_mul,
      ← integral_add ((iK.comp_sub_left x).mul_const _) (cv_integrable hg.le i2 x)]
    --> ⊢ ∫ (a : Space), 2 * (f x * (Real.exp (-g * ‖x - a‖ ^ 2) * f a)) ≤ ∫ (a : Space), Real.exp (-g * ‖x - a‖ ^ 2) * f x ^ 2 + Real.exp (-g * ‖x - a‖ ^ 2) * f a ^ 2
    refine integral_mono (((cv_integrable hg.le hf.integrable x).const_mul _).const_mul _)
      (((iK.comp_sub_left x).mul_const _).add (cv_integrable hg.le i2 x)) fun y => ?_
    --> y : Space
    --> ⊢ 2 * (f x * (Real.exp (-g * ‖x - y‖ ^ 2) * f y)) ≤ Real.exp (-g * ‖x - y‖ ^ 2) * f x ^ 2 + Real.exp (-g * ‖x - y‖ ^ 2) * f y ^ 2
    have := mul_nonneg (Real.exp_pos (-g * ‖x - y‖ ^ 2)).le (sq_nonneg (f x - f y))
    --> this : 0 ≤ Real.exp (-g * ‖x - y‖ ^ 2) * (f x - f y) ^ 2
    simp only; linarith
  rw [integral_add (i2.const_mul I) i3, h2, integral_const_mul, integral_const_mul] at h3
  --> h3 : 2 * ∫ (a : Space), f a * cv g f a ≤ (I * ∫ (a : Space), f a ^ 2) + (∫ (x : Space), f x ^ 2) * I
  have h4 : 0 ≤ cN g := by rw [cN_eq hg]; /-> ⊢ 0 ≤ (g / Real.pi) ^ (3 / 2) -/ positivity
  calc _ ≤ cN g * (I * ∫ x, f x ^ 2) := by gcongr; /-> ⊢ ∫ (x : Space), f x * cv g f x ≤ I * ∫ (x : Space), f x ^ 2 -/ linarith
    _ = _ := by rw [← mul_assoc, h1, one_mul]

theorem four_dual {f : Space → ℝ} (hf : Integrable f) {h : Space → ℂ} (hh : Integrable h) :
    ∫ ξ, conj (𝓕 (fun x => (f x : ℂ)) ξ) * h ξ = ∫ x, f x * 𝓕⁻ h x := by
  have := VectorFourier.integral_sesq_fourierIntegral_eq_neg_flip (innerSL ℂ (E := ℂ)) (L := innerₗ Space) (μ := volume) (ν := volume)
    Real.continuous_fourierChar continuous_inner (f := fun x => (f x : ℂ)) hf.ofReal hh
  --> this : ∫ (ξ : Space), ((innerSL ℂ) (VectorFourier.fourierIntegral 𝐞 volume (innerₗ Space) (fun x => ↑(f x)) ξ)) (h ξ) = ∫ (x : Space), ((innerSL ℂ) ↑(f x)) (VectorFourier.fourierIntegral 𝐞 volume (-(innerₗ Space).flip) h x)
  simp only [flip_innerₗ, innerSL_apply_apply, RCLike.inner_apply', Complex.conj_ofReal] at this
  --> this : ∫ (ξ : Space), (starRingEnd ℂ) … * h ξ = ∫ (x : Space), ↑(f x) * VectorFourier.fourierIntegral 𝐞 volume (-innerₗ Space) h x
  exact this

theorem four_cont {f : Space → ℂ} (hf : Integrable f) : Continuous (𝓕 f) :=
  VectorFourier.fourierIntegral_continuous Real.continuous_fourierChar (by exact continuous_inner) hf

theorem four_bound (f : Space → ℂ) (ξ) : ‖𝓕 f ξ‖ ≤ ∫ x, ‖f x‖ := VectorFourier.norm_fourierIntegral_le_integral_norm _ _ _ _ _

theorem four_gauss {f : Space → ℝ} (hf : Integrable f) {g : ℝ} (hg : 0 < g) :
    ∫ ξ, Real.exp (-(Real.pi ^ 2 / g) * ‖ξ‖ ^ 2) * ‖𝓕 (fun x => (f x : ℂ)) ξ‖ ^ 2 = cN g * ∫ x, f x * cv g f x := by
  have hb : 0 < Real.pi ^ 2 / g := by positivity
  have iK : Integrable fun x : Space => Real.exp (-(Real.pi ^ 2 / g) * ‖x‖ ^ 2) := (Trial.gaussian Proper.id hb).integrable
  have ic : Integrable fun x => (f x : ℂ) := hf.ofReal
  have e (x : Space) : 𝓕⁻ (fun ξ => (Real.exp (-(Real.pi ^ 2 / g) * ‖ξ‖ ^ 2) : ℝ) * 𝓕 (fun x => (f x : ℂ)) ξ) x = ((cN g * cv g f x : ℝ) : ℂ) := by
    have ih := GaussianFourier.integrable_cexp_neg_mul_sq_norm_add (b := ((Real.pi ^ 2 / g : ℝ) : ℂ)) (by rwa [Complex.ofReal_re]) (2 * Real.pi * Complex.I) x
    --> ih : Integrable (fun v => Complex.exp (-↑(Real.pi ^ 2 / g) * ↑‖v‖ ^ 2 + 2 * ↑Real.pi * Complex.I * ↑⟪x, v⟫)) volume
    have := VectorFourier.integral_fourierIntegral_smul_eq_flip (L := innerₗ Space) (μ := volume) (ν := volume)
      Real.continuous_fourierChar continuous_inner ic ih
    --> this : ∫ (ξ : Space), VectorFourier.fourierIntegral 𝐞 volume (innerₗ Space) (fun x => ↑(f x)) ξ • Complex.exp (-↑(Real.pi ^ 2 / g) * ↑‖ξ‖ ^ 2 + 2 * ↑Real.pi * Complex.I * ↑⟪x, ξ⟫) = ∫ (x_1 : Space), ↑(f x_1) • VectorFourier.fourierIntegral 𝐞 volume (innerₗ Space).flip (fun v => Complex.exp (-↑(Real.pi ^ 2 / g) * ↑‖v‖ ^ 2 + 2 * ↑Real.pi * Complex.I * ↑⟪x, v⟫)) x_1
    rw [flip_innerₗ] at this
    --> this : … = ∫ (x_1 : Space), ↑(f x_1) • VectorFourier.fourierIntegral 𝐞 volume (innerₗ Space) … x_1
    refine Eq.trans ?_ (this.trans ?_)
    --> ⊢ … = ∫ (ξ : Space), VectorFourier.fourierIntegral 𝐞 volume (innerₗ Space) (fun x => ↑(f x)) ξ • Complex.exp (-↑(Real.pi ^ 2 / g) * ↑‖ξ‖ ^ 2 + 2 * ↑Real.pi * Complex.I * ↑⟪x, ξ⟫)
    · rw [Real.fourierInv_eq']
      --> ⊢ ∫ (v : Space), Complex.exp (↑(2 * Real.pi * ⟪v, x⟫) * Complex.I) • (↑(Real.exp (-(Real.pi ^ 2 / g) * ‖v‖ ^ 2)) * 𝓕 (fun x => ↑(f x)) v) = …
      congr 1; ext ξ
      --> ξ : Space
      --> ⊢ Complex.exp (↑(2 * Real.pi * ⟪ξ, x⟫) * Complex.I) • (↑(Real.exp (-(Real.pi ^ 2 / g) * ‖ξ‖ ^ 2)) * 𝓕 (fun x => ↑(f x)) ξ) = …
      change _ = 𝓕 (fun x => (f x : ℂ)) ξ * _
      --> ⊢ … = 𝓕 (fun x => ↑(f x)) ξ * …
      rw [Complex.exp_add, real_inner_comm x, smul_eq_mul]; push_cast; /-> ⊢ Complex.exp (2 * ↑Real.pi * ↑⟪x, ξ⟫ * Complex.I) * (Complex.exp (-(↑Real.pi ^ 2 / ↑g) * ↑‖ξ‖ ^ 2) * 𝓕 (fun x => ↑(f x)) ξ) = 𝓕 (fun x => ↑(f x)) ξ * (Complex.exp (-(↑Real.pi ^ 2 / ↑g) * ↑‖ξ‖ ^ 2) * Complex.exp (2 * ↑Real.pi * Complex.I * ↑⟪x, ξ⟫)) -/ ring_nf
    --> ⊢ ∫ (x_1 : Space), ↑(f x_1) • VectorFourier.fourierIntegral 𝐞 volume (innerₗ Space) (fun v => Complex.exp (-↑(Real.pi ^ 2 / g) * ↑‖v‖ ^ 2 + 2 * ↑Real.pi * Complex.I * ↑⟪x, v⟫)) x_1 = ↑(cN g * cv g f x)
    · rw [cv, ← integral_const_mul, ← integral_complex_ofReal]
      --> ⊢ … = ∫ (x_1 : Space), ↑(cN g * (Real.exp (-g * ‖x - x_1‖ ^ 2) * f x_1))
      congr 1; ext y
      --> y : Space
      --> ⊢ ↑(f y) • VectorFourier.fourierIntegral 𝐞 volume (innerₗ Space) … y = ↑(cN g * (Real.exp (-g * ‖x - y‖ ^ 2) * f y))
      refine (congrArg ((f y : ℂ) * ·) (fourier_gaussian_innerProductSpace' (by rwa [Complex.ofReal_re]) x y)).trans ?_
      --> ⊢ ↑(f y) * ((↑Real.pi / ↑(Real.pi ^ 2 / g)) ^ (↑(Module.finrank ℝ Space) / 2) * Complex.exp (-↑Real.pi ^ 2 * ↑‖x - y‖ ^ 2 / ↑(Real.pi ^ 2 / g))) = …
      have hg' : (g : ℂ) ≠ 0 := by exact_mod_cast hg.ne'
      have hp' : (Real.pi : ℂ) ≠ 0 := by exact_mod_cast Real.pi_pos.ne'
      rw [cN_eq hg, Complex.ofReal_mul, Complex.ofReal_cpow (by positivity), finrank_euclideanSpace_fin]
      --> ⊢ ↑(f y) * ((↑Real.pi / ↑(Real.pi ^ 2 / g)) ^ (↑3 / 2) * …) = ↑(g / Real.pi) ^ ↑(3 / 2) * ↑(Real.exp (-g * ‖x - y‖ ^ 2) * f y)
      push_cast
      --> ⊢ ↑(f y) * ((↑Real.pi / (↑Real.pi ^ 2 / ↑g)) ^ (3 / 2) * Complex.exp (-↑Real.pi ^ 2 * ↑‖x - y‖ ^ 2 / (↑Real.pi ^ 2 / ↑g))) = (↑g / ↑Real.pi) ^ (3 / 2) * (Complex.exp (-↑g * ↑‖x - y‖ ^ 2) * ↑(f y))
      rw [show (Real.pi : ℂ) / (Real.pi ^ 2 / g) = g / Real.pi by field_simp,
        show -(Real.pi : ℂ) ^ 2 * (‖x - y‖ : ℂ) ^ 2 / (Real.pi ^ 2 / g) = -g * (‖x - y‖ : ℂ) ^ 2 by field_simp]
      --> ⊢ ↑(f y) * ((↑g / ↑Real.pi) ^ (3 / 2) * Complex.exp (-↑g * ↑‖x - y‖ ^ 2)) = …
      ring
  have := four_dual hf (h := fun ξ => (Real.exp (-(Real.pi ^ 2 / g) * ‖ξ‖ ^ 2) : ℝ) * 𝓕 (fun x => (f x : ℂ)) ξ)
    (iK.ofReal.mul_bdd (four_cont ic).aestronglyMeasurable (.of_forall (four_bound _)))
  --> this : ∫ (ξ : Space), (starRingEnd ℂ) (𝓕 (fun x => ↑(f x)) ξ) * (↑(Real.exp (-(Real.pi ^ 2 / g) * ‖ξ‖ ^ 2)) * 𝓕 (fun x => ↑(f x)) ξ) = ∫ (x : Space), ↑(f x) * 𝓕⁻ (fun ξ => ↑(Real.exp (-(Real.pi ^ 2 / g) * ‖ξ‖ ^ 2)) * 𝓕 (fun x => ↑(f x)) ξ) x
  simp only [e] at this
  --> this : … = ∫ (x : Space), ↑(f x) * ↑(cN g * cv g f x)
  apply Complex.ofReal_injective
  --> ⊢ ↑(∫ (ξ : Space), …) = ↑(cN g * ∫ (x : Space), f x * cv g f x)
  rw [← integral_const_mul, ← integral_complex_ofReal, ← integral_complex_ofReal]
  --> ⊢ ∫ (x : Space), ↑(Real.exp (-(Real.pi ^ 2 / g) * ‖x‖ ^ 2) * ‖𝓕 (fun x => ↑(f x)) x‖ ^ 2) = ∫ (x : Space), ↑(cN g * (f x * cv g f x))
  refine Eq.trans ?_ (this.trans ?_) <;> (congr 1; ext x)
  --> x : Space
  --> ⊢ … = (starRingEnd ℂ) (𝓕 (fun x => ↑(f x)) x) * (↑(Real.exp (-(Real.pi ^ 2 / g) * ‖x‖ ^ 2)) * 𝓕 (fun x => ↑(f x)) x)
  · rw [mul_left_comm, Complex.conj_mul']; /-> ⊢ … = … * ↑‖𝓕 (fun x => ↑(f x)) x‖ ^ 2 -/ norm_cast
  --> x : Space  ⊢ ↑(f x) * ↑(cN g * cv g f x) = ↑(cN g * (f x * cv g f x))
  · push_cast; /-> ⊢ ↑(f x) * (↑(cN g) * ↑(cv g f x)) = ↑(cN g) * (↑(f x) * ↑(cv g f x)) -/ ring

theorem four_test {u : Space → ℝ} (hu : Test u) (κ : ℝ) : ∃ U : Space → ℂ, Integrable U ∧ (∀ x, 𝓕⁻ U x = u x) ∧
    Integrable (fun ξ => (2 * Real.pi ^ 2 * ‖ξ‖ ^ 2 + κ) * ‖U ξ‖ ^ 2) ∧
    ∫ ξ, (2 * Real.pi ^ 2 * ‖ξ‖ ^ 2 + κ) * ‖U ξ‖ ^ 2 = form₁ (fun _ => κ) u u := by
  let S : 𝓢(Space, ℂ) := (hu.compact.comp_left (g := Complex.ofReal) rfl).toSchwartzMap (Complex.ofRealCLM.contDiff.comp hu.smooth)
  have hS (x) : S x = u x := rfl
  let D (k : Fin 3) : 𝓢(Space, ℂ) := LineDeriv.lineDerivOp (unit k) S
  have hD (k x) : D k x = pd (unit k) u x := by
    simp only [D, SchwartzMap.lineDerivOp_apply_eq_fderiv]
    --> ⊢ (fderiv ℝ (⇑S) x) (unit k) = ↑(pd (unit k) u x)
    have := (Complex.ofRealCLM.hasFDerivAt.comp x hu.differentiableAt.hasFDerivAt).fderiv
    --> this : fderiv ℝ (⇑Complex.ofRealCLM ∘ u) x = Complex.ofRealCLM ∘SL fderiv ℝ u x
    exact congrArg (· (unit k)) this
  have i2 (f : 𝓢(Space, ℂ)) : Integrable fun x => ‖f x‖ ^ 2 := (f.memLp 2).integrable_norm_pow (by norm_num)
  have e (ξ : Space) : (2 * Real.pi ^ 2 * ‖ξ‖ ^ 2 + κ) * ‖𝓕 S ξ‖ ^ 2 = (∑ k, ‖𝓕 (D k) ξ‖ ^ 2) / 2 + κ * ‖𝓕 S ξ‖ ^ 2 := by
    have this (k : Fin 3) : ‖𝓕 (D k) ξ‖ ^ 2 = 4 * Real.pi ^ 2 * ξ k ^ 2 * ‖𝓕 S ξ‖ ^ 2 := by
      have ht : (inner ℝ · (unit k)).HasTemperateGrowth := by fun_prop
      simp only [D, SchwartzMap.fourier_lineDerivOp_eq]
      --> ⊢ ‖((2 * ↑Real.pi * Complex.I) • (SchwartzMap.smulLeftCLM ℂ fun x => ⟪x, unit k⟫) (𝓕 S)) ξ‖ ^ 2 = …
      simp [SchwartzMap.smulLeftCLM_apply_apply ht, mul_pow]
      --> ⊢ 2 ^ 2 * Real.pi ^ 2 * (⟪ξ, unit k⟫ ^ 2 * ‖(𝓕 S) ξ‖ ^ 2) = 4 * Real.pi ^ 2 * ξ.ofLp k ^ 2 * ‖(𝓕 S) ξ‖ ^ 2
      simp [unit, EuclideanSpace.inner_single_right]; /-> ⊢ 2 ^ 2 * Real.pi ^ 2 * (ξ.ofLp k ^ 2 * ‖(𝓕 S) ξ‖ ^ 2) = 4 * Real.pi ^ 2 * ξ.ofLp k ^ 2 * ‖(𝓕 S) ξ‖ ^ 2 -/ ring
    simp only [this, EuclideanSpace.real_norm_sq_eq, Fin.sum_univ_three]; /-> ⊢ (2 * Real.pi ^ 2 * (ξ.ofLp 0 ^ 2 + ξ.ofLp 1 ^ 2 + ξ.ofLp 2 ^ 2) + κ) * ‖(𝓕 S) ξ‖ ^ 2 = (4 * Real.pi ^ 2 * ξ.ofLp 0 ^ 2 * ‖(𝓕 S) ξ‖ ^ 2 + 4 * Real.pi ^ 2 * ξ.ofLp 1 ^ 2 * ‖(𝓕 S) ξ‖ ^ 2 + 4 * Real.pi ^ 2 * ξ.ofLp 2 ^ 2 * ‖(𝓕 S) ξ‖ ^ 2) / 2 + κ * ‖(𝓕 S) ξ‖ ^ 2 -/ ring
  have i3 := (integrable_finsetSum univ fun k _ => i2 (𝓕 (D k))).div_const 2
  --> i3 : Integrable (fun x => (∑ i, ‖(𝓕 (D i)) x‖ ^ 2) / 2) volume
  refine ⟨⇑(𝓕 S : 𝓢(Space, ℂ)), (𝓕 S : 𝓢(Space, ℂ)).integrable, fun x => ?_, ?_, ?_⟩
  --> x : Space  ⊢ 𝓕⁻ (⇑(𝓕 S)) x = ↑(u x)
  · rw [← SchwartzMap.fourierInv_coe, FourierTransform.fourierInv_fourier_eq, hS]
  --> ⊢ Integrable (fun ξ => (2 * Real.pi ^ 2 * ‖ξ‖ ^ 2 + κ) * ‖(𝓕 S) ξ‖ ^ 2) volume
  · simp only [e]; /-> ⊢ Integrable (fun ξ => (∑ k, ‖(𝓕 (D k)) ξ‖ ^ 2) / 2 + κ * ‖(𝓕 S) ξ‖ ^ 2) volume -/ exact i3.add ((i2 _).const_mul κ)
  --> ⊢ ∫ (ξ : Space), (2 * Real.pi ^ 2 * ‖ξ‖ ^ 2 + κ) * ‖(𝓕 S) ξ‖ ^ 2 = form₁ (fun x => κ) u u
  · simp only [e]
    --> ⊢ ∫ (ξ : Space), (∑ k, ‖(𝓕 (D k)) ξ‖ ^ 2) / 2 + κ * ‖(𝓕 S) ξ‖ ^ 2 = form₁ (fun x => κ) u u
    rw [integral_add i3 ((i2 _).const_mul κ), integral_div, integral_finsetSum _ fun k _ => i2 _, form₁_self (.const κ) hu.trial]
    --> ⊢ (∑ i, ∫ (a : Space), ‖(𝓕 (D i)) a‖ ^ 2) / 2 + ∫ (a : Space), κ * ‖(𝓕 S) a‖ ^ 2 = (∫ (x : Space), gradSq u x) / 2 + ∫ (x : Space), κ * u x ^ 2
    simp only [integral_const_mul, SchwartzMap.integral_norm_sq_fourier, hS, hD, Complex.norm_real, Real.norm_eq_abs, sq_abs, gradSq]
    --> ⊢ (∑ x, ∫ (x_1 : Space), pd (unit x) u x_1 ^ 2) / 2 + κ * ∫ (x : Space), u x ^ 2 = (∫ (x : Space), ∑ k, pd (unit k) u x ^ 2) / 2 + κ * ∫ (a : Space), u a ^ 2
    rw [integral_finsetSum _ fun k _ => ((hu.pd _).pow 2).integrable]

structure NKer (κ : ℝ) where
  n : ℕ
  (d g : ℕ → ℝ)
  d0 : ℝ
  hd0 : 0 ≤ d0
  hd : ∀ t, 0 ≤ d t
  hg : ∀ t, 0 < g t
  ok : ∀ s ≥ 0, 1 ≤ (s + κ) * (d0 + ∑ t ∈ range n, d t * Real.exp (-(s / (2 * g t))))

def NKer.f {κ : ℝ} (K : NKer κ) (f h : Space → ℝ) : ℝ :=
  K.d0 * (∫ x, f x * h x) + ∑ t ∈ range K.n, K.d t * (cN (K.g t) * ∫ x, f x * cv (K.g t) h x)

open Filter Topology in
theorem NKer.le_test {κ : ℝ} (hκ : 0 < κ) (K : NKer κ) {f u : Space → ℝ} (hf : Rapid f) (hu : Test u) :
    2 * ∫ x, f x * u x ≤ K.f f f + form₁ (fun _ => κ) u u := by
  obtain ⟨U, iU, hU, iT, hT⟩ := four_test hu κ
  --> U : Space → ℂ;  iU : Integrable U volume;  hU : ∀ (x : Space), 𝓕⁻ U x = ↑(u x)
  --> iT : Integrable (fun ξ => (2 * Real.pi ^ 2 * ‖ξ‖ ^ 2 + κ) * ‖U ξ‖ ^ 2) volume
  --> hT : ∫ (ξ : Space), (2 * Real.pi ^ 2 * ‖ξ‖ ^ 2 + κ) * ‖U ξ‖ ^ 2 = form₁ (fun x => κ) u u
  have ic : Integrable fun x => (f x : ℂ) := hf.integrable.ofReal
  have G := @four_gauss f hf.integrable
  --> G : ∀ {g : ℝ}, 0 < g → ∫ (ξ : Space), Real.exp (-(Real.pi ^ 2 / g) * ‖ξ‖ ^ 2) * ‖𝓕 (fun x => ↑(f x)) ξ‖ ^ 2 = cN g * ∫ (x : Space), f x * cv g f x
  have Du := four_dual hf.integrable iU
  --> Du : ∫ (ξ : Space), (starRingEnd ℂ) (𝓕 (fun x => ↑(f x)) ξ) * U ξ = ∫ (x : Space), ↑(f x) * 𝓕⁻ U x
  have cF := four_cont ic
  --> cF : Continuous (𝓕 fun x => ↑(f x))
  have bF := four_bound fun x => (f x : ℂ)
  --> bF : ∀ (ξ : Space), ‖𝓕 (fun x => ↑(f x)) ξ‖ ≤ ∫ (x : Space), ‖↑(f x)‖
  generalize 𝓕 (fun x => (f x : ℂ)) = F at *
  --> F : Space → ℂ;  G : ∀ {g : ℝ}, 0 < g → ∫ (ξ : Space), … * ‖F ξ‖ ^ 2 = …
  --> Du : ∫ (ξ : Space), (starRingEnd ℂ) (F ξ) * U ξ = ∫ (x : Space), ↑(f x) * 𝓕⁻ U x;  cF : Continuous F
  --> bF : ∀ (ξ : Space), ‖F ξ‖ ≤ ∫ (x : Space), ‖↑(f x)‖
  have iC : Integrable fun ξ => conj (F ξ) * U ξ :=
    iU.bdd_mul (c := ∫ x, ‖(f x : ℂ)‖) (by fun_prop) (.of_forall fun ξ => by rw [Complex.norm_conj]; /-> ξ : Space  ⊢ ‖F ξ‖ ≤ ∫ (x : Space), ‖↑(f x)‖ -/ exact bF ξ)
  have e0 : ∫ x, f x * u x = ∫ ξ, (conj (F ξ) * U ξ).re := by
    refine Eq.trans ?_ (integral_re iC).symm
    --> ⊢ ∫ (x : Space), f x * u x = RCLike.re (∫ (x : Space), (starRingEnd ℂ) (F x) * U x)
    rw [Du]; simp only [hU, ← Complex.ofReal_mul, integral_complex_ofReal]; /-> ⊢ ∫ (x : Space), f x * u x = RCLike.re ↑(∫ (x : Space), f x * u x) -/ rfl
  have iG {g : ℝ} (hg : 0 < g) : Integrable fun ξ : Space => Real.exp (-(Real.pi ^ 2 / g) * ‖ξ‖ ^ 2) * ‖F ξ‖ ^ 2 :=
    (Trial.gaussian Proper.id (by positivity)).integrable.mul_bdd (c := (∫ x, ‖(f x : ℂ)‖) ^ 2) (by fun_prop)
      (.of_forall fun ξ => by rw [norm_pow, norm_norm]; gcongr; /-> g : ℝ;  hg : 0 < g;  ξ : Space  ⊢ ‖F ξ‖ ≤ ∫ (x : Space), ‖↑(f x)‖ -/ exact bF ξ)
  have iR {g : ℝ} (hg : 0 < g) : Integrable fun ξ : Space => Real.exp (-(Real.pi ^ 2 / g) * ‖ξ‖ ^ 2) * (conj (F ξ) * U ξ).re :=
    iC.re.bdd_mul (c := 1) (by fun_prop) (.of_forall fun _ => gauss_abs (by positivity) _)
  have key {g : ℝ} (hg : 0 < g) : 2 * ∫ ξ : Space, Real.exp (-(Real.pi ^ 2 / g) * ‖ξ‖ ^ 2) * (conj (F ξ) * U ξ).re ≤ K.f f f + form₁ (fun _ => κ) u u := by
    have iS := integrable_finsetSum (range K.n) fun t _ => (iG (K.hg t)).const_mul (K.d t)
    --> iS : Integrable (fun a => ∑ i ∈ range K.n, K.d i * (Real.exp (-(Real.pi ^ 2 / K.g i) * ‖a‖ ^ 2) * ‖F a‖ ^ 2)) volume
    have := integral_mono ((iR hg).const_mul 2) ((((iG hg).const_mul K.d0).add iS).add iT) fun ξ => by
      --> ξ : Space
      --> ⊢ 2 * (… * ((starRingEnd ℂ) (F ξ) * U ξ).re) ≤ (((fun x => K.d0 * (Real.exp (-(Real.pi ^ 2 / g) * ‖x‖ ^ 2) * ‖F x‖ ^ 2)) + fun a => ∑ i ∈ range K.n, K.d i * (Real.exp (-(Real.pi ^ 2 / K.g i) * ‖a‖ ^ 2) * ‖F a‖ ^ 2)) + fun ξ => (2 * Real.pi ^ 2 * ‖ξ‖ ^ 2 + κ) * ‖U ξ‖ ^ 2) ξ
      simp only [Pi.add_apply]
      --> ⊢ … ≤ K.d0 * (Real.exp (-(Real.pi ^ 2 / g) * ‖ξ‖ ^ 2) * ‖F ξ‖ ^ 2) + ∑ i ∈ range K.n, K.d i * (Real.exp (-(Real.pi ^ 2 / K.g i) * ‖ξ‖ ^ 2) * ‖F ξ‖ ^ 2) + …
      have h1 := K.ok (2 * Real.pi ^ 2 * ‖ξ‖ ^ 2) (by positivity)
      --> h1 : 1 ≤ (2 * Real.pi ^ 2 * ‖ξ‖ ^ 2 + κ) * (K.d0 + ∑ t ∈ range K.n, K.d t * Real.exp (-(2 * Real.pi ^ 2 * ‖ξ‖ ^ 2 / (2 * K.g t))))
      have h2 (t) : -(2 * Real.pi ^ 2 * ‖ξ‖ ^ 2 / (2 * K.g t)) = -(Real.pi ^ 2 / K.g t) * ‖ξ‖ ^ 2 := by ring
      simp only [h2] at h1
      --> h1 : 1 ≤ (2 * Real.pi ^ 2 * ‖ξ‖ ^ 2 + κ) * (K.d0 + ∑ x ∈ range K.n, K.d x * Real.exp (-(Real.pi ^ 2 / K.g x) * ‖ξ‖ ^ 2))
      simp only [← mul_assoc (K.d _), ← sum_mul]
      --> ⊢ … ≤ … + (∑ i ∈ range K.n, K.d i * …) * ‖F ξ‖ ^ 2 + …
      have h3 : 0 ≤ ∑ t ∈ range K.n, K.d t * Real.exp (-(Real.pi ^ 2 / K.g t) * ‖ξ‖ ^ 2) := sum_nonneg fun t _ => mul_nonneg (K.hd t) (Real.exp_pos _).le
      have h4 : 0 < 2 * Real.pi ^ 2 * ‖ξ‖ ^ 2 + κ := by positivity
      have h5 : (conj (F ξ) * U ξ).re ≤ ‖F ξ‖ * ‖U ξ‖ := (Complex.re_le_norm _).trans (by simp)
      have h6 := Real.exp_pos (-(Real.pi ^ 2 / g) * ‖ξ‖ ^ 2)
      --> h6 : 0 < Real.exp (-(Real.pi ^ 2 / g) * ‖ξ‖ ^ 2)
      have h7 := (le_abs_self _).trans (gauss_abs (g := Real.pi ^ 2 / g) (by positivity) ‖ξ‖)
      --> h7 : Real.exp (-(Real.pi ^ 2 / g) * ‖ξ‖ ^ 2) ≤ 1
      have h8 := K.hd0
      --> h8 : 0 ≤ K.d0
      generalize ∑ t ∈ range K.n, K.d t * Real.exp (-(Real.pi ^ 2 / K.g t) * ‖ξ‖ ^ 2) = S at *
      --> S : ℝ;  h1 : 1 ≤ (2 * Real.pi ^ 2 * ‖ξ‖ ^ 2 + κ) * (K.d0 + S);  h3 : 0 ≤ S
      --> ⊢ … ≤ … + S * ‖F ξ‖ ^ 2 + …
      generalize 2 * Real.pi ^ 2 * ‖ξ‖ ^ 2 + κ = T at *
      --> T : ℝ;  h4 : 0 < T;  h1 : 1 ≤ T * (K.d0 + S)  ⊢ … ≤ … + T * ‖U ξ‖ ^ 2
      generalize Real.exp (-(Real.pi ^ 2 / g) * ‖ξ‖ ^ 2) = w at *
      --> w : ℝ;  h6 : 0 < w;  h7 : w ≤ 1
      --> ⊢ 2 * (w * ((starRingEnd ℂ) (F ξ) * U ξ).re) ≤ K.d0 * (w * ‖F ξ‖ ^ 2) + S * ‖F ξ‖ ^ 2 + T * ‖U ξ‖ ^ 2
      have h9 : w ^ 2 ≤ T * (K.d0 * w + S) := by nlinarith [mul_nonneg (mul_nonneg h4.le h3) (sub_nonneg.2 h7)]
      refine le_of_mul_le_mul_left ?_ h4
      --> ⊢ T * (2 * …) ≤ T * (… + T * ‖U ξ‖ ^ 2)
      nlinarith [sq_nonneg (w * ‖F ξ‖ - T * ‖U ξ‖), mul_le_mul_of_nonneg_right h9 (sq_nonneg ‖F ξ‖), mul_le_mul_of_nonneg_left h5 (mul_pos h4 h6).le]
    --> this : ∫ (x : Space), 2 * (Real.exp (-(Real.pi ^ 2 / g) * ‖x‖ ^ 2) * ((starRingEnd ℂ) (F x) * U x).re) ≤ ∫ (x : Space), (((fun x => K.d0 * (Real.exp (-(Real.pi ^ 2 / g) * ‖x‖ ^ 2) * ‖F x‖ ^ 2)) + fun a => ∑ i ∈ range K.n, K.d i * (Real.exp (-(Real.pi ^ 2 / K.g i) * ‖a‖ ^ 2) * ‖F a‖ ^ 2)) + fun ξ => (2 * Real.pi ^ 2 * ‖ξ‖ ^ 2 + κ) * ‖U ξ‖ ^ 2) x
    rw [integral_add' (((iG hg).const_mul K.d0).add iS) iT, integral_add' ((iG hg).const_mul K.d0) iS, hT,
      integral_finsetSum _ fun t _ => (iG (K.hg t)).const_mul (K.d t)] at this
    --> this : … ≤ ((∫ (a : Space), K.d0 * (Real.exp (-(Real.pi ^ 2 / g) * ‖a‖ ^ 2) * ‖F a‖ ^ 2)) + ∑ i ∈ range K.n, ∫ (a : Space), …) + form₁ (fun x => κ) u u
    simp only [integral_const_mul, G hg, G (K.hg _)] at this
    --> this : 2 * ∫ (a : Space), … * ((starRingEnd ℂ) (F a) * U a).re ≤ K.d0 * (cN g * ∫ (x : Space), f x * cv g f x) + ∑ x ∈ range K.n, K.d x * (cN (K.g x) * ∫ (x_1 : Space), f x_1 * cv (K.g x) f x_1) + form₁ (fun x => κ) u u
    refine this.trans ?_
    --> ⊢ K.d0 * (cN g * ∫ (x : Space), f x * cv g f x) + ∑ x ∈ range K.n, K.d x * (cN (K.g x) * ∫ (x_1 : Space), f x_1 * cv (K.g x) f x_1) + form₁ (fun x => κ) u u ≤ K.f f f + form₁ (fun x => κ) u u
    simp only [NKer.f, ← sq]
    --> ⊢ … ≤ (K.d0 * ∫ (x : Space), f x ^ 2) + ∑ t ∈ range K.n, K.d t * (cN (K.g t) * ∫ (x : Space), f x * cv (K.g t) f x) + form₁ (fun x => κ) u u
    gcongr _ * ?_ + _ + _
    --> ⊢ 0 ≤ K.d0
    exacts [K.hd0, cv_le hg hf]
  --> key : ∀ {g : ℝ}, 0 < g → 2 * ∫ (ξ : Space), Real.exp (-(Real.pi ^ 2 / g) * ‖ξ‖ ^ 2) * ((starRingEnd ℂ) (F ξ) * U ξ).re ≤ K.f f f + form₁ (fun x => κ) u u
  have lim : Tendsto (fun g : ℝ => ∫ ξ : Space, Real.exp (-(Real.pi ^ 2 / g) * ‖ξ‖ ^ 2) * (conj (F ξ) * U ξ).re) atTop (𝓝 (∫ ξ, (conj (F ξ) * U ξ).re)) := by
    refine tendsto_integral_filter_of_dominated_convergence _ ((eventually_gt_atTop 0).mono fun g hg => (iR hg).1)
      ((eventually_gt_atTop 0).mono fun g hg => .of_forall fun ξ => ?_) iC.re.norm (.of_forall fun ξ => ?_)
    --> g : ℝ;  hg : 0 < g;  ξ : Space  ⊢ ‖…‖ ≤ ‖RCLike.re ((starRingEnd ℂ) (F ξ) * U ξ)‖
    · rw [norm_mul]; /-> ⊢ ‖…‖ * ‖((starRingEnd ℂ) (F ξ) * U ξ).re‖ ≤ … -/ exact mul_le_of_le_one_left (norm_nonneg _) (gauss_abs (by positivity) _)
    --> ξ : Space
    --> ⊢ Tendsto (fun n => Real.exp (-(Real.pi ^ 2 / n) * ‖ξ‖ ^ 2) * ((starRingEnd ℂ) (F ξ) * U ξ).re) atTop (𝓝 ((starRingEnd ℂ) (F ξ) * U ξ).re)
    · simpa using (((tendsto_id.const_div_atTop (Real.pi ^ 2)).neg.mul_const (‖ξ‖ ^ 2)).rexp).mul_const (conj (F ξ) * U ξ).re
  rw [e0]
  --> ⊢ 2 * ∫ (ξ : Space), ((starRingEnd ℂ) (F ξ) * U ξ).re ≤ K.f f f + form₁ (fun x => κ) u u
  exact le_of_tendsto (lim.const_mul 2) ((eventually_gt_atTop 0).mono fun g hg => key hg)

theorem NKer.le {κ : ℝ} (hκ : 0 < κ) (K : NKer κ) {f u : Space → ℝ} (hf : Rapid f) (hu : Trial u) :
    2 * ∫ x, f x * u x ≤ K.f f f + form₁ (fun _ => κ) u u := by
  obtain ⟨F, hF⟩ := hu.exists_approximates
  --> F : ℕ → Space → ℝ;  hF : Approximates F u
  exact le_of_tendsto_of_tendsto' ((hF.value.integral_mul hf.weight).const_mul 2)
    ((hF.tendsto_form₁ hF (.const κ)).const_add _) fun n => K.le_test hκ hf (hF.test n)

section
variable {κ : ℝ} (K : NKer κ) {f g h : Space → ℝ}
theorem NKer.symm (hf : Rapid f) (hh : Rapid h) : K.f f h = K.f h f := by
  simp only [NKer.f, cv_symm (K.hg _).le hf.integrable hh.integrable, mul_comm (f _) (h _)]

theorem NKer.sum_left {ι : Type*} (I : Finset ι) (c : ι → ℝ) {u : ι → Space → ℝ} (hu : ∀ i, Rapid (u i)) (hh : Rapid h) :
    K.f (fun x => ∑ i ∈ I, c i * u i x) h = ∑ i ∈ I, c i * K.f (u i) h := by
  simp only [NKer.f, Calculus.integral_sum_mul I c fun i _ => ((hu i).mul_slow hh.slow).integrable,
    fun t => Calculus.integral_sum_mul I c fun i _ => cv_outer (K.hg t).le (hu i).integrable hh.integrable, mul_add, sum_add_distrib, mul_sum]
  --> ⊢ ∑ i ∈ I, K.d0 * (c i * ∫ (x : Space), u i x * h x) + ∑ x ∈ range K.n, ∑ i ∈ I, K.d x * (cN (K.g x) * (c i * ∫ (x_1 : Space), u i x_1 * cv (K.g x) h x_1)) = ∑ x ∈ I, c x * (K.d0 * ∫ (x_1 : Space), u x x_1 * h x_1) + ∑ x ∈ I, ∑ i ∈ range K.n, c x * (K.d i * (cN (K.g i) * ∫ (x_1 : Space), u x x_1 * cv (K.g i) h x_1))
  rw [sum_comm]
  --> ⊢ … + ∑ y ∈ I, ∑ x ∈ range K.n, K.d x * (cN (K.g x) * (c y * ∫ (x_1 : Space), u y x_1 * cv (K.g x) h x_1)) = …
  simp only [mul_left_comm (c _)]

theorem NKer.sum_right {ι : Type*} (I : Finset ι) (c : ι → ℝ) {u : ι → Space → ℝ} (hu : ∀ i, Rapid (u i)) (hh : Rapid h) :
    K.f h (fun x => ∑ i ∈ I, c i * u i x) = ∑ i ∈ I, c i * K.f h (u i) := by
  rw [K.symm hh (Rapid.sum _ fun i _ => (hu i).const_mul _), K.sum_left I c hu hh]
  --> ⊢ ∑ i ∈ I, c i * K.f (u i) h = ∑ i ∈ I, c i * K.f h (u i)
  simp only [K.symm hh (hu _)]

theorem NKer.sub_left (hf : Rapid f) (hg : Rapid g) (hh : Rapid h) : K.f (fun x => f x - g x) h = K.f f h - K.f g h := by
  simpa [sub_eq_add_neg] using K.sum_left univ ![1, -1] (u := ![f, g]) (by simp [hf, hg]) hh

theorem NKer.sub_sq (hf : Rapid f) (hg : Rapid g) :
    K.f (fun x => f x - g x) (fun x => f x - g x) = K.f f f - 2 * K.f f g + K.f g g := by
  rw [K.sub_left hf hg (hf.sub hg), K.symm hf (hf.sub hg), K.symm hg (hf.sub hg), K.sub_left hf hg hf, K.sub_left hf hg hg, K.symm hg hf]; /-> ⊢ K.f f f - K.f f g - (K.f f g - K.f g g) = K.f f f - 2 * K.f f g + K.f g g -/ ring
end
end AX
end
end

-- Module RG
section
noncomputable section
namespace AX
open QM Finset Numerics
open scoped ComplexConjugate Nat

def em (e : ℕ) : ℕ := (e + 1) / 2
def we (e : ℕ) : ℂ := if e = 0 then 1 else if e % 2 = 0 then (√2 : ℝ) else -(√2 : ℝ) * Complex.I
def Yc (e : ℕ) (w : ℂ) : ℝ := (we e * w ^ em e).re
def rg (e n : ℕ) (p c : ℝ) (x : Space) : ℝ := Yc e (zeta x) * (‖zeta x‖ ^ 2) ^ n * env p c x
def qg (e n : ℕ) (p c A B : ℝ) (x : Space) : ℝ := (A + B * ‖x - ctr c‖ ^ 2) * rg e n p c x
def tg (κ : ℝ) (e : ℕ) (p c : ℝ) : Space → ℝ := qg e 0 p c (p * (2 * em e + 3) + κ) (-2 * p ^ 2)

theorem rg_eq (e n : ℕ) (p c : ℝ) (x : Space) : rg e n p c x = (we e * gs (em e + n) n p c x).re := by
  have : gs (em e + n) n p c x = zeta x ^ em e * (((‖zeta x‖ ^ 2) ^ n * env p c x : ℝ) : ℂ) := by
    push_cast; rw [← Complex.mul_conj', gs]; /-> ⊢ zeta x ^ (em e + n) * (starRingEnd ℂ) (zeta x) ^ n * ↑(env p c x) = zeta x ^ em e * ((zeta x * (starRingEnd ℂ) (zeta x)) ^ n * ↑(env p c x)) -/ ring
  rw [this, ← mul_assoc, Complex.re_mul_ofReal, rg, Yc, mul_assoc]

theorem trial_rg (e n : ℕ) {p : ℝ} (hp : 0 < p) (c : ℝ) : Trial (rg e n p c) := by
  rw [funext (rg_eq e n p c)]
  --> ⊢ Trial fun x => (we e * gs (em e + n) n p c x).re
  exact ((ct_gs _ _ hp c).mul (g := fun _ => we e) (.const _) (.const _)).1

theorem trial_qg (e n : ℕ) {p : ℝ} (hp : 0 < p) (c A B : ℝ) : Trial (qg e n p c A B) :=
  (trial_rg e n hp c).tempered_mul (by fun_prop)

theorem zmom_integrable (k : ℕ) {p : ℝ} (hp : 0 < p) : Integrable fun t : ℝ => t ^ k * Real.exp (-p * t ^ 2) := by
  simpa using integrable_rpow_mul_exp_neg_mul_sq hp (s := k) (by linarith [(k.cast_nonneg : (0 : ℝ) ≤ k)])

theorem zmom_rec (k : ℕ) {p : ℝ} (hp : 0 < p) :
    ∫ t : ℝ, t ^ (k + 1) * Real.exp (-p * t ^ 2) = k / (2 * p) * ∫ t : ℝ, t ^ (k - 1) * Real.exp (-p * t ^ 2) := …  -- left out, as it's proved elsewhere

theorem zpoly {p : ℝ} (hp : 0 < p) (C : ℝ) (c : Fin 5 → ℝ) (f : ℝ → ℝ) (h : ∀ t, f (t + C) = ∑ k : Fin 5, c k * t ^ k.val) :
    ∫ t, f t * Real.exp (-p * (t - C) ^ 2) = (c 0 + c 2 / (2 * p) + 3 * c 4 / (4 * p ^ 2)) * √(Real.pi / p) := by
  rw [← integral_add_right_eq_self _ C]
  --> ⊢ ∫ (x : ℝ), f (x + C) * Real.exp (-p * (x + C - C) ^ 2) ∂volume = …
  simp only [h, add_sub_cancel_right, sum_mul, mul_assoc (c _)]
  --> ⊢ ∫ (x : ℝ), ∑ x_1, c x_1 * (x ^ ↑x_1 * Real.exp (-p * x ^ 2)) ∂volume = …
  rw [integral_finsetSum _ fun k _ => (zmom_integrable _ hp).const_mul _]
  --> ⊢ ∑ i, ∫ (a : ℝ), c i * (a ^ ↑i * Real.exp (-p * a ^ 2)) = …
  have m0 : ∫ t : ℝ, t ^ 0 * Real.exp (-p * t ^ 2) = √(Real.pi / p) := by simpa using integral_gaussian p
  have m1 := zmom_rec 0 hp
  --> m1 : ∫ (t : ℝ), t ^ (0 + 1) * Real.exp (-p * t ^ 2) = ↑0 / (2 * p) * ∫ (t : ℝ), t ^ (0 - 1) * Real.exp (-p * t ^ 2)
  have m2 := zmom_rec 1 hp
  --> m2 : ∫ (t : ℝ), t ^ (1 + 1) * Real.exp (-p * t ^ 2) = ↑1 / (2 * p) * ∫ (t : ℝ), t ^ (1 - 1) * Real.exp (-p * t ^ 2)
  have m3 := zmom_rec 2 hp
  --> m3 : ∫ (t : ℝ), t ^ (2 + 1) * Real.exp (-p * t ^ 2) = ↑2 / (2 * p) * ∫ (t : ℝ), t ^ (2 - 1) * Real.exp (-p * t ^ 2)
  have m4 := zmom_rec 3 hp
  --> m4 : ∫ (t : ℝ), t ^ (3 + 1) * Real.exp (-p * t ^ 2) = ↑3 / (2 * p) * ∫ (t : ℝ), t ^ (3 - 1) * Real.exp (-p * t ^ 2)
  simp only [Nat.reduceAdd, Nat.reduceSub] at m1 m2 m3 m4
  --> m1 : ∫ (t : ℝ), t ^ 1 * Real.exp (-p * t ^ 2) = ↑0 / (2 * p) * ∫ (t : ℝ), t ^ 0 * Real.exp (-p * t ^ 2)
  --> m2 : ∫ (t : ℝ), t ^ 2 * Real.exp (-p * t ^ 2) = ↑1 / (2 * p) * ∫ (t : ℝ), t ^ 0 * Real.exp (-p * t ^ 2)
  --> m3 : ∫ (t : ℝ), t ^ 3 * Real.exp (-p * t ^ 2) = ↑2 / (2 * p) * ∫ (t : ℝ), t ^ 1 * Real.exp (-p * t ^ 2)
  --> m4 : ∫ (t : ℝ), t ^ 4 * Real.exp (-p * t ^ 2) = ↑3 / (2 * p) * ∫ (t : ℝ), t ^ 2 * Real.exp (-p * t ^ 2)
  simp only [integral_const_mul, Fin.sum_univ_five, Fin.coe_ofNat_eq_mod, Nat.reduceMod, m4, m3, m2, m1, m0]
  --> ⊢ c 0 * √(Real.pi / p) + c 1 * (↑0 / (2 * p) * √(Real.pi / p)) + c 2 * (↑1 / (2 * p) * √(Real.pi / p)) + c 3 * (↑2 / (2 * p) * (↑0 / (2 * p) * √(Real.pi / p))) + c 4 * (↑3 / (2 * p) * (↑1 / (2 * p) * √(Real.pi / p))) = …
  push_cast; field_simp; /-> ⊢ (2 * (p * (c 0 * p * 2 + c 1 * 0 + c 2) + 0 * c 3) + c 4 * 3) * 4 = 2 * (p * (c 0 * p * 2 + c 2) * 4 + 2 * c 4 * 3) -/ ring

theorem YY (e e' n : ℕ) {p : ℝ} (hp : 0 < p) (g : ℝ → ℝ) :
    ∫ x : Space, Yc e (zeta x) * Yc e' (zeta x) * (‖zeta x‖ ^ 2) ^ n * Real.exp (-p * ‖zeta x‖ ^ 2) * g (x 2) =
      (if e = e' then Real.pi * (em e + n)! / p ^ (em e + n + 1) else 0) * ∫ t, g t := by
  apply Complex.ofReal_injective
  --> ⊢ ↑(∫ (x : Space), …) = ↑(… * ∫ (t : ℝ), g t)
  rw [← integral_complex_ofReal]
  --> ⊢ ∫ (x : Space), ↑(… * g (x.ofLp 2)) = …
  simp only [Complex.ofReal_mul _ (g _)]
  --> ⊢ ∫ (x : Space), ↑(… * Real.exp (-p * ‖zeta x‖ ^ 2)) * ↑(g (x.ofLp 2)) = …
  rw [integral_split (fun w => ((Yc e w * Yc e' w * (‖w‖ ^ 2) ^ n * Real.exp (-p * ‖w‖ ^ 2) : ℝ) : ℂ)) g, Complex.ofReal_mul]
  --> ⊢ (∫ (w : ℂ), ↑(Yc e w * Yc e' w * (‖w‖ ^ 2) ^ n * Real.exp (-p * ‖w‖ ^ 2))) * ↑(∫ (t : ℝ), g t) = ↑… * ↑(∫ (t : ℝ), g t)
  congr 1
  --> ⊢ ∫ (w : ℂ), … = …
  have h (w : ℂ) : ((Yc e w * Yc e' w * (‖w‖ ^ 2) ^ n * Real.exp (-p * ‖w‖ ^ 2) : ℝ) : ℂ) = ∑ i : Fin 4,
      ![we e * we e', we e * conj (we e'), conj (we e) * we e', conj (we e) * conj (we e')] i / 4 *
        tm (![em e + em e', em e, em e', 0] i + n) (![0, em e', em e, em e + em e'] i + n) p w := by
    simp only [Complex.ofReal_mul, Complex.ofReal_pow, Yc, Complex.re_eq_add_conj, ← Complex.mul_conj', tm, map_mul, map_pow, Fin.sum_univ_four]
    simp only [Matrix.cons_val]; ring
  simp only [h]
  --> ⊢ ∫ (w : ℂ), ∑ i, ![we e * we e', we e * (starRingEnd ℂ) (we e'), (starRingEnd ℂ) (we e) * we e', (starRingEnd ℂ) (we e) * (starRingEnd ℂ) (we e')] i / 4 * tm (![em e + em e', em e, em e', 0] i + n) (![0, em e', em e, em e + em e'] i + n) p w = …
  rw [integral_finsetSum _ fun i _ => (tm_integrable _ _ hp).const_mul _]
  --> ⊢ ∑ i, ∫ (a : ℂ), … * tm … … p a = …
  simp only [integral_const_mul, tm_int _ _ hp, Fin.sum_univ_four, Matrix.cons_val, Nat.add_right_cancel_iff]
  have s2 : ((√2 : ℝ) : ℂ) * (√2 : ℝ) = 2 := by norm_cast; /-> ⊢ √2 * √2 = 2 -/ simp
  have I2 := Complex.I_mul_I
  --> I2 : Complex.I * Complex.I = -1  ⊢ (long)
  by_cases hm : em e = em e'
  --> hm : em e = em e'  ⊢ (long)
  · by_cases h0 : e = 0
    --> h0 : e = 0  ⊢ (long)
    · obtain rfl : e' = 0 := by unfold em at hm; /-> hm : (e + 1) / 2 = (e' + 1) / 2 -/ omega
      subst h0; simp [we, em]; ring
    --> h0 : ¬e = 0  ⊢ (long)
    · have h0' : e' ≠ 0 := by unfold em at hm; omega
      have h1 : em e + em e ≠ 0 := by unfold em; /-> ⊢ (e + 1) / 2 + (e + 1) / 2 ≠ 0 -/ omega
      simp only [← hm, h1, h1.symm, if_false, if_true, Complex.ofReal_zero, mul_zero, add_zero, zero_add, we, h0, h0']
      --> ⊢ (if e % 2 = 0 then ↑√2 else -↑√2 * Complex.I) * (starRingEnd ℂ) (if e' % 2 = 0 then ↑√2 else -↑√2 * Complex.I) / 4 * ↑(Real.pi * ↑(em e + n)! / p ^ (em e + n + 1)) + ((starRingEnd ℂ) (if e % 2 = 0 then ↑√2 else -↑√2 * Complex.I) * if e' % 2 = 0 then ↑√2 else -↑√2 * Complex.I) / 4 * ↑(Real.pi * ↑(em e + n)! / p ^ (em e + n + 1)) = …
      generalize Real.pi * (em e + n)! / p ^ (em e + n + 1) = X
      --> X : ℝ  ⊢ … * ↑X + … * ↑X = ↑(if e = e' then X else 0)
      unfold em at hm
      --> hm : (e + 1) / 2 = (e' + 1) / 2
      split_ifs <;> first | omega | (simp only [map_mul, map_neg, Complex.conj_ofReal, Complex.conj_I, Complex.ofReal_zero]; grind)
  --> hm : ¬em e = em e'  ⊢ (long)
  · have h1 : em e + em e' ≠ 0 := by omega
    have h2 : e ≠ e' := fun h => hm (h ▸ rfl)
    simp only [hm, Ne.symm hm, h1, h1.symm, h2, if_false]; /-> ⊢ we e * we e' / 4 * ↑0 + we e * (starRingEnd ℂ) (we e') / 4 * ↑0 + (starRingEnd ℂ) (we e) * we e' / 4 * ↑0 + … / 4 * ↑0 = ↑0 -/ simp

theorem rg_mul (e e' n n' : ℕ) {a b : ℝ} (h : 0 < a + b) (A B : ℝ) (f : ℝ → ℝ) :
    ∫ x, f (x 2) * (rg e n a A x * rg e' n' b B x) = (if e = e' then Real.pi * (em e + (n + n'))! / (a + b) ^ (em e + (n + n') + 1) else 0) *
      (Real.exp (-(a * b / (a + b) * ((A - B) * (A - B)))) * ∫ t, f t * Real.exp (-(a + b) * (t - (a * A + b * B) / (a + b)) ^ 2)) := by
  rw [← integral_const_mul, ← YY e e' (n + n') h]
  --> ⊢ … = ∫ (x : Space), Yc e (zeta x) * Yc e' (zeta x) * (‖zeta x‖ ^ 2) ^ (n + n') * Real.exp (-(a + b) * ‖zeta x‖ ^ 2) * (… * (f (x.ofLp 2) * Real.exp (-(a + b) * (x.ofLp 2 - (a * A + b * B) / (a + b)) ^ 2)))
  congr 1; ext x
  --> x : Space
  --> ⊢ f (x.ofLp 2) * (rg e n a A x * rg e' n' b B x) = Yc e (zeta x) * Yc e' (zeta x) * (‖zeta x‖ ^ 2) ^ (n + n') * Real.exp (-(a + b) * ‖zeta x‖ ^ 2) * (Real.exp (-(a * b / (a + b) * ((A - B) * (A - B)))) * (f (x.ofLp 2) * Real.exp (-(a + b) * (x.ofLp 2 - (a * A + b * B) / (a + b)) ^ 2)))
  have := env_mul h A B x
  --> this : env a A x * env b B x = Real.exp (-(a * b / (a + b) * ((A - B) * (A - B)))) * env (a + b) ((a * A + b * B) / (a + b)) x
  rw [env.eq_1 (a + b), norm_ctr, mul_add, Real.exp_add] at this
  --> this : env a A x * env b B x = … * (Real.exp (-(a + b) * ‖zeta x‖ ^ 2) * Real.exp (-(a + b) * (x.ofLp 2 - (a * A + b * B) / (a + b)) ^ 2))
  simp only [rg]
  --> ⊢ f (x.ofLp 2) * (Yc e (zeta x) * (‖zeta x‖ ^ 2) ^ n * env a A x * (Yc e' (zeta x) * (‖zeta x‖ ^ 2) ^ n' * env b B x)) = …
  linear_combination (f (x 2) * Yc e (zeta x) * Yc e' (zeta x) * (‖zeta x‖ ^ 2) ^ (n + n')) * this

theorem qg_ov (e e' n n' : ℕ) {a b : ℝ} (ha : 0 < a) (hb : 0 < b) (A B u v u' v' : ℝ) :
    ∫ x, qg e n a A u v x * qg e' n' b B u' v' x = if e = e' then ax_ov (em e + (n + n')) a A b B *
      ((u + v * ((em e + (n + n') + 3 / 2) / (a + b) + (b * (A - B) / (a + b)) ^ 2)) * (u' + v' * ((em e + (n + n') + 3 / 2) / (a + b) + (a * (A - B) / (a + b)) ^ 2)) +
        v * v' * ((em e + (n + n') + 3 / 2) / (a + b) ^ 2 - 2 * a * b * (A - B) ^ 2 / (a + b) ^ 3)) else 0 := by
  have h : 0 < a + b := by linarith
  have i (f : ℝ → ℝ) (hf : Tempered f) (n n') : Integrable fun x : Space => f (x 2) * (rg e n a A x * rg e' n' b B x) :=
    (((trial_rg e n ha A).mul_tempered (trial_rg e' n' hb B).tempered).tempered_mul (hf.comp (Tempered.id.coord 2))).integrable
  let f0 (t : ℝ) := (u + v * (t - A) ^ 2) * (u' + v' * (t - B) ^ 2)
  let f1 (t : ℝ) := v' * (u + v * (t - A) ^ 2) + v * (u' + v' * (t - B) ^ 2)
  let f2 (t : ℝ) := v * v'
  have i0 := i f0 (by fun_prop) n n'
  --> i0 : Integrable (fun x => f0 (x.ofLp 2) * (rg e n a A x * rg e' n' b B x)) volume
  have i1 := i f1 (by fun_prop) n (n' + 1)
  --> i1 : Integrable (fun x => f1 (x.ofLp 2) * (rg e n a A x * rg e' (n' + 1) b B x)) volume
  have i2 := i f2 (by fun_prop) n (n' + 2)
  --> i2 : Integrable (fun x => f2 (x.ofLp 2) * (rg e n a A x * rg e' (n' + 2) b B x)) volume
  refine Eq.trans ?_ ((integral_add' (i0.add i1) i2).trans ?_)
  --> ⊢ … = ∫ (a_1 : Space), (((fun x => f0 (x.ofLp 2) * (rg e n a A x * rg e' n' b B x)) + fun x => f1 (x.ofLp 2) * (rg e n a A x * rg e' (n' + 1) b B x)) + fun x => f2 (x.ofLp 2) * (rg e n a A x * rg e' (n' + 2) b B x)) a_1
  · congr 1; ext x; simp only [Pi.add_apply, qg, rg, norm_ctr, f0, f1, f2]; /-> x : Space  ⊢ (long) -/ ring
  --> ⊢ (∫ (a_1 : Space), ((fun x => f0 (x.ofLp 2) * (rg e n a A x * rg e' n' b B x)) + fun x => f1 (x.ofLp 2) * (rg e n a A x * rg e' (n' + 1) b B x)) a_1) + ∫ (a_1 : Space), f2 (a_1.ofLp 2) * (rg e n a A a_1 * rg e' (n' + 2) b B a_1) = …
  rw [integral_add' i0 i1, rg_mul _ _ _ _ h, rg_mul _ _ _ _ h, rg_mul _ _ _ _ h]
  split_ifs
  swap; simp
  --> h✝ : e = e'  ⊢ (long)
  set C := (a * A + b * B) / (a + b) with hC
  rw [zpoly h C ![f0 C, 2 * v * (C - A) * (u' + v' * (C - B) ^ 2) + 2 * v' * (C - B) * (u + v * (C - A) ^ 2),
      f1 C + 4 * v * v' * (C - A) * (C - B), 2 * v * v' * (2 * C - A - B), v * v'] f0 (fun t => by simp [Fin.sum_univ_five, f0, f1]; /-> t : ℝ  ⊢ (u + v * (t + C - A) ^ 2) * (u' + v' * (t + C - B) ^ 2) = (u + v * (C - A) ^ 2) * (u' + v' * (C - B) ^ 2) + (2 * v * (C - A) * (u' + v' * (C - B) ^ 2) + 2 * v' * (C - B) * (u + v * (C - A) ^ 2)) * t + (v' * (u + v * (C - A) ^ 2) + v * (u' + v' * (C - B) ^ 2) + 4 * v * v' * (C - A) * (C - B)) * t ^ 2 + 2 * v * v' * (2 * C - A - B) * t ^ 3 + v * v' * t ^ 4 -/ ring),
    zpoly h C ![f1 C, 2 * v * v' * (2 * C - A - B), 2 * v * v', 0, 0] f1 (fun t => by simp [Fin.sum_univ_five, f1]; /-> t : ℝ  ⊢ v' * (u + v * (t + C - A) ^ 2) + v * (u' + v' * (t + C - B) ^ 2) = v' * (u + v * (C - A) ^ 2) + v * (u' + v' * (C - B) ^ 2) + 2 * v * v' * (2 * C - A - B) * t + 2 * v * v' * t ^ 2 -/ ring),
    zpoly h C ![v * v', 0, 0, 0, 0] f2 (fun t => by simp [Fin.sum_univ_five, f2]), ax_ov_eq _ h]
  simp only [Matrix.cons_val, f0, f1]
  rw [show C - A = -(b * (A - B) / (a + b)) by rw [hC]; field_simp; ring, show C - B = a * (A - B) / (a + b) by rw [hC]; field_simp; /-> ⊢ a * A + b * B - B * (a + b) = a * (A - B) -/ ring]
  simp only [← add_assoc, Nat.factorial_succ]
  push_cast
  generalize a + b = P at *
  --> P : ℝ;  h : 0 < P;  hC : C = (a * A + b * B) / P  ⊢ (long)
  generalize Real.exp _ = E
  --> E : ℝ  ⊢ (long)
  generalize A - B = d
  --> d : ℝ  ⊢ (long)
  field_simp; ring

theorem rg_qg (e n p c) : rg e n p c = qg e n p c 1 0 := by ext; /-> x✝ : Space  ⊢ rg e n p c x✝ = qg e n p c 1 0 x✝ -/ simp [qg]

theorem rg_ov (e e' n n' : ℕ) {a b : ℝ} (ha : 0 < a) (hb : 0 < b) (A B : ℝ) :
    ∫ x, rg e n a A x * rg e' n' b B x = if e = e' then ax_ov (em e + (n + n')) a A b B else 0 := by
  rw [rg_qg, rg_qg, qg_ov _ _ _ _ ha hb]; /-> ⊢ (if e = e' then ax_ov (em e + (n + n')) a A b B * ((1 + 0 * ((↑(em e) + (↑n + ↑n') + 3 / 2) / (a + b) + (b * (A - B) / (a + b)) ^ 2)) * (1 + 0 * ((↑(em e) + (↑n + ↑n') + 3 / 2) / (a + b) + (a * (A - B) / (a + b)) ^ 2)) + 0 * 0 * ((↑(em e) + (↑n + ↑n') + 3 / 2) / (a + b) ^ 2 - 2 * a * b * (A - B) ^ 2 / (a + b) ^ 3)) else 0) = … -/ simp

theorem tg_rg (κ : ℝ) (e e' n : ℕ) {a b : ℝ} (ha : 0 < a) (hb : 0 < b) (A B : ℝ) :
    ∫ x, tg κ e a A x * rg e' n b B x = if e = e' then rg_k1 κ (em e) n a A b B else 0 := by
  rw [rg_qg, tg, qg_ov _ _ _ _ ha hb, rg_k1, zero_add]; congr 2; push_cast; /-> ⊢ (a * (2 * ↑(em e) + 3) + κ + -2 * a ^ 2 * ((↑(em e) + (0 + ↑n) + 3 / 2) / (a + b) + (b * (A - B) / (a + b)) ^ 2)) * (1 + 0 * ((↑(em e) + (0 + ↑n) + 3 / 2) / (a + b) + (a * (A - B) / (a + b)) ^ 2)) + -2 * a ^ 2 * 0 * ((↑(em e) + (0 + ↑n) + 3 / 2) / (a + b) ^ 2 - 2 * a * b * (A - B) ^ 2 / (a + b) ^ 3) = a * (2 * ↑(em e) + 3) + κ - 2 * a ^ 2 * ((↑(em e) + ↑n + 3 / 2) / (a + b) + (b * (A - B) / (a + b)) ^ 2) -/ ring

theorem tg_tg (κ : ℝ) (e e' : ℕ) {a b : ℝ} (ha : 0 < a) (hb : 0 < b) (A B : ℝ) :
    ∫ x, tg κ e a A x * tg κ e' b B x = if e = e' then rg_k2 κ (em e) a A b B else 0 := by
  rw [tg, tg, qg_ov _ _ _ _ ha hb]
  --> ⊢ (if e = e' then ax_ov (em e + (0 + 0)) a A b B * ((a * (2 * ↑(em e) + 3) + κ + -2 * a ^ 2 * ((↑(em e) + (↑0 + ↑0) + 3 / 2) / (a + b) + (b * (A - B) / (a + b)) ^ 2)) * (b * (2 * ↑(em e') + 3) + κ + -2 * b ^ 2 * ((↑(em e) + (↑0 + ↑0) + 3 / 2) / (a + b) + (a * (A - B) / (a + b)) ^ 2)) + -2 * a ^ 2 * (-2 * b ^ 2) * ((↑(em e) + (↑0 + ↑0) + 3 / 2) / (a + b) ^ 2 - 2 * a * b * (A - B) ^ 2 / (a + b) ^ 3)) else 0) = …
  split_ifs with h
  --> h : e = e'  ⊢ … = rg_k2 κ (em e) a A b B
  · subst h; simp only [rg_k2, add_zero]; congr 1; push_cast; field_simp; ring
  --> h : ¬e = e'  ⊢ 0 = 0
  · rfl

theorem env_rg (e n : ℕ) {a b : ℝ} (h : 0 < a + b) (A B : ℝ) (x : Space) :
    env a A x * rg e n b B x = Real.exp (-(a * b / (a + b) * ((A - B) * (A - B)))) * rg e n (a + b) ((a * A + b * B) / (a + b)) x := by
  simp only [rg]; /-> ⊢ env a A x * (Yc e (zeta x) * (‖zeta x‖ ^ 2) ^ n * env b B x) = … * (Yc e (zeta x) * (‖zeta x‖ ^ 2) ^ n * env (a + b) ((a * A + b * B) / (a + b)) x) -/ linear_combination (Yc e (zeta x) * (‖zeta x‖ ^ 2) ^ n) * env_mul h A B x

theorem cv_split (e n : ℕ) {p g : ℝ} (hp : 0 < p) (hg : 0 < g) (c : ℝ) {f : ℝ → ℝ} (hf : Tempered f) (x : Space) :
    cv g (fun y => f (y 2) * rg e n p c y) x = (we e * ∫ w, tm (em e + n) n p w * (Real.exp (-g * ‖zeta x - w‖ ^ 2) : ℝ)).re *
      (Real.exp (-(p * g / (p + g)) * (x 2 - c) ^ 2) * ∫ t, f t * Real.exp (-(p + g) * (t - (p * c + g * x 2) / (p + g)) ^ 2)) := by
  rw [← Complex.re_mul_ofReal, mul_assoc, ← integral_const_mul, ← integral_split, ← integral_const_mul]
  --> ⊢ … = (∫ (a : Space), we e * (tm (em e + n) n p (zeta a) * ↑(Real.exp (-g * ‖zeta x - zeta a‖ ^ 2)) * ↑(… * (f (a.ofLp 2) * Real.exp (-(p + g) * (a.ofLp 2 - (p * c + g * x.ofLp 2) / (p + g)) ^ 2))))).re
  have h (y : Space) : tm (em e + n) n p (zeta y) * (Real.exp (-g * ‖zeta x - zeta y‖ ^ 2) : ℝ) *
      ((Real.exp (-(p * g / (p + g)) * (x 2 - c) ^ 2) * (f (y 2) * Real.exp (-(p + g) * (y 2 - (p * c + g * x 2) / (p + g)) ^ 2)) : ℝ) : ℂ) =
      ((Real.exp (-g * ‖x - y‖ ^ 2) * f (y 2) : ℝ) : ℂ) * gs (em e + n) n p c y := by
    rw [mul_left_comm _ (f _), ← zprod (add_pos hp hg), gs_split, norm_split, mul_add, Real.exp_add, ← neg_sub (y 2) (x 2), neg_sq]
    --> ⊢ … * ↑(f (y.ofLp 2) * (Real.exp (-p * (y.ofLp 2 - c) ^ 2) * Real.exp (-g * (y.ofLp 2 - x.ofLp 2) ^ 2))) = ↑(Real.exp (-g * ‖zeta x - zeta y‖ ^ 2) * Real.exp (-g * (y.ofLp 2 - x.ofLp 2) ^ 2) * f (y.ofLp 2)) * (tm (em e + n) n p (zeta y) * ↑(Real.exp (-p * (y.ofLp 2 - c) ^ 2)))
    simp only [Complex.ofReal_mul]; /-> ⊢ … * (↑(f (y.ofLp 2)) * (… * ↑(Real.exp (-g * (y.ofLp 2 - x.ofLp 2) ^ 2)))) = ↑(Real.exp (-g * ‖zeta x - zeta y‖ ^ 2)) * ↑(Real.exp (-g * (y.ofLp 2 - x.ofLp 2) ^ 2)) * ↑(f (y.ofLp 2)) * (tm (em e + n) n p (zeta y) * ↑(Real.exp (-p * (y.ofLp 2 - c) ^ 2))) -/ ring
  simp only [h]
  --> ⊢ … = (∫ (a : Space), we e * (↑(Real.exp (-g * ‖x - a‖ ^ 2) * f (a.ofLp 2)) * gs (em e + n) n p c a)).re
  have t : Tempered fun y : Space => Real.exp (-g * ‖x - y‖ ^ 2) * f (y 2) :=
    (Tempered.gaussian ((Tempered.const x).sub .id) hg.le).mul (hf.comp (Tempered.id.coord 2))
  refine Eq.trans ?_ (integral_re (((ct_gs _ _ hp c).mul (g := fun y => ((Real.exp (-g * ‖x - y‖ ^ 2) * f (y 2) : ℝ) : ℂ)) t (.const (0 : ℝ))).integrable.const_mul _))
  --> ⊢ … = ∫ (x_1 : Space), RCLike.re (we e * (↑(Real.exp (-g * ‖x - x_1‖ ^ 2) * f (x_1.ofLp 2)) * gs (em e + n) n p c x_1))
  unfold cv; congr 1; ext y
  --> y : Space
  --> ⊢ Real.exp (-g * ‖x - y‖ ^ 2) * … y = RCLike.re (we e * (↑(Real.exp (-g * ‖x - y‖ ^ 2) * f (y.ofLp 2)) * gs (em e + n) n p c y))
  rw [RCLike.re_to_complex, mul_left_comm (we e), Complex.re_ofReal_mul, ← rg_eq, mul_assoc]

theorem cv_qg (e : ℕ) {p g : ℝ} (hp : 0 < p) (hg : 0 < g) (c A B : ℝ) (x : Space) :
    cN g * cv g (qg e 0 p c A B) x = rg_sm (em e) p g * qg e 0 (p * g / (p + g)) c (A + B * (em e + 3 / 2) / (p + g)) (B * (g / (p + g)) ^ 2) x := by
  have hP := add_pos hp hg
  --> hP : 0 < p + g
  have t0 : Tempered fun t : ℝ => A + B * (t - c) ^ 2 := by fun_prop
  have e0 : cv g (qg e 0 p c A B) x = cv g (fun y => (A + B * (y 2 - c) ^ 2) * rg e 0 p c y) x + cv g (fun y => B * rg e 1 p c y) x := by
    simp only [cv]
    --> ⊢ ∫ (y : Space), Real.exp (-g * ‖x - y‖ ^ 2) * qg e 0 p c A B y = (∫ (y : Space), Real.exp (-g * ‖x - y‖ ^ 2) * ((A + B * (y.ofLp 2 - c) ^ 2) * rg e 0 p c y)) + ∫ (y : Space), Real.exp (-g * ‖x - y‖ ^ 2) * (B * rg e 1 p c y)
    rw [← integral_add (cv_integrable hg.le ((trial_rg e 0 hp c).tempered_mul (t0.comp (Tempered.id.coord 2))).integrable x)
      (cv_integrable hg.le ((trial_rg e 1 hp c).const_mul B).integrable x)]
    --> ⊢ … = ∫ (a : Space), Real.exp (-g * ‖x - a‖ ^ 2) * ((A + B * (a.ofLp 2 - c) ^ 2) * rg e 0 p c a) + Real.exp (-g * ‖x - a‖ ^ 2) * (B * rg e 1 p c a)
    congr 1; ext y; simp only [qg, rg, norm_ctr]; /-> y : Space  ⊢ Real.exp (-g * ‖x - y‖ ^ 2) * ((A + B * (‖zeta y‖ ^ 2 + (y.ofLp 2 - c) ^ 2)) * (Yc e (zeta y) * (‖zeta y‖ ^ 2) ^ 0 * env p c y)) = Real.exp (-g * ‖x - y‖ ^ 2) * ((A + B * (y.ofLp 2 - c) ^ 2) * (Yc e (zeta y) * (‖zeta y‖ ^ 2) ^ 0 * env p c y)) + Real.exp (-g * ‖x - y‖ ^ 2) * (B * (Yc e (zeta y) * (‖zeta y‖ ^ 2) ^ 1 * env p c y)) -/ ring
  have r (k : ℕ) (t q : ℝ) : (we e * (t * tm (em e + k) k q (zeta x))).re = t * Yc e (zeta x) * (‖zeta x‖ ^ 2) ^ k * Real.exp (-q * ‖zeta x‖ ^ 2) := by
    have : t * tm (em e + k) k q (zeta x) = zeta x ^ em e * ((t * (‖zeta x‖ ^ 2) ^ k * Real.exp (-q * ‖zeta x‖ ^ 2) : ℝ) : ℂ) := by
      simp only [Complex.ofReal_mul, Complex.ofReal_pow]; rw [← Complex.mul_conj', tm]; /-> ⊢ ↑t * (zeta x ^ (em e + k) * (starRingEnd ℂ) (zeta x) ^ k * ↑(Real.exp (-q * ‖zeta x‖ ^ 2))) = zeta x ^ em e * (↑t * (zeta x * (starRingEnd ℂ) (zeta x)) ^ k * ↑(Real.exp (-q * ‖zeta x‖ ^ 2))) -/ ring
    rw [this, ← mul_assoc, Complex.re_mul_ofReal, Yc]; /-> ⊢ (we e * zeta x ^ em e).re * (t * (‖zeta x‖ ^ 2) ^ k * Real.exp (-q * ‖zeta x‖ ^ 2)) = t * (we e * zeta x ^ em e).re * (‖zeta x‖ ^ 2) ^ k * Real.exp (-q * ‖zeta x‖ ^ 2) -/ ring
  have r0 := r 0
  --> r0 : ∀ (t q : ℝ), (we e * (↑t * tm (em e + 0) 0 q (zeta x))).re = t * Yc e (zeta x) * (‖zeta x‖ ^ 2) ^ 0 * Real.exp (-q * ‖zeta x‖ ^ 2)
  rw [e0, cv_split e 0 hp hg c t0, cv_split e 1 hp hg c (f := fun _ => B) (.const B), tm_conv _ _ (by omega) hp hg.le, tm_conv _ _ (by omega) hp hg.le,
    integral_const_mul, zint, zpoly hP _ ![A + B * (g * (x 2 - c) / (p + g)) ^ 2, 2 * B * (g * (x 2 - c) / (p + g)), B, 0, 0] _
      (fun t => by simp [Fin.sum_univ_five]; field_simp; /-> t : ℝ  ⊢ A * (p + g) ^ 2 + B * (t * (p + g) + (p * c + g * x.ofLp 2) - c * (p + g)) ^ 2 = A * (p + g) ^ 2 + B * g ^ 2 * (x.ofLp 2 - c) ^ 2 + B * t * g * (p + g) * (x.ofLp 2 - c) * 2 + B * t ^ 2 * (p + g) ^ 2 -/ ring)]
  simp only [add_zero] at r0
  --> r0 : ∀ (t q : ℝ), (we e * (↑t * tm (em e) 0 q (zeta x))).re = …  ⊢ (long)
  simp only [sum_range_succ, sum_range_zero, zero_add, add_zero, Nat.sub_zero, Nat.add_sub_cancel, Nat.sub_self, mul_add (we e), Complex.add_re, r, r0,
    Matrix.cons_val, qg, rg, env, norm_ctr, mul_add (-(p * g / (p + g))), Real.exp_add, cN, rg_sm, ax_pi32, Real.sqrt_div hg.le, Real.sqrt_div Real.pi_pos.le,
    Nat.choose_zero_right, Nat.choose_one_right, Nat.factorial_zero, Nat.factorial_one]
  generalize Real.exp (-(p * g / (p + g)) * ‖zeta x‖ ^ 2) = E1
  --> E1 : ℝ  ⊢ (long)
  generalize Real.exp _ = E2
  --> E2 : ℝ  ⊢ (long)
  generalize p + g = P at *
  --> P : ℝ;  hP : 0 < P  ⊢ (long)
  push_cast
  simp only [pow_add]
  generalize (g / P) ^ em e = W
  --> W : ℝ  ⊢ (long)
  field_simp; /-> ⊢ W * Yc e (zeta x) * E1 * E2 * (((P ^ 2 * A + g ^ 2 * B * (x.ofLp 2 - c) ^ 2) * 2 + P * B) * 4 + 2 * 3 * 0 + B * 2 * 4 * (g ^ 2 * ‖zeta x‖ ^ 2 + P * (↑(em e) + 1))) = W * Yc e (zeta x) * E1 * E2 * 4 * (P * (P * A * 2 + B * (2 * ↑(em e) + 3)) + g ^ 2 * B * 2 * (‖zeta x‖ ^ 2 + (x.ofLp 2 - c) ^ 2)) -/ ring

theorem cv_rg (e : ℕ) {p g : ℝ} (hp : 0 < p) (hg : 0 < g) (c : ℝ) (f : Space → ℝ) :
    cN g * ∫ x, f x * cv g (rg e 0 p c) x = rg_sm (em e) p g * ∫ x, f x * rg e 0 (p * g / (p + g)) c x := by
  simp only [← integral_const_mul]; congr 1; ext x
  --> x : Space
  --> ⊢ cN g * (f x * cv g (rg e 0 p c) x) = rg_sm (em e) p g * (f x * rg e 0 (p * g / (p + g)) c x)
  rw [mul_left_comm, rg_qg, cv_qg e hp hg, qg]; /-> ⊢ f x * (rg_sm (em e) p g * ((1 + 0 * (↑(em e) + 3 / 2) / (p + g) + 0 * (g / (p + g)) ^ 2 * ‖x - ctr c‖ ^ 2) * rg e 0 (p * g / (p + g)) c x)) = … -/ ring

theorem cv_tg (κ : ℝ) (e : ℕ) {p g : ℝ} (hp : 0 < p) (hg : 0 < g) (c : ℝ) (f : Space → ℝ) :
    cN g * ∫ x, f x * cv g (tg κ e p c) x = rg_sm (em e) p g * ∫ x, f x * tg κ e (p * g / (p + g)) c x := by
  simp only [← integral_const_mul]; congr 1; ext x
  --> x : Space
  --> ⊢ cN g * (f x * cv g (tg κ e p c) x) = rg_sm (em e) p g * (f x * tg κ e (p * g / (p + g)) c x)
  rw [mul_left_comm, tg, cv_qg e hp hg, mul_left_comm, tg]
  --> ⊢ rg_sm (em e) p g * (f x * qg e 0 (p * g / (p + g)) c (p * (2 * ↑(em e) + 3) + κ + -2 * p ^ 2 * (↑(em e) + 3 / 2) / (p + g)) (-2 * p ^ 2 * (g / (p + g)) ^ 2) x) = rg_sm (em e) p g * (f x * qg e 0 (p * g / (p + g)) c (p * g / (p + g) * (2 * ↑(em e) + 3) + κ) (-2 * (p * g / (p + g)) ^ 2) x)
  congr 3 <;> (field_simp; try ring)

theorem lap_rg (e : ℕ) (p c : ℝ) : (∀ k, Differentiable ℝ (pd (unit k) (rg e 0 p c))) ∧
    ∃ Y' : Fin 3 → ℂ, (∀ k x, pd (unit k) (rg e 0 p c) x = (Y' k * gs (em e - 1) 0 p c x).re - 2 * p * (x k - ctr c k) * rg e 0 p c x) ∧
    ∀ x, lap (rg e 0 p c) x = (4 * p ^ 2 * ‖x - ctr c‖ ^ 2 - 2 * p * (2 * em e + 3)) * rg e 0 p c x := by
  let Z : Space →L[ℝ] ℂ := LinearMap.toContinuousLinearMap ⟨⟨zeta, fun x y => by simp [zeta, Complex.ext_iff]⟩, fun t x => by simp [zeta, Complex.ext_iff]⟩
  let Y (w : ℂ) (m : ℕ) (x : Space) := (w * zeta x ^ m).re
  have hY (w m x) := Complex.reCLM.hasFDerivAt.comp x (((Z.hasFDerivAt (x := x)).pow m).const_mul w)
  --> hY : ∀ (w : ℂ) (m : ℕ) (x : Space), HasFDerivAt (⇑Complex.reCLM ∘ fun y => w * Z y ^ m) (Complex.reCLM ∘SL (w • (m • Z x ^ (m - 1)) • Z)) x
  have dY (w m x) : DifferentiableAt ℝ (Y w m) x := (hY w m x).differentiableAt
  have pY (w m k x) : pd (unit k) (Y w m) x = Y (w * m * zeta (unit k)) (m - 1) x := by
    rw [pd_of_hasFDerivAt (f := Y w m) (hY w m x)]
    --> ⊢ (Complex.reCLM ∘SL (w • (m • Z x ^ (m - 1)) • Z)) (unit k) = Y (w * ↑m * zeta (unit k)) (m - 1) x
    change (w * ((m • zeta x ^ (m - 1)) * zeta (unit k))).re = _
    --> ⊢ (w * (m • zeta x ^ (m - 1) * zeta (unit k))).re = Y (w * ↑m * zeta (unit k)) (m - 1) x
    simp only [Y, nsmul_eq_mul]; congr 1; /-> ⊢ w * (↑m * zeta x ^ (m - 1) * zeta (unit k)) = w * ↑m * zeta (unit k) * zeta x ^ (m - 1) -/ ring
  have dN (x) : DifferentiableAt ℝ (fun y : Space => -p * ‖y - ctr c‖ ^ 2) x := by fun_prop
  have dE (x) : DifferentiableAt ℝ (env p c) x := (dN x).exp
  have pE (k x) : pd (unit k) (env p c) x = -2 * p * (x k - ctr c k) * env p c x := by
    unfold env; rw [pd_exp (dN x), pd_const_mul, pd_norm_sq]; /-> ⊢ Real.exp (-p * ‖x - ctr c‖ ^ 2) * (-p * (2 * (x.ofLp k - (ctr c).ofLp k))) = … * Real.exp (-p * ‖x - ctr c‖ ^ 2) -/ ring
  have e0 : rg e 0 p c = fun x => Y (we e) (em e) x * env p c x := by ext; /-> x✝ : Space  ⊢ rg e 0 p c x✝ = Y (we e) (em e) x✝ * env p c x✝ -/ simp only [rg, Y, Yc, pow_zero, mul_one]
  have e1 (k) : pd (unit k) (rg e 0 p c) = fun x => (Y (we e * em e * zeta (unit k)) (em e - 1) x + (-2 * p * (x k - ctr c k)) * Y (we e) (em e) x) * env p c x := by
    ext x; rw [e0, pd_mul (dY _ _ x) (dE x), pY, pE]; /-> x : Space  ⊢ … * env p c x + Y (we e) (em e) x * (… * env p c x) = (Y (we e * ↑(em e) * zeta (unit k)) (em e - 1) x + -2 * p * (x.ofLp k - (ctr c).ofLp k) * Y (we e) (em e) x) * env p c x -/ ring
  have dL (k x) : DifferentiableAt ℝ (fun x : Space => -2 * p * (x k - ctr c k)) x := by fun_prop
  have d1 (k x) := (dY (we e * em e * zeta (unit k)) (em e - 1) x).fun_add ((dL k x).fun_mul (dY (we e) (em e) x))
  --> d1 : ∀ (k : Fin 3) (x : Space), DifferentiableAt ℝ (fun i => Y (we e * ↑(em e) * zeta (unit k)) (em e - 1) i + -2 * p * (i.ofLp k - (ctr c).ofLp k) * Y (we e) (em e) i) x
  refine ⟨fun k x => e1 k ▸ (d1 k x).fun_mul (dE x), fun k => we e * em e * zeta (unit k), fun k x => ?_, fun x => ?_⟩
  --> k : Fin 3;  x : Space
  --> ⊢ pd (unit k) (rg e 0 p c) x = ((fun k => we e * ↑(em e) * zeta (unit k)) k * gs (em e - 1) 0 p c x).re - …
  · rw [e1, e0]; simp only [gs, pow_zero, mul_one, ← mul_assoc, Complex.re_mul_ofReal, Y]; /-> ⊢ ((we e * ↑(em e) * zeta (unit k) * zeta x ^ (em e - 1)).re + -2 * p * (x.ofLp k - (ctr c).ofLp k) * (we e * zeta x ^ em e).re) * env p c x = (we e * ↑(em e) * zeta (unit k) * zeta x ^ (em e - 1)).re * env p c x - 2 * p * (x.ofLp k - (ctr c).ofLp k) * (we e * zeta x ^ em e).re * env p c x -/ ring
  --> x : Space
  have e2 (k) : pd (unit k) (pd (unit k) (rg e 0 p c)) x = (Y (we e * em e * zeta (unit k) * (em e - 1 : ℕ) * zeta (unit k)) (em e - 1 - 1) x -
      4 * p * (x k - ctr c k) * Y (we e * em e * zeta (unit k)) (em e - 1) x + (4 * p ^ 2 * (x k - ctr c k) ^ 2 - 2 * p) * Y (we e) (em e) x) * env p c x := by
    rw [e1, pd_mul (d1 k x) (dE x), pd_add (dY _ _ x) ((dL k x).fun_mul (dY _ _ x)), pd_mul (dL k x) (dY _ _ x), pY, pY, pE, pd_const_mul,
      pd_sub (by fun_prop) (by fun_prop), pd_const, pd_coord, if_pos rfl]; ring
  have z0 : zeta (unit 0) = 1 := by simp [zeta, unit, Complex.ext_iff]
  have z1 : zeta (unit 1) = Complex.I := by simp [zeta, unit, Complex.ext_iff]
  have z2 : zeta (unit 2) = 0 := by simp [zeta, unit, Complex.ext_iff]
  have eu : em e * Y (we e) (em e) x = (we e * em e * zeta x ^ (em e - 1) * zeta x).re := by
    rw [← Complex.re_ofReal_mul]; congr 1
    --> ⊢ ↑↑(em e) * (we e * zeta x ^ em e) = we e * ↑(em e) * zeta x ^ (em e - 1) * zeta x
    cases em e with
    --> ⊢ ↑↑0 * (we e * zeta x ^ 0) = we e * ↑0 * zeta x ^ (0 - 1) * zeta x
    | zero => simp
    --> m : ℕ  ⊢ ↑↑(m + 1) * (we e * zeta x ^ (m + 1)) = we e * ↑(m + 1) * zeta x ^ (m + 1 - 1) * zeta x
    | succ m => simp only [Nat.add_sub_cancel]; push_cast; /-> ⊢ (↑m + 1) * (we e * zeta x ^ (m + 1)) = we e * (↑m + 1) * zeta x ^ m * zeta x -/ ring
  simp only [lap, e2, Fin.sum_univ_three, z0, z1, z2, norm_ctr, norm_zeta]
  rw [e0]; simp only
  generalize Y (we e) (em e) x = y at *
  --> y : ℝ;  e2 : ∀ (k : Fin 3), … = (… + … * y) * env p c x
  --> eu : ↑(em e) * y = (we e * ↑(em e) * zeta x ^ (em e - 1) * zeta x).re  ⊢ (long)
  simp only [Y]
  generalize zeta x ^ (em e - 1 - 1) = a2
  --> a2 : ℂ  ⊢ (long)
  generalize zeta x ^ (em e - 1) = a1 at *
  --> a1 : ℂ;  eu : ↑(em e) * y = (we e * ↑(em e) * a1 * zeta x).re  ⊢ (long)
  generalize we e * em e = w at *
  --> w : ℂ
  --> e1 : ∀ (k : Fin 3), pd (unit k) (rg e 0 p c) = fun x => (Y (w * zeta (unit k)) (em e - 1) x + …) * env p c x
  --> d1 : ∀ (k : Fin 3) (x : Space), DifferentiableAt ℝ (fun i => Y (w * zeta (unit k)) (em e - 1) i + …) x
  --> e2 : ∀ (k : Fin 3), … = (Y (w * zeta (unit k) * ↑(em e - 1) * zeta (unit k)) (em e - 1 - 1) x - 4 * p * (x.ofLp k - (ctr c).ofLp k) * Y (w * zeta (unit k)) (em e - 1) x + …) * env p c x
  --> eu : ↑(em e) * y = (w * a1 * zeta x).re  ⊢ (long)
  generalize ((em e - 1 : ℕ) : ℂ) = m1
  --> m1 : ℂ  ⊢ (long)
  simp [zeta, ctr] at eu ⊢
  --> eu : ↑(em e) * y = (w.re * a1.re - w.im * a1.im) * x.ofLp 0 - (w.re * a1.im + w.im * a1.re) * x.ofLp 1
  --> ⊢ (long)
  linear_combination (4 * p * env p c x) * eu

theorem form_rg (κ : ℝ) (e : ℕ) {p : ℝ} (hp : 0 < p) (c : ℝ) {u : Space → ℝ} (hu : Trial u) :
    form₁ (fun _ => κ) (rg e 0 p c) u = ∫ x, tg κ e p c x * u x := by
  obtain ⟨-, Y, h1, h2⟩ := lap_rg e p c
  --> Y : Fin 3 → ℂ
  --> h1 : ∀ (k : Fin 3) (x : Space), pd (unit k) (rg e 0 p c) x = (Y k * gs (em e - 1) 0 p c x).re - 2 * p * (x.ofLp k - (ctr c).ofLp k) * rg e 0 p c x
  --> h2 : ∀ (x : Space), lap (rg e 0 p c) x = (4 * p ^ 2 * ‖x - ctr c‖ ^ 2 - 2 * p * (2 * ↑(em e) + 3)) * rg e 0 p c x
  have t0 := trial_rg e 0 hp c
  --> t0 : Trial (rg e 0 p c)
  have t1 (k) : Trial (pd (unit k) (rg e 0 p c)) := by
    rw [funext (h1 k)]
    --> ⊢ Trial fun x => (Y k * gs (em e - 1) 0 p c x).re - 2 * p * (x.ofLp k - (ctr c).ofLp k) * rg e 0 p c x
    exact ((ct_gs _ _ hp c).mul (g := fun _ => Y k) (.const _) (.const _)).1.sub (t0.tempered_mul (by fun_prop))
  have i2 (k) := ((Rapid.pd (t1 k) (unit k)).mul_slow hu.slow).integrable
  --> i2 : ∀ (k : Fin 3), Integrable (fun x => pd (unit k) (pd (unit k) (rg e 0 p c)) x * u x) volume
  have i3 := ((t0.mul_tempered hu.tempered).const_mul κ).integrable
  --> i3 : Integrable (fun x => κ * (rg e 0 p c x * u x)) volume
  rw [form₁_eq (.const κ) t0 hu]
  --> ⊢ ∑ k, (∫ (x : Space), pd (unit k) (rg e 0 p c) x * pd (unit k) u x) / 2 + ∫ (x : Space), κ * (rg e 0 p c x * u x) = ∫ (x : Space), tg κ e p c x * u x
  simp only [fun k => by_parts (t1 k).tempered hu (unit k)]
  --> ⊢ ∑ x, (-∫ (x_1 : Space), pd (unit x) (pd (unit x) (rg e 0 p c)) x_1 * u x_1) / 2 + … = ∫ (x : Space), tg κ e p c x * u x
  refine Eq.trans ?_ ((integral_add (integrable_finsetSum univ fun k _ => (i2 k).const_mul (-1 / 2)) i3).symm.trans ?_)
  --> ⊢ … = (∫ (a : Space), ∑ i, -1 / 2 * (pd (unit i) (pd (unit i) (rg e 0 p c)) a * u a)) + ∫ (a : Space), κ * (rg e 0 p c a * u a)
  · rw [integral_finsetSum _ fun k _ => (i2 k).const_mul _]
    --> ⊢ … = (∑ i, ∫ (a : Space), …) + …
    simp only [Fin.sum_univ_three, integral_const_mul]; ring
  --> ⊢ ∫ (a : Space), ∑ i, -1 / 2 * (pd (unit i) (pd (unit i) (rg e 0 p c)) a * u a) + κ * (rg e 0 p c a * u a) = ∫ (x : Space), tg κ e p c x * u x
  · congr 1; ext x
    --> x : Space
    --> ⊢ ∑ i, -1 / 2 * (pd (unit i) (pd (unit i) (rg e 0 p c)) x * u x) + κ * (rg e 0 p c x * u x) = tg κ e p c x * u x
    have := h2 x
    --> this : lap (rg e 0 p c) x = (4 * p ^ 2 * ‖x - ctr c‖ ^ 2 - 2 * p * (2 * ↑(em e) + 3)) * rg e 0 p c x
    simp only [lap, Fin.sum_univ_three, tg, qg] at this ⊢
    --> this : pd (unit 0) (pd (unit 0) (rg e 0 p c)) x + pd (unit 1) (pd (unit 1) (rg e 0 p c)) x + pd (unit 2) (pd (unit 2) (rg e 0 p c)) x = …
    --> ⊢ -1 / 2 * (pd (unit 0) (pd (unit 0) (rg e 0 p c)) x * u x) + -1 / 2 * (pd (unit 1) (pd (unit 1) (rg e 0 p c)) x * u x) + -1 / 2 * (pd (unit 2) (pd (unit 2) (rg e 0 p c)) x * u x) + κ * (rg e 0 p c x * u x) = (p * (2 * ↑(em e) + 3) + κ + -2 * p ^ 2 * ‖x - ctr c‖ ^ 2) * rg e 0 p c x * u x
    linear_combination (-1 / 2 * u x) * this

end AX
end
end

-- Module Orb
section
noncomputable section
namespace AX
open QM Finset Numerics
open scoped ComplexConjugate Nat

@[ext] structure Prim where
  (i j : ℕ)
  (a z : ℝ)
  pos : 0 < a

def Prim.fn (P : Prim) : Space → ℂ := gs P.i P.j P.a P.z
def Prim.cj (P : Prim) : Prim := ⟨P.j, P.i, P.a, P.z, P.pos⟩
def Prim.mul (P Q : Prim) : Prim :=
  ⟨P.i + Q.i, P.j + Q.j, P.a + Q.a, (P.a * P.z + Q.a * Q.z) / (P.a + Q.a), add_pos P.pos Q.pos⟩
def amp (P Q : Prim) : ℝ := Real.exp (-(P.a * Q.a / (P.a + Q.a) * ((P.z - Q.z) * (P.z - Q.z))))

@[simp] theorem Prim.cj_cj (P : Prim) : P.cj.cj = P := rfl
theorem Prim.fn_cj (P : Prim) (x) : P.cj.fn x = conj (P.fn x) := (gs_conj ..).symm
theorem Prim.fn_mul (P Q : Prim) (x) : P.fn x * Q.fn x = (amp P Q : ℝ) * (P.mul Q).fn x :=
  gs_mul (add_pos P.pos Q.pos) ..
theorem Prim.ct (P : Prim) : CT P.fn := ct_gs _ _ P.pos _
theorem Prim.mul_comm (P Q : Prim) : P.mul Q = Q.mul P := by
  ext <;> simp only [Prim.mul] <;> ring
theorem Prim.cj_mul (P Q : Prim) : (P.mul Q).cj = P.cj.mul Q.cj := rfl
theorem amp_comm (P Q : Prim) : amp P Q = amp Q P := by unfold amp; congr 1; /-> ⊢ -(P.a * Q.a / (P.a + Q.a) * ((P.z - Q.z) * (P.z - Q.z))) = -(Q.a * P.a / (Q.a + P.a) * ((Q.z - P.z) * (Q.z - P.z))) -/ ring
@[simp] theorem amp_cj (P Q : Prim) : amp P.cj Q = amp P Q := rfl
@[simp] theorem amp_cj' (P Q : Prim) : amp P Q.cj = amp P Q := rfl

abbrev Orb := Prim →₀ ℝ
abbrev Pair := Prim × Prim →₀ ℝ

section
variable {X Y M : Type*} [AddCommGroup M] [Module ℝ M]
def pr (P : X) : X →₀ ℝ := Finsupp.single P 1
def lin (f : X → M) : (X →₀ ℝ) →ₗ[ℝ] M := Finsupp.linearCombination ℝ f
def bil (f : X → Y → M) : (X →₀ ℝ) →ₗ[ℝ] (Y →₀ ℝ) →ₗ[ℝ] M := lin fun P => lin (f P)
@[simp] theorem lin_pr (f : X → M) (P : X) : lin f (pr P) = f P := by simp [lin, pr]
@[simp] theorem bil_pr (f : X → Y → M) (P : X) (Q : Y) : bil f (pr P) (pr Q) = f P Q := by simp [bil]

@[elab_as_elim] theorem free_ind {p : (X →₀ ℝ) → Prop} (f : X →₀ ℝ) (zero : p 0)
    (step : ∀ P (c : ℝ) f, p f → p (c • pr P + f)) : p f := by
  induction f using Finsupp.induction with
  --> ⊢ p 0
  | zero => exact zero
  --> a : X;  b : ℝ;  a✝¹ : a ∉ f.support;  a✝ : b ≠ 0;  ih : p f  ⊢ p ((fun₀ | a => b) + f)
  | single_add a b f _ _ ih => simpa [pr] using step a b f ih
end

def fn : Orb →ₗ[ℝ] Space → ℂ := lin Prim.fn
def ocj : Orb →ₗ[ℝ] Orb := lin fun P => pr P.cj
def omul : Orb →ₗ[ℝ] Orb →ₗ[ℝ] Orb := bil fun P Q => amp P Q • pr (P.mul Q)
def pov (P Q : Prim) : ℝ := if P.j + Q.i = P.i + Q.j then ax_ov (P.j + Q.i) P.a P.z Q.a Q.z else 0
def ov : Orb →ₗ[ℝ] Orb →ₗ[ℝ] ℝ := bil pov
def tens : Orb →ₗ[ℝ] Orb →ₗ[ℝ] Pair := bil fun P Q => pr (P, Q)
def pfn : Pair →ₗ[ℝ] Config 2 → ℂ := lin fun P y => P.1.fn (y 0) * P.2.fn (y 1)

@[simp] theorem fn_pr (P : Prim) : fn (pr P) = P.fn := lin_pr ..
@[simp] theorem ocj_pr (P : Prim) : ocj (pr P) = pr P.cj := lin_pr ..
@[simp] theorem omul_pr (P Q : Prim) : omul (pr P) (pr Q) = amp P Q • pr (P.mul Q) := bil_pr ..
@[simp] theorem ov_pr (P Q : Prim) : ov (pr P) (pr Q) = pov P Q := bil_pr ..
@[simp] theorem tens_pr (P Q : Prim) : tens (pr P) (pr Q) = pr (P, Q) := bil_pr ..
@[simp] theorem pfn_pr (P : Prim × Prim) (y) : pfn (pr P) y = P.1.fn (y 0) * P.2.fn (y 1) := by simp [pfn]

theorem fn_ocj (f : Orb) (x) : fn (ocj f) x = conj (fn f x) := by
  induction f using free_ind <;> simp [*, Prim.fn_cj]

@[simp] theorem ocj_ocj (f : Orb) : ocj (ocj f) = f := by
  induction f using free_ind <;> simp [*]

theorem fn_omul (f g : Orb) (x) : fn (omul f g) x = fn f x * fn g x := by
  have h (P : Prim) : fn (omul (pr P) g) x = P.fn x * fn g x := by
    induction g using free_ind with
    --> ⊢ fn ((omul (pr P)) 0) x = P.fn x * fn 0 x
    | zero => simp
    --> Q : Prim;  c : ℝ;  g : Prim →₀ ℝ;  ih : fn ((omul (pr P)) g) x = P.fn x * fn g x
    --> ⊢ fn ((omul (pr P)) (c • pr Q + g)) x = P.fn x * fn (c • pr Q + g) x
    | step Q c g ih => simp [ih, ← Prim.fn_mul]; /-> ⊢ ↑c * (P.fn x * Q.fn x) + P.fn x * fn g x = P.fn x * (↑c * Q.fn x + fn g x) -/ ring
  induction f using free_ind with
  --> ⊢ fn ((omul 0) g) x = fn 0 x * fn g x
  | zero => simp
  --> P : Prim;  c : ℝ;  f : Prim →₀ ℝ;  ih : fn ((omul f) g) x = fn f x * fn g x
  --> ⊢ fn ((omul (c • pr P + f)) g) x = fn (c • pr P + f) x * fn g x
  | step P c f ih => simp [ih, h]; /-> ⊢ ↑c * (P.fn x * fn g x) + fn f x * fn g x = (↑c * P.fn x + fn f x) * fn g x -/ ring

theorem pfn_tens (f g : Orb) (y) : pfn (tens f g) y = fn f (y 0) * fn g (y 1) := by
  have h (P : Prim) : pfn (tens (pr P) g) y = P.fn (y 0) * fn g (y 1) := by
    induction g using free_ind with
    --> ⊢ pfn ((tens (pr P)) 0) y = P.fn (y 0) * fn 0 (y 1)
    | zero => simp
    --> Q : Prim;  c : ℝ;  g : Prim →₀ ℝ;  ih : pfn ((tens (pr P)) g) y = P.fn (y 0) * fn g (y 1)
    --> ⊢ pfn ((tens (pr P)) (c • pr Q + g)) y = P.fn (y 0) * fn (c • pr Q + g) (y 1)
    | step Q c g ih => simp [ih]; /-> ⊢ ↑c * (P.fn (y 0) * Q.fn (y 1)) + P.fn (y 0) * fn g (y 1) = P.fn (y 0) * (↑c * Q.fn (y 1) + fn g (y 1)) -/ ring
  induction f using free_ind with
  --> ⊢ pfn ((tens 0) g) y = fn 0 (y 0) * fn g (y 1)
  | zero => simp
  --> P : Prim;  c : ℝ;  f : Prim →₀ ℝ;  ih : pfn ((tens f) g) y = fn f (y 0) * fn g (y 1)
  --> ⊢ pfn ((tens (c • pr P + f)) g) y = fn (c • pr P + f) (y 0) * fn g (y 1)
  | step P c f ih => simp [ih, h]; /-> ⊢ ↑c * (P.fn (y 0) * fn g (y 1)) + fn f (y 0) * fn g (y 1) = (↑c * P.fn (y 0) + fn f (y 0)) * fn g (y 1) -/ ring

theorem ct_fn (f : Orb) : CT (fn f) := by
  induction f using free_ind with
  --> ⊢ CT (fn 0)
  | zero => exact ⟨by simpa using Trial.zero, by simpa using Trial.zero⟩
  --> P : Prim;  c : ℝ;  f : Prim →₀ ℝ;  ih : CT (fn f)  ⊢ CT (fn (c • pr P + f))
  | step P c f ih => exact ⟨by simpa using (P.ct.1.const_mul c).add ih.1, by simpa using (P.ct.2.const_mul c).add ih.2⟩

def fr (f : Orb) (x : Space) : ℝ := (fn f x).re
def fi (f : Orb) (x : Space) : ℝ := (fn f x).im
@[fun_prop] theorem trial_fr (f : Orb) : Trial (fr f) := (ct_fn f).1
@[fun_prop] theorem trial_fi (f : Orb) : Trial (fi f) := (ct_fn f).2
@[fun_prop] theorem rapid_fr (f : Orb) : Rapid (fr f) := (trial_fr f).rapid
@[fun_prop] theorem rapid_fi (f : Orb) : Rapid (fi f) := (trial_fi f).rapid

theorem ov_integrable (f g : Orb) : Integrable fun x => conj (fn f x) * fn g x := by
  simpa only [← fn_ocj, ← fn_omul] using (ct_fn (omul (ocj f) g)).integrable

/-- A sesquilinear integral is fixed by its values on the generators. -/
theorem free_int {X E : Type*} [MeasureSpace E] (F : (X →₀ ℝ) →ₗ[ℝ] E → ℂ) (w : E → ℂ) (B : (X →₀ ℝ) →ₗ[ℝ] (X →₀ ℝ) →ₗ[ℝ] ℝ)
    (hi : ∀ f g, Integrable fun x => w x * (conj (F f x) * F g x))
    (h : ∀ P Q, ∫ x, w x * (conj (F (pr P) x) * F (pr Q) x) = (B (pr P) (pr Q) : ℝ)) (f g) :
    ∫ x, w x * (conj (F f x) * F g x) = (B f g : ℝ) := by
  have h1 (P) : ∫ x, w x * (conj (F (pr P) x) * F g x) = (B (pr P) g : ℝ) := by
    induction g using free_ind with
    --> ⊢ ∫ (x : E), w x * ((starRingEnd ℂ) (F (pr P) x) * F 0 x) = ↑((B (pr P)) 0)
    | zero => simp
    | step Q c g ih =>
      --> Q : X;  c : ℝ;  ih : ∫ (x : E), w x * ((starRingEnd ℂ) (F (pr P) x) * F g x) = ↑((B (pr P)) g)
      --> ⊢ ∫ (x : E), w x * ((starRingEnd ℂ) (F (pr P) x) * F (c • pr Q + g) x) = ↑((B (pr P)) (c • pr Q + g))
      simp only [map_add, map_smul, smul_eq_mul, Complex.ofReal_add, Complex.ofReal_mul, ← ih, ← h]
      --> ⊢ ∫ (x : E), w x * ((starRingEnd ℂ) (F (pr P) x) * (c • F (pr Q) + F g) x) = (↑c * ∫ (x : E), w x * ((starRingEnd ℂ) (F (pr P) x) * F (pr Q) x)) + ∫ (x : E), w x * ((starRingEnd ℂ) (F (pr P) x) * F g x)
      rw [← integral_const_mul, ← integral_add ((hi _ _).const_mul _) (hi _ _)]
      --> ⊢ … = ∫ (a : E), ↑c * (w a * ((starRingEnd ℂ) (F (pr P) a) * F (pr Q) a)) + w a * ((starRingEnd ℂ) (F (pr P) a) * F g a)
      congr 1; ext x; simp; /-> x : E  ⊢ w x * ((starRingEnd ℂ) (F (pr P) x) * (↑c * F (pr Q) x + F g x)) = ↑c * (w x * ((starRingEnd ℂ) (F (pr P) x) * F (pr Q) x)) + w x * ((starRingEnd ℂ) (F (pr P) x) * F g x) -/ ring
  induction f using free_ind with
  --> ⊢ ∫ (x : E), w x * ((starRingEnd ℂ) (F 0 x) * F g x) = ↑((B 0) g)
  | zero => simp
  | step Q c f ih =>
    --> Q : X;  c : ℝ;  ih : ∫ (x : E), w x * ((starRingEnd ℂ) (F f x) * F g x) = ↑((B f) g)
    --> ⊢ ∫ (x : E), w x * ((starRingEnd ℂ) (F (c • pr Q + f) x) * F g x) = ↑((B (c • pr Q + f)) g)
    simp only [map_add, map_smul, LinearMap.add_apply, LinearMap.smul_apply, smul_eq_mul, Complex.ofReal_add, Complex.ofReal_mul, ← ih, ← h1]
    --> ⊢ ∫ (x : E), w x * ((starRingEnd ℂ) ((c • F (pr Q) + F f) x) * F g x) = (↑c * ∫ (x : E), w x * ((starRingEnd ℂ) (F (pr Q) x) * F g x)) + ∫ (x : E), w x * ((starRingEnd ℂ) (F f x) * F g x)
    rw [← integral_const_mul, ← integral_add ((hi _ _).const_mul _) (hi _ _)]
    --> ⊢ … = ∫ (a : E), ↑c * (w a * ((starRingEnd ℂ) (F (pr Q) a) * F g a)) + w a * ((starRingEnd ℂ) (F f a) * F g a)
    congr 1; ext x; simp; /-> x : E  ⊢ w x * ((↑c * (starRingEnd ℂ) (F (pr Q) x) + (starRingEnd ℂ) (F f x)) * F g x) = ↑c * (w x * ((starRingEnd ℂ) (F (pr Q) x) * F g x)) + w x * ((starRingEnd ℂ) (F f x) * F g x) -/ ring

theorem ov_int (f g : Orb) : ∫ x, conj (fn f x) * fn g x = (ov f g : ℝ) := by
  simpa using free_int fn 1 ov (by simpa using ov_integrable) (fun P Q => by
    --> P Q : Prim
    --> ⊢ ∫ (x : Space), 1 x * ((starRingEnd ℂ) (fn (pr P) x) * fn (pr Q) x) = ↑((ov (pr P)) (pr Q))
    simp only [Pi.one_apply, one_mul, fn_pr, Prim.fn, gs_conj, ov_pr]
    --> ⊢ ∫ (x : Space), gs P.j P.i P.a P.z x * gs Q.i Q.j Q.a Q.z x = ↑(pov P Q)
    exact gs_ov _ _ _ _ (add_pos P.pos Q.pos) _ _) f g

theorem ov_comm (f g : Orb) : ov f g = ov g f := by
  have := congrArg conj (ov_int f g)
  --> this : (starRingEnd ℂ) (∫ (x : Space), (starRingEnd ℂ) (fn f x) * fn g x) = (starRingEnd ℂ) ↑((ov f) g)
  rw [← integral_conj] at this
  --> this : ∫ (x : Space), (starRingEnd ℂ) ((starRingEnd ℂ) (fn f x) * fn g x) = (starRingEnd ℂ) ↑((ov f) g)
  simp only [map_mul, Complex.conj_conj, Complex.conj_ofReal, mul_comm (fn f _), ov_int] at this
  --> this : ↑((ov g) f) = ↑((ov f) g)
  exact_mod_cast this.symm

theorem ov_re (f g : Orb) : (∫ x, fr f x * fr g x) + ∫ x, fi f x * fi g x = ov f g := by
  have := integral_re (ov_integrable f g)
  --> this : ∫ (x : Space), RCLike.re ((starRingEnd ℂ) (fn f x) * fn g x) = RCLike.re (∫ (x : Space), (starRingEnd ℂ) (fn f x) * fn g x)
  rw [ov_int] at this
  --> this : ∫ (x : Space), RCLike.re ((starRingEnd ℂ) (fn f x) * fn g x) = RCLike.re ↑((ov f) g)
  rw [← integral_add (by fun_prop) (by fun_prop)]
  --> ⊢ ∫ (a : Space), fr f a * fr g a + fi f a * fi g a = (ov f) g
  simpa [fr, fi] using this

theorem ov_im (f g : Orb) : ∫ x, fr f x * fi g x = ∫ x, fi f x * fr g x := by
  have := integral_im (ov_integrable f g)
  --> this : ∫ (x : Space), RCLike.im ((starRingEnd ℂ) (fn f x) * fn g x) = RCLike.im (∫ (x : Space), (starRingEnd ℂ) (fn f x) * fn g x)
  rw [ov_int] at this
  --> this : ∫ (x : Space), RCLike.im ((starRingEnd ℂ) (fn f x) * fn g x) = RCLike.im ↑((ov f) g)
  rw [← sub_eq_zero, ← integral_sub (by fun_prop) (by fun_prop)]
  --> ⊢ ∫ (a : Space), fr f a * fi g a - fi f a * fr g a = 0
  simpa [fr, fi, sub_eq_add_neg] using this

theorem fr_ocj (f : Orb) : fr (ocj f) = fr f := by ext; /-> x✝ : Space  ⊢ fr (ocj f) x✝ = fr f x✝ -/ simp [fr, fn_ocj]
theorem fi_ocj (f : Orb) : fi (ocj f) = fun x => -fi f x := by ext; /-> x✝ : Space  ⊢ fi (ocj f) x✝ = -fi f x✝ -/ simp [fi, fn_ocj]

structure Ker where
  n : ℕ
  (c g : ℕ → ℝ)
  nn : ∀ k, 0 ≤ g k

def Ker.f (K : Ker) (r : ℝ) : ℝ := ∑ k ∈ range K.n, K.c k * Real.exp (-K.g k * r ^ 2)
def deri (K : Ker) (P Q : Prim) : ℝ := ∑ k ∈ range K.n, K.c k * eri1 P.i P.j Q.i Q.j P.a P.z Q.a Q.z (K.g k)
def peri (K : Ker) (P Q : Prim × Prim) : ℝ := amp P.1 Q.1 * amp P.2 Q.2 * deri K (P.1.cj.mul Q.1) (P.2.cj.mul Q.2)
def pu (K : Ker) : Pair →ₗ[ℝ] Pair →ₗ[ℝ] ℝ := bil (peri K)
@[simp] theorem pu_pr (K : Ker) (P Q) : pu K (pr P) (pr Q) = peri K P Q := bil_pr ..

@[fun_prop] theorem Ker.continuous (K : Ker) : Continuous K.f := by unfold Ker.f; /-> ⊢ Continuous fun r => ∑ k ∈ range K.n, K.c k * Real.exp (-K.g k * r ^ 2) -/ fun_prop

theorem gauss_le {g : ℝ} (hg : 0 ≤ g) (r : ℝ) : Real.exp (-g * r ^ 2) ≤ 1 :=
  Real.exp_le_one_iff.2 (by nlinarith [sq_nonneg r])

theorem Ker.bound (K : Ker) (r : ℝ) : |K.f r| ≤ ∑ k ∈ range K.n, |K.c k| :=
  (abs_sum_le_sum_abs _ _).trans (sum_le_sum fun k _ => by
    --> ⊢ |K.c k * Real.exp (-K.g k * r ^ 2)| ≤ |K.c k|
    rw [abs_mul, Real.abs_exp]; /-> ⊢ |K.c k| * Real.exp (-K.g k * r ^ 2) ≤ |K.c k| -/ exact mul_le_of_le_one_right (abs_nonneg _) (gauss_le (K.nn k) r))

theorem pair_integrable {w : ℝ → ℝ} (hw : Continuous w) {C : ℝ} (hC : ∀ r, |w r| ≤ C) {f g : Space → ℂ}
    (hf : Integrable f) (hg : Integrable g) :
    Integrable (fun y : Space × Space => (w ‖y.1 - y.2‖ : ℝ) * (f y.1 * g y.2)) (volume.prod volume) :=
  (hf.mul_prod hg).bdd_mul (c := C) (by fun_prop) (.of_forall fun y => by simpa using hC _)

theorem deri_int (K : Ker) (P Q : Prim) :
    ∫ y : Space × Space, (K.f ‖y.1 - y.2‖ : ℝ) * (P.fn y.1 * Q.fn y.2) ∂(volume.prod volume) = (deri K P Q : ℝ) := by
  have hi (k) := pair_integrable (w := fun r => Real.exp (-K.g k * r ^ 2)) (by fun_prop) (C := 1)
    (fun r => by rw [Real.abs_exp]; exact gauss_le (K.nn k) r) P.ct.integrable Q.ct.integrable
  --> hi : ∀ (k : ℕ), Integrable (fun y => ↑(Real.exp (-K.g k * ‖y.1 - y.2‖ ^ 2)) * (P.fn y.1 * Q.fn y.2)) (volume.prod volume)
  simp only [Ker.f, deri, Complex.ofReal_sum, Complex.ofReal_mul, sum_mul, mul_assoc (K.c _ : ℂ)]
  --> ⊢ ∫ (y : Space × Space), ∑ x ∈ range K.n, ↑(K.c x) * (↑(Real.exp (-K.g x * ‖y.1 - y.2‖ ^ 2)) * (P.fn y.1 * Q.fn y.2)) ∂volume.prod volume = ∑ x ∈ range K.n, ↑(K.c x) * ↑(eri1 P.i P.j Q.i Q.j P.a P.z Q.a Q.z (K.g x))
  rw [integral_finsetSum _ fun k _ => (hi k).const_mul _]
  --> ⊢ ∑ i ∈ range K.n, ∫ (a : Space × Space), ↑(K.c i) * (↑(Real.exp (-K.g i * ‖a.1 - a.2‖ ^ 2)) * (P.fn a.1 * Q.fn a.2)) ∂volume.prod volume = …
  refine sum_congr rfl fun k _ => ?_
  --> k : ℕ;  x✝ : k ∈ range K.n
  --> ⊢ ∫ (a : Space × Space), ↑(K.c k) * (↑(Real.exp (-K.g k * ‖a.1 - a.2‖ ^ 2)) * (P.fn a.1 * Q.fn a.2)) ∂volume.prod volume = ↑(K.c k) * ↑(eri1 P.i P.j Q.i Q.j P.a P.z Q.a Q.z (K.g k))
  rw [integral_const_mul, integral_prod_symm _ (hi k), ← gs_eri _ _ _ _ P.pos Q.pos (K.nn k)]
  --> ⊢ ↑(K.c k) * ∫ (y : Space) (x : Space), ↑(Real.exp (-K.g k * ‖(x, y).1 - (x, y).2‖ ^ 2)) * (P.fn (x, y).1 * Q.fn (x, y).2) = ↑(K.c k) * ∫ (x : Space), (∫ (y : Space), ↑(Real.exp (-K.g k * ‖x - y‖ ^ 2)) * gs P.i P.j P.a P.z y) * gs Q.i Q.j Q.a Q.z x
  congr 2; ext x
  --> x : Space
  --> ⊢ ∫ (x_1 : Space), ↑(Real.exp (-K.g k * ‖(x_1, x).1 - (x_1, x).2‖ ^ 2)) * (P.fn (x_1, x).1 * Q.fn (x_1, x).2) = …
  rw [← integral_mul_const]
  --> ⊢ … = ∫ (a : Space), ↑(Real.exp (-K.g k * ‖x - a‖ ^ 2)) * gs P.i P.j P.a P.z a * gs Q.i Q.j Q.a Q.z x
  congr 1; ext y
  --> y : Space
  --> ⊢ ↑(Real.exp (-K.g k * ‖(y, x).1 - (y, x).2‖ ^ 2)) * (P.fn (y, x).1 * Q.fn (y, x).2) = ↑(Real.exp (-K.g k * ‖x - y‖ ^ 2)) * gs P.i P.j P.a P.z y * gs Q.i Q.j Q.a Q.z x
  simp only [norm_sub_rev y, Prim.fn, mul_assoc]

theorem deri_comm (K : Ker) (P Q : Prim) : deri K P Q = deri K Q P := by
  apply Complex.ofReal_injective
  --> ⊢ ↑(deri K P Q) = ↑(deri K Q P)
  rw [← deri_int, ← deri_int, ← integral_prod_swap]
  --> ⊢ ∫ (z : Space × Space), ↑(K.f ‖z.swap.1 - z.swap.2‖) * (P.fn z.swap.1 * Q.fn z.swap.2) ∂volume.prod volume = ∫ (y : Space × Space), ↑(K.f ‖y.1 - y.2‖) * (Q.fn y.1 * P.fn y.2) ∂volume.prod volume
  congr 1; ext y
  --> y : Space × Space
  --> ⊢ ↑(K.f ‖y.swap.1 - y.swap.2‖) * (P.fn y.swap.1 * Q.fn y.swap.2) = ↑(K.f ‖y.1 - y.2‖) * (Q.fn y.1 * P.fn y.2)
  simp only [Prod.fst_swap, Prod.snd_swap, norm_sub_rev y.2, mul_comm (P.fn _)]

theorem deri_cj (K : Ker) (P Q : Prim) : deri K P.cj Q.cj = deri K P Q := by
  simp only [deri, Prim.cj, eri1, min_comm P.j, min_comm Q.j, add_comm (P.j - P.i), eq_comm (a := P.j + Q.j)]

theorem peri_swap (K : Ker) (P P' Q Q' : Prim) : peri K (P', P) (Q', Q) = peri K (P, P') (Q, Q') := by
  simp only [peri]; rw [deri_comm]; /-> ⊢ amp P' Q' * amp P Q * deri K (P.cj.mul Q) (P'.cj.mul Q') = amp P Q * amp P' Q' * deri K (P.cj.mul Q) (P'.cj.mul Q') -/ ring

theorem peri_cj (K : Ker) (P P' Q Q' : Prim) : peri K (P.cj, P'.cj) (Q.cj, Q'.cj) = peri K (P, P') (Q, Q') := by
  simp only [peri]; rw [← deri_cj]; /-> ⊢ amp P.cj Q.cj * amp P'.cj Q'.cj * deri K (P.cj.cj.mul Q.cj).cj (P'.cj.cj.mul Q'.cj).cj = amp P Q * amp P' Q' * deri K (P.cj.mul Q) (P'.cj.mul Q') -/ rfl

theorem peri_comm (K : Ker) (P Q) : peri K P Q = peri K Q P := by
  simp only [peri]; rw [← deri_cj, amp_comm P.1, amp_comm P.2]
  --> ⊢ amp Q.1 P.1 * amp Q.2 P.2 * deri K (P.1.cj.mul Q.1).cj (P.2.cj.mul Q.2).cj = amp Q.1 P.1 * amp Q.2 P.2 * deri K (Q.1.cj.mul P.1) (Q.2.cj.mul P.2)
  simp only [Prim.cj_mul, Prim.cj_cj, Prim.mul_comm P.1, Prim.mul_comm P.2]

theorem peri_zero (K : Ker) (P P' Q Q' : Prim) (h : P.j + Q.i + (P'.j + Q'.i) ≠ P.i + Q.j + (P'.i + Q'.j)) :
    peri K (P, P') (Q, Q') = 0 := by
  simp [peri, deri, eri1, Prim.mul, Prim.cj, h]

theorem pu_comm (K : Ker) (F G : Pair) : pu K F G = pu K G F := by
  have h (P) : pu K (pr P) G = pu K G (pr P) := by
    induction G using free_ind <;> simp [*, peri_comm K P]
  induction F using free_ind <;> simp [*]

theorem trial_pfn (F : Pair) : (Trial fun y => (pfn F y).re) ∧ Trial fun y => (pfn F y).im := by
  induction F using free_ind with
  --> ⊢ (Trial fun y => (pfn 0 y).re) ∧ Trial fun y => (pfn 0 y).im
  | zero => exact ⟨by simpa using Trial.zero, by simpa using Trial.zero⟩
  | step P c f ih =>
    --> P : Prim × Prim;  c : ℝ;  f : Prim × Prim →₀ ℝ
    --> ih : (Trial fun y => (pfn f y).re) ∧ Trial fun y => (pfn f y).im
    --> ⊢ (Trial fun y => (pfn (c • pr P + f) y).re) ∧ Trial fun y => (pfn (c • pr P + f) y).im
    exact ⟨by simpa using (((P.1.ct.1.pair P.2.ct.1).sub (P.1.ct.2.pair P.2.ct.2)).const_mul c).add ih.1,
      by simpa using (((P.1.ct.1.pair P.2.ct.2).add (P.1.ct.2.pair P.2.ct.1)).const_mul c).add ih.2⟩

theorem pu_integrable (K : Ker) (F G : Pair) :
    Integrable fun y : Config 2 => (K.f ‖y 0 - y 1‖ : ℝ) * (conj (pfn F y) * pfn G y) := by
  obtain ⟨h1, h2⟩ := trial_pfn F
  --> h1 : Trial fun y => (pfn F y).re;  h2 : Trial fun y => (pfn F y).im
  obtain ⟨h3, h4⟩ := trial_pfn G
  --> h3 : Trial fun y => (pfn G y).re;  h4 : Trial fun y => (pfn G y).im
  refine Integrable.bdd_mul (c := ∑ k ∈ range K.n, |K.c k|) (Integrable.re_im_iff.1 ⟨?_, ?_⟩) (by fun_prop)
    (.of_forall fun y => by simpa using K.bound _)
  --> ⊢ Integrable (fun x => RCLike.re ((starRingEnd ℂ) (pfn F x) * pfn G x)) volume
  · exact ((h1.mul_tempered h3.tempered).sub (h2.neg.mul_tempered h4.tempered)).integrable
  --> ⊢ Integrable (fun x => RCLike.im ((starRingEnd ℂ) (pfn F x) * pfn G x)) volume
  · exact ((h1.mul_tempered h4.tempered).add (h2.neg.mul_tempered h3.tempered)).integrable

theorem pu_int (K : Ker) (F G : Pair) :
    ∫ y : Config 2, (K.f ‖y 0 - y 1‖ : ℝ) * (conj (pfn F y) * pfn G y) = (pu K F G : ℝ) := by
  refine free_int pfn _ (pu K) (pu_integrable K) (fun P Q => ?_) F G
  --> P Q : Prim × Prim
  --> ⊢ ∫ (x : Config 2), ↑(K.f ‖x 0 - x 1‖) * ((starRingEnd ℂ) (pfn (pr P) x) * pfn (pr Q) x) = ↑(((pu K) (pr P)) (pr Q))
  rw [pu_pr, peri, Complex.ofReal_mul, ← deri_int, ← integral_const_mul]
  --> ⊢ … = ∫ (a : Space × Space), ↑(amp P.1 Q.1 * amp P.2 Q.2) * (↑(K.f ‖a.1 - a.2‖) * ((P.1.cj.mul Q.1).fn a.1 * (P.2.cj.mul Q.2).fn a.2)) ∂volume.prod volume
  refine Eq.trans ?_ ((volume_preserving_finTwoArrow Space).integral_comp' _)
  --> ⊢ … = ∫ (x : Fin 2 → Space), ↑(amp P.1 Q.1 * amp P.2 Q.2) * (↑(K.f ‖(MeasurableEquiv.finTwoArrow x).1 - (MeasurableEquiv.finTwoArrow x).2‖) * ((P.1.cj.mul Q.1).fn (MeasurableEquiv.finTwoArrow x).1 * (P.2.cj.mul Q.2).fn (MeasurableEquiv.finTwoArrow x).2))
  congr 1; ext y
  --> y : Config 2
  --> ⊢ ↑(K.f ‖y 0 - y 1‖) * ((starRingEnd ℂ) (pfn (pr P) y) * pfn (pr Q) y) = ↑(amp P.1 Q.1 * amp P.2 Q.2) * (↑(K.f ‖(MeasurableEquiv.finTwoArrow y).1 - (MeasurableEquiv.finTwoArrow y).2‖) * ((P.1.cj.mul Q.1).fn (MeasurableEquiv.finTwoArrow y).1 * (P.2.cj.mul Q.2).fn (MeasurableEquiv.finTwoArrow y).2))
  have h1 := Prim.fn_mul P.1.cj Q.1 (y 0)
  --> h1 : P.1.cj.fn (y 0) * Q.1.fn (y 0) = ↑(amp P.1.cj Q.1) * (P.1.cj.mul Q.1).fn (y 0)
  have h2 := Prim.fn_mul P.2.cj Q.2 (y 1)
  --> h2 : P.2.cj.fn (y 1) * Q.2.fn (y 1) = ↑(amp P.2.cj Q.2) * (P.2.cj.mul Q.2).fn (y 1)
  simp only [pfn_pr, map_mul, ← Prim.fn_cj]
  --> ⊢ ↑(K.f ‖y 0 - y 1‖) * (P.1.cj.fn (y 0) * P.2.cj.fn (y 1) * (Q.1.fn (y 0) * Q.2.fn (y 1))) = …
  rw [mul_mul_mul_comm (P.1.cj.fn _), h1, h2]
  --> ⊢ ↑(K.f ‖y 0 - y 1‖) * (↑(amp P.1.cj Q.1) * (P.1.cj.mul Q.1).fn (y 0) * (↑(amp P.2.cj Q.2) * (P.2.cj.mul Q.2).fn (y 1))) = …
  simp [MeasurableEquiv.finTwoArrow]; /-> ⊢ ↑(K.f ‖y 0 - y 1‖) * (↑(amp P.1 Q.1) * (P.1.cj.mul Q.1).fn (y 0) * (↑(amp P.2 Q.2) * (P.2.cj.mul Q.2).fn (y 1))) = ↑(amp P.1 Q.1) * ↑(amp P.2 Q.2) * (↑(K.f ‖y 0 - y 1‖) * ((P.1.cj.mul Q.1).fn (y 0) * (P.2.cj.mul Q.2).fn (y 1))) -/ ring

/-- A Gaussian without a power of the radius, after a convolution. -/
theorem gs_conv0 (a b : ℕ) (h : min a b = 0) {p g : ℝ} (hp : 0 < p) (hg : 0 ≤ g) (c : ℝ) (x : Space) :
    ∫ y, (Real.exp (-g * ‖x - y‖ ^ 2) : ℝ) * gs a b p c y =
      ((ax_pi32 / ((p + g) * √(p + g)) * (g / (p + g)) ^ (a + b) : ℝ) : ℂ) * gs a b (p * g / (p + g)) c x := by
  have key (a) : ∫ y, (Real.exp (-g * ‖x - y‖ ^ 2) : ℝ) * gs a 0 p c y =
      ((ax_pi32 / ((p + g) * √(p + g)) * (g / (p + g)) ^ a : ℝ) : ℂ) * gs a 0 (p * g / (p + g)) c x := by
    rw [gs_conv a 0 (by omega) hp hg, sum_range_one]
    --> ⊢ ↑(↑(a.choose 0) * ↑(Nat.choose 0 0) * (Real.pi * ↑0! / (p + g) ^ (0 + 1)) * (g / (p + g)) ^ (a - 0 + (0 - 0)) * √(Real.pi / (p + g))) * gs (a - 0) (0 - 0) (p * g / (p + g)) c x = …
    congr 2
    --> ⊢ … * √(Real.pi / (p + g)) = ax_pi32 / ((p + g) * √(p + g)) * (g / (p + g)) ^ a
    have : 0 < p + g := by linarith
    simp [ax_pi32, Real.sqrt_div Real.pi_pos.le]; /-> ⊢ Real.pi / (p + g) * (g / (p + g)) ^ a * (√Real.pi / √(p + g)) = Real.pi * √Real.pi / ((p + g) * √(p + g)) * (g / (p + g)) ^ a -/ field_simp
  obtain rfl | rfl : a = 0 ∨ b = 0 := by omega
  --> ⊢ ∫ (y : Space), ↑(Real.exp (-g * ‖x - y‖ ^ 2)) * gs 0 b p c y = ↑(ax_pi32 / ((p + g) * √(p + g)) * (g / (p + g)) ^ (0 + b)) * gs 0 b (p * g / (p + g)) c x
  · have := congrArg conj (key b)
    --> this : (starRingEnd ℂ) (∫ (y : Space), ↑(Real.exp (-g * ‖x - y‖ ^ 2)) * gs b 0 p c y) = (starRingEnd ℂ) (↑(ax_pi32 / ((p + g) * √(p + g)) * (g / (p + g)) ^ b) * gs b 0 (p * g / (p + g)) c x)
    simpa only [← integral_conj, map_mul, gs_conj, Complex.conj_ofReal, zero_add] using this
  --> ⊢ ∫ (y : Space), ↑(Real.exp (-g * ‖x - y‖ ^ 2)) * gs a 0 p c y = ↑(ax_pi32 / ((p + g) * √(p + g)) * (g / (p + g)) ^ (a + 0)) * gs a 0 (p * g / (p + g)) c x
  · exact key a

end AX
end
end

-- Module Pt
def Pt.Facts : Prop :=
  (∀ «j» : ℕ, «j» < (6 : ℕ) → (if («j» = (4 : ℕ)) then ((Numerics.«ky» «j») = (0 : ℝ)) else ((0 : ℝ) < (Numerics.«ky» «j»)))) ∧
  (∀ «j» : ℕ, «j» < (6 : ℕ) → (∀ «i» : ℕ, «i» < (3300 : ℕ) → ((0 : ℝ) ≤ ((Numerics.«pt_P» «j» (Numerics.«pt_mesh» «i») (Numerics.«pt_mesh» («i» + (1 … (the rest restates the numerics in Lean)
section
noncomputable section
namespace AX
open QM Finset Numerics

theorem kg_nn (j k : ℕ) : 0 ≤ kg j k := abs_nonneg _
def KK (j : ℕ) : Ker := ⟨kn j, kc j, kg j, kg_nn j⟩

theorem tri_ok (h : ℕ) {i j : ℕ} (hij : j ≤ i) : tri_i h (tri_r h i) (tri_c h i j) = i ∧ tri_j h (tri_r h i) (tri_c h i j) = j := by
  simp only [tri_i, tri_j, tri_r, tri_c]; /-> ⊢ (if (if h ≤ i then j else 2 * h - j) ≤ (if h ≤ i then i - h else h - 1 - i) + h then (if h ≤ i then i - h else h - 1 - i) + h else h - 1 - if h ≤ i then i - h else h - 1 - i) = i ∧ (if (if h ≤ i then j else 2 * h - j) ≤ (if h ≤ i then i - h else h - 1 - i) + h then if h ≤ i then j else 2 * h - j else 2 * h - if h ≤ i then j else 2 * h - j) = j -/ split_ifs <;> omega

theorem deri_eq (j : ℕ) (P Q : Prim) : deri (KK j) P Q = if P.i + Q.i = P.j + Q.j then
    pt_eri j (P.i - P.j + (P.j - P.i)) (min P.i P.j) (min Q.i Q.j) P.a P.z Q.a Q.z else 0 := by
  simp only [deri, eri1, pt_eri, KK]
  split_ifs
  --> h✝ : P.i + Q.i = P.j + Q.j
  --> ⊢ ∑ x ∈ range (kn j), kc j x * (ax_pi3 * ax_term (P.i - P.j + (P.j - P.i)) (min P.i P.j) (min Q.i Q.j) P.a (P.a + Q.a) (P.a * Q.a) (-(P.a * Q.a * ((P.z - Q.z) * (P.z - Q.z)))) (kg j x)) = ax_pi3 * ∑ k ∈ range (kn j), kc j k * ax_term (P.i - P.j + (P.j - P.i)) (min P.i P.j) (min Q.i Q.j) P.a (P.a + Q.a) (P.a * Q.a) (-(P.a * Q.a * ((P.z - Q.z) * (P.z - Q.z)))) (kg j k)
  · rw [mul_sum]; /-> ⊢ … = ∑ i ∈ range (kn j), ax_pi3 * (kc j i * ax_term (P.i - P.j + (P.j - P.i)) (min P.i P.j) (min Q.i Q.j) P.a (P.a + Q.a) (P.a * Q.a) … (kg j i)) -/ exact sum_congr rfl fun _ _ => by ring
  --> h✝ : ¬P.i + Q.i = P.j + Q.j  ⊢ ∑ x ∈ range (kn j), kc j x * 0 = 0
  · simp

theorem pt_eri_T (j M n l : ℕ) {p q : ℝ} (hp : 0 < p) (hq : 0 < q) (P Q : ℝ) :
    pt_eri j M n l p P q Q = ∑ k ∈ range (kn j), pt_T j M n l p q k * pt_x j k ((P - Q) * (Q - P)) ((p + q) / (p * q)) := by
  simp only [pt_eri, mul_sum]
  --> ⊢ ∑ i ∈ range (kn j), ax_pi3 * (kc j i * ax_term M n l p (p + q) (p * q) (-(p * q * ((P - Q) * (P - Q)))) (kg j i)) = …
  refine sum_congr rfl fun k _ => ?_
  --> k : ℕ;  x✝ : k ∈ range (kn j)
  --> ⊢ ax_pi3 * (kc j k * ax_term M n l p (p + q) (p * q) (-(p * q * ((P - Q) * (P - Q)))) (kg j k)) = …
  have : pt_x j k ((P - Q) * (Q - P)) ((p + q) / (p * q)) = Real.exp (-(p * q * ((P - Q) * (P - Q))) * (kg j k / (p * q + kg j k * (p + q)))) := by
    rcases (kg_nn j k).eq_or_lt' with z | z
    --> z : kg j k = 0
    · simp [pt_x, pt_z, z]
    --> z : 0 < kg j k
    · simp only [pt_x, pt_z, pt_i, z.ne', if_false, zero_ne_one]; congr 1; field_simp; /-> ⊢ (P - Q) * (Q - P) * (p * q + (p + q) * kg j k) = -((P - Q) ^ 2 * ((p + q) * kg j k + p * q)) -/ ring
  simp only [this, pt_T, ax_term, zero_mul, Real.exp_zero]
  generalize Real.exp _ = e
  --> e : ℝ  ⊢ (long)
  generalize p * q + kg j k * (p + q) = D
  --> D : ℝ  ⊢ (long)
  generalize (range (n + 1)).sum (_ : ℕ → ℝ) = S
  --> S : ℝ
  --> ⊢ ax_pi3 * (kc j k * if M + n + l = 0 then e / (D * √D) else if n + l = 0 then e / (D * √D) * (kg j k / D) ^ M * ax_fac M else e / (D * √D) * (kg j k / D) ^ M * ((p + kg j k) / D) ^ l / (p + kg j k) ^ n * S) = ax_pi3 * (kc j k * if M + n + l = 0 then 1 / (D * √D) else if n + l = 0 then 1 / (D * √D) * (kg j k / D) ^ M * ax_fac M else 1 / (D * √D) * (kg j k / D) ^ M * ((p + kg j k) / D) ^ l / (p + kg j k) ^ n * S) * e
  generalize p + kg j k = u
  --> u : ℝ
  --> ⊢ ax_pi3 * (kc j k * if M + n + l = 0 then e / (D * √D) else if n + l = 0 then … else e / (D * √D) * (kg j k / D) ^ M * (u / D) ^ l / u ^ n * S) = ax_pi3 * (kc j k * if M + n + l = 0 then 1 / (D * √D) else if n + l = 0 then … else 1 / (D * √D) * (kg j k / D) ^ M * (u / D) ^ l / u ^ n * S) * e
  split_ifs <;> ring

theorem pt_far_le {r : ℝ} (h1 : pt_r 400000 ≤ r) (j e) : pt_far j e ≤ e * (KK j).f r := by
  simp only [pt_far, Ker.f, KK, mul_sum]
  --> ⊢ (∑ k ∈ range (kn j), if kg j k = 0 then e * kc j k else min 0 (e * kc j k * Real.exp (-kg j k * pt_r 400000 ^ 2))) ≤ ∑ i ∈ range (kn j), e * (kc j i * Real.exp (-kg j i * r ^ 2))
  refine sum_le_sum fun k _ => ?_
  --> k : ℕ;  x✝ : k ∈ range (kn j)
  --> ⊢ (if kg j k = 0 then e * kc j k else …) ≤ e * (kc j k * Real.exp (-kg j k * r ^ 2))
  split_ifs with z
  --> z : kg j k = 0  ⊢ e * kc j k ≤ e * (kc j k * Real.exp (-kg j k * r ^ 2))
  · simp [z]
  --> z : ¬kg j k = 0
  --> ⊢ min 0 (e * kc j k * Real.exp (-kg j k * pt_r 400000 ^ 2)) ≤ e * (kc j k * Real.exp (-kg j k * r ^ 2))
  · rw [← mul_assoc]
    --> ⊢ min 0 (e * kc j k * Real.exp (-kg j k * pt_r 400000 ^ 2)) ≤ e * kc j k * Real.exp (-kg j k * r ^ 2)
    have := pow_le_pow_left₀ (a := pt_r 400000) (Real.exp_pos _).le h1 2
    --> this : pt_r 400000 ^ 2 ≤ r ^ 2
    exact Mesh.min_le _ (Real.exp_pos _).le (Real.exp_le_exp.2 (by nlinarith [kg_nn j k]))

theorem pt_poles (h : Pt.Facts) {j : ℕ} (hj : j < 6) {r : ℝ} (hr : 0 < r) : 0 ≤ ky j / r ^ 2 + pt_sign j * ((KK j).f r - 1 / r) := by
  rcases le_total (pt_r 400000) r with h1 | h1
  --> h1 : pt_r 400000 ≤ r
  · have a := (h.2.2.2.2.2.2.1 j hj).trans (pt_far_le h1 j _)
    --> a : max 0 (pt_sign j) / pt_r 400000 ≤ pt_sign j * (KK j).f r
    have b : pt_sign j / r ≤ max 0 (pt_sign j) / pt_r 400000 := div_le_div₀ (le_max_left _ _) (le_max_right _ _) (Real.exp_pos _) h1
    have c : 0 ≤ ky j / r ^ 2 := div_nonneg (by have := h.1 j hj; split_ifs at this <;> linarith) (sq_nonneg _)
    rw [mul_sub, mul_one_div]; /-> ⊢ 0 ≤ ky j / r ^ 2 + (pt_sign j * (KK j).f r - pt_sign j / r) -/ linarith
  --> h1 : r ≤ pt_r 400000
  have := ((minorant_poles (r₀ := pt_mesh 0) (n := 6) (ky j) (-pt_sign j) (by
    --> ⊢ 0 < ky j ∨ ky j = 0 ∧ 0 ≤ -pt_sign j
    have := h.1 j hj
    --> this : if j = 4 then ky j = 0 else 0 < ky j
    unfold pt_sign; split_ifs at this ⊢ <;> simp [this])).add
    (.sum (J := kn j) fun i _ => minorant_gaussian (pt_sign j * kc j i) (kg_nn j i))).le (g := pt_mesh) (m := 3300) (B := 0)
    (h.2.1 j hj) (by norm_num) (by simp [pt_mesh]) hr (by simpa [pt_mesh] using hr.le) (.inr (h1.trans_eq (by norm_num [pt_mesh, pt_r])))
  --> this : 0 ≤ ky j / r ^ 2 + -pt_sign j / r + ∑ j_1 ∈ range (kn j), pt_sign j * kc j j_1 * Real.exp (-kg j j_1 * r ^ 2)
  refine this.trans_eq ?_
  --> ⊢ ky j / r ^ 2 + -pt_sign j / r + ∑ j_1 ∈ range (kn j), pt_sign j * kc j j_1 * Real.exp (-kg j j_1 * r ^ 2) = …
  simp only [Ker.f, KK, mul_assoc, ← mul_sum]; /-> ⊢ ky j / r ^ 2 + -pt_sign j / r + pt_sign j * ∑ i ∈ range (kn j), kc j i * Real.exp (-kg j i * r ^ 2) = ky j / r ^ 2 + pt_sign j * (∑ k ∈ range (kn j), kc j k * Real.exp (-kg j k * r ^ 2) - 1 / r) -/ ring

theorem pt_above (h : Pt.Facts) {j : ℕ} (hj : j < 6) (h4 : j ≠ 4) {r : ℝ} (hr : 0 < r) : 1 / r ≤ (KK j).f r + ky j * (1 / r ^ 2) := by
  have := pt_poles h hj hr
  --> this : 0 ≤ ky j / r ^ 2 + pt_sign j * ((KK j).f r - 1 / r)
  simp only [pt_sign, h4, if_false] at this
  --> this : 0 ≤ ky j / r ^ 2 + 1 * ((KK j).f r - 1 / r)
  rw [mul_one_div]; /-> ⊢ 1 / r ≤ (KK j).f r + ky j / r ^ 2 -/ linarith

theorem pt_below (h : Pt.Facts) {r : ℝ} (hr : 0 < r) : (KK 4).f r ≤ 1 / r := by
  have := pt_poles h (j := 4) (by norm_num) hr
  --> this : 0 ≤ ky 4 / r ^ 2 + pt_sign 4 * ((KK 4).f r - 1 / r)
  have e : ky 4 = 0 := by simpa using h.1 4 (by norm_num)
  simp only [pt_sign, if_true, e, zero_div] at this
  --> this : 0 ≤ 0 + -1 * ((KK 4).f r - 1 / r)
  linarith

theorem ky_pos (h : Pt.Facts) {j : ℕ} (hj : j < 6) (h4 : j ≠ 4) : 0 < ky j := by simpa [h4] using h.1 j hj

theorem pt_lin_le (j : ℕ) (e s : ℝ) {h t r : ℝ} (hh : 0 ≤ h) (t0 : 0 ≤ t) (t1 : t ≤ 1) (hr : r ^ 2 = s + t * h) :
    (1 - t) * pt_lin j e s h 0 + t * pt_lin j e s h h ≤ e * (KK j).f r := by
  simp only [pt_lin, Ker.f, KK, mul_sum, ← sum_add_distrib]
  --> ⊢ ∑ x ∈ range (kn j), ((1 - t) * (Real.exp (-kg j x * s) * (e * kc j x * (1 - kg j x * 0) - |e * kc j x| * (kg j x * h) ^ 2)) + t * (Real.exp (-kg j x * s) * (e * kc j x * (1 - kg j x * h) - |e * kc j x| * (kg j x * h) ^ 2))) ≤ ∑ i ∈ range (kn j), e * (kc j i * Real.exp (-kg j i * r ^ 2))
  refine sum_le_sum fun k _ => ?_
  --> k : ℕ;  x✝ : k ∈ range (kn j)
  --> ⊢ (1 - t) * (Real.exp (-kg j k * s) * (e * kc j k * (1 - kg j k * 0) - |e * kc j k| * (kg j k * h) ^ 2)) + t * (Real.exp (-kg j k * s) * (e * kc j k * (1 - kg j k * h) - |e * kc j k| * (kg j k * h) ^ 2)) ≤ e * (kc j k * Real.exp (-kg j k * r ^ 2))
  have g0 := kg_nn j k
  --> g0 : 0 ≤ kg j k
  rw [hr, mul_add, Real.exp_add]
  --> ⊢ … ≤ e * (kc j k * (Real.exp (-kg j k * s) * Real.exp (-kg j k * (t * h))))
  have x0 : 0 ≤ kg j k * (t * h) := by positivity
  have x1 : kg j k * (t * h) ≤ kg j k * h := by gcongr; /-> ⊢ t * h ≤ h -/ nlinarith
  have b : |Real.exp (-kg j k * (t * h)) - (1 - kg j k * (t * h))| ≤ (kg j k * h) ^ 2 := by
    rw [neg_mul]
    --> ⊢ |Real.exp (-(kg j k * (t * h))) - (1 - kg j k * (t * h))| ≤ (kg j k * h) ^ 2
    generalize kg j k * (t * h) = x at *
    --> x : ℝ;  x0 : 0 ≤ x;  x1 : x ≤ kg j k * h  ⊢ |Real.exp (-x) - (1 - x)| ≤ (kg j k * h) ^ 2
    have a := Real.add_one_le_exp (-x)
    --> a : -x + 1 ≤ Real.exp (-x)
    have c := mul_le_mul_of_nonneg_left (Real.add_one_le_exp x) (Real.exp_pos (-x)).le
    --> c : Real.exp (-x) * (x + 1) ≤ Real.exp (-x) * Real.exp x
    rw [← Real.exp_add, neg_add_cancel, Real.exp_zero] at c
    --> c : Real.exp (-x) * (x + 1) ≤ 1
    rw [abs_of_nonneg (by linarith)]
    --> ⊢ Real.exp (-x) - (1 - x) ≤ (kg j k * h) ^ 2
    nlinarith
  have c := (neg_le_abs _).trans ((abs_mul (e * kc j k) _).trans_le (mul_le_mul_of_nonneg_left b (abs_nonneg _)))
  --> c : -(e * kc j k * (Real.exp (-kg j k * (t * h)) - (1 - kg j k * (t * h)))) ≤ |e * kc j k| * (kg j k * h) ^ 2
  linarith [mul_le_mul_of_nonneg_left c (Real.exp_pos (-kg j k * s)).le]

def PtOk (r v : ℝ) : Prop := 0.000001 ≤ (KK 6).f r ∧ ((KK 6).f r)⁻¹ + (KK 7).f r + kw0 ≤ v

theorem pt_gap_ok {s h t r v w : ℝ} (hh : 0 ≤ h) (t0 : 0 ≤ t) (t1 : t ≤ 1) (hr : r ^ 2 = s + t * h)
    (a : 0 ≤ pt_gap s h 0 v) (b : 0 ≤ pt_gap s h h w) : PtOk r ((1 - t) * v + t * w) := by
  simp only [pt_gap, le_min_iff, one_div] at a b
  --> a : 0 ≤ pt_lin 6 1 s h 0 - 1e-6 ∧ 0 ≤ v + pt_lin 7 (-1) s h 0 - kw0 - (pt_lin 6 1 s h 0)⁻¹
  --> b : 0 ≤ pt_lin 6 1 s h h - 1e-6 ∧ 0 ≤ w + pt_lin 7 (-1) s h h - kw0 - (pt_lin 6 1 s h h)⁻¹
  have u := pt_lin_le 6 1 s hh t0 t1 hr
  --> u : (1 - t) * pt_lin 6 1 s h 0 + t * pt_lin 6 1 s h h ≤ 1 * (KK 6).f r
  have l := pt_lin_le 7 (-1) s hh t0 t1 hr
  --> l : (1 - t) * pt_lin 7 (-1) s h 0 + t * pt_lin 7 (-1) s h h ≤ -1 * (KK 7).f r
  have t2 := sub_nonneg.2 t1
  --> t2 : 0 ≤ 1 - t
  have p : 0.000001 ≤ (1 - t) * pt_lin 6 1 s h 0 + t * pt_lin 6 1 s h h := by linarith [mul_nonneg t2 a.1, mul_nonneg t0 b.1]
  have c := (strictConvexOn_zpow (m := -1) (by norm_num) (by norm_num)).convexOn.2 (x := pt_lin 6 1 s h 0) (y := pt_lin 6 1 s h h)
    (by simp only [Set.mem_Ioi]; linarith [a.1]) (by simp only [Set.mem_Ioi]; linarith [b.1]) t2 t0 (by ring)
  --> c : (fun x => x ^ (-1)) ((1 - t) • pt_lin 6 1 s h 0 + t • pt_lin 6 1 s h h) ≤ (1 - t) • (fun x => x ^ (-1)) (pt_lin 6 1 s h 0) + t • (fun x => x ^ (-1)) (pt_lin 6 1 s h h)
  simp only [zpow_neg_one, smul_eq_mul] at c
  --> c : ((1 - t) * pt_lin 6 1 s h 0 + t * pt_lin 6 1 s h h)⁻¹ ≤ (1 - t) * (pt_lin 6 1 s h 0)⁻¹ + t * (pt_lin 6 1 s h h)⁻¹
  rw [one_mul] at u
  --> u : (1 - t) * pt_lin 6 1 s h 0 + t * pt_lin 6 1 s h h ≤ (KK 6).f r
  have := inv_anti₀ (by linarith) u
  --> this : ((KK 6).f r)⁻¹ ≤ ((1 - t) * pt_lin 6 1 s h 0 + t * pt_lin 6 1 s h h)⁻¹
  exact ⟨by linarith, by linarith [mul_nonneg t2 a.2, mul_nonneg t0 b.2]⟩

theorem pt_all (h : Pt.Facts) {r : ℝ} (hr : 0 ≤ r) : ∃ v, PtOk r v ∧ (0 < r → v ≤ 1 / r) := by
  obtain ⟨-, -, cell, near, far, -⟩ := h
  --> cell : ∀ i < 400000, 0 ≤ pt_cell (pt_r i) (pt_r (i + 1))
  --> near : 0 ≤ pt_gap 0 (pt_r 0 ^ 2) 0 (1 / pt_r 0) ∧ 0 ≤ pt_gap 0 (pt_r 0 ^ 2) (pt_r 0 ^ 2) (1 / pt_r 0)
  --> far : 1e-6 ≤ pt_far 6 1 ∧ 1 / pt_far 6 1 + kw0 ≤ pt_far 7 (-1)
  have pos (i) : 0 < pt_r i := Real.exp_pos _
  rcases le_total r (pt_r 0) with h0 | h0
  --> h0 : r ≤ pt_r 0
  · have := pos 0
    --> this : 0 < pt_r 0
    refine ⟨_, pt_gap_ok (t := r ^ 2 / pt_r 0 ^ 2) (by positivity) (by positivity) (by rw [div_le_one (by positivity)]; /-> ⊢ r ^ 2 ≤ pt_r 0 ^ 2 -/ gcongr)
      (by field_simp; ring) near.1 near.2, fun h => ?_⟩
    --> h : 0 < r  ⊢ (1 - r ^ 2 / pt_r 0 ^ 2) * (1 / pt_r 0) + r ^ 2 / pt_r 0 ^ 2 * (1 / pt_r 0) ≤ 1 / r
    linarith [one_div_le_one_div_of_le h h0]
  --> h0 : pt_r 0 ≤ r
  rcases le_total r (pt_r 400000) with h1 | h1
  --> h1 : r ≤ pt_r 400000
  · obtain ⟨i, hi, a, b⟩ := exists_mesh_cell pt_r (m := 400000) (by norm_num) ⟨h0, h1⟩
    --> i : ℕ;  hi : i < 400000;  a : pt_r i ≤ r;  b : r ≤ pt_r (i + 1)
    have c := cell i hi
    --> c : 0 ≤ pt_cell (pt_r i) (pt_r (i + 1))
    have p := pos i
    --> p : 0 < pt_r i
    have lt : pt_r i < pt_r (i + 1) := Real.exp_lt_exp.2 (by push_cast; /-> ⊢ ↑i / 20000 - 11 < (↑i + 1) / 20000 - 11 -/ linarith)
    generalize pt_r i = x at *
    --> x : ℝ;  a : x ≤ r;  c : 0 ≤ pt_cell x (pt_r (i + 1));  p : 0 < x;  lt : x < pt_r (i + 1)
    generalize pt_r (i + 1) = y at *
    --> y : ℝ;  b : r ≤ y;  c : 0 ≤ pt_cell x y;  lt : x < y
    simp only [pt_cell, le_min_iff] at c
    --> c : 0 ≤ pt_gap (x ^ 2) (y ^ 2 - x ^ 2) 0 (1 / x) ∧ 0 ≤ pt_gap (x ^ 2) (y ^ 2 - x ^ 2) (y ^ 2 - x ^ 2) (1 / x - (y ^ 2 - x ^ 2) / (2 * x ^ 3))
    have d : 0 < y ^ 2 - x ^ 2 := by nlinarith
    refine ⟨_, pt_gap_ok (t := (r ^ 2 - x ^ 2) / (y ^ 2 - x ^ 2)) d.le (div_nonneg (by nlinarith) d.le) (by rw [div_le_one d]; /-> ⊢ r ^ 2 - x ^ 2 ≤ y ^ 2 - x ^ 2 -/ nlinarith)
      (by field_simp; ring) c.1 c.2, fun h => ?_⟩
    --> h : 0 < r
    --> ⊢ (1 - (r ^ 2 - x ^ 2) / (y ^ 2 - x ^ 2)) * (1 / x) + (r ^ 2 - x ^ 2) / (y ^ 2 - x ^ 2) * (1 / x - (y ^ 2 - x ^ 2) / (2 * x ^ 3)) ≤ 1 / r
    have : 0 ≤ (r - x) ^ 2 * (r + 2 * x) / (2 * x ^ 3 * r) := by positivity
    rw [← sub_nonneg]; refine this.trans_eq ?_
    --> ⊢ (r - x) ^ 2 * (r + 2 * x) / (2 * x ^ 3 * r) = 1 / r - (… + …)
    field_simp; /-> ⊢ (r - x) ^ 2 * (r + x * 2) * (y ^ 2 - x ^ 2) = x ^ 3 * 2 * (y ^ 2 - x ^ 2) - r * (x ^ 2 * 2 * (y ^ 2 - x ^ 2 - (r ^ 2 - x ^ 2)) + (r ^ 2 - x ^ 2) * (x ^ 2 * 2 - (y ^ 2 - x ^ 2))) -/ ring
  --> h1 : pt_r 400000 ≤ r
  · have k (j e) : pt_far j e ≤ e * (KK j).f r := by
      simp only [pt_far, Ker.f, KK, mul_sum]
      --> ⊢ (∑ k ∈ range (kn j), if kg j k = 0 then e * kc j k else min 0 (e * kc j k * Real.exp (-kg j k * pt_r 400000 ^ 2))) ≤ ∑ i ∈ range (kn j), e * (kc j i * Real.exp (-kg j i * r ^ 2))
      refine sum_le_sum fun k _ => ?_
      --> k : ℕ;  x✝ : k ∈ range (kn j)
      --> ⊢ (if kg j k = 0 then e * kc j k else …) ≤ e * (kc j k * Real.exp (-kg j k * r ^ 2))
      split_ifs with z
      --> z : kg j k = 0  ⊢ e * kc j k ≤ e * (kc j k * Real.exp (-kg j k * r ^ 2))
      · simp [z]
      --> z : ¬kg j k = 0
      --> ⊢ min 0 (e * kc j k * Real.exp (-kg j k * pt_r 400000 ^ 2)) ≤ e * (kc j k * Real.exp (-kg j k * r ^ 2))
      · rw [← mul_assoc]
        --> ⊢ min 0 (e * kc j k * Real.exp (-kg j k * pt_r 400000 ^ 2)) ≤ e * kc j k * Real.exp (-kg j k * r ^ 2)
        have := pow_le_pow_left₀ (pos _).le h1 2
        --> this : pt_r 400000 ^ 2 ≤ r ^ 2
        exact Mesh.min_le _ (Real.exp_pos _).le (Real.exp_le_exp.2 (by nlinarith [kg_nn j k]))
    have u := k 6 1
    --> u : pt_far 6 1 ≤ 1 * (KK 6).f r
    rw [one_mul] at u
    --> u : pt_far 6 1 ≤ (KK 6).f r
    have := inv_anti₀ (by linarith [far.1]) u
    --> this : ((KK 6).f r)⁻¹ ≤ (pt_far 6 1)⁻¹
    rw [one_div] at far
    --> far : 1e-6 ≤ pt_far 6 1 ∧ (pt_far 6 1)⁻¹ + kw0 ≤ pt_far 7 (-1)
    exact ⟨0, ⟨far.1.trans u, by linarith [k 7 (-1), far.2]⟩, fun h => by positivity⟩

theorem nuclei_eq : nuclei = nucleiOf 4 nuc_Z fun a k => if k = 2 then nuc_R a else 0 := by
  simp [nuclei, nucleiOf, List.range_succ, nuc_Z, nuc_R]

theorem nuc_rep : nuclearRepulsion nuclei = nuc_E := by
  rw [nuclei_eq, nuclearRepulsion_nucleiOf, nuc_E]
  --> ⊢ ∑ a ∈ range 4, ∑ b ∈ range a, nuc_Z a * nuc_Z b / √(∑ k ∈ range 3, ((if k = 2 then nuc_R a else 0) - if k = 2 then nuc_R b else 0) ^ 2) = ∑ a ∈ range 4, ∑ b ∈ range a, nuc_Z a * nuc_Z b / |nuc_R a - nuc_R b|
  refine sum_congr rfl fun a _ => sum_congr rfl fun b _ => ?_
  --> a : ℕ;  x✝¹ : a ∈ range 4;  b : ℕ;  x✝ : b ∈ range a
  --> ⊢ nuc_Z a * nuc_Z b / √(∑ k ∈ range 3, ((if k = 2 then nuc_R a else 0) - if k = 2 then nuc_R b else 0) ^ 2) = nuc_Z a * nuc_Z b / |nuc_R a - nuc_R b|
  simp [sum_range_succ, Real.sqrt_sq_eq_abs]

theorem nuc_sum (y : Space) : (nuclei.map fun n => n.1 / ‖y - n.2‖).sum = ∑ a ∈ range 4, nuc_Z a * (1 / ‖y - ctr (nuc_R a)‖) := by
  rw [nuclei_eq, sum_nucleiOf]; /-> ⊢ ∑ a ∈ range 4, (nuc_Z a, !₂[if 0 = 2 then nuc_R a else 0, if 1 = 2 then nuc_R a else 0, if 2 = 2 then nuc_R a else 0]).1 / ‖y - (nuc_Z a, !₂[if 0 = 2 then nuc_R a else 0, if 1 = 2 then nuc_R a else 0, if 2 = 2 then nuc_R a else 0]).2‖ = … -/ simp [ctr, div_eq_mul_inv]

theorem nuc_Z_nn (a : ℕ) : 0 ≤ nuc_Z a := by unfold nuc_Z; /-> ⊢ 0 ≤ if a = 0 then 3 else if a = 1 then 8 else if a = 2 then 5 else 1 -/ split_ifs <;> norm_num

end AX
end
end

-- Module Fam
def Fam.Facts : Prop :=
  (((0 : ℝ) < (Numerics.«ob_k»)) ∧ ((Numerics.«ob_mu» (1 : ℕ)) ≤ (Numerics.«ob_mu» (0 : ℕ)))) ∧
  (∀ «j» : ℕ, «j» < (3 : ℕ) → (∀ «i» : ℕ, «i» < (120000 : ℕ) → ((1 : ℝ) ≤ (((Numerics.«nk_s» «i») + (Numerics.«ob_k»)) * ((|(Numerics.«nk_c» «j»)|) + (∑ «t» ∈ Finset.range (Numerics.«nk_n» «j»), ((Numerics.«nk_d» «j» «t») * (Real.exp (-((Numerics.«nk_s» («i» + (1 : ℕ))) / ((2 : ℝ) * (Numerics.«nk_g» «j» «t»)))))))))))) ∧
  (∀ «j» : ℕ, «j» < (3 : ℕ) → ((1 : ℝ) ≤ (((Numerics.«nk_s» (120000 : ℕ)) + (Numerics.«ob_k»)) * (|(Numerics.«nk_c» «j»)|)))) ∧
  (((Numerics.«src_n») ≤ (Numerics.«pn» (2 : ℕ) (0 : ℕ))) ∧ (∀ «j» : ℕ, «j» < (Numerics.«pn» (2 : ℕ) (0 : ℕ)) → ((«j» < (Numerics.«src_n»)) ∨ ((Numerics.«src_r» «j») = (0 : ℝ))))) ∧
  (∀ «a» : ℕ, «a» < (4 : ℕ) → ((8 : ℕ) ≤ (Numerics.«kn» «a»))) ∧
  True
section
noncomputable section
namespace AX
open QM Finset Numerics

theorem pa_pos (s m i : ℕ) : 0 < pa s m i := lt_max_of_lt_right (by norm_num)
theorem nk_g_pos (j t : ℕ) : 0 < nk_g j t := lt_max_of_lt_right (by norm_num)

def NK (h : Fam.Facts) (j : ℕ) (hj : j < 3) : NKer ob_k where
  n := nk_n j
  d := nk_d j
  g := nk_g j
  d0 := |nk_c j|
  hd0 := abs_nonneg _
  hd _ := abs_nonneg _
  hg := nk_g_pos j
  ok s hs := by
    --> ⊢ 1 ≤ (s + ob_k) * (|nk_c j| + ∑ t ∈ range (nk_n j), nk_d j t * Real.exp (-(s / (2 * nk_g j t))))
    have hk := h.1.1
    --> hk : 0 < ob_k
    have hd (t) : 0 ≤ nk_d j t := abs_nonneg _
    have nn (s : ℝ) : 0 ≤ ∑ t ∈ range (nk_n j), nk_d j t * Real.exp (-(s / (2 * nk_g j t))) :=
      sum_nonneg fun t _ => mul_nonneg (hd t) (Real.exp_pos _).le
    rcases le_total s (nk_s 120000) with h1 | h1
    --> h1 : s ≤ nk_s 120000
    · obtain ⟨i, hi, a, b⟩ := exists_mesh_cell nk_s (m := 120000) (by norm_num) ⟨by simpa [nk_s] using hs, h1⟩
      --> i : ℕ;  hi : i < 120000;  a : nk_s i ≤ s;  b : s ≤ nk_s (i + 1)
      refine (h.2.1 j hj i hi).trans (mul_le_mul (by linarith) ?_ (add_nonneg (abs_nonneg _) (nn _)) (by linarith))
      --> ⊢ |nk_c j| + ∑ t ∈ range (nk_n j), nk_d j t * Real.exp (-(nk_s (i + 1) / (2 * nk_g j t))) ≤ |nk_c j| + …
      gcongr with t
      --> t : ℕ;  a✝ : t ∈ range (nk_n j)  ⊢ 0 ≤ nk_d j t
      exacts [hd t, by linarith [nk_g_pos j t]]
    --> h1 : nk_s 120000 ≤ s
    · exact (h.2.2.1 j hj).trans (mul_le_mul (by linarith) (by linarith [nn s]) (abs_nonneg _) (by linarith))

def EE : ℕ := 2 * ob_M - 1
theorem em_lt {e : ℕ} (h : e < EE) : em e < ob_M := by unfold EE at h; unfold em; /-> h : e < 2 * ob_M - 1  ⊢ (e + 1) / 2 < ob_M -/ omega
theorem fm_NN_eq (g m a b : ℕ) : fm_NN g m a b = fm_N0 g m a b := by
  simp only [fm_NN]
  --> ⊢ (if g < 5 ∧ a < pn (fm_s g) m ∧ b ≤ a ∧ fm_m (fm_i 0 m a b) = m ∧ fm_x (fm_i 0 m a b) 0 = pa (fm_s g) m a ∧ fm_x (fm_i 0 m a b) 1 = pa (fm_s g) m b ∧ fm_x (fm_i 1 m a b) 0 = pa (fm_s g) m a ∧ fm_x (fm_i 1 m a b) 1 = pa (fm_s g) m b then ∑ l ∈ range (gp_n g), fm_A g m b l * ∑ k ∈ range (gp_n g), fm_A g m a k * fm_N1 g (fm_i 0 m a b) (fm_i 1 m a b) l k (fm_z g m a k - fm_z g m b l) else fm_N0 g m a b) = fm_N0 g m a b
  refine ite_eq_right_iff.2 fun ⟨_, h1, h2, h3, h4, h5, h6, h7⟩ => ?_
  --> x✝ : g < 5 ∧ a < pn (fm_s g) m ∧ b ≤ a ∧ fm_m (fm_i 0 m a b) = m ∧ fm_x (fm_i 0 m a b) 0 = pa (fm_s g) m a ∧ fm_x (fm_i 0 m a b) 1 = pa (fm_s g) m b ∧ fm_x (fm_i 1 m a b) 0 = pa (fm_s g) m a ∧ fm_x (fm_i 1 m a b) 1 = pa (fm_s g) m b
  --> left✝ : g < 5;  h1 : a < pn (fm_s g) m;  h2 : b ≤ a;  h3 : fm_m (fm_i 0 m a b) = m
  --> h4 : fm_x (fm_i 0 m a b) 0 = pa (fm_s g) m a;  h5 : fm_x (fm_i 0 m a b) 1 = pa (fm_s g) m b
  --> h6 : fm_x (fm_i 1 m a b) 0 = pa (fm_s g) m a;  h7 : fm_x (fm_i 1 m a b) 1 = pa (fm_s g) m b
  --> ⊢ … = fm_N0 g m a b
  rw [fm_N0, if_pos ⟨h1, h2⟩]
  --> ⊢ … = ∑ l ∈ range (gp_n g), fm_A g m b l * (|nk_c (fm_j g)| * fm_ov g m a (fm_p g m b l) (fm_z g m b l) + ∑ t ∈ range (nk_n (fm_j g)), nk_d (fm_j g) t * (rg_sm m (fm_p g m b l) (nk_g (fm_j g) t) * fm_ov g m a (fm_p g m b l * nk_g (fm_j g) t / (fm_p g m b l + nk_g (fm_j g) t)) (fm_z g m b l)))
  refine sum_congr rfl fun l _ => congrArg _ ?_
  --> l : ℕ;  x✝ : l ∈ range (gp_n g)
  --> ⊢ ∑ k ∈ range (gp_n g), fm_A g m a k * fm_N1 g (fm_i 0 m a b) (fm_i 1 m a b) l k (fm_z g m a k - fm_z g m b l) = |nk_c (fm_j g)| * fm_ov g m a (fm_p g m b l) (fm_z g m b l) + ∑ t ∈ range (nk_n (fm_j g)), nk_d (fm_j g) t * (rg_sm m (fm_p g m b l) (nk_g (fm_j g) t) * fm_ov g m a (fm_p g m b l * nk_g (fm_j g) t / (fm_p g m b l + nk_g (fm_j g) t)) (fm_z g m b l))
  have o (p P q Q : ℝ) : ax_ov m p 0 q 0 * Real.exp (-(p * q / (p + q)) * ((P - Q) * (P - Q))) = ax_ov m p P q Q := by
    simp only [ax_ov, sub_self, mul_zero, neg_zero, Real.exp_zero, neg_mul]; /-> ⊢ (1 * ax_pi32 / ((p + q) * √(p + q)) * if m = 0 then 1 else ax_fac m / (p + q) ^ m) * Real.exp (-(p * q / (p + q) * ((P - Q) * (P - Q)))) = Real.exp (-(p * q / (p + q) * ((P - Q) * (P - Q)))) * ax_pi32 / ((p + q) * √(p + q)) * if m = 0 then 1 else ax_fac m / (p + q) ^ m -/ ring
  have n (c e k d) : fm_N1 g c e l k d = ∑ t ∈ range (nk_n (fm_j g) + 1), fm_T0 g c l k t * Real.exp (fm_W0 g e l k t * (d * d)) :=
    sum_congr rfl fun t _ => ite_eq_right_iff.2 (by rintro rfl; rfl)
  simp only [n, fm_T0, fm_W0, h3, h4, h5, h6, h7, mul_assoc _ (ax_ov _ _ _ _ _), o, fm_ov, mul_sum _ _ (|_|), mul_sum _ _ (rg_sm _ _ _), mul_sum _ _ (nk_d _ _)]
  rw [sum_comm, ← sum_add_distrib]
  refine sum_congr rfl fun k _ => ?_
  --> k : ℕ;  x✝ : k ∈ range (gp_n g)  ⊢ (long)
  rw [sum_range_succ_comm, mul_add, mul_sum]
  refine congrArg₂ _ ?_ (sum_congr rfl fun t ht => ?_)
  --> ⊢ fm_A g m a k * ((if nk_n (fm_j g) < nk_n (fm_j g) then nk_d (fm_j g) (nk_n (fm_j g)) * rg_sm m (gp_a g l + pa (fm_s g) m b) (nk_g (fm_j g) (nk_n (fm_j g))) else |nk_c (fm_j g)|) * ax_ov m (gp_a g k + pa (fm_s g) m a) (fm_z g m a k) (fm_q (fm_j g) (nk_n (fm_j g)) (gp_a g l + pa (fm_s g) m b)) (fm_z g m b l)) = |nk_c (fm_j g)| * (fm_A g m a k * ax_ov m (fm_p g m a k) (fm_z g m a k) (fm_p g m b l) (fm_z g m b l))
  · simp only [fm_q, fm_p, lt_irrefl, if_false]; /-> ⊢ fm_A g m a k * (|nk_c (fm_j g)| * ax_ov m (gp_a g k + pa (fm_s g) m a) (fm_z g m a k) (gp_a g l + pa (fm_s g) m b) (fm_z g m b l)) = |nk_c (fm_j g)| * (fm_A g m a k * ax_ov m (gp_a g k + pa (fm_s g) m a) (fm_z g m a k) (gp_a g l + pa (fm_s g) m b) (fm_z g m b l)) -/ ring
  --> t : ℕ;  ht : t ∈ range (nk_n (fm_j g))
  --> ⊢ fm_A g m a k * ((if t < nk_n (fm_j g) then nk_d (fm_j g) t * rg_sm m (gp_a g l + pa (fm_s g) m b) (nk_g (fm_j g) t) else |nk_c (fm_j g)|) * ax_ov m (gp_a g k + pa (fm_s g) m a) (fm_z g m a k) (fm_q (fm_j g) t (gp_a g l + pa (fm_s g) m b)) (fm_z g m b l)) = nk_d (fm_j g) t * (… * (fm_A g m a k * ax_ov m (fm_p g m a k) (fm_z g m a k) … (fm_z g m b l)))
  · simp only [fm_q, fm_p, mem_range.1 ht, if_true]; ring

def bs (s e a : ℕ) : Space → ℝ := rg e 0 (pa s (em e) a) (pz s (em e) a)
def bt (e a : ℕ) : Space → ℝ := tg ob_k e (pa 1 (em e) a) (pz 1 (em e) a)
def TK (f g : Space → ℝ) : ℝ := form₁ (fun _ => ob_k) f g
@[fun_prop] theorem trial_bs (s e a : ℕ) : Trial (bs s e a) := trial_rg _ _ (pa_pos ..) _
@[fun_prop] theorem trial_bt (e a : ℕ) : Trial (bt e a) := trial_qg _ _ (pa_pos ..) _ _ _

structure Perp (w : Space → ℝ) : Prop where
  trial : Trial w
  perp : ∀ e < EE, ∀ b < pn 1 (em e), ∫ x, bt e b x * w x = 0

theorem int_sum {ι : Type*} (I : Finset ι) (c : ι → ℝ) {u : ι → Space → ℝ} {w : Space → ℝ} (hu : ∀ i, Rapid (u i)) (hw : Rapid w) :
    ∫ x, (∑ i ∈ I, c i * u i x) * w x = ∑ i ∈ I, c i * ∫ x, u i x * w x :=
  Calculus.integral_sum_mul I c fun i _ => ((hu i).mul_slow hw.slow).integrable

/-- The functionals `ρ` on what is orthogonal to the basis. -/
theorem tail_le (hk : 0 < ob_k) (K : NKer ob_k) {w : Space → ℝ} (hw : Perp w) (n : ℕ → ℕ) (ρ : ℕ → ℕ → Space → ℝ) (hρ : ∀ e a, Rapid (ρ e a))
    (C G : ℕ → ℕ → ℕ → ℝ)
    (z1 : ∀ e e', e ≠ e' → ∀ a b, K.f (ρ e a) (ρ e' b) = 0) (z2 : ∀ e e', e ≠ e' → ∀ a b, K.f (bt e a) (ρ e' b) = 0)
    (z3 : ∀ e e', e ≠ e' → ∀ a b, K.f (bt e a) (bt e' b) = 0)
    (hG : ∀ e < EE, ∀ a < n (em e), ∀ b < n (em e), G (em e) a b = K.f (ρ e a) (ρ e b) + ∑ c ∈ range (pn 1 (em e)), C (em e) a c *
      (∑ d ∈ range (pn 1 (em e)), C (em e) b d * K.f (bt e c) (bt e d) - 2 * K.f (bt e c) (ρ e b))) (x : ℕ → ℕ → ℝ) :
    ∑ e ∈ range EE, (2 * ∑ a ∈ range (n (em e)), x e a * (∫ y, ρ e a y * w y) - quad (n (em e)) (G (em e)) (x e)) ≤ TK w w := by
  let σ (e a : ℕ) (y : Space) := ∑ c ∈ range (pn 1 (em e)), C (em e) a c * bt e c y
  have rb (e c) := (trial_bt e c).rapid
  --> rb : ∀ (e c : ℕ), Rapid (bt e c)
  have hσ (e a) : Rapid (σ e a) := Rapid.sum _ fun c _ => (rb e c).const_mul _
  let I := (range EE).sigma fun e => range (n (em e))
  have r1 : Rapid fun y => ∑ i ∈ I, x i.1 i.2 * ρ i.1 i.2 y := Rapid.sum _ fun i _ => (hρ _ _).const_mul _
  have r2 : Rapid fun y => ∑ i ∈ I, x i.1 i.2 * σ i.1 i.2 y := Rapid.sum _ fun i _ => (hσ _ _).const_mul _
  have := K.le hk (r1.sub r2) hw.trial
  --> this : 2 * ∫ (x_1 : Space), (∑ i ∈ I, x i.fst i.snd * ρ i.fst i.snd x_1 - ∑ i ∈ I, x i.fst i.snd * σ i.fst i.snd x_1) * w x_1 ≤ (K.f (fun x_1 => ∑ i ∈ I, x i.fst i.snd * ρ i.fst i.snd x_1 - ∑ i ∈ I, x i.fst i.snd * σ i.fst i.snd x_1) fun x_1 => ∑ i ∈ I, x i.fst i.snd * ρ i.fst i.snd x_1 - ∑ i ∈ I, x i.fst i.snd * σ i.fst i.snd x_1) + form₁ (fun x => ob_k) w w
  rw [K.sub_sq r1 r2, K.symm r1 r2] at this
  --> this : … ≤ (((K.f (fun y => ∑ i ∈ I, x i.fst i.snd * ρ i.fst i.snd y) fun y => ∑ i ∈ I, x i.fst i.snd * ρ i.fst i.snd y) - 2 * K.f (fun y => ∑ i ∈ I, x i.fst i.snd * σ i.fst i.snd y) fun y => ∑ i ∈ I, x i.fst i.snd * ρ i.fst i.snd y) + K.f (fun y => ∑ i ∈ I, x i.fst i.snd * σ i.fst i.snd y) fun y => ∑ i ∈ I, x i.fst i.snd * σ i.fst i.snd y) + form₁ (fun x => ob_k) w w
  simp only [sub_mul] at this
  --> this : 2 * ∫ (x_1 : Space), (∑ i ∈ I, x i.fst i.snd * ρ i.fst i.snd x_1) * w x_1 - (∑ i ∈ I, x i.fst i.snd * σ i.fst i.snd x_1) * w x_1 ≤ …
  rw [integral_sub (r1.mul_slow hw.trial.slow).integrable (r2.mul_slow hw.trial.slow).integrable,
    int_sum I _ (fun i => hρ i.1 i.2) hw.trial.rapid, int_sum I _ (fun i => hσ i.1 i.2) hw.trial.rapid] at this
  --> this : 2 * ((∑ i ∈ I, x i.fst i.snd * ∫ (x : Space), ρ i.fst i.snd x * w x) - ∑ i ∈ I, x i.fst i.snd * ∫ (x : Space), σ i.fst i.snd x * w x) ≤ …
  have z : ∑ i ∈ I, x i.1 i.2 * ∫ y, σ i.1 i.2 y * w y = 0 := sum_eq_zero fun i hi => by
    --> i : (_ : ℕ) × ℕ;  hi : i ∈ I  ⊢ x i.fst i.snd * ∫ (y : Space), σ i.fst i.snd y * w y = 0
    rw [int_sum _ _ (rb i.1) hw.trial.rapid, sum_eq_zero fun c hc => by
      --> c : ℕ;  hc : c ∈ range (pn 1 (em i.fst))
      --> ⊢ C (em i.fst) i.snd c * ∫ (x : Space), bt i.fst c x * w x = 0
      rw [hw.perp _ (mem_range.1 (mem_sigma.1 hi).1) c (mem_range.1 hc), mul_zero], mul_zero]
  have ex (f g : ℕ → ℕ → Space → ℝ) (hf : ∀ e a, Rapid (f e a)) (hg : ∀ e a, Rapid (g e a)) (z : ∀ e e', e ≠ e' → ∀ a b, K.f (f e a) (g e' b) = 0) :
      K.f (fun y => ∑ i ∈ I, x i.1 i.2 * f i.1 i.2 y) (fun y => ∑ i ∈ I, x i.1 i.2 * g i.1 i.2 y) =
        ∑ e ∈ range EE, quad (n (em e)) (fun a b => K.f (f e a) (g e b)) (x e) := by
    rw [K.sum_left I _ (fun i => hf i.1 i.2) (Rapid.sum _ fun i _ => (hg _ _).const_mul _), sum_sigma]
    --> ⊢ (∑ a ∈ range EE, ∑ s ∈ range (n (em a)), x ⟨a, s⟩.fst ⟨a, s⟩.snd * K.f (f ⟨a, s⟩.fst ⟨a, s⟩.snd) fun x_1 => ∑ i ∈ I, x i.fst i.snd * g i.fst i.snd x_1) = …
    refine sum_congr rfl fun e he => sum_congr rfl fun a _ => ?_
    --> e : ℕ;  he : e ∈ range EE;  a : ℕ;  x✝ : a ∈ range (n (em e))
    --> ⊢ (x ⟨e, a⟩.fst ⟨e, a⟩.snd * K.f (f ⟨e, a⟩.fst ⟨e, a⟩.snd) …) = ∑ j ∈ range (n (em e)), x e a * (fun a b => K.f (f e a) (g e b)) a j * x e j
    rw [K.sum_right I _ (fun i => hg i.1 i.2) (hf _ _), sum_sigma, sum_eq_single_of_mem e he fun e' _ h => by simp [z e e' h.symm], mul_sum]
    --> ⊢ ∑ i ∈ range (n (em e)), x ⟨e, a⟩.fst ⟨e, a⟩.snd * (x ⟨e, i⟩.fst ⟨e, i⟩.snd * K.f (f ⟨e, a⟩.fst ⟨e, a⟩.snd) (g ⟨e, i⟩.fst ⟨e, i⟩.snd)) = …
    exact sum_congr rfl fun b _ => by ring
  have s1 (e a f) (hf : Rapid f) : K.f (σ e a) f = _ := K.sum_left _ _ (rb e) hf
  --> s1 : ∀ (e a : ℕ) (f : Space → ℝ), Rapid f → K.f (σ e a) f = ∑ i ∈ range (pn 1 (em e)), C (em e) a i * K.f (bt e i) f
  have s2 (e a f) (hf : Rapid f) : K.f f (σ e a) = _ := K.sum_right _ _ (rb e) hf
  --> s2 : ∀ (e a : ℕ) (f : Space → ℝ), Rapid f → K.f f (σ e a) = ∑ i ∈ range (pn 1 (em e)), C (em e) a i * K.f f (bt e i)
  rw [z, ex ρ ρ hρ hρ z1, ex σ ρ hσ hρ fun e e' h a b => by simp [s1 _ _ _ (hρ _ _), z2 e e' h],
    ex σ σ hσ hσ fun e e' h a b => by rw [s1 _ _ _ (hσ _ _)]; simp [s2 _ _ _ (rb _ _), z3 e e' h], sum_sigma] at this
  --> this : 2 * ((∑ a ∈ range EE, ∑ s ∈ range (n (em a)), x ⟨a, s⟩.fst ⟨a, s⟩.snd * ∫ (x : Space), ρ ⟨a, s⟩.fst ⟨a, s⟩.snd x * w x) - 0) ≤ ∑ e ∈ range EE, quad (n (em e)) (fun a b => K.f (ρ e a) (ρ e b)) (x e) - 2 * ∑ e ∈ range EE, quad (n (em e)) (fun a b => K.f (σ e a) (ρ e b)) (x e) + ∑ e ∈ range EE, quad (n (em e)) (fun a b => K.f (σ e a) (σ e b)) (x e) + form₁ (fun x => ob_k) w w
  have q (e) (he : e ∈ range EE) : quad (n (em e)) (G (em e)) (x e) = quad (n (em e)) (fun a b => K.f (ρ e a) (ρ e b)) (x e) -
      2 * quad (n (em e)) (fun a b => K.f (σ e a) (ρ e b)) (x e) + quad (n (em e)) (fun a b => K.f (σ e a) (σ e b)) (x e) := by
    rw [← quad_mul, ← quad_sub, ← quad_add]
    --> ⊢ quad (n (em e)) (G (em e)) (x e) = quad (n (em e)) (fun i j => K.f (ρ e i) (ρ e j) - 2 * K.f (σ e i) (ρ e j) + K.f (σ e i) (σ e j)) (x e)
    refine sum_congr rfl fun a ha => sum_congr rfl fun b hb => ?_
    --> a : ℕ;  ha : a ∈ range (n (em e));  b : ℕ;  hb : b ∈ range (n (em e))
    --> ⊢ x e a * G (em e) a b * x e b = x e a * … a b * x e b
    rw [hG e (mem_range.1 he) a (mem_range.1 ha) b (mem_range.1 hb)]
    --> ⊢ x e a * (K.f (ρ e a) (ρ e b) + ∑ c ∈ range (pn 1 (em e)), C (em e) a c * (∑ d ∈ range (pn 1 (em e)), C (em e) b d * K.f (bt e c) (bt e d) - 2 * K.f (bt e c) (ρ e b))) * x e b = …
    beta_reduce
    --> ⊢ … = x e a * (K.f (ρ e a) (ρ e b) - 2 * K.f (σ e a) (ρ e b) + K.f (σ e a) (σ e b)) * x e b
    rw [s1 _ _ _ (hσ _ _), s1 _ _ _ (hρ _ _)]
    --> ⊢ … = x e a * (K.f (ρ e a) (ρ e b) - 2 * ∑ i ∈ range (pn 1 (em e)), C (em e) a i * K.f (bt e i) (ρ e b) + ∑ i ∈ range (pn 1 (em e)), C (em e) a i * K.f (bt e i) (σ e b)) * x e b
    simp only [s2 _ _ _ (rb _ _), mul_sub, sum_sub_distrib, mul_left_comm _ (2 : ℝ), ← mul_sum]; /-> ⊢ x e a * (K.f (ρ e a) (ρ e b) + (∑ x ∈ range (pn 1 (em e)), C (em e) a x * ∑ d ∈ range (pn 1 (em e)), C (em e) b d * K.f (bt e x) (bt e d) - …)) * x e b = x e a * (K.f (ρ e a) (ρ e b) - 2 * ∑ i ∈ range (pn 1 (em e)), C (em e) a i * K.f (bt e i) (ρ e b) + ∑ x ∈ range (pn 1 (em e)), C (em e) a x * ∑ i ∈ range (pn 1 (em e)), C (em e) b i * K.f (bt e x) (bt e i)) * x e b -/ ring
  rw [sum_sub_distrib, sum_congr rfl q]
  --> ⊢ (∑ x_1 ∈ range EE, 2 * ∑ a ∈ range (n (em x_1)), x x_1 a * ∫ (y : Space), ρ x_1 a y * w y) - ∑ x_1 ∈ range EE, (quad (n (em x_1)) (fun a b => K.f (ρ x_1 a) (ρ x_1 b)) (x x_1) - 2 * quad (n (em x_1)) (fun a b => K.f (σ x_1 a) (ρ x_1 b)) (x x_1) + quad (n (em x_1)) (fun a b => K.f (σ x_1 a) (σ x_1 b)) (x x_1)) ≤ TK w w
  simp only [sum_add_distrib, sum_sub_distrib, ← mul_sum, TK] at this ⊢
  --> this : 2 * ((∑ x_1 ∈ range EE, ∑ x_2 ∈ range (n (em x_1)), x x_1 x_2 * ∫ (x : Space), ρ x_1 x_2 x * w x) - 0) ≤ …
  --> ⊢ (2 * ∑ i ∈ range EE, ∑ a ∈ range (n (em i)), x i a * ∫ (y : Space), ρ i a y * w y) - (∑ x_1 ∈ range EE, … - 2 * ∑ i ∈ range EE, quad (n (em i)) (fun a b => K.f (σ i a) (ρ i b)) (x i) + ∑ x_1 ∈ range EE, …) ≤ form₁ (fun x => ob_k) w w
  linarith

theorem NKer.f_rg {κ} (K : NKer κ) (f : Space → ℝ) (e : ℕ) {p : ℝ} (hp : 0 < p) (c : ℝ) : K.f f (rg e 0 p c) =
    K.d0 * (∫ x, f x * rg e 0 p c x) + ∑ t ∈ range K.n, K.d t * (rg_sm (em e) p (K.g t) * ∫ x, f x * rg e 0 (p * K.g t / (p + K.g t)) c x) := by
  simp only [NKer.f, cv_rg e hp (K.hg _)]

theorem NKer.f_tg {κ} (K : NKer κ) (k : ℝ) (e e' : ℕ) {p q : ℝ} (hp : 0 < p) (hq : 0 < q) (c d : ℝ) : K.f (tg k e p c) (tg k e' q d) =
    if e = e' then K.d0 * rg_k2 k (em e) p c q d + ∑ t ∈ range K.n, K.d t * (rg_sm (em e) q (K.g t) * rg_k2 k (em e) p c (q * K.g t / (q + K.g t)) d) else 0 := by
  have h (t) : 0 < q * K.g t / (q + K.g t) := by have := K.hg t; /-> this : 0 < K.g t -/ positivity
  simp only [NKer.f, cv_tg k e' hq (K.hg _), tg_tg k e e' hp hq, tg_tg k e e' hp (h _)]
  --> ⊢ (K.d0 * if e = e' then rg_k2 k (em e) p c q d else 0) + ∑ x ∈ range K.n, K.d x * (rg_sm (em e') q (K.g x) * if e = e' then rg_k2 k (em e) p c (q * K.g x / (q + K.g x)) d else 0) = …
  split_ifs with h <;> simp [h]

theorem gp_a_nn (g k : ℕ) : 0 ≤ gp_a g k := by
  have h (m j k) : 0 ≤ src_a m j k := by have := pa_pos 2 m j; have := kg_nn 7 k; unfold src_a; /-> this✝ : 0 < pa 2 m j;  this : 0 ≤ kg 7 k  ⊢ 0 ≤ pa 2 m j * kg 7 k / (pa 2 m j + kg 7 k) -/ positivity
  unfold gp_a; /-> ⊢ 0 ≤ if gp_n g ≤ k then 0 else if g < 4 then kg g (8 + k) else if g = 4 then if k < 4 * 8 then kg (k / 8) (k % 8) else src_a 0 ((k - 4 * 8) / kn 7) ((k - 4 * 8) % kn 7) else 0 -/ split_ifs <;> first | exact le_rfl | exact kg_nn _ _ | exact h _ _ _

theorem fm_p_pos (g m a k : ℕ) : 0 < fm_p g m a k := add_pos_of_nonneg_of_pos (gp_a_nn g k) (pa_pos ..)
def gv (g : ℕ) (x : Space) : ℝ := ∑ k ∈ range (gp_n g), gp_c g k * env (gp_a g k) (gp_z g k) x
def fam (g e a : ℕ) (x : Space) : ℝ := ∑ k ∈ range (gp_n g), fm_A g (em e) a k * rg e 0 (fm_p g (em e) a k) (fm_z g (em e) a k) x

@[fun_prop] theorem tempered_gv (g : ℕ) : Tempered (gv g) :=
  Tempered.sum _ fun k _ => (Tempered.const _).mul (Tempered.gaussian (Tempered.id.sub (.const _)) (gp_a_nn g k))

theorem fam_eq (g e a : ℕ) (x : Space) : fam g e a x = gv g x * bs (fm_s g) e a x := by
  rw [gv, sum_mul]
  --> ⊢ fam g e a x = ∑ i ∈ range (gp_n g), gp_c g i * env (gp_a g i) (gp_z g i) x * bs (fm_s g) e a x
  refine sum_congr rfl fun k _ => ?_
  --> k : ℕ;  x✝ : k ∈ range (gp_n g)
  --> ⊢ fm_A g (em e) a k * rg e 0 (fm_p g (em e) a k) (fm_z g (em e) a k) x = gp_c g k * env (gp_a g k) (gp_z g k) x * bs (fm_s g) e a x
  rw [mul_assoc, bs, env_rg _ _ (fm_p_pos g (em e) a k), fm_A, mul_assoc]; rfl

theorem rapid_fam (g e a : ℕ) : Rapid (fam g e a) := Rapid.sum _ fun k _ => (trial_rg _ _ (fm_p_pos ..) _).rapid.const_mul _

theorem fam_rg (g e e' a : ℕ) {q : ℝ} (hq : 0 < q) (w : ℝ) :
    ∫ x, fam g e a x * rg e' 0 q w x = if e = e' then fm_ov g (em e) a q w else 0 := by
  unfold fam
  --> ⊢ ∫ (x : Space), (∑ k ∈ range (gp_n g), fm_A g (em e) a k * rg e 0 (fm_p g (em e) a k) (fm_z g (em e) a k) x) * rg e' 0 q w x = …
  rw [int_sum _ _ (fun k => (trial_rg _ _ (fm_p_pos ..) _).rapid) (trial_rg _ _ hq _).rapid]
  --> ⊢ ∑ i ∈ range (gp_n g), fm_A g (em e) a i * ∫ (x : Space), rg e 0 (fm_p g (em e) a i) (fm_z g (em e) a i) x * rg e' 0 q w x = …
  simp only [rg_ov _ _ _ _ (fm_p_pos ..) hq, fm_ov, add_zero]
  --> ⊢ (∑ x ∈ range (gp_n g), fm_A g (em e) a x * if e = e' then ax_ov (em e) (fm_p g (em e) a x) (fm_z g (em e) a x) q w else 0) = if e = e' then ∑ k ∈ range (gp_n g), fm_A g (em e) a k * ax_ov (em e) (fm_p g (em e) a k) (fm_z g (em e) a k) q w else 0
  split_ifs <;> simp

theorem fam_tail (h : Fam.Facts) {w : Space → ℝ} (hw : Perp w) (g : ℕ) (x : ℕ → ℕ → ℝ) :
    ∑ e ∈ range EE, (2 * ∑ a ∈ range (pn (fm_s g) (em e)), x e a * (∫ y, fam g e a y * w y) - quad (pn (fm_s g) (em e)) (fm_G g (em e)) (x e)) ≤ TK w w := by
  let K := NK h (fm_j g) (by unfold fm_j; /-> ⊢ (if g < 4 then 0 else if g = 4 then 1 else 2) < 3 -/ split_ifs <;> norm_num)
  have sp (m a l t) : 0 < fm_p g m a l * K.g t / (fm_p g m a l + K.g t) := by have := K.hg t; have := fm_p_pos g m a l; /-> this✝ : 0 < K.g t;  this : 0 < fm_p g m a l -/ positivity
  have k0 (f e b) (hf : Rapid f) : K.f f (fam g e b) = _ := K.sum_right _ _ (fun k => (trial_rg _ _ (fm_p_pos ..) _).rapid) hf
  --> k0 : ∀ (f : Space → ℝ) (e b : ℕ), Rapid f → K.f f (fam g e b) = ∑ i ∈ range (gp_n g), fm_A g (em e) b i * K.f f (rg e 0 (fm_p g (em e) b i) (fm_z g (em e) b i))
  simp only [K.f_rg _ _ (fm_p_pos ..)] at k0
  --> k0 : ∀ (f : Space → ℝ) (e b : ℕ), Rapid f → K.f f (fam g e b) = ∑ x ∈ range (gp_n g), fm_A g (em e) b x * ((K.d0 * ∫ (x_1 : Space), f x_1 * rg e 0 (fm_p g (em e) b x) (fm_z g (em e) b x) x_1) + ∑ t ∈ range K.n, K.d t * (rg_sm (em e) (fm_p g (em e) b x) (K.g t) * ∫ (x_1 : Space), f x_1 * rg e 0 (fm_p g (em e) b x * K.g t / (fm_p g (em e) b x + K.g t)) (fm_z g (em e) b x) x_1))
  have k1 (e e' a b) := k0 _ e' b (rapid_fam g e a)
  --> k1 : ∀ (e e' a b : ℕ), K.f (fam g e a) (fam g e' b) = ∑ x ∈ range (gp_n g), fm_A g (em e') b x * ((K.d0 * ∫ (x_1 : Space), fam g e a x_1 * rg e' 0 (fm_p g (em e') b x) (fm_z g (em e') b x) x_1) + ∑ t ∈ range K.n, K.d t * (rg_sm (em e') (fm_p g (em e') b x) (K.g t) * ∫ (x_1 : Space), fam g e a x_1 * rg e' 0 (fm_p g (em e') b x * K.g t / (fm_p g (em e') b x + K.g t)) (fm_z g (em e') b x) x_1))
  have k2 (e e' a b) := k0 _ e' b (trial_bt e a).rapid
  --> k2 : ∀ (e e' a b : ℕ), K.f (bt e a) (fam g e' b) = ∑ x ∈ range (gp_n g), fm_A g (em e') b x * ((K.d0 * ∫ (x_1 : Space), bt e a x_1 * rg e' 0 (fm_p g (em e') b x) (fm_z g (em e') b x) x_1) + ∑ t ∈ range K.n, K.d t * (rg_sm (em e') (fm_p g (em e') b x) (K.g t) * ∫ (x_1 : Space), bt e a x_1 * rg e' 0 (fm_p g (em e') b x * K.g t / (fm_p g (em e') b x + K.g t)) (fm_z g (em e') b x) x_1))
  simp only [fam_rg _ _ _ _ (fm_p_pos ..), fam_rg _ _ _ _ (sp ..)] at k1
  --> k1 : ∀ (e e' a b : ℕ), K.f (fam g e a) (fam g e' b) = ∑ x ∈ range (gp_n g), fm_A g (em e') b x * ((K.d0 * if e = e' then fm_ov g (em e) a (fm_p g (em e') b x) (fm_z g (em e') b x) else 0) + ∑ x_1 ∈ range K.n, K.d x_1 * (rg_sm (em e') (fm_p g (em e') b x) (K.g x_1) * if e = e' then fm_ov g (em e) a (fm_p g (em e') b x * K.g x_1 / (fm_p g (em e') b x + K.g x_1)) (fm_z g (em e') b x) else 0))
  have k2' (e e' a) {q} (hq : 0 < q) (w) : ∫ x, bt e a x * rg e' 0 q w x = _ := tg_rg ob_k e e' 0 (pa_pos 1 (em e) a) hq _ w
  --> k2' : ∀ (e e' a : ℕ) {q : ℝ}, 0 < q → ∀ (w : ℝ), ∫ (x : Space), bt e a x * rg e' 0 q w x = if e = e' then rg_k1 ob_k (em e) 0 (pa 1 (em e) a) (pz 1 (em e) a) q w else 0
  simp only [k2' _ _ _ (fm_p_pos ..), k2' _ _ _ (sp ..)] at k2
  have k3 (e e' a b) : K.f (bt e a) (bt e' b) = _ := K.f_tg ob_k e e' (pa_pos 1 (em e) a) (pa_pos 1 (em e') b) _ _
  --> k3 : ∀ (e e' a b : ℕ), K.f (bt e a) (bt e' b) = if e = e' then K.d0 * rg_k2 ob_k (em e) (pa 1 (em e) a) (pz 1 (em e) a) (pa 1 (em e') b) (pz 1 (em e') b) + ∑ t ∈ range K.n, K.d t * (rg_sm (em e) (pa 1 (em e') b) (K.g t) * rg_k2 ob_k (em e) (pa 1 (em e) a) (pz 1 (em e) a) (pa 1 (em e') b * K.g t / (pa 1 (em e') b + K.g t)) (pz 1 (em e') b)) else 0
  refine tail_le h.1.1 K hw (pn (fm_s g)) (fam g) (rapid_fam g) (fm_C g) (fm_G g) (fun e e' h a b => by simp [k1, h])
    (fun e e' h a b => by simp [k2, h]) (fun e e' h a b => by simp [k3, h]) (fun e _ a ha b hb => ?_) x
  --> e : ℕ;  x✝ : e < EE;  a : ℕ;  ha : a < pn (fm_s g) (em e);  b : ℕ;  hb : b < pn (fm_s g) (em e)
  --> ⊢ fm_G g (em e) a b = K.f (fam g e a) (fam g e b) + ∑ c ∈ range (pn 1 (em e)), fm_C g (em e) a c * (∑ d ∈ range (pn 1 (em e)), fm_C g (em e) b d * K.f (bt e c) (bt e d) - 2 * K.f (bt e c) (fam g e b))
  rw [fm_G, if_pos ⟨ha, hb⟩]
  --> ⊢ fm_NN g (em e) (max a b) (min a b) + ∑ c ∈ range (pn 1 (em e)), fm_C g (em e) a c * fm_D g (em e) b c = …
  congr 1
  --> ⊢ fm_NN g (em e) (max a b) (min a b) = K.f (fam g e a) (fam g e b)
  · have n (a b) (ha : a < pn (fm_s g) (em e)) (hb : b ≤ a) : fm_NN g (em e) a b = K.f (fam g e a) (fam g e b) := by
      rw [fm_NN_eq, fm_N0, if_pos ⟨ha, hb⟩, k1]; simp only [if_true]; rfl
    rcases le_total b a with l | l
    --> l : b ≤ a
    · rw [max_eq_left l, min_eq_right l, n a b ha l]
    --> l : a ≤ b
    · rw [max_eq_right l, min_eq_left l, n b a hb l, K.symm (rapid_fam ..) (rapid_fam ..)]
  --> ⊢ ∑ c ∈ range (pn 1 (em e)), fm_C g (em e) a c * fm_D g (em e) b c = ∑ c ∈ range (pn 1 (em e)), fm_C g (em e) a c * (∑ d ∈ range (pn 1 (em e)), fm_C g (em e) b d * K.f (bt e c) (bt e d) - 2 * K.f (bt e c) (fam g e b))
  · refine sum_congr rfl fun c hc => ?_
    --> c : ℕ;  hc : c ∈ range (pn 1 (em e))
    --> ⊢ fm_C g (em e) a c * fm_D g (em e) b c = fm_C g (em e) a c * (∑ d ∈ range (pn 1 (em e)), fm_C g (em e) b d * K.f (bt e c) (bt e d) - 2 * K.f (bt e c) (fam g e b))
    rw [fm_D, if_pos ⟨hb, mem_range.1 hc⟩, fm_X, if_pos ⟨hb, mem_range.1 hc⟩, k2]
    congr 2
    --> ⊢ ∑ c_1 ∈ range (pn 1 (em e)), fm_C g (em e) b c_1 * fm_TT (fm_j g) (em e) c c_1 = …
    · refine sum_congr rfl fun d hd => ?_
      --> d : ℕ;  hd : d ∈ range (pn 1 (em e))
      --> ⊢ fm_C g (em e) b d * fm_TT (fm_j g) (em e) c d = fm_C g (em e) b d * K.f (bt e c) (bt e d)
      rw [fm_TT, if_pos ⟨mem_range.1 hc, mem_range.1 hd⟩, k3, if_pos rfl]; rfl
    · simp only [if_true]; rfl

def span1 (c : ℕ → ℕ → ℝ) (x : Space) : ℝ := ∑ i ∈ (range EE).sigma fun e => range (pn 1 (em e)), c i.1 i.2 * bs 1 i.1 i.2 x
@[fun_prop] theorem trial_span1 (c) : Trial (span1 c) := Trial.sum _ fun _ _ => (trial_bs ..).const_mul _

theorem TK_span1 (c) {u : Space → ℝ} (hu : Trial u) :
    TK (span1 c) u = ∑ e ∈ range EE, ∑ a ∈ range (pn 1 (em e)), c e a * ∫ x, bt e a x * u x := by
  unfold TK span1
  --> ⊢ form₁ (fun x => ob_k) (fun x => ∑ i ∈ (range EE).sigma fun e => range (pn 1 (em e)), c i.fst i.snd * bs 1 i.fst i.snd x) u = …
  rw [form₁_sum (.const _) _ _ (fun _ _ => trial_bs ..) hu, sum_sigma]
  --> ⊢ ∑ a ∈ range EE, ∑ s ∈ range (pn 1 (em a)), c ⟨a, s⟩.fst ⟨a, s⟩.snd * form₁ (fun x => ob_k) (bs 1 ⟨a, s⟩.fst ⟨a, s⟩.snd) u = …
  simp only [bs, form_rg _ _ (pa_pos ..) _ hu, bt]

theorem int_span1 (c) {u : Space → ℝ} (hu : Rapid u) :
    ∫ x, u x * span1 c x = ∑ e ∈ range EE, ∑ a ∈ range (pn 1 (em e)), c e a * ∫ x, u x * bs 1 e a x := by
  simp only [mul_comm (u _), span1]
  --> ⊢ ∫ (x : Space), (∑ i ∈ (range EE).sigma fun e => range (pn 1 (em e)), c i.fst i.snd * bs 1 i.fst i.snd x) * u x = ∑ x ∈ range EE, ∑ x_1 ∈ range (pn 1 (em x)), c x x_1 * ∫ (x_2 : Space), bs 1 x x_1 x_2 * u x_2
  rw [int_sum _ _ (fun _ => (trial_bs ..).rapid) hu, sum_sigma]

theorem int_span1' (c) {u : Space → ℝ} (hu : Rapid u) {e : ℕ} (he : e ∈ range EE) (O : ℕ → ℝ)
    (h : ∀ e' a, ∫ x, u x * bs 1 e' a x = if e = e' then O a else 0) : ∫ x, u x * span1 c x = ∑ a ∈ range (pn 1 (em e)), O a * c e a := by
  rw [int_span1 c hu, sum_eq_single_of_mem e he fun e' _ z => by simp [h, z.symm]]
  --> ⊢ ∑ a ∈ range (pn 1 (em e)), c e a * ∫ (x : Space), u x * bs 1 e a x = ∑ a ∈ range (pn 1 (em e)), O a * c e a
  simp only [h, if_true, mul_comm]

theorem Perp.TK {w} (hw : Perp w) (c) : TK (span1 c) w = 0 := by
  rw [TK_span1 c hw.trial]
  --> ⊢ ∑ e ∈ range EE, ∑ a ∈ range (pn 1 (em e)), c e a * ∫ (x : Space), bt e a x * w x = 0
  exact sum_eq_zero fun e he => sum_eq_zero fun a ha => by rw [hw.perp e (mem_range.1 he) a (mem_range.1 ha), mul_zero]

theorem Perp.split {w} (hw : Perp w) (c) : AX.TK (fun x => span1 c x + w x) (fun x => span1 c x + w x) =
    ∑ e ∈ range EE, quad (pn 1 (em e)) (ob_T (em e)) (c e) + AX.TK w w := by
  have t := trial_span1 c
  --> t : Trial (span1 c)
  have z := hw.TK c
  --> z : AX.TK (span1 c) w = 0
  have s : AX.TK (span1 c) (span1 c) = ∑ e ∈ range EE, quad (pn 1 (em e)) (ob_T (em e)) (c e) := by
    rw [TK_span1 c t]
    --> ⊢ ∑ e ∈ range EE, ∑ a ∈ range (pn 1 (em e)), c e a * ∫ (x : Space), bt e a x * span1 c x = …
    refine sum_congr rfl fun e he => sum_congr rfl fun a _ => ?_
    --> e : ℕ;  he : e ∈ range EE;  a : ℕ;  x✝ : a ∈ range (pn 1 (em e))
    --> ⊢ c e a * ∫ (x : Space), bt e a x * span1 c x = ∑ j ∈ range (pn 1 (em e)), c e a * ob_T (em e) a j * c e j
    rw [int_span1' c (trial_bt e a).rapid he (ob_T (em e) a) fun e' b => by
      --> e' b : ℕ  ⊢ ∫ (x : Space), bt e a x * bs 1 e' b x = if e = e' then ob_T (em e) a b else 0
      rw [bt, bs, tg_rg _ _ _ _ (pa_pos ..) (pa_pos ..)]; split_ifs with h <;> simp [h, ob_T], mul_sum]
    --> ⊢ ∑ i ∈ range (pn 1 (em e)), c e a * (ob_T (em e) a i * c e i) = …
    simp only [mul_assoc]
  unfold AX.TK at *
  --> z : form₁ (fun x => ob_k) (span1 c) w = 0
  --> s : form₁ (fun x => ob_k) (span1 c) (span1 c) = ∑ e ∈ range EE, quad (pn 1 (em e)) (ob_T (em e)) (c e)
  --> ⊢ (form₁ (fun x => ob_k) (fun x => span1 c x + w x) fun x => span1 c x + w x) = … + form₁ (fun x => ob_k) w w
  rw [form₁_add (.const _) t hw.trial (t.add hw.trial), form₁_comm, form₁_comm (φ := w), form₁_add (.const _) t hw.trial t,
    form₁_add (.const _) t hw.trial hw.trial, form₁_comm (φ := w) (ψ := span1 c), z, s]; /-> ⊢ … + 0 + (0 + form₁ (fun x => ob_k) w w) = ∑ e ∈ range EE, quad (pn 1 (em e)) (ob_T (em e)) (c e) + form₁ (fun x => ob_k) w w -/ ring

theorem TK_nonneg (hk : 0 < ob_k) (u : Space → ℝ) : 0 ≤ TK u u :=
  integral_nonneg fun x => add_nonneg (sum_nonneg fun k _ => div_nonneg (mul_self_nonneg _) (by norm_num)) (mul_nonneg hk.le (mul_self_nonneg _))

theorem exists_proj {V ι : Type*} [AddCommGroup V] [Module ℝ V] (B : V →ₗ[ℝ] V →ₗ[ℝ] ℝ) (hs : ∀ u v, B u v = B v u) (hp : ∀ u, 0 ≤ B u u)
    (I : Finset ι) (b : ι → V) (u : V) : ∃ c : ι → ℝ, ∀ i ∈ I, B (b i) (u - ∑ j ∈ I, c j • b j) = 0 := …  -- left out, as it's proved elsewhere

theorem exists_perp (hk : 0 < ob_k) {u : Space → ℝ} (hu : Trial u) : ∃ c w, Perp w ∧ u = fun x => span1 c x + w x := by
  let V : Submodule ℝ (Space → ℝ) := ⟨⟨⟨{f | Trial f}, Trial.pi_add⟩, Trial.zero⟩, fun c _ h => Trial.pi_smul h c⟩
  let B : V →ₗ[ℝ] V →ₗ[ℝ] ℝ := LinearMap.mk₂ ℝ (fun f g => TK f g) (fun f g h => form₁_add (.const _) f.2 g.2 h.2)
    (fun c f g => form₁_const_mul c) (fun h f g => by simp only [TK, form₁_comm (φ := h.1)]; /-> h f g : ↥V  ⊢ form₁ (fun x => ob_k) ↑(f + g) ↑h = form₁ (fun x => ob_k) ↑f ↑h + form₁ (fun x => ob_k) ↑g ↑h -/ exact form₁_add (.const _) f.2 g.2 h.2)
    (fun c f g => by simp only [TK, form₁_comm (φ := f.1)]; /-> c : ℝ;  f g : ↥V  ⊢ form₁ (fun x => ob_k) ↑(c • g) ↑f = c • form₁ (fun x => ob_k) ↑g ↑f -/ exact form₁_const_mul c)
  obtain ⟨c, hc⟩ := exists_proj B (fun _ _ => form₁_comm) (fun f => TK_nonneg hk f) ((range EE).sigma fun e => range (pn 1 (em e)))
    (fun i => ⟨bs 1 i.1 i.2, trial_bs ..⟩) ⟨u, hu⟩
  --> c : (_ : ℕ) × ℕ → ℝ
  --> hc : ∀ i ∈ (range EE).sigma fun e => range (pn 1 (em e)), (B ⟨bs 1 i.fst i.snd, ⋯⟩) (⟨u, hu⟩ - ∑ j ∈ (range EE).sigma fun e => range (pn 1 (em e)), c j • ⟨bs 1 j.fst j.snd, ⋯⟩) = 0
  have t := hu.sub (trial_span1 fun e a => c ⟨e, a⟩)
  --> t : Trial fun x => u x - span1 (fun e a => c ⟨e, a⟩) x
  refine ⟨fun e a => c ⟨e, a⟩, _, ⟨t, fun e he b hb => ?_⟩, by simp⟩
  --> e : ℕ;  he : e < EE;  b : ℕ;  hb : b < pn 1 (em e)
  --> ⊢ ∫ (x : Space), bt e b x * (u x - span1 (fun e a => c ⟨e, a⟩) x) = 0
  refine (form_rg ob_k e (pa_pos 1 (em e) b) _ t).symm.trans (Eq.trans ?_ (hc ⟨e, b⟩ (by simp [he, hb])))
  --> ⊢ (form₁ (fun x => ob_k) (rg e 0 (pa 1 (em e) b) (pz 1 (em e) b)) fun x => u x - span1 (fun e a => c ⟨e, a⟩) x) = (B ⟨bs 1 ⟨e, b⟩.fst ⟨e, b⟩.snd, ⋯⟩) (⟨u, hu⟩ - ∑ j ∈ (range EE).sigma fun e => range (pn 1 (em e)), c j • ⟨bs 1 j.fst j.snd, ⋯⟩)
  change _ = form₁ _ _ _
  --> ⊢ … = form₁ (fun x => ob_k) ↑⟨bs 1 ⟨e, b⟩.fst ⟨e, b⟩.snd, ⋯⟩ ↑…
  congr 1; ext x
  --> x : Space  ⊢ u x - span1 (fun e a => c ⟨e, a⟩) x = … x
  simp [span1]

end AX
end
end

-- Module Cx
section
noncomputable section
namespace AX
open QM Finset Numerics
open scoped RealInnerProductSpace

def Cx (H : Type) := H × H

section
variable {H : Type} [SeminormedAddCommGroup H] [InnerProductSpace ℝ H]

instance Cx.acg : AddCommGroup (Cx H) := inferInstanceAs (AddCommGroup (H × H))
instance Cx.mod : Module ℝ (Cx H) := inferInstanceAs (Module ℝ (H × H))
def Cx.mk (x y : H) : Cx H := (x, y)
def Cx.re : Cx H →ₗ[ℝ] H := LinearMap.fst ℝ H H
def Cx.im : Cx H →ₗ[ℝ] H := LinearMap.snd ℝ H H
@[simp] theorem Cx.re_mk (x y : H) : Cx.re (Cx.mk x y) = x := rfl
@[simp] theorem Cx.im_mk (x y : H) : Cx.im (Cx.mk x y) = y := rfl
theorem Cx.ext {x y : Cx H} (h : Cx.re x = Cx.re y) (h' : Cx.im x = Cx.im y) : x = y := Prod.ext h h'

@[reducible] def Cx.core : PreInnerProductSpace.Core ℝ (Cx H) where
  inner x y := ⟪Cx.re x, Cx.re y⟫ + ⟪Cx.im x, Cx.im y⟫
  conj_inner_symm x y := by simp [real_inner_comm]
  re_inner_nonneg x := add_nonneg real_inner_self_nonneg real_inner_self_nonneg
  add_left x y z := by simp only [map_add, inner_add_left]; /-> ⊢ ⟪re x, re z⟫ + ⟪re y, re z⟫ + (⟪im x, im z⟫ + ⟪im y, im z⟫) = ⟪re x, re z⟫ + ⟪im x, im z⟫ + (⟪re y, re z⟫ + ⟪im y, im z⟫) -/ ring
  smul_left x y r := by simp [real_inner_smul_left, mul_add]

instance Cx.sacg : SeminormedAddCommGroup (Cx H) :=
  @InnerProductSpace.Core.toSeminormedAddCommGroup ℝ (Cx H) _ _ _ Cx.core
instance Cx.ips : InnerProductSpace ℝ (Cx H) := InnerProductSpace.ofCore Cx.core
theorem Cx.inner (x y : Cx H) : ⟪x, y⟫ = ⟪Cx.re x, Cx.re y⟫ + ⟪Cx.im x, Cx.im y⟫ := rfl

/-- The operator `A + i B`. -/
def Cx.op (A B : Module.End ℝ H) : Module.End ℝ (Cx H) where
  toFun x := Cx.mk (A (Cx.re x) - B (Cx.im x)) (A (Cx.im x) + B (Cx.re x))
  map_add' x y := by apply Cx.ext <;> simp <;> abel
  map_smul' c x := by apply Cx.ext <;> simp [smul_sub]
@[simp] theorem Cx.re_op (A B : Module.End ℝ H) (x) : Cx.re (Cx.op A B x) = A (Cx.re x) - B (Cx.im x) := rfl
@[simp] theorem Cx.im_op (A B : Module.End ℝ H) (x) : Cx.im (Cx.op A B x) = A (Cx.im x) + B (Cx.re x) := rfl
end

def dl (p q : ℕ) : ℝ := if p = q then 1 else 0

/-- A state with numbered modes. -/
structure CAR (H : Type) [SeminormedAddCommGroup H] [InnerProductSpace ℝ H] where
  Ψ : H
  (a c : ℕ → Module.End ℝ H)
  normal : ⟪Ψ, Ψ⟫ = 1
  adjoint p u w : ⟪c p u, w⟫ = ⟪u, a p w⟫
  aa p q u : a p (a q u) = -a q (a p u)
  cc p q u : c p (c q u) = -c q (c p u)
  ac p q u : a p (c q u) = dl p q • u - c q (a p u)

namespace CAR
variable {H : Type} [SeminormedAddCommGroup H] [InnerProductSpace ℝ H] (m : CAR H)
def γ (p q : ℕ) : ℝ := ⟪m.a p m.Ψ, m.a q m.Ψ⟫
def Γ (p q r s : ℕ) : ℝ := ⟪m.a q (m.a p m.Ψ), m.a s (m.a r m.Ψ)⟫

/-- The modes with `w p = 1` hold at most `N` electrons. -/
structure Counts (w : ℕ → ℝ) (N : ℝ) where
  total : Module.End ℝ H
  total_Ψ : total m.Ψ = N • m.Ψ
  total_a p u : total (m.a p u) = m.a p (total u) - w p • m.a p u
  total_c p u : total (m.c p u) = m.c p (total u) + w p • m.c p u
  nonneg u : 0 ≤ ⟪u, total u⟫
  bit p : w p = 0 ∨ w p = 1
end CAR
end AX
end
end

-- Module Bas
def Bas.Facts : Prop :=
  (∀ «x» : ℕ, «x» < (2 : ℕ) → (∀ «m» : ℕ, «m» < (12 : ℕ) → (∀ «i» : ℕ, «i» < (Numerics.«or_n» «x» «m») → ((0 : ℝ) < (Numerics.«or_W» «x» «m» «i» «i»))))) ∧
  (∀ «m» : ℕ, «m» < (12 : ℕ) → ((Numerics.«or_n» (0 : ℕ) «m») = (Numerics.«pn» (0 : ℕ) «m»))) ∧
  (∀ «x» : ℕ, «x» < (2 : ℕ) → (∀ «m» : ℕ, «m» < (5 : ℕ) → (((Numerics.«ac_n» «x» (0 : ℕ) «m») ≤ (Numerics.«pn» ((3 : ℕ) * «x») «m»)) ∧ (((Numerics.«ac_n» «x» (1 : ℕ) «m») ≤ (Numerics.«or_n» «x» «m»)) ∧ (∀ «i» : ℕ, «i» < (Numerics.«ac_n» «x» (1 : ℕ) «m») → (∀ «p» : ℕ, «p» < (Numerics.«pn» ((3 : ℕ) * «x») «m») → ((«p» < (Numerics.«ac_n» «x» (0 : ℕ) «m»)) ∨ ((Numerics.«or_U» «x» «m» «i» «p») = (0 : ℝ))))))))) ∧
  True
section
noncomputable section
namespace AX
open QM Finset Numerics

def prim (s l p : ℕ) : Prim := ⟨l - 16, 16 - l, pa s (am l) p, pz s (am l) p, pa_pos ..⟩
def orb (x l i : ℕ) : Orb := ∑ p ∈ range (pn (3 * x) (am l)), or_U x (am l) i p • pr (prim (3 * x) l p)

theorem am_neg {l : ℕ} (h : l ≤ 32) : am (32 - l) = am l := by unfold am; /-> ⊢ 32 - l - 16 + (16 - (32 - l)) = l - 16 + (16 - l) -/ omega
theorem prim_cj (s : ℕ) {l : ℕ} (h : l ≤ 32) (p : ℕ) : (prim s l p).cj = prim s (32 - l) p := by
  ext <;> simp only [prim, Prim.cj, am_neg h] <;> omega
theorem orb_cj (x : ℕ) {l : ℕ} (h : l ≤ 32) (i : ℕ) : ocj (orb x l i) = orb x (32 - l) i := by
  simp [orb, prim_cj _ h, am_neg h]

theorem pov_prim (x l l' p q : ℕ) : pov (prim (3 * x) l p) (prim (3 * x) l' q) = if l = l' then or_S x (am l) p q else 0 := by
  by_cases h : l = l'
  --> h : l = l'
  · subst h; simp only [pov, prim, or_S, if_true, add_comm (16 - l)]; /-> ⊢ ax_ov (l - 16 + (16 - l)) (pa (3 * x) (am l) p) (pz (3 * x) (am l) p) (pa (3 * x) (am l) q) (pz (3 * x) (am l) q) = ax_ov (am l) (pa (3 * x) (am l) p) (pz (3 * x) (am l) p) (pa (3 * x) (am l) q) (pz (3 * x) (am l) q) -/ rfl
  --> h : ¬l = l'
  · rw [pov, if_neg (by simp only [prim]; omega), if_neg h]

theorem ac_lt {x y m i : ℕ} (h : i < ac_n x y m) : m < 5 := by unfold ac_n at h; /-> h : i < if m < 5 then ac_n0 x y m else 0 -/ split_ifs at h <;> omega

theorem ov_orb_prim (l l' i p : ℕ) : ov (orb 0 l i) (pr (prim 0 l' p)) = if l = l' then or_O (am l) i p else 0 := by
  have := pov_prim 0 l l'
  --> this : ∀ (p q : ℕ), pov (prim (3 * 0) l p) (prim (3 * 0) l' q) = if l = l' then or_S 0 (am l) p q else 0
  simp only [mul_zero] at this
  --> this : ∀ (p q : ℕ), pov (prim 0 l p) (prim 0 l' q) = if l = l' then or_S 0 (am l) p q else 0
  simp only [orb, map_sum, LinearMap.sum_apply, map_smul, LinearMap.smul_apply, ov_pr, mul_zero, this, or_O]
  --> ⊢ (∑ x ∈ range (pn 0 (am l)), or_U 0 (am l) i x • if l = l' then or_S 0 (am l) x p else 0) = if l = l' then ∑ q ∈ range (pn 0 (am l)), or_U 0 (am l) i q * or_S 0 (am l) q p else 0
  split_ifs <;> simp

variable (h : Bas.Facts)
include h

theorem or_ortho {x m i j : ℕ} (hx : x < 2) (hm : m < 12) (hi : i < or_n x m) (hj : j < or_n x m) :
    ∑ p ∈ range (pn (3 * x) m), ∑ q ∈ range (pn (3 * x) m), or_U x m i p * or_S x m p q * or_U x m j q = if i = j then 1 else 0 := by
  have e : em (2 * m) = m := by unfold em; /-> ⊢ (2 * m + 1) / 2 = m -/ omega
  have S (p q) : ∫ y, bs (3 * x) (2 * m) p y * bs (3 * x) (2 * m) q y = or_S x m p q := by
    rw [bs, bs, rg_ov _ _ _ _ (pa_pos ..) (pa_pos ..)]; /-> ⊢ (if 2 * m = 2 * m then ax_ov (em (2 * m) + (0 + 0)) (pa (3 * x) (em (2 * m)) p) (pz (3 * x) (em (2 * m)) p) (pa (3 * x) (em (2 * m)) q) (pz (3 * x) (em (2 * m)) q) else 0) = or_S x m p q -/ simp [e, or_S]
  have := (orbitals_of_gramSchmidt (M := pn (3 * x) m) (n := or_n x m) (b := bs (3 * x) (2 * m)) (U := or_U x m) (fun _ _ => trial_bs ..)
    (or_S x m) (or_C x m) (or_W x m) (fun p _ q _ => S p q) (fun j hj i hi => by rw [or_W, if_pos ⟨hj, hi⟩]; /-> hi✝ : i✝ < or_n x m;  hj✝ : j✝ < or_n x m;  hi : i ≤ j  ⊢ ∑ p ∈ range (pn (3 * x) m), or_C x m j p * or_SC x m i p - ∑ k ∈ range i, or_W x m k j * or_W x m k i / or_W x m k k = ∑ p ∈ range (pn (3 * x) m), or_C x m j p * ∑ q ∈ range (pn (3 * x) m), or_S x m p q * or_C x m i q - ∑ k ∈ range i, or_W x m k j * or_W x m k i / or_W x m k k -/ rfl)
    (fun i p => by
      --> hi : i✝ < or_n x m;  p : ℕ
      --> ⊢ or_U x m i p = (or_C x m i p - ∑ k ∈ range i, or_W x m k i / √(or_W x m k k) * or_U x m k p) / √(or_W x m i i)
      rw [or_U]; split_ifs with z
      --> z : i < or_n x m  ⊢ (or_C x m i p - ∑ k ∈ range i, or_L x m i k * or_U x m k p) / √(or_W x m i i) = …
      · rfl
      --> z : ¬i < or_n x m
      --> ⊢ 0 = (or_C x m i p - ∑ k ∈ range i, or_W x m k i / √(or_W x m k k) * or_U x m k p) / √(or_W x m i i)
      · rw [or_W.eq_1 x m i i, if_neg (by tauto)]; simp) (h.1 x hx m hm)).overlap i hi j hj
  --> this : ∫ (y : Space), combine (pn (3 * x) m) (bs (3 * x) (2 * m)) (or_U x m) i y * combine (pn (3 * x) m) (bs (3 * x) (2 * m)) (or_U x m) j y = if i = j then 1 else 0
  rw [← this]; unfold combine
  --> ⊢ … = ∫ (y : Space), (∑ p ∈ range (pn (3 * x) m), or_U x m i p * bs (3 * x) (2 * m) p y) * ∑ p ∈ range (pn (3 * x) m), or_U x m j p * bs (3 * x) (2 * m) p y
  rw [integral_sum_mul_sum _ _ _ _ fun _ _ _ _ => by fun_prop]; /-> ⊢ … = ∑ i_1 ∈ range (pn (3 * x) m), ∑ j_1 ∈ range (pn (3 * x) m), (or_U x m i i_1 * ∫ (x_1 : Space), bs (3 * x) (2 * m) i_1 x_1 * bs (3 * x) (2 * m) j_1 x_1) * or_U x m j j_1 -/ simp only [S]

theorem ov_orb {x l l' i j : ℕ} (hx : x < 2) (hl : am l < 12) (hi : i < or_n x (am l)) (hj : j < or_n x (am l')) :
    ov (orb x l i) (orb x l' j) = if l = l' ∧ i = j then 1 else 0 := by
  rw [orb, map_sum, LinearMap.sum_apply]
  --> ⊢ ∑ d ∈ range (pn (3 * x) (am l)), (ov (or_U x (am l) i d • pr (prim (3 * x) l d))) (orb x l' j) = if l = l' ∧ i = j then 1 else 0
  simp only [orb, map_sum, map_smul, LinearMap.smul_apply, ov_pr, pov_prim]
  --> ⊢ (∑ d ∈ range (pn (3 * x) (am l)), ∑ x_1 ∈ range (pn (3 * x) (am l')), or_U x (am l') j x_1 • or_U x (am l) i d • if l = l' then or_S x (am l) d x_1 else 0) = if l = l' ∧ i = j then 1 else 0
  by_cases z : l = l'
  --> z : l = l'
  · subst z
    --> hj : j < or_n x (am l)
    --> ⊢ (∑ d ∈ range (pn (3 * x) (am l)), ∑ x_1 ∈ range (pn (3 * x) (am l)), or_U x (am l) j x_1 • or_U x (am l) i d • if l = l then or_S x (am l) d x_1 else 0) = if l = l ∧ i = j then 1 else 0
    simp only [if_true, true_and, ← or_ortho h hx hl hi hj, smul_eq_mul]
    --> ⊢ ∑ x_1 ∈ range (pn (3 * x) (am l)), ∑ x_2 ∈ range (pn (3 * x) (am l)), or_U x (am l) j x_2 * (or_U x (am l) i x_1 * or_S x (am l) x_1 x_2) = ∑ p ∈ range (pn (3 * x) (am l)), ∑ q ∈ range (pn (3 * x) (am l)), or_U x (am l) i p * or_S x (am l) p q * or_U x (am l) j q
    exact sum_congr rfl fun _ _ => sum_congr rfl fun _ _ => by ring
  --> z : ¬l = l'
  · simp [z]

theorem prim_expand {l p : ℕ} (hl : am l < 12) (hp : p < pn 0 (am l)) :
    pr (prim 0 l p) = ∑ i ∈ range (pn 0 (am l)), or_O (am l) i p • orb 0 l i := by
  let A : Matrix (Fin (pn 0 (am l))) (Fin (pn 0 (am l))) ℝ := .of fun i p => or_O (am l) i p
  let B : Matrix (Fin (pn 0 (am l))) (Fin (pn 0 (am l))) ℝ := .of fun p i => or_U 0 (am l) i p
  have e : A * B = 1 := by
    ext i j
    --> i j : Fin (pn 0 (am l))  ⊢ (A * B) i j = 1 i j
    have := or_ortho h (x := 0) (by norm_num) hl (i.2.trans_eq (h.2.1 _ hl).symm) (j.2.trans_eq (h.2.1 _ hl).symm)
    --> this : ∑ p ∈ range (pn (3 * 0) (am l)), ∑ q ∈ range (pn (3 * 0) (am l)), or_U 0 (am l) (↑i) p * or_S 0 (am l) p q * or_U 0 (am l) (↑j) q = if ↑i = ↑j then 1 else 0
    rw [sum_comm, sum_range] at this
    --> this : ∑ i_1, ∑ x ∈ range (pn (3 * 0) (am l)), or_U 0 (am l) (↑i) x * or_S 0 (am l) x ↑i_1 * or_U 0 (am l) ↑j ↑i_1 = if ↑i = ↑j then 1 else 0
    simpa [Matrix.mul_apply, A, B, or_O, sum_mul, Matrix.one_apply, Fin.ext_iff] using this
  have f (q) (hq : q ∈ range (pn 0 (am l))) : ∑ i ∈ range (pn 0 (am l)), or_O (am l) i p * or_U 0 (am l) i q = if q = p then 1 else 0 := by
    have e' : B * A = 1 := mul_eq_one_comm.1 e
    have := Matrix.ext_iff.2 e' ⟨q, mem_range.1 hq⟩ ⟨p, hp⟩
    --> this : (B * A) ⟨q, ⋯⟩ ⟨p, hp⟩ = 1 ⟨q, ⋯⟩ ⟨p, hp⟩
    rw [sum_range]
    --> ⊢ ∑ i, or_O (am l) (↑i) p * or_U 0 (am l) (↑i) q = if q = p then 1 else 0
    simpa [Matrix.mul_apply, A, B, Matrix.one_apply, mul_comm] using this
  simp only [orb, mul_zero, smul_sum, smul_smul]
  --> ⊢ pr (prim 0 l p) = ∑ x ∈ range (pn 0 (am l)), ∑ x_1 ∈ range (pn 0 (am l)), (or_O (am l) x p * or_U 0 (am l) x x_1) • pr (prim 0 l x_1)
  rw [sum_comm, sum_congr rfl fun q hq => by rw [← sum_smul, f q hq]]
  --> ⊢ pr (prim 0 l p) = ∑ q ∈ range (pn 0 (am l)), (if q = p then 1 else 0) • pr (prim 0 l q)
  simp [hp]

theorem orb_act {x l i : ℕ} (hx : x < 2) (hi : i < ac_n x 1 (am l)) :
    orb x l i = ∑ p ∈ range (ac_n x 0 (am l)), or_U x (am l) i p • pr (prim (3 * x) l p) := by
  obtain ⟨a, -, c⟩ := h.2.2.1 x hx _ (ac_lt hi)
  --> a : ac_n x 0 (am l) ≤ pn (3 * x) (am l)
  --> c : ∀ i < ac_n x 1 (am l), ∀ p < pn (3 * x) (am l), p < ac_n x 0 (am l) ∨ or_U x (am l) i p = 0
  exact (sum_subset (range_mono a) fun p hp np => by rw [(c i hi p (mem_range.1 hp)).resolve_left (by simpa using np), zero_smul]).symm

end AX
end
end

-- Module FourB
def FourB.Facts : Prop :=
  (∀ «M» : ℕ, «M» < (9 : ℕ) → (∀ «r» : ℕ, «r» < (Numerics.«fb_n» (3 : ℕ) «M») → ((Numerics.«fb_rm» ((Numerics.«fb_of» (3 : ℕ) «M») + «r»)) = «M»))) ∧
  (∀ «M» : ℕ, «M» < (9 : ℕ) → (∀ «a» : ℕ, «a» < (5 : ℕ) → (∀ «b» : ℕ, «b» < (5 : ℕ) → ((¬(((«a» + «b») = «M») ∨ ((«a» = … (the rest restates the numerics in Lean)
section
noncomputable section
namespace AX.fb
open QM Finset Numerics

theorem e2_eq (M g f : ℕ) : fb_e2 M g f = fb_e M g f := by
  have k {g} (h : fb_ok g = M + 1) : fb_cl g < fb_n 4 M ∧ fb_dc 0 (fb_rep (fb_of 4 M + fb_cl g)) 0 = M ∧
      fb_dc 0 (fb_rep (fb_of 4 M + fb_cl g)) 1 + fb_dc 0 (fb_rep (fb_of 4 M + fb_cl g)) 3 = fb_dc 0 g 1 + fb_dc 0 g 3 ∧ fb_v (fb_rep (fb_of 4 M + fb_cl g)) 1 = fb_v g 1 := by
    simp only [fb_ok] at h; split_ifs at h with z
    --> z : fb_cl g < fb_n 4 (fb_dc 0 g 0) ∧ fb_dc 0 (fb_rep (fb_of 4 (fb_dc 0 g 0) + fb_cl g)) 0 = fb_dc 0 g 0 ∧ fb_dc 0 (fb_rep (fb_of 4 (fb_dc 0 g 0) + fb_cl g)) 1 + fb_dc 0 (fb_rep (fb_of 4 (fb_dc 0 g 0) + fb_cl g)) 3 = fb_dc 0 g 1 + fb_dc 0 g 3 ∧ fb_v (fb_rep (fb_of 4 (fb_dc 0 g 0) + fb_cl g)) 1 = fb_v g 1
    --> h : fb_dc 0 g 0 + 1 = M + 1
    rwa [Nat.succ_injective h] at z
  have p (g) : 0 < fb_v g 1 := add_pos (pa_pos ..) (pa_pos ..)
  simp only [fb_e2]
  --> ⊢ (if fb_ok g = M + 1 ∧ fb_ok f = M + 1 then fb_v g 0 * fb_v f 0 * ∑ k ∈ range (kn 5), fb_T (fb_of 4 M + fb_cl f) (fb_cl g) k * pt_x 5 k ((fb_v g 2 - fb_v f 2) * (fb_v f 2 - fb_v g 2)) ((fb_v g 1 + fb_v f 1) / (fb_v g 1 * fb_v f 1)) else fb_e M g f) = fb_e M g f
  refine ite_eq_right_iff.2 fun ⟨a, b⟩ => ?_
  --> x✝ : fb_ok g = M + 1 ∧ fb_ok f = M + 1;  a : fb_ok g = M + 1;  b : fb_ok f = M + 1  ⊢ … = fb_e M g f
  simp only [fb_e, pt_eri_T _ _ _ _ (p g) (p f), fb_T, fb_T0, k a, k b, if_true]

def Ok (M a b : ℕ) : Prop := M < 9 ∧ a < 5 ∧ b < 5 ∧ (a + b = M ∨ a = b + M ∨ b = a + M)
theorem Ok.symm {M a b} (o : Ok M a b) : Ok M b a := by unfold Ok at *; /-> o : M < 9 ∧ a < 5 ∧ b < 5 ∧ (a + b = M ∨ a = b + M ∨ b = a + M)  ⊢ M < 9 ∧ b < 5 ∧ a < 5 ∧ (b + a = M ∨ b = a + M ∨ a = b + M) -/ omega

def de (M a p b q c r d s : ℕ) : ℝ := fb_val 0 a p b q * fb_val 0 c r d s *
  pt_eri 5 M ((a + b - M) / 2) ((c + d - M) / 2) (fb_val 1 a p b q) (fb_val 2 a p b q) (fb_val 1 c r d s) (fb_val 2 c r d s)

theorem val_symm (k a p b q) : fb_val k a p b q = fb_val k b q a p := by
  simp only [fb_val]; split_ifs <;> ring_nf

theorem de_left (M a p b q c r d s) : de M a p b q c r d s = de M b q a p c r d s := by
  simp only [de, val_symm _ a p, add_comm a]

theorem de_comm (M a p b q c r d s) : de M a p b q c r d s = de M c r d s a p b q := by
  have pos (a p b q) : 0 < fb_val 1 a p b q := by simpa [fb_val] using add_pos (pa_pos ..) (pa_pos ..)
  have := deri_comm (KK 5) ⟨M + (a + b - M) / 2, (a + b - M) / 2, _, fb_val 2 a p b q, pos a p b q⟩
    ⟨(c + d - M) / 2, M + (c + d - M) / 2, _, fb_val 2 c r d s, pos c r d s⟩
  rw [deri_eq, deri_eq, if_pos (by simp only; omega), if_pos (by simp only; omega)] at this
  simp at this
  --> this : pt_eri 5 M ((a + b - M) / 2) ((c + d - M) / 2) (fb_val 1 a p b q) (fb_val 2 a p b q) (fb_val 1 c r d s) (fb_val 2 c r d s) = pt_eri 5 M ((c + d - M) / 2) ((a + b - M) / 2) (fb_val 1 c r d s) (fb_val 2 c r d s) (fb_val 1 a p b q) (fb_val 2 a p b q)
  rw [de, de, this]; /-> ⊢ fb_val 0 a p b q * fb_val 0 c r d s * pt_eri 5 M ((c + d - M) / 2) ((a + b - M) / 2) (fb_val 1 c r d s) (fb_val 2 c r d s) (fb_val 1 a p b q) (fb_val 2 a p b q) = fb_val 0 c r d s * fb_val 0 a p b q * pt_eri 5 M ((c + d - M) / 2) ((a + b - M) / 2) (fb_val 1 c r d s) (fb_val 2 c r d s) (fb_val 1 a p b q) (fb_val 2 a p b q) -/ ring

theorem de_right (M a p b q c r d s) : de M a p b q c r d s = de M a p b q d s c r := by rw [de_comm, de_left, de_comm]

theorem is_iff {L g M a p b q} : fb_is L g M a p b q = 1 ↔ fb_dc L g 0 = M ∧ fb_dc L g 1 = a ∧ fb_dc L g 2 = p ∧ fb_dc L g 3 = b ∧ fb_dc L g 4 = q := by
  unfold fb_is; split_ifs with z
  --> z : fb_dc L g 0 = M ∧ fb_dc L g 1 = a ∧ fb_dc L g 2 = p ∧ fb_dc L g 3 = b ∧ fb_dc L g 4 = q
  --> ⊢ 1 = 1 ↔ fb_dc L g 0 = M ∧ fb_dc L g 1 = a ∧ fb_dc L g 2 = p ∧ fb_dc L g 3 = b ∧ fb_dc L g 4 = q
  · exact ⟨fun _ => z, fun _ => rfl⟩
  --> z : ¬(fb_dc L g 0 = M ∧ fb_dc L g 1 = a ∧ fb_dc L g 2 = p ∧ fb_dc L g 3 = b ∧ fb_dc L g 4 = q)
  --> ⊢ False ↔ fb_dc L g 0 = M ∧ fb_dc L g 1 = a ∧ fb_dc L g 2 = p ∧ fb_dc L g 3 = b ∧ fb_dc L g 4 = q
  · exact ⟨fun h => by simp at h, fun h => (z h).elim⟩

def tr (F : ℕ → ℕ → ℕ → ℕ → ℝ) (a i b j : ℕ) : ℝ :=
  ∑ q ∈ range (ac_n 1 0 b), or_U 1 b j q * ∑ p ∈ range (ac_n 1 0 a), or_U 1 a i p * F a p b q

variable (h : FourB.Facts)
include h

theorem half {M : ℕ} (f H1 H2 : ℕ → ℝ) (F : ℕ → ℕ → ℕ → ℕ → ℝ) (hs : ∀ a p b q, F a p b q = F b q a p)
    (hf : ∀ a b, Ok M a b → ∀ p < ac_n 1 0 a, ∀ q < ac_n 1 0 b, f (fb_ix 0 M a p b q) = F a p b q)
    (h1 : ∀ y, H1 y = if y < fb_n 1 M then ∑ p ∈ range (ac_n 1 0 (fb_dc 1 (fb_of 1 M + y) 1)), or_U 1 (fb_dc 1 (fb_of 1 M + y) 1) (fb_dc 1 (fb_of 1 M + y) 2) p *
      f (fb_ix 0 M (fb_dc 1 (fb_of 1 M + y) 3) (fb_dc 1 (fb_of 1 M + y) 4) (fb_dc 1 (fb_of 1 M + y) 1) p) else 0)
    (h2 : ∀ y, H2 y = if y < fb_n 2 M then ∑ q ∈ range (ac_n 1 0 (fb_dc 2 (fb_of 2 M + y) 3)), or_U 1 (fb_dc 2 (fb_of 2 M + y) 3) (fb_dc 2 (fb_of 2 M + y) 4) q *
      H1 (fb_ix 1 M (fb_dc 2 (fb_of 2 M + y) 1) (fb_dc 2 (fb_of 2 M + y) 2) (fb_dc 2 (fb_of 2 M + y) 3) q) else 0)
    {a b i j : ℕ} (o : Ok M a b) (hi : i < ac_n 1 1 a) (hj : j < ac_n 1 1 b) : H2 (fb_ix 2 M a i b j) = tr F a i b j := by
  have chk {a b} (o : Ok M a b) := (h.2.1 M o.1 a o.2.1 b o.2.2.1).resolve_left (not_not.2 o.2.2.2)
  have key {a b i j y : ℕ} (o : Ok M a b) (hi : i < ac_n 1 1 a) (hy : y < fb_n 2 M) (l : b ≤ a) (e : fb_is 2 (fb_of 2 M + y) M a i b j = 1) : H2 y = tr F a i b j := by
    obtain ⟨-, e1, e2, e3, e4⟩ := is_iff.1 e
    --> e1 : fb_dc 2 (fb_of 2 M + y) 1 = a;  e2 : fb_dc 2 (fb_of 2 M + y) 2 = i
    --> e3 : fb_dc 2 (fb_of 2 M + y) 3 = b;  e4 : fb_dc 2 (fb_of 2 M + y) 4 = j
    rw [h2, if_pos hy, e1, e2, e3, e4]
    --> ⊢ ∑ q ∈ range (ac_n 1 0 b), or_U 1 b j q * H1 (fb_ix 1 M a i b q) = tr F a i b j
    refine sum_congr rfl fun q hq => ?_
    --> q : ℕ;  hq : q ∈ range (ac_n 1 0 b)
    --> ⊢ or_U 1 b j q * H1 (fb_ix 1 M a i b q) = or_U 1 b j q * ∑ p ∈ range (ac_n 1 0 a), or_U 1 a i p * F a p b q
    obtain ⟨c, e⟩ := (chk o).2.1.resolve_left (by omega) i hi q (mem_range.1 hq)
    --> c : fb_ix 1 M a i b q < fb_n 1 M;  e : fb_is 1 (fb_of 1 M + fb_ix 1 M a i b q) M a i b q = 1
    obtain ⟨-, e1, e2, e3, e4⟩ := is_iff.1 e
    --> e1 : fb_dc 1 (fb_of 1 M + fb_ix 1 M a i b q) 1 = a
    --> e2 : fb_dc 1 (fb_of 1 M + fb_ix 1 M a i b q) 2 = i
    --> e3 : fb_dc 1 (fb_of 1 M + fb_ix 1 M a i b q) 3 = b
    --> e4 : fb_dc 1 (fb_of 1 M + fb_ix 1 M a i b q) 4 = q
    rw [h1, if_pos c, e1, e2, e3, e4]
    --> ⊢ or_U 1 b j q * ∑ p ∈ range (ac_n 1 0 a), or_U 1 a i p * f (fb_ix 0 M b q a p) = …
    congr 1
    --> ⊢ ∑ p ∈ range (ac_n 1 0 a), or_U 1 a i p * f (fb_ix 0 M b q a p) = ∑ p ∈ range (ac_n 1 0 a), or_U 1 a i p * F a p b q
    exact sum_congr rfl fun p hp => by rw [hf b a o.symm q (mem_range.1 hq) p (mem_range.1 hp), hs]
  obtain ⟨c, ⟨l, e⟩ | ⟨l, e⟩⟩ := (chk o).2.2 i hi j hj
  --> c : fb_ix 2 M a i b j < fb_n 2 M;  l : b ≤ a
  --> e : fb_is 2 (fb_of 2 M + fb_ix 2 M a i b j) M a i b j = 1
  · exact key o hi c l e
  --> c : fb_ix 2 M a i b j < fb_n 2 M;  l : a ≤ b
  --> e : fb_is 2 (fb_of 2 M + fb_ix 2 M a i b j) M b j a i = 1
  · rw [key o.symm hj c l e]
    --> ⊢ tr F b j a i = tr F a i b j
    simp only [tr, mul_sum]; rw [sum_comm]
    --> ⊢ ∑ y ∈ range (ac_n 1 0 b), ∑ x ∈ range (ac_n 1 0 a), or_U 1 a i x * (or_U 1 b j y * F b y a x) = ∑ x ∈ range (ac_n 1 0 b), ∑ i_1 ∈ range (ac_n 1 0 a), or_U 1 b j x * (or_U 1 a i i_1 * F a i_1 b x)
    exact sum_congr rfl fun _ _ => sum_congr rfl fun _ _ => by rw [hs]; /-> x✝² : x✝³ ∈ range (ac_n 1 0 b);  x✝ : x✝¹ ∈ range (ac_n 1 0 a)  ⊢ or_U 1 a i x✝¹ * (or_U 1 b j x✝³ * F a x✝¹ b x✝³) = or_U 1 b j x✝³ * (or_U 1 a i x✝¹ * F a x✝¹ b x✝³) -/ ring

theorem H4_eq {M a b c d i j k l : ℕ} (o : Ok M a b) (o' : Ok M c d) (hi : i < ac_n 1 1 a) (hj : j < ac_n 1 1 b) (hk : k < ac_n 1 1 c) (hl : l < ac_n 1 1 d) :
    fb_H4 (fb_of 2 M + fb_ix 2 M c k d l) (fb_ix 2 M a i b j) = tr (fun a p b q => tr (de M a p b q) c k d l) a i b j := by
  have chk {a b} (o : Ok M a b) := (h.2.1 M o.1 a o.2.1 b o.2.2.1).resolve_left (not_not.2 o.2.2.2)
  have m2 : fb_dc 2 (fb_of 2 M + fb_ix 2 M c k d l) 0 = M := by
    obtain ⟨-, e | e⟩ := (chk o').2.2 k hk l hl <;> exact (is_iff.1 e.2).1
  refine half h (fun x => fb_H2 (fb_of 0 M + x) (fb_ix 2 M c k d l)) (fb_H3 (fb_of 2 M + fb_ix 2 M c k d l)) _ _
    (fun a p b q => by simp only [tr, de_left M a p]) (fun a b o p hp q hq => ?_)
    (fun y => by simp only [fb_H3, m2, Nat.add_sub_cancel_left]) (fun y => by simp only [fb_H4, m2]) o hi hj
  --> o✝ : Ok M a✝ b✝;  hi : i < ac_n 1 1 a✝;  hj : j < ac_n 1 1 b✝;  p : ℕ;  hp : p < ac_n 1 0 a;  q : ℕ
  --> hq : q < ac_n 1 0 b
  --> ⊢ fb_H2 (fb_of 0 M + fb_ix 0 M a p b q) (fb_ix 2 M c k d l) = tr (de M a p b q) c k d l
  obtain ⟨c0, e0⟩ := (chk o).1 p hp q hq
  --> c0 : fb_ix 0 M a p b q < 2 * fb_n 3 M
  --> e0 : fb_is 0 (fb_of 0 M + fb_ix 0 M a p b q) M a p b q = 1 ∨ fb_is 0 (fb_of 0 M + fb_ix 0 M a p b q) M b q a p = 1
  have m0 : fb_dc 0 (fb_of 0 M + fb_ix 0 M a p b q) 0 = M := by obtain e | e := e0 <;> exact (is_iff.1 e).1
  generalize fb_ix 0 M a p b q = x at *
  --> x : ℕ;  c0 : x < 2 * fb_n 3 M
  --> e0 : fb_is 0 (fb_of 0 M + x) M a p b q = 1 ∨ fb_is 0 (fb_of 0 M + x) M b q a p = 1
  --> m0 : fb_dc 0 (fb_of 0 M + x) 0 = M
  --> ⊢ fb_H2 (fb_of 0 M + x) (fb_ix 2 M c k d l) = tr (de M a p b q) c k d l
  refine half h (fun y => fb_AO (fb_of 3 M + tri_r (fb_n 3 M) (max x y)) (tri_c (fb_n 3 M) (max x y) (min x y))) (fb_H1 (fb_of 0 M + x)) _ _
    (de_right M a p b q) (fun c d o' r hr s hs => ?_) (fun y => by simp only [fb_H1, m0, Nat.add_sub_cancel_left]) (fun y => by simp only [fb_H2, m0]) o' hk hl
  --> o'✝ : Ok M c✝ d✝;  hk : k < ac_n 1 1 c✝;  hl : l < ac_n 1 1 d✝
  --> m2 : fb_dc 2 (fb_of 2 M + fb_ix 2 M c✝ k d✝ l) 0 = M;  r : ℕ;  hr : r < ac_n 1 0 c;  s : ℕ
  --> hs : s < ac_n 1 0 d
  --> ⊢ fb_AO (fb_of 3 M + tri_r (fb_n 3 M) (max x (fb_ix 0 M c r d s))) (tri_c (fb_n 3 M) (max x (fb_ix 0 M c r d s)) (min x (fb_ix 0 M c r d s))) = de M a p b q c r d s
  obtain ⟨c1, e1⟩ := (chk o').1 r hr s hs
  --> c1 : fb_ix 0 M c r d s < 2 * fb_n 3 M
  --> e1 : fb_is 0 (fb_of 0 M + fb_ix 0 M c r d s) M c r d s = 1 ∨ fb_is 0 (fb_of 0 M + fb_ix 0 M c r d s) M d s c r = 1
  generalize fb_ix 0 M c r d s = y at *
  --> y : ℕ;  c1 : y < 2 * fb_n 3 M
  --> e1 : fb_is 0 (fb_of 0 M + y) M c r d s = 1 ∨ fb_is 0 (fb_of 0 M + y) M d s c r = 1
  --> ⊢ fb_AO (fb_of 3 M + tri_r (fb_n 3 M) (max x y)) (tri_c (fb_n 3 M) (max x y) (min x y)) = de M a p b q c r d s
  have ao {x y} (hx : x < 2 * fb_n 3 M) (l : y ≤ x) : fb_AO (fb_of 3 M + tri_r (fb_n 3 M) x) (tri_c (fb_n 3 M) x y) = fb_e M (fb_of 0 M + y) (fb_of 0 M + x) := by
    simp only [fb_AO, e2_eq, h.1 M o.1 (tri_r (fb_n 3 M) x) (by unfold tri_r; split_ifs <;> omega), Nat.add_sub_cancel_left, tri_ok _ l]
    --> ⊢ (if tri_c (fb_n 3 M) x y ≤ 2 * fb_n 3 M then … else 0) = fb_e M (fb_of 0 M + y) (fb_of 0 M + x)
    rw [if_pos (by unfold tri_c; /-> ⊢ (if fb_n 3 M ≤ x then y else 2 * fb_n 3 M - y) ≤ 2 * fb_n 3 M -/ split_ifs <;> omega)]
  have ee (g f) : fb_e M g f = de M (fb_dc 0 g 1) (fb_dc 0 g 2) (fb_dc 0 g 3) (fb_dc 0 g 4) (fb_dc 0 f 1) (fb_dc 0 f 2) (fb_dc 0 f 3) (fb_dc 0 f 4) := rfl
  have fin : fb_e M (fb_of 0 M + x) (fb_of 0 M + y) = de M a p b q c r d s := by
    rw [ee]
    --> ⊢ de M (fb_dc 0 (fb_of 0 M + x) 1) (fb_dc 0 (fb_of 0 M + x) 2) (fb_dc 0 (fb_of 0 M + x) 3) (fb_dc 0 (fb_of 0 M + x) 4) (fb_dc 0 (fb_of 0 M + y) 1) (fb_dc 0 (fb_of 0 M + y) 2) (fb_dc 0 (fb_of 0 M + y) 3) (fb_dc 0 (fb_of 0 M + y) 4) = de M a p b q c r d s
    rcases e0 with e0 | e0 <;> rcases e1 with e1 | e1 <;> simp only [is_iff.1 e0, is_iff.1 e1]
    --> e0 : fb_is 0 (fb_of 0 M + x) M a p b q = 1;  e1 : fb_is 0 (fb_of 0 M + y) M d s c r = 1
    --> ⊢ de M a p b q d s c r = de M a p b q c r d s
    · rw [de_right]
    --> e0 : fb_is 0 (fb_of 0 M + x) M b q a p = 1;  e1 : fb_is 0 (fb_of 0 M + y) M c r d s = 1
    --> ⊢ de M b q a p c r d s = de M a p b q c r d s
    · rw [de_left]
    --> e0 : fb_is 0 (fb_of 0 M + x) M b q a p = 1;  e1 : fb_is 0 (fb_of 0 M + y) M d s c r = 1
    --> ⊢ de M b q a p d s c r = de M a p b q c r d s
    · rw [de_left, de_right]
  rcases le_total y x with z | z
  --> z : y ≤ x
  · simp only [max_eq_left z, min_eq_right z]; /-> ⊢ fb_AO (fb_of 3 M + tri_r (fb_n 3 M) x) (tri_c (fb_n 3 M) x y) = de M a p b q c r d s -/ rw [ao c0 z, ee, de_comm, ← ee, fin]
  --> z : x ≤ y
  · simp only [max_eq_right z, min_eq_left z]; /-> ⊢ fb_AO (fb_of 3 M + tri_r (fb_n 3 M) y) (tri_c (fb_n 3 M) y x) = de M a p b q c r d s -/ rw [ao c1 z, fin]

theorem W_eq (hB : Bas.Facts) {a b c d i j k l : ℕ} (hi : i < ac_n 1 1 (am a)) (hj : j < ac_n 1 1 (am b)) (hk : k < ac_n 1 1 (am c)) (hl : l < ac_n 1 1 (am d)) :
    fb_W a i b j c k d l = pu (KK 5) (tens (orb 1 a i) (orb 1 b j)) (tens (orb 1 c k) (orb 1 d l)) := by
  rw [orb_act hB (by norm_num) hk]
  --> ⊢ fb_W a i b j c k d l = … ((tens (∑ p ∈ range (ac_n 1 0 (am c)), or_U 1 (am c) k p • pr (prim (3 * 1) c p))) (orb 1 d l))
  simp only [map_sum, map_smul, LinearMap.sum_apply, LinearMap.smul_apply]
  --> ⊢ fb_W a i b j c k d l = ∑ x ∈ range (ac_n 1 0 (am c)), or_U 1 (am c) k x • … ((tens (pr (prim (3 * 1) c x))) (orb 1 d l))
  rw [orb_act hB (by norm_num) hi]
  --> ⊢ fb_W a i b j c k d l = ∑ x ∈ range (ac_n 1 0 (am c)), or_U 1 (am c) k x • ((pu (KK 5)) ((tens (∑ p ∈ range (ac_n 1 0 (am a)), or_U 1 (am a) i p • pr (prim (3 * 1) a p))) (orb 1 b j))) …
  simp only [map_sum, map_smul, LinearMap.sum_apply, LinearMap.smul_apply]
  --> ⊢ fb_W a i b j c k d l = ∑ x ∈ range (ac_n 1 0 (am c)), or_U 1 (am c) k x • ∑ x_1 ∈ range (ac_n 1 0 (am a)), or_U 1 (am a) i x_1 • ((pu (KK 5)) ((tens (pr (prim (3 * 1) a x_1))) (orb 1 b j))) …
  rw [orb_act hB (by norm_num) hl]
  --> ⊢ fb_W a i b j c k d l = ∑ x ∈ range (ac_n 1 0 (am c)), or_U 1 (am c) k x • ∑ x_1 ∈ range (ac_n 1 0 (am a)), or_U 1 (am a) i x_1 • … ((tens (pr (prim (3 * 1) c x))) (∑ p ∈ range (ac_n 1 0 (am d)), or_U 1 (am d) l p • pr (prim (3 * 1) d p)))
  simp only [map_sum, map_smul, LinearMap.sum_apply, LinearMap.smul_apply]
  --> ⊢ fb_W a i b j c k d l = ∑ x ∈ range (ac_n 1 0 (am c)), or_U 1 (am c) k x • ∑ x_1 ∈ range (ac_n 1 0 (am a)), or_U 1 (am a) i x_1 • ∑ x_2 ∈ range (ac_n 1 0 (am d)), or_U 1 (am d) l x_2 • … ((tens (pr (prim (3 * 1) c x))) (pr (prim (3 * 1) d x_2)))
  rw [orb_act hB (by norm_num) hj]
  --> ⊢ fb_W a i b j c k d l = ∑ x ∈ range (ac_n 1 0 (am c)), or_U 1 (am c) k x • ∑ x_1 ∈ range (ac_n 1 0 (am a)), or_U 1 (am a) i x_1 • ∑ x_2 ∈ range (ac_n 1 0 (am d)), or_U 1 (am d) l x_2 • ((pu (KK 5)) ((tens (pr (prim (3 * 1) a x_1))) (∑ p ∈ range (ac_n 1 0 (am b)), or_U 1 (am b) j p • pr (prim (3 * 1) b p)))) …
  simp only [map_sum, map_smul, LinearMap.sum_apply, LinearMap.smul_apply, tens_pr, pu_pr, smul_eq_mul, fb_W]
  split_ifs with z
  --> z : a + b = c + d  ⊢ (long)
  · have h1 := ac_lt hi
    --> h1 : am a < 5  ⊢ (long)
    have h2 := ac_lt hj
    --> h2 : am b < 5  ⊢ (long)
    have h3 := ac_lt hk
    --> h3 : am c < 5  ⊢ (long)
    have h4 := ac_lt hl
    --> h4 : am d < 5  ⊢ (long)
    rw [H4_eq h (by unfold Ok; unfold am at *; omega) (by unfold Ok; unfold am at *; omega) hi hk hj hl]
    --> ⊢ tr (fun a_1 p b_1 q => tr (de (a - c + (c - a)) a_1 p b_1 q) (am b) j (am d) l) (am a) i (am c) k = ∑ x ∈ range (ac_n 1 0 (am c)), or_U 1 (am c) k x * ∑ x_1 ∈ range (ac_n 1 0 (am a)), or_U 1 (am a) i x_1 * ∑ x_2 ∈ range (ac_n 1 0 (am d)), or_U 1 (am d) l x_2 * ∑ x_3 ∈ range (ac_n 1 0 (am b)), or_U 1 (am b) j x_3 * peri (KK 5) (prim (3 * 1) a x_1, prim (3 * 1) b x_3) (prim (3 * 1) c x, prim (3 * 1) d x_2)
    have e (p q r s) : peri (KK 5) (prim (3 * 1) a p, prim (3 * 1) b q) (prim (3 * 1) c r, prim (3 * 1) d s) = de (a - c + (c - a)) (am a) p (am c) r (am b) q (am d) s := by
      rw [peri, deri_eq, if_pos (by simp only [prim, Prim.mul, Prim.cj]; omega), de]
      refine congrArg₂ _ rfl ?_
      have k {M n l M' n' l' : ℕ} (p P q Q : ℝ) (h : M = M' ∧ n = n' ∧ l = l') : pt_eri 5 M n l p P q Q = pt_eri 5 M' n' l' p P q Q := by simp only [h]
      exact k _ _ _ _ (by simp only [prim, Prim.mul, Prim.cj, am]; /-> ⊢ 16 - a + (c - 16) - (a - 16 + (16 - c)) + (a - 16 + (16 - c) - (16 - a + (c - 16))) = a - c + (c - a) ∧ min (16 - a + (c - 16)) (a - 16 + (16 - c)) = (a - 16 + (16 - a) + (c - 16 + (16 - c)) - (a - c + (c - a))) / 2 ∧ min (16 - b + (d - 16)) (b - 16 + (16 - d)) = (b - 16 + (16 - b) + (d - 16 + (16 - d)) - (a - c + (c - a))) / 2 -/ omega)
    simp only [e, tr]
  --> z : ¬a + b = c + d
  --> ⊢ 0 = ∑ x ∈ range (ac_n 1 0 (am c)), or_U 1 (am c) k x * ∑ x_1 ∈ range (ac_n 1 0 (am a)), or_U 1 (am a) i x_1 * ∑ x_2 ∈ range (ac_n 1 0 (am d)), or_U 1 (am d) l x_2 * ∑ x_3 ∈ range (ac_n 1 0 (am b)), or_U 1 (am b) j x_3 * peri (KK 5) (prim (3 * 1) a x_1, prim (3 * 1) b x_3) (prim (3 * 1) c x, prim (3 * 1) d x_2)
  · have e (p q r s) : peri (KK 5) (prim (3 * 1) a p, prim (3 * 1) b q) (prim (3 * 1) c r, prim (3 * 1) d s) = 0 :=
      peri_zero _ _ _ _ _ (by simp only [prim]; /-> p q r s : ℕ  ⊢ 16 - a + (c - 16) + (16 - b + (d - 16)) ≠ a - 16 + (16 - c) + (b - 16 + (16 - d)) -/ omega)
    simp only [e]; /-> ⊢ 0 = ∑ x ∈ range (ac_n 1 0 (am c)), or_U 1 (am c) k x * ∑ x ∈ range (ac_n 1 0 (am a)), or_U 1 (am a) i x * ∑ x ∈ range (ac_n 1 0 (am d)), or_U 1 (am d) l x * ∑ x ∈ range (ac_n 1 0 (am b)), or_U 1 (am b) j x * 0 -/ simp

end AX.fb
end
end

-- Module Cisd
section
noncomputable section
namespace AX
open QM Finset Sum
open scoped ComplexConjugate

/-- A determinant with single and double excitations. -/
structure Qs (H I A : Type) [AddCommGroup H] [Module ℝ H] [DecidableEq I] [DecidableEq A] where
  d : H →ₗ[ℝ] H →ₗ[ℝ] ℝ
  Ω : H
  (a c : I ⊕ A → Module.End ℝ H)
  s : I → A → ℝ
  t : I → I → A → A → ℝ
  symm u v : d u v = d v u
  one : d Ω Ω = 1
  adj p u w : d (c p u) w = d u (a p w)
  aa p q u : a p (a q u) = -a q (a p u)
  cc p q u : c p (c q u) = -c q (c p u)
  ac p q u : a p (c q u) = (if p = q then u else 0) - c q (a p u)
  full i : c (inl i) Ω = 0
  empty b : a (inr b) Ω = 0
  t1 i j a b : t j i a b = -t i j a b
  t2 i j a b : t i j b a = -t i j a b

def kd {I : Type} [DecidableEq I] (i j : I) : ℝ := if i = j then 1 else 0

namespace Qs
variable {H I A : Type} [AddCommGroup H] [Module ℝ H] [DecidableEq I] [DecidableEq A] (m : Qs H I A)

theorem adj' (p u w) : m.d (m.a p u) w = m.d u (m.c p w) := by rw [m.symm, ← m.adj, m.symm]
theorem n1 (b a u) : m.a (inr b) (m.c (inr a) u) = (if b = a then u else 0) - m.c (inr a) (m.a (inr b) u) := by simp [m.ac]
theorem n2 (b i u) : m.a (inr b) (m.a (inl i) u) = -m.a (inl i) (m.a (inr b) u) := m.aa _ _ _
theorem n3 (i b u) : m.c (inl i) (m.c (inr b) u) = -m.c (inr b) (m.c (inl i) u) := m.cc _ _ _
theorem n4 (i j u) : m.c (inl i) (m.a (inl j) u) = (if i = j then u else 0) - m.a (inl j) (m.c (inl i) u) := by simp [m.ac, eq_comm]
theorem n4' (i j u) : m.c (inl i) (m.a (inl j) u) = kd i j • u - m.a (inl j) (m.c (inl i) u) := by simp [n4, kd]
theorem n5 (i b u) : m.a (inl i) (m.c (inr b) u) = -m.c (inr b) (m.a (inl i) u) := by simp [m.ac]
theorem n6 (i b u) : m.c (inl i) (m.a (inr b) u) = -m.a (inr b) (m.c (inl i) u) := by simp [m.ac]
theorem v1 (b u) : m.d m.Ω (m.c (inr b) u) = 0 := by simp [← adj', m.empty]

variable [Fintype I] [Fintype A]
def Y (r : ℝ) (i : I) (a : A) : H := m.s i a • m.Ω + r • ∑ j, ∑ b, m.t i j a b • m.c (inr b) (m.a (inl j) m.Ω)
def Ψ : H := m.Ω + ∑ i, ∑ a, m.c (inr a) (m.a (inl i) (m.Y (1 / 4) i a))
def R (i : I) (a : A) (j : I) (b : A) : ℝ := ∑ k, ∑ c, m.t i k a c * m.t j k b c
def N : ℝ := 1 + ∑ i, ∑ a, (m.s i a * m.s i a + 1 / 4 * m.R i a i a)
def rv (a b : A) : ℝ := ∑ i, (m.s i a * m.s i b + 1 / 2 * m.R i a i b)
def ro (i j : I) : ℝ := ∑ a, (m.s i a * m.s j a + 1 / 2 * m.R i a j a)
def ka (i : I) (a : A) : ℝ := m.s i a + ∑ j, ∑ b, m.t i j a b * m.s j b
def γ (p q : I ⊕ A) : ℝ := m.d (m.a p m.Ψ) (m.a q m.Ψ)
def Γ (p q r s : I ⊕ A) : ℝ := m.d (m.a q (m.a p m.Ψ)) (m.a s (m.a r m.Ψ))

theorem aY (r i a b) : m.a (inr b) (m.Y r i a) = r • ∑ j, m.t i j a b • m.a (inl j) m.Ω := by simp [Y, n1, n2, m.empty]
theorem cY (r i a j) : m.c (inl j) (m.Y r i a) = -(r • ∑ b, m.t i j a b • m.c (inr b) m.Ω) := by
  simp [Y, n3, n4, m.full, apply_ite (m.c _)]

theorem y1 (r i a) : m.a (inr a) (∑ b, m.c (inr b) (m.Y r i b)) = m.Y (r + r) i a := by
  simp only [map_sum, n1, aY, sum_sub_distrib, sum_ite_eq, mem_univ, if_true, map_smul, ← smul_sum]
  --> ⊢ m.Y r i a - r • ∑ x, ∑ x_1, m.t i x_1 x a • (m.c (inr x)) ((m.a (inl x_1)) m.Ω) = m.Y (r + r) i a
  rw [sum_comm, Y, Y, add_smul, ← add_assoc, sub_eq_add_neg, ← smul_neg]
  --> ⊢ m.s i a • m.Ω + r • ∑ j, ∑ b, m.t i j a b • (m.c (inr b)) ((m.a (inl j)) m.Ω) + r • -∑ y, ∑ x, m.t i y x a • (m.c (inr x)) ((m.a (inl y)) m.Ω) = m.s i a • m.Ω + r • ∑ j, ∑ b, m.t i j a b • (m.c (inr b)) ((m.a (inl j)) m.Ω) + r • ∑ j, ∑ b, m.t i j a b • (m.c (inr b)) ((m.a (inl j)) m.Ω)
  simp only [← sum_neg_distrib, ← neg_smul, ← m.t2]

theorem y2 (r i a) : m.c (inl i) (∑ j, m.a (inl j) (m.Y r j a)) = m.Y (r + r) i a := by
  simp only [map_sum, n4, cY, sum_sub_distrib, sum_ite_eq, mem_univ, if_true, map_smul, map_neg, sum_neg_distrib, ← smul_sum]
  --> ⊢ m.Y r i a - -(r • ∑ x, ∑ x_1, m.t x i a x_1 • (m.a (inl x)) ((m.c (inr x_1)) m.Ω)) = m.Y (r + r) i a
  rw [Y, Y, add_smul, ← add_assoc, sub_neg_eq_add]
  --> ⊢ m.s i a • m.Ω + r • ∑ j, ∑ b, m.t i j a b • (m.c (inr b)) ((m.a (inl j)) m.Ω) + r • … = m.s i a • m.Ω + r • ∑ j, ∑ b, m.t i j a b • (m.c (inr b)) ((m.a (inl j)) m.Ω) + r • ∑ j, ∑ b, m.t i j a b • (m.c (inr b)) ((m.a (inl j)) m.Ω)
  congr 2
  --> ⊢ ∑ x, ∑ x_1, m.t x i a x_1 • (m.a (inl x)) ((m.c (inr x_1)) m.Ω) = ∑ j, ∑ b, m.t i j a b • (m.c (inr b)) ((m.a (inl j)) m.Ω)
  exact sum_congr rfl fun j _ => sum_congr rfl fun b _ => by rw [m.t1 i j, n5]; /-> j : I;  x✝¹ : j ∈ univ;  b : A;  x✝ : b ∈ univ  ⊢ -m.t i j a b • -(m.c (inr b)) ((m.a (inl j)) m.Ω) = m.t i j a b • (m.c (inr b)) ((m.a (inl j)) m.Ω) -/ simp

theorem aΨ (a) : m.a (inr a) m.Ψ = ∑ i, m.a (inl i) (m.Y (1 / 2) i a) := by
  rw [Ψ, map_add, m.empty, zero_add, map_sum]
  --> ⊢ ∑ x, (m.a (inr a)) (∑ a, (m.c (inr a)) ((m.a (inl x)) (m.Y (1 / 4) x a))) = …
  refine sum_congr rfl fun i _ => ?_
  --> i : I;  x✝ : i ∈ univ
  --> ⊢ (m.a (inr a)) (∑ a, (m.c (inr a)) ((m.a (inl i)) (m.Y (1 / 4) i a))) = (m.a (inl i)) (m.Y (1 / 2) i a)
  rw [show (1 / 2 : ℝ) = 1 / 4 + 1 / 4 by norm_num, ← y1, m.aa (inl i)]; /-> ⊢ … = -(m.a (inr a)) ((m.a (inl i)) (∑ b, (m.c (inr b)) (m.Y (1 / 4) i b))) -/ simp [n5]

theorem cΨ (i) : m.c (inl i) m.Ψ = -∑ a, m.c (inr a) (m.Y (1 / 2) i a) := by
  rw [Ψ, map_add, m.full, zero_add, sum_comm, map_sum, ← sum_neg_distrib]
  --> ⊢ ∑ x, (m.c (inl i)) (∑ x_1, (m.c (inr x)) ((m.a (inl x_1)) (m.Y (1 / 4) x_1 x))) = ∑ x, -(m.c (inr x)) (m.Y (1 / 2) i x)
  refine sum_congr rfl fun a _ => ?_
  --> a : A;  x✝ : a ∈ univ
  --> ⊢ (m.c (inl i)) (∑ x, (m.c (inr a)) ((m.a (inl x)) (m.Y (1 / 4) x a))) = -(m.c (inr a)) (m.Y (1 / 2) i a)
  rw [← map_sum, n3, y2]; /-> ⊢ -(m.c (inr a)) (m.Y (1 / 4 + 1 / 4) i a) = -(m.c (inr a)) (m.Y (1 / 2) i a) -/ norm_num

theorem EΨ (i a) : m.c (inl i) (m.a (inr a) m.Ψ) = m.Y 1 i a := by rw [aΨ, y2]; /-> ⊢ m.Y (1 / 2 + 1 / 2) i a = m.Y 1 i a -/ norm_num
theorem EΨ' (i a) : m.a (inr a) (m.c (inl i) m.Ψ) = -m.Y 1 i a := by rw [← EΨ, n6, neg_neg]
theorem ΩY (r i a) : m.d m.Ω (m.Y r i a) = m.s i a := by simp [Y, v1, m.one]
theorem dY (r i a u) : m.d (m.Y r i a) u = m.s i a * m.d m.Ω u + r * ∑ j, ∑ b, m.t i j a b * m.d m.Ω (m.c (inl j) (m.a (inr b) u)) := by
  simp [Y, m.adj, adj']
theorem caY (i a j b) : m.c (inl j) (m.a (inr b) (m.Y 1 i a)) = m.t i j a b • m.Ω := by simp [aY, n4, m.full]
theorem YY (r i a j b) : m.d (m.Y r i a) (m.Y 1 j b) = m.s i a * m.s j b + r * m.R i a j b := by simp [dY, caY, ΩY, m.one, R]
theorem top (i j a b) : m.d m.Ω (m.a (inr b) (m.a (inr a) (m.c (inl i) (m.c (inl j) m.Ψ)))) = m.t i j a b := by
  have := congrArg (m.d m.Ω) (m.caY i a j b)
  --> this : (m.d m.Ω) ((m.c (inl j)) ((m.a (inr b)) (m.Y 1 i a))) = (m.d m.Ω) (m.t i j a b • m.Ω)
  simpa [← EΨ, n6, m.cc (inl i) (inl j), m.one] using this

theorem N_eq : m.d m.Ψ m.Ψ = m.N := by
  have : m.d m.Ω m.Ψ = 1 := by simp [Ψ, v1, m.one]
  nth_rw 1 [Ψ]
  --> ⊢ (m.d (m.Ω + ∑ i, ∑ a, (m.c (inr a)) ((m.a (inl i)) (m.Y (1 / 4) i a)))) m.Ψ = m.N
  simp only [map_add, map_sum, LinearMap.add_apply, LinearMap.sum_apply, m.adj, adj', EΨ, YY, this, N]
theorem γvv (a b) : m.γ (inr a) (inr b) = m.rv a b := by
  rw [γ]; nth_rw 1 [aΨ]
  --> ⊢ (m.d (∑ i, (m.a (inl i)) (m.Y (1 / 2) i a))) ((m.a (inr b)) m.Ψ) = m.rv a b
  simp only [map_sum, LinearMap.sum_apply, adj', EΨ, YY, rv]
theorem ho (i j) : m.d m.Ψ (m.a (inl j) (m.c (inl i) m.Ψ)) = m.ro i j := by
  rw [← m.adj, m.symm]; nth_rw 1 [cΨ]
  --> ⊢ (m.d (-∑ a, (m.c (inr a)) (m.Y (1 / 2) i a))) ((m.c (inl j)) m.Ψ) = m.ro i j
  simp only [map_sum, map_neg, LinearMap.neg_apply, LinearMap.sum_apply, m.adj, EΨ', YY, ro, sum_neg_distrib, neg_neg]
theorem hk (i a) : m.d m.Ψ (m.Y 1 i a) = m.ka i a := by
  have : m.d m.Ω m.Ψ = 1 := by simp [Ψ, v1, m.one]
  rw [m.symm, dY]; /-> ⊢ m.s i a * (m.d m.Ω) m.Ψ + 1 * ∑ j, ∑ b, m.t i j a b * (m.d m.Ω) ((m.c (inl j)) ((m.a (inr b)) m.Ψ)) = m.ka i a -/ simp [this, EΨ, ΩY, ka]
theorem γoo (i j) : m.γ (inl i) (inl j) = kd i j * m.N - m.ro i j := by simp [γ, adj', n4', N_eq, ho]
theorem γov (i a) : m.γ (inl i) (inr a) = m.ka i a := by rw [γ, adj', EΨ, hk]

theorem Γvvvv (a b c d) : m.Γ (inr a) (inr b) (inr c) (inr d) = 1 / 2 * ∑ i, ∑ j, m.t i j a b * m.t i j c d := by
  rw [Γ]; nth_rw 1 [aΨ]
  --> ⊢ (m.d ((m.a (inr b)) (∑ i, (m.a (inl i)) (m.Y (1 / 2) i a)))) ((m.a (inr d)) ((m.a (inr c)) m.Ψ)) = …
  simp only [map_sum, LinearMap.sum_apply, mul_sum, n2, aY, map_neg, map_smul, LinearMap.neg_apply, LinearMap.smul_apply, adj', n6, top, neg_neg, smul_eq_mul, ← sum_neg_distrib]
  --> ⊢ ∑ x, ∑ x_1, -(1 / 2 * (m.t x x_1 a b * m.t x_1 x c d)) = ∑ x, ∑ i, 1 / 2 * (m.t x i a b * m.t x i c d)
  exact sum_congr rfl fun i _ => sum_congr rfl fun j _ => by rw [m.t1 i j]; /-> i : I;  x✝¹ : i ∈ univ;  j : I;  x✝ : j ∈ univ  ⊢ -(1 / 2 * (m.t i j a b * -m.t i j c d)) = 1 / 2 * (m.t i j a b * m.t i j c d) -/ ring

theorem hq (i j k l) : m.d m.Ψ (m.a (inl l) (m.a (inl k) (m.c (inl i) (m.c (inl j) m.Ψ)))) = 1 / 2 * ∑ a, ∑ b, m.t i j a b * m.t k l a b := by
  rw [← m.adj, ← m.adj]; nth_rw 1 [cΨ]
  --> ⊢ (m.d ((m.c (inl k)) (-∑ a, (m.c (inr a)) (m.Y (1 / 2) l a)))) ((m.c (inl i)) ((m.c (inl j)) m.Ψ)) = …
  simp only [map_sum, LinearMap.sum_apply, mul_sum, n3, cY, map_neg, map_smul, LinearMap.neg_apply, LinearMap.smul_apply, m.adj, top, neg_neg, smul_eq_mul, ← sum_neg_distrib]
  --> ⊢ ∑ x, ∑ x_1, -(1 / 2 * (m.t l k x x_1 * m.t i j x x_1)) = ∑ x, ∑ i_1, 1 / 2 * (m.t i j x i_1 * m.t k l x i_1)
  exact sum_congr rfl fun a _ => sum_congr rfl fun b _ => by rw [m.t1 k l]; /-> a : A;  x✝¹ : a ∈ univ;  b : A;  x✝ : b ∈ univ  ⊢ -(1 / 2 * (-m.t k l a b * m.t i j a b)) = 1 / 2 * (m.t i j a b * m.t k l a b) -/ ring

theorem Γoooo (i j k l) : m.Γ (inl i) (inl j) (inl k) (inl l) = (kd i k * kd j l - kd i l * kd j k) * m.N - kd i k * m.ro j l - kd j l * m.ro i k +
    kd i l * m.ro j k + kd j k * m.ro i l + 1 / 2 * ∑ a, ∑ b, m.t i j a b * m.t k l a b := by
  simp only [Γ, adj', n4', map_sub, map_smul, N_eq, ho, hq, smul_eq_mul]; /-> ⊢ kd j l * (kd i k * m.N - m.ro i k) - (kd j k * (kd i l * m.N - m.ro i l) - (kd i l * m.ro j k - (kd i k * m.ro j l - …))) = (kd i k * kd j l - kd i l * kd j k) * m.N - kd i k * m.ro j l - kd j l * m.ro i k + kd i l * m.ro j k + kd j k * m.ro i l + 1 / 2 * ∑ a, ∑ b, m.t i j a b * m.t k l a b -/ ring

theorem Γooov (i j k a) : m.Γ (inl i) (inl j) (inl k) (inr a) = kd i k * m.ka j a - kd j k * m.ka i a - ∑ b, m.t j i a b * m.s k b := by
  have this (b) : m.d m.Ψ (m.a (inl k) (m.c (inr b) m.Ω)) = -m.s k b := by rw [m.symm, adj', m.adj, EΨ', map_neg, ΩY]
  simp only [Γ, n2, adj', n4', EΨ, cY, map_sub, map_smul, map_neg, map_sum, hk, this, smul_eq_mul, mul_neg, sum_neg_distrib]; /-> ⊢ -(kd j k * m.ka i a - (kd i k * m.ka j a - - -(1 * ∑ x, m.t j i a x * m.s k x))) = … -/ ring

theorem Γoovv (i j a b) : m.Γ (inl i) (inl j) (inr a) (inr b) = m.t i j a b := by
  have : m.d m.Ψ m.Ω = 1 := by rw [m.symm]; /-> ⊢ (m.d m.Ω) m.Ψ = 1 -/ simp [Ψ, v1, m.one]
  rw [Γ, adj', adj', m.n6 j b, EΨ, map_neg, caY, m.t1]; /-> ⊢ (m.d m.Ψ) (-(-m.t i j a b • m.Ω)) = m.t i j a b -/ simp [this]

theorem Γovov (i a j b) : m.Γ (inl i) (inr a) (inl j) (inr b) = kd i j * m.rv a b - (m.s j a * m.s i b + m.R j a i b) := by
  simp only [Γ, n2, map_neg, LinearMap.neg_apply, neg_neg]
  --> ⊢ (m.d ((m.a (inl i)) ((m.a (inr a)) m.Ψ))) ((m.a (inl j)) ((m.a (inr b)) m.Ψ)) = …
  rw [adj', n4', map_sub, map_smul, ← γ, γvv, ← m.adj, EΨ, EΨ, YY]; /-> ⊢ kd i j • m.rv a b - (m.s j a * m.s i b + 1 * m.R j a i b) = … -/ simp

theorem Γovvv (i a b c) : m.Γ (inl i) (inr a) (inr b) (inr c) = ∑ j, m.t i j b c * m.s j a := by
  have this (j) : m.d (m.a (inr a) m.Ψ) (m.a (inl j) m.Ω) = m.s j a := by rw [m.symm, adj', EΨ, ΩY]
  rw [Γ, n2, map_neg, LinearMap.neg_apply, adj', n6, EΨ, aY]; /-> ⊢ -(m.d ((m.a (inr a)) m.Ψ)) (-(1 • ∑ j, m.t i j b c • (m.a (inl j)) m.Ω)) = ∑ j, m.t i j b c * m.s j a -/ simp [this]
end Qs

/-! Complex vectors of coefficients. -/
abbrev CV := Finset ℕ → ℂ
def vre : CV →ₗ[ℝ] CI.Vec := Complex.reLm.compLeft _
def vim : CV →ₗ[ℝ] CI.Vec := Complex.imLm.compLeft _
theorem cv_ext {u v : CV} (a : vre u = vre v) (b : vim u = vim v) : u = v := funext fun A => Complex.ext (congrFun a A) (congrFun b A)
@[simp] theorem vre_smul (z : ℂ) (v : CV) : vre (z • v) = z.re • vre v - z.im • vim v := rfl
@[simp] theorem vim_smul (z : ℂ) (v : CV) : vim (z • v) = z.re • vim v + z.im • vre v := rfl
def cvm (x y : CI.Vec) : CV := fun A => ⟨x A, y A⟩
@[simp] theorem vre_cvm (x y) : vre (cvm x y) = x := rfl
@[simp] theorem vim_cvm (x y) : vim (cvm x y) = y := rfl
def cxo (T : Module.End ℝ CI.Vec) : Module.End ℂ CV where
  toFun v := cvm (T (vre v)) (T (vim v))
  map_add' u v := by apply cv_ext <;> simp
  map_smul' z v := by apply cv_ext <;> simp
@[simp] theorem vre_cxo (T v) : vre (cxo T v) = T (vre v) := rfl
@[simp] theorem vim_cxo (T v) : vim (cxo T v) = T (vim v) := rfl

def rd (n : ℕ) : CV →ₗ[ℝ] CV →ₗ[ℝ] ℝ := (CI.dot n).compl₁₂ vre vre + (CI.dot n).compl₁₂ vim vim
theorem rd_eq (n u v) : rd n u v = CI.dot n (vre u) (vre v) + CI.dot n (vim u) (vim v) := rfl
def hdot (n : ℕ) (u v : CV) : ℂ := ∑ A ∈ (range n).powerset, conj (u A) * v A
theorem hdot_re (n u v) : (hdot n u v).re = rd n u v := by simp [hdot, rd_eq, CI.dot_apply, sum_add_distrib, vre, vim]
theorem hdot_l (n u v w) (x y : ℂ) : hdot n (x • u + y • v) w = conj x * hdot n u w + conj y * hdot n v w := by
  simp [hdot, add_mul, mul_sum, sum_add_distrib, mul_assoc]
theorem hdot_r (n u v w) (x y : ℂ) : hdot n w (x • u + y • v) = x * hdot n w u + y * hdot n w v := by
  simp [hdot, mul_add, mul_sum, sum_add_distrib, mul_left_comm]

def z1 : ℂ := ⟨1 / 2, 1 / 2⟩
def z2 : ℂ := ⟨1 / 2, -(1 / 2)⟩
theorem z1_conj : conj z1 = z2 := rfl
theorem z2_conj : conj z2 = z1 := by rw [← z1_conj]; /-> ⊢ (starRingEnd ℂ) ((starRingEnd ℂ) z1) = z1 -/ simp

section
variable (b : ℕ → ℕ)
def Ac (p : ℕ) : Module.End ℝ CV := (z2 • cxo (CI.ann p) + z1 • cxo (CI.ann (b p))).restrictScalars ℝ
def Cc (p : ℕ) : Module.End ℝ CV := (z1 • cxo (CI.cre p) + z2 • cxo (CI.cre (b p))).restrictScalars ℝ
theorem Ac_eq (p v) : Ac b p v = z2 • cxo (CI.ann p) v + z1 • cxo (CI.ann (b p)) v := rfl
theorem Cc_eq (p v) : Cc b p v = z1 • cxo (CI.cre p) v + z2 • cxo (CI.cre (b p)) v := rfl

theorem Ac_Ac (p q u) : Ac b p (Ac b q u) = -Ac b q (Ac b p u) := by
  simp only [Ac_eq]
  --> ⊢ z2 • (cxo (CI.ann p)) (z2 • (cxo (CI.ann q)) u + z1 • (cxo (CI.ann (b q))) u) + z1 • (cxo (CI.ann (b p))) (z2 • (cxo (CI.ann q)) u + z1 • (cxo (CI.ann (b q))) u) = -(z2 • (cxo (CI.ann q)) (z2 • (cxo (CI.ann p)) u + z1 • (cxo (CI.ann (b p))) u) + z1 • (cxo (CI.ann (b q))) (z2 • (cxo (CI.ann p)) u + z1 • (cxo (CI.ann (b p))) u))
  generalize b p = r; generalize b q = s
  --> r s : ℕ
  --> ⊢ z2 • (cxo (CI.ann p)) (z2 • (cxo (CI.ann q)) u + z1 • (cxo (CI.ann s)) u) + z1 • (cxo (CI.ann r)) (z2 • (cxo (CI.ann q)) u + z1 • (cxo (CI.ann s)) u) = -(z2 • (cxo (CI.ann q)) (z2 • (cxo (CI.ann p)) u + z1 • (cxo (CI.ann r)) u) + z1 • (cxo (CI.ann s)) (z2 • (cxo (CI.ann p)) u + z1 • (cxo (CI.ann r)) u))
  apply cv_ext <;> (simp [z1, z2, CI.ann_ann p, CI.ann_ann r]; module)
theorem Cc_Cc (p q u) : Cc b p (Cc b q u) = -Cc b q (Cc b p u) := by
  simp only [Cc_eq]
  --> ⊢ z1 • (cxo (CI.cre p)) (z1 • (cxo (CI.cre q)) u + z2 • (cxo (CI.cre (b q))) u) + z2 • (cxo (CI.cre (b p))) (z1 • (cxo (CI.cre q)) u + z2 • (cxo (CI.cre (b q))) u) = -(z1 • (cxo (CI.cre q)) (z1 • (cxo (CI.cre p)) u + z2 • (cxo (CI.cre (b p))) u) + z2 • (cxo (CI.cre (b q))) (z1 • (cxo (CI.cre p)) u + z2 • (cxo (CI.cre (b p))) u))
  generalize b p = r; generalize b q = s
  --> r s : ℕ
  --> ⊢ z1 • (cxo (CI.cre p)) (z1 • (cxo (CI.cre q)) u + z2 • (cxo (CI.cre s)) u) + z2 • (cxo (CI.cre r)) (z1 • (cxo (CI.cre q)) u + z2 • (cxo (CI.cre s)) u) = -(z1 • (cxo (CI.cre q)) (z1 • (cxo (CI.cre p)) u + z2 • (cxo (CI.cre r)) u) + z2 • (cxo (CI.cre s)) (z1 • (cxo (CI.cre p)) u + z2 • (cxo (CI.cre r)) u))
  apply cv_ext <;> (simp [z1, z2, CI.cre_cre p, CI.cre_cre r]; module)
theorem Cc_adj {n p : ℕ} (h : p < n) (h' : b p < n) (u w) : rd n (Cc b p u) w = rd n u (Ac b p w) := by
  simp [rd_eq, Ac_eq, Cc_eq, z1, z2, CI.dot_cre h, CI.dot_cre h']; ring

def trz (x y : ℂ) (F : ℕ → ℂ) (p : ℕ) : ℂ := x * F p + y * F (b p)
def tr2 (x y : ℂ) (F : ℕ → ℕ → ℂ) (p q : ℕ) : ℂ := trz b y x (fun q => trz b x y (fun p => F p q) p) q

variable {b} (hb : Function.Involutive b)
include hb
theorem Ac_Cc (p q u) : Ac b p (Cc b q u) = (if p = q then u else 0) - Cc b q (Ac b p u) := by
  have k {M : Type} [AddCommGroup M] [Module ℝ M] (p q : ℕ) (u : M) : (if p = q then u else 0) = kd p q • u := by simp [kd]
  have e1 : kd (b p) (b q) = kd p q := by simp [kd, hb.injective.eq_iff]
  have e2 : kd (b p) q = kd p (b q) := by simp [kd, hb.eq_iff]
  rw [k]
  --> ⊢ (Ac b p) ((Cc b q) u) = kd p q • u - (Cc b q) ((Ac b p) u)
  apply cv_ext <;> (simp only [Ac_eq, Cc_eq, map_add, map_sub, map_smul, vre_smul, vim_smul, vre_cxo, vim_cxo, z1, z2, CI.ann_cre, k, e1, e2]; module)

variable {n : ℕ} (hn : ∀ p < n, b p < n)
include hn
theorem trz_sum (F G : ℕ → ℂ) : ∑ p ∈ range n, trz b z2 z1 F p * trz b z1 z2 G p = ∑ p ∈ range n, F p * G p := by
  rw [← sub_eq_zero, ← sum_sub_distrib]
  --> ⊢ ∑ x ∈ range n, (trz b z2 z1 F x * trz b z1 z2 G x - F x * G x) = 0
  apply CharZero.eq_neg_self_iff.1
  --> ⊢ … = -∑ x ∈ range n, (trz b z2 z1 F x * trz b z1 z2 G x - F x * G x)
  rw [← sum_neg_distrib]
  --> ⊢ … = ∑ x ∈ range n, -…
  refine sum_nbij' b b (by simpa using hn) (by simpa using hn) (fun p _ => hb p) (fun p _ => hb p) fun p _ => ?_
  --> p : ℕ;  x✝ : p ∈ range n
  --> ⊢ trz b z2 z1 F p * trz b z1 z2 G p - F p * G p = -(trz b z2 z1 F (b p) * trz b z1 z2 G (b p) - F (b p) * G (b p))
  simp only [trz, hb p]
  --> ⊢ (z2 * F p + z1 * F (b p)) * (z1 * G p + z2 * G (b p)) - F p * G p = -((z2 * F (b p) + z1 * F p) * (z1 * G (b p) + z2 * G p) - F (b p) * G (b p))
  apply Complex.ext <;> (simp [z1, z2]; ring)

theorem tr2_sum (F G : ℕ → ℕ → ℂ) : ∑ p ∈ range n, ∑ q ∈ range n, tr2 b z2 z1 F p q * tr2 b z1 z2 G p q = ∑ p ∈ range n, ∑ q ∈ range n, F p q * G p q := by
  have k (F G : ℕ → ℂ) : ∑ p ∈ range n, trz b z1 z2 F p * trz b z2 z1 G p = ∑ p ∈ range n, F p * G p := by
    simpa only [mul_comm] using trz_sum hb hn G F
  simp only [tr2, k]
  --> ⊢ ∑ p ∈ range n, ∑ p_1 ∈ range n, trz b z2 z1 (fun p => F p p_1) p * trz b z1 z2 (fun p => G p p_1) p = …
  rw [sum_comm]; simp only [trz_sum hb hn]; /-> ⊢ ∑ x ∈ range n, ∑ p ∈ range n, F p x * G p x = ∑ p ∈ range n, ∑ q ∈ range n, F p q * G p q -/ exact sum_comm

theorem tr4_sum (F G : ℕ → ℕ → ℕ → ℕ → ℂ) : ∑ p ∈ range n, ∑ q ∈ range n, ∑ r ∈ range n, ∑ s ∈ range n,
    tr2 b z2 z1 (fun r s => tr2 b z2 z1 (fun p q => F p q r s) p q) r s * tr2 b z1 z2 (fun r s => tr2 b z1 z2 (fun p q => G p q r s) p q) r s =
    ∑ p ∈ range n, ∑ q ∈ range n, ∑ r ∈ range n, ∑ s ∈ range n, F p q r s * G p q r s := by
  have k (f : ℕ → ℕ → ℕ → ℕ → ℂ) : ∑ p ∈ range n, ∑ q ∈ range n, ∑ r ∈ range n, ∑ s ∈ range n, f p q r s = ∑ r ∈ range n, ∑ s ∈ range n, ∑ p ∈ range n, ∑ q ∈ range n, f p q r s := by
    simpa only [sum_product] using sum_comm (s := range n ×ˢ range n) (t := range n ×ˢ range n) (f := fun x y => f x.1 x.2 y.1 y.2)
  simp only [tr2_sum hb hn]
  --> ⊢ ∑ x ∈ range n, ∑ x_1 ∈ range n, ∑ p ∈ range n, ∑ q ∈ range n, tr2 b z2 z1 (fun p_1 q_1 => F p_1 q_1 p q) x x_1 * tr2 b z1 z2 (fun p_1 q_1 => G p_1 q_1 p q) x x_1 = …
  rw [k]; simp only [tr2_sum hb hn]; /-> ⊢ ∑ x ∈ range n, ∑ x_1 ∈ range n, ∑ p ∈ range n, ∑ q ∈ range n, F p q x x_1 * G p q x x_1 = … -/ exact k _

/-- The energy of the real and imaginary parts, in the complex orbitals. -/
theorem element_cx (σ : ℕ → ℕ) (hσ : ∀ p, σ (b p) = σ p) (c : ℝ) (h h' : ℕ → ℕ → ℝ) (g g' : ℕ → ℕ → ℕ → ℕ → ℝ)
    (e1 : ∀ p < n, ∀ q < n, tr2 b z2 z1 (fun p q => h p q) p q = h' p q)
    (e2 : ∀ p < n, ∀ q < n, ∀ r < n, ∀ s < n, tr2 b z2 z1 (fun r s => tr2 b z2 z1 (fun p q => g p q r s) p q) r s = g' p q r s) (v : CV) :
    CI.element n σ c h g (vre v) (vre v) + CI.element n σ c h g (vim v) (vim v) = c * rd n v v +
      ∑ p ∈ range n, ∑ q ∈ range n, (if σ p = σ q then h' p q else 0) * rd n (Ac b p v) (Ac b q v) +
      (∑ p ∈ range n, ∑ q ∈ range n, ∑ r ∈ range n, ∑ s ∈ range n, (if σ p = σ q ∧ σ r = σ s then g' p q r s else 0) * rd n (Ac b r (Ac b p v)) (Ac b s (Ac b q v))) / 2 := by
  have a : ∑ p ∈ range n, ∑ q ∈ range n, ((if σ p = σ q then h' p q else 0 : ℝ) : ℂ) * hdot n (Ac b p v) (Ac b q v) = _ :=
    (sum_congr rfl fun p hp => sum_congr rfl fun q hq => congrArg₂ _ (by
      --> p : ℕ;  hp : p ∈ range n;  q : ℕ;  hq : q ∈ range n
      --> ⊢ ↑(if σ p = σ q then h' p q else 0) = tr2 b z2 z1 (fun p q => ↑(if σ p = σ q then h p q else 0)) p q
      split_ifs with z
      --> z : σ p = σ q  ⊢ ↑(h' p q) = tr2 b z2 z1 (fun p q => ↑(if σ p = σ q then h p q else 0)) p q
      · rw [← e1 p (mem_range.1 hp) q (mem_range.1 hq)]; /-> ⊢ tr2 b z2 z1 (fun p q => ↑(h p q)) p q = tr2 b z2 z1 (fun p q => ↑(if σ p = σ q then h p q else 0)) p q -/ simp [tr2, trz, hσ, z]
      --> z : ¬σ p = σ q  ⊢ ↑0 = tr2 b z2 z1 (fun p q => ↑(if σ p = σ q then h p q else 0)) p q
      · simp [tr2, trz, hσ, z]) (by simp only [Ac_eq, hdot_l, hdot_r, tr2, trz, z1_conj, z2_conj]; try ring)).trans
      (tr2_sum hb hn (fun p q => ((if σ p = σ q then h p q else 0 : ℝ) : ℂ)) fun p q => hdot n (cxo (CI.ann p) v) (cxo (CI.ann q) v))
  --> a : ∑ p ∈ range n, ∑ q ∈ range n, ↑(if σ p = σ q then h' p q else 0) * hdot n ((Ac b p) v) ((Ac b q) v) = ∑ p ∈ range n, ∑ q ∈ range n, ↑(if σ p = σ q then h p q else 0) * hdot n ((cxo (CI.ann p)) v) ((cxo (CI.ann q)) v)
  have d : ∑ p ∈ range n, ∑ q ∈ range n, ∑ r ∈ range n, ∑ s ∈ range n, ((if σ p = σ q ∧ σ r = σ s then g' p q r s else 0 : ℝ) : ℂ) * hdot n (Ac b r (Ac b p v)) (Ac b s (Ac b q v)) = _ :=
    (sum_congr rfl fun p hp => sum_congr rfl fun q hq => sum_congr rfl fun r hr => sum_congr rfl fun s hs => congrArg₂ _ (by
      --> p : ℕ;  hp : p ∈ range n;  q : ℕ;  hq : q ∈ range n;  r : ℕ;  hr : r ∈ range n;  s : ℕ
      --> hs : s ∈ range n
      --> ⊢ ↑… = tr2 b z2 z1 (fun r s => tr2 b z2 z1 (fun p q => ↑(if σ p = σ q ∧ σ r = σ s then g p q r s else 0)) p q) r s
      split_ifs with z
      --> z : σ p = σ q ∧ σ r = σ s  ⊢ ↑(g' p q r s) = …
      · rw [← e2 p (mem_range.1 hp) q (mem_range.1 hq) r (mem_range.1 hr) s (mem_range.1 hs)]; /-> ⊢ tr2 b z2 z1 (fun r s => tr2 b z2 z1 (fun p q => ↑(g p q r s)) p q) r s = … -/ simp [tr2, trz, hσ, z]
      --> z : ¬(σ p = σ q ∧ σ r = σ s)
      --> ⊢ ↑0 = tr2 b z2 z1 (fun r s => tr2 b z2 z1 (fun p q => ↑(if σ p = σ q ∧ σ r = σ s then g p q r s else 0)) p q) r s
      · simp [tr2, trz, hσ, z]) (by simp only [Ac_eq, hdot_l, hdot_r]; simp only [map_add, map_smul, hdot_l, hdot_r, tr2, trz, z1_conj, z2_conj]; try ring)).trans
      (tr4_sum hb hn (fun p q r s => ((if σ p = σ q ∧ σ r = σ s then g p q r s else 0 : ℝ) : ℂ))
        fun p q r s => hdot n (cxo (CI.ann r) (cxo (CI.ann p) v)) (cxo (CI.ann s) (cxo (CI.ann q) v)))
  --> d : ∑ p ∈ range n, ∑ q ∈ range n, ∑ r ∈ range n, ∑ s ∈ range n, ↑(if σ p = σ q ∧ σ r = σ s then g' p q r s else 0) * hdot n ((Ac b r) ((Ac b p) v)) ((Ac b s) ((Ac b q) v)) = ∑ p ∈ range n, ∑ q ∈ range n, ∑ r ∈ range n, ∑ s ∈ range n, ↑(if σ p = σ q ∧ σ r = σ s then g p q r s else 0) * hdot n ((cxo (CI.ann r)) ((cxo (CI.ann p)) v)) ((cxo (CI.ann s)) ((cxo (CI.ann q)) v))
  apply_fun Complex.re at a d
  --> a : (∑ p ∈ range n, …).re = (∑ p ∈ range n, …).re;  d : (∑ p ∈ range n, …).re = (∑ p ∈ range n, …).re
  simp only [Complex.re_sum, Complex.re_ofReal_mul, hdot_re] at a d
  --> a : ∑ x ∈ range n, ∑ x_1 ∈ range n, (if σ x = σ x_1 then h' x x_1 else 0) * ((rd n) ((Ac b x) v)) ((Ac b x_1) v) = ∑ x ∈ range n, ∑ x_1 ∈ range n, (if σ x = σ x_1 then h x x_1 else 0) * ((rd n) ((cxo (CI.ann x)) v)) ((cxo (CI.ann x_1)) v)
  --> d : ∑ x ∈ range n, ∑ x_1 ∈ range n, ∑ x_2 ∈ range n, ∑ x_3 ∈ range n, (if σ x = σ x_1 ∧ σ x_2 = σ x_3 then g' x x_1 x_2 x_3 else 0) * ((rd n) ((Ac b x_2) ((Ac b x) v))) ((Ac b x_3) ((Ac b x_1) v)) = ∑ x ∈ range n, ∑ x_1 ∈ range n, ∑ x_2 ∈ range n, ∑ x_3 ∈ range n, (if σ x = σ x_1 ∧ σ x_2 = σ x_3 then g x x_1 x_2 x_3 else 0) * ((rd n) ((cxo (CI.ann x_2)) ((cxo (CI.ann x)) v))) ((cxo (CI.ann x_3)) ((cxo (CI.ann x_1)) v))
  rw [a, d]
  --> ⊢ … = c * ((rd n) v) v + ∑ x ∈ range n, ∑ x_1 ∈ range n, (if σ x = σ x_1 then h x x_1 else 0) * ((rd n) ((cxo (CI.ann x)) v)) ((cxo (CI.ann x_1)) v) + (∑ x ∈ range n, ∑ x_1 ∈ range n, ∑ x_2 ∈ range n, ∑ x_3 ∈ range n, (if σ x = σ x_1 ∧ σ x_2 = σ x_3 then g x x_1 x_2 x_3 else 0) * ((rd n) ((cxo (CI.ann x_2)) ((cxo (CI.ann x)) v))) ((cxo (CI.ann x_3)) ((cxo (CI.ann x_1)) v))) / 2
  simp only [CI.element, rd_eq, vre_cxo, vim_cxo, mul_add, sum_add_distrib]; ring
end

def csec (n : ℕ) (σ : ℕ → ℕ) : Submodule ℝ CV := (CI.sector n σ 11 5).comap vre ⊓ (CI.sector n σ 11 5).comap vim

theorem csec_excite {b σ : ℕ → ℕ} (hσ : ∀ p, σ (b p) = σ p) {n p q : ℕ} (h : p < n) (h' : b p < n) (e : σ p = σ q) {v : CV} (hv : v ∈ csec n σ) :
    Cc b p (Ac b q v) ∈ csec n σ := by
  have s (z : ℂ) {v : CV} (hv : v ∈ csec n σ) : z • v ∈ csec n σ :=
    ⟨(CI.sector n σ 11 5).sub_mem (Submodule.smul_mem _ z.re hv.1) (Submodule.smul_mem _ z.im hv.2),
      (CI.sector n σ 11 5).add_mem (Submodule.smul_mem _ z.re hv.2) (Submodule.smul_mem _ z.im hv.1)⟩
  have k {p q} (h : p < n) (e : σ p = σ q) : cxo (CI.cre p) (cxo (CI.ann q) v) ∈ csec n σ := ⟨CI.excite_mem hv.1 h e, CI.excite_mem hv.2 h e⟩
  simp only [Cc_eq, Ac_eq]
  --> ⊢ z1 • (cxo (CI.cre p)) (z2 • (cxo (CI.ann q)) v + z1 • (cxo (CI.ann (b q))) v) + z2 • (cxo (CI.cre (b p))) (z2 • (cxo (CI.ann q)) v + z1 • (cxo (CI.ann (b q))) v) ∈ csec n σ
  simp only [map_add, map_smul]
  --> ⊢ z1 • (z2 • (cxo (CI.cre p)) ((cxo (CI.ann q)) v) + z1 • (cxo (CI.cre p)) ((cxo (CI.ann (b q))) v)) + z2 • (z2 • (cxo (CI.cre (b p))) ((cxo (CI.ann q)) v) + z1 • (cxo (CI.cre (b p))) ((cxo (CI.ann (b q))) v)) ∈ csec n σ
  exact add_mem (s _ (add_mem (s _ (k h e)) (s _ (k h (by rwa [hσ]))))) (s _ (add_mem (s _ (k h' (by rwa [hσ]))) (s _ (k h' (by rwa [hσ, hσ])))))

end AX
end
end

-- Module Alg
section
noncomputable section
namespace AX
open QM Finset Numerics
open scoped RealInnerProductSpace
variable {H : Type} [SeminormedAddCommGroup H] [InnerProductSpace ℝ H]

def nsq (v : H) : ℝ := ⟪v, v⟫
theorem nsq_nonneg (v : H) : 0 ≤ nsq v := real_inner_self_nonneg
theorem nsq_add (v w : H) : nsq (v + w) = nsq v + 2 * ⟪v, w⟫ + nsq w := real_inner_add_add_self v w
theorem nsq_sub (v w : H) : nsq (v - w) = nsq v - 2 * ⟪v, w⟫ + nsq w := real_inner_sub_sub_self v w
theorem nsq_neg (v : H) : nsq (-v) = nsq v := inner_neg_neg ..
theorem nsq_smul (c : ℝ) (v : H) : nsq (c • v) = c ^ 2 * nsq v := by
  simp only [nsq, real_inner_smul_left, real_inner_smul_right]; ring

theorem dl_comm (p q : ℕ) : dl p q = dl q p := by simp only [dl, eq_comm]
theorem sum_dl {n p : ℕ} (h : p ∈ range n) (f : ℕ → ℝ) : ∑ q ∈ range n, dl p q * f q = f p := by
  simp [dl, mem_range.1 h]

theorem sum_pad {M : Type*} [AddCommMonoid M] {k n : ℕ} (h : k ≤ n) (f : ℕ → M) :
    ∑ p ∈ range n, (if p < k then f p else 0) = ∑ p ∈ range k, f p := by
  rw [← sum_filter]; congr 1; ext p; simp; omega

theorem inner_ss {ι κ : Type*} (I : Finset ι) (J : Finset κ) (x : ι → ℝ) (y : κ → ℝ) (v : ι → H) (w : κ → H) :
    ⟪∑ i ∈ I, x i • v i, ∑ j ∈ J, y j • w j⟫ = ∑ i ∈ I, ∑ j ∈ J, x i * y j * ⟪v i, w j⟫ := by
  rw [sum_inner]
  --> ⊢ ∑ i ∈ I, ⟪x i • v i, ∑ j ∈ J, y j • w j⟫ = ∑ i ∈ I, ∑ j ∈ J, x i * y j * ⟪v i, w j⟫
  simp only [inner_sum, real_inner_smul_left, real_inner_smul_right]
  --> ⊢ ∑ x_1 ∈ I, ∑ x_2 ∈ J, y x_2 * (x x_1 * ⟪v x_1, w x_2⟫) = ∑ i ∈ I, ∑ j ∈ J, x i * y j * ⟪v i, w j⟫
  exact sum_congr rfl fun _ _ => sum_congr rfl fun _ _ => by ring

theorem gram_rows {ι ρ : Type*} (R : Finset ρ) (I : Finset ι) (M : ρ → ι → ℝ) (v : ι → H) :
    ∑ r ∈ R, nsq (∑ x ∈ I, M r x • v x) = ∑ x ∈ I, ∑ y ∈ I, (∑ r ∈ R, M r x * M r y) * ⟪v x, v y⟫ := by
  simp only [nsq, inner_ss, sum_mul]
  --> ⊢ ∑ r ∈ R, ∑ i ∈ I, ∑ j ∈ I, M r i * M r j * ⟪v i, v j⟫ = ∑ x ∈ I, ∑ x_1 ∈ I, ∑ i ∈ R, M i x * M i x_1 * ⟪v x, v x_1⟫
  rw [sum_comm]; /-> ⊢ ∑ y ∈ I, ∑ x ∈ R, ∑ j ∈ I, M x y * M x j * ⟪v y, v j⟫ = … -/ exact sum_congr rfl fun _ _ => sum_comm

theorem gram_blk_eq {ι : Type*} (I : Finset ι) (B : Finset ℕ) (blk : ι → ℕ) (hB : ∀ x ∈ I, blk x ∈ B) (r : ℕ → ℕ) (L : ι → ℕ → ℝ) (v : ι → H) :
    ∑ x ∈ I, ∑ y ∈ I, (if blk x = blk y then ∑ k ∈ range (r (blk x)), L x k * L y k else 0) * ⟪v x, v y⟫ =
      ∑ b ∈ B, ∑ k ∈ range (r b), nsq (∑ x ∈ I, (if blk x = b then L x k else 0) • v x) := by
  simp only [gram_rows]
  --> ⊢ … = ∑ x ∈ B, ∑ x_1 ∈ I, ∑ y ∈ I, (∑ r ∈ range (r x), (if blk x_1 = x then L x_1 r else 0) * if blk y = x then L y r else 0) * ⟪v x_1, v y⟫
  rw [sum_comm (s := B)]
  --> ⊢ … = ∑ y ∈ I, ∑ x ∈ B, ∑ y_1 ∈ I, (∑ r ∈ range (r x), (if blk y = x then L y r else 0) * if blk y_1 = x then L y_1 r else 0) * ⟪v y, v y_1⟫
  refine sum_congr rfl fun x hx => ?_
  --> x : ι;  hx : x ∈ I
  --> ⊢ … = ∑ x_1 ∈ B, ∑ y ∈ I, (∑ r ∈ range (r x_1), (if blk x = x_1 then L x r else 0) * if blk y = x_1 then L y r else 0) * ⟪v x, v y⟫
  rw [sum_comm (s := B)]
  --> ⊢ … = ∑ y ∈ I, ∑ x_1 ∈ B, …
  refine sum_congr rfl fun y _ => ?_
  --> y : ι;  x✝ : y ∈ I
  --> ⊢ (if blk x = blk y then ∑ k ∈ range (r (blk x)), L x k * L y k else 0) * ⟪v x, v y⟫ = ∑ x_1 ∈ B, (∑ r ∈ range (r x_1), (if blk x = x_1 then L x r else 0) * if blk y = x_1 then L y r else 0) * ⟪v x, v y⟫
  rw [sum_eq_single_of_mem (blk x) (hB x hx) fun b _ hb => by simp [hb.symm]]
  --> ⊢ … = (∑ r ∈ range (r (blk x)), (if blk x = blk x then L x r else 0) * if blk y = blk x then L y r else 0) * ⟪v x, v y⟫
  by_cases h : blk x = blk y
  --> h : blk x = blk y
  · simp [h]
  --> h : ¬blk x = blk y
  · simp [h, Ne.symm h]

/-- A matrix of finite blocks, each a sum of squares, against any positive form. -/
theorem blk_nonneg {ι : Type*} (I : Finset ι) (blk : ι → ℕ) (r : ℕ → ℕ) (L : ι → ℕ → ℝ) (G : ι → ι → ℝ)
    (hG : ∀ c : ι → ℝ, 0 ≤ ∑ x ∈ I, ∑ y ∈ I, c x * c y * G x y) :
    0 ≤ ∑ x ∈ I, ∑ y ∈ I, (if blk x = blk y then ∑ k ∈ range (r (blk x)), L x k * L y k else 0) * G x y := by
  refine (sum_nonneg (s := I.image blk) fun b _ => sum_nonneg (s := range (r b)) fun k _ =>
    hG fun x => if blk x = b then L x k else 0).trans_eq ?_
  --> ⊢ ∑ i ∈ image blk I, ∑ i_1 ∈ range (r i), ∑ x ∈ I, ∑ y ∈ I, ((if blk x = i then L x i_1 else 0) * if blk y = i then L y i_1 else 0) * G x y = …
  simp only [sum_comm (s := range _) (t := I)]
  --> ⊢ ∑ x ∈ image blk I, ∑ x_1 ∈ I, ∑ y ∈ I, ∑ x_2 ∈ range (r x), ((if blk x_1 = x then L x_1 x_2 else 0) * if blk y = x then L y x_2 else 0) * G x_1 y = …
  rw [sum_comm]
  --> ⊢ ∑ y ∈ I, ∑ x ∈ image blk I, ∑ y_1 ∈ I, ∑ x_1 ∈ range (r x), ((if blk y = x then L y x_1 else 0) * if blk y_1 = x then L y_1 x_1 else 0) * G y y_1 = …
  refine sum_congr rfl fun x hx => ?_
  --> x : ι;  hx : x ∈ I
  --> ⊢ ∑ x_1 ∈ image blk I, ∑ y ∈ I, ∑ x_2 ∈ range (r x_1), ((if blk x = x_1 then L x x_2 else 0) * if blk y = x_1 then L y x_2 else 0) * G x y = …
  rw [sum_comm]
  --> ⊢ ∑ y ∈ I, ∑ x_1 ∈ image blk I, … = …
  refine sum_congr rfl fun y _ => ?_
  --> y : ι;  x✝ : y ∈ I
  --> ⊢ ∑ x_1 ∈ image blk I, ∑ x_2 ∈ range (r x_1), ((if blk x = x_1 then L x x_2 else 0) * if blk y = x_1 then L y x_2 else 0) * G x y = (if blk x = blk y then ∑ k ∈ range (r (blk x)), L x k * L y k else 0) * G x y
  rw [sum_eq_single_of_mem (blk x) (mem_image_of_mem _ hx) fun b _ hb => by simp [hb.symm]]
  --> ⊢ ∑ x_1 ∈ range (r (blk x)), ((if blk x = blk x then L x x_1 else 0) * if blk y = blk x then L y x_1 else 0) * G x y = …
  by_cases h : blk x = blk y
  --> h : blk x = blk y
  · simp [h, sum_mul]
  --> h : ¬blk x = blk y
  · simp [h, Ne.symm h]

theorem gram_blk {ι : Type*} (I : Finset ι) (blk : ι → ℕ) (r : ℕ → ℕ) (L : ι → ℕ → ℝ) (v : ι → H) :
    0 ≤ ∑ x ∈ I, ∑ y ∈ I, (if blk x = blk y then ∑ k ∈ range (r (blk x)), L x k * L y k else 0) * ⟪v x, v y⟫ :=
  blk_nonneg I blk r L _ fun c => by rw [← inner_ss]; /-> ⊢ 0 ≤ ⟪∑ i ∈ I, c i • v i, ∑ j ∈ I, c j • v j⟫ -/ exact real_inner_self_nonneg

theorem nsq_split {ξ : ℝ} (hξ : 0 < ξ) (x : H) (n : ℕ) (y : ℕ → H) (k g ω : ℕ → ℝ) (hω : ∀ b, 0 < ω b)
    (hk : ∀ b, 0 ≤ k b) (hg : ∀ b, 0 ≤ g b) (h : ∀ b, nsq (y b) ≤ k b * g b) :
    nsq (x + ∑ b ∈ range n, y b) ≤
      (1 + ξ) * nsq x + (1 + 1 / ξ) * ((∑ b ∈ range n, k b / ω b) * ∑ b ∈ range n, ω b * g b) := by
  have h1 : nsq (∑ b ∈ range n, y b) ≤ (∑ b ∈ range n, k b / ω b) * ∑ b ∈ range n, ω b * g b := by
    rw [nsq, real_inner_self_eq_norm_sq]
    --> ⊢ ‖∑ b ∈ range n, y b‖ ^ 2 ≤ (∑ b ∈ range n, k b / ω b) * ∑ b ∈ range n, ω b * g b
    refine (pow_le_pow_left₀ (norm_nonneg _) (norm_sum_le _ _) 2).trans
      (sum_sq_le_sum_mul_sum_of_sq_le_mul _ (fun b _ => div_nonneg (hk b) (hω b).le) (fun b _ => mul_nonneg (hω b).le (hg b)) fun b _ => ?_)
    --> b : ℕ;  x✝ : b ∈ range n  ⊢ ‖y b‖ ^ 2 ≤ k b / ω b * (ω b * g b)
    rw [← real_inner_self_eq_norm_sq]
    --> ⊢ ⟪y b, y b⟫ ≤ k b / ω b * (ω b * g b)
    refine (h b).trans_eq ?_
    --> ⊢ k b * g b = k b / ω b * (ω b * g b)
    have := hω b
    --> this : 0 < ω b
    field_simp
  generalize ∑ b ∈ range n, y b = z at *
  --> z : H;  h1 : nsq z ≤ (∑ b ∈ range n, k b / ω b) * ∑ b ∈ range n, ω b * g b
  --> ⊢ nsq (x + z) ≤ (1 + ξ) * nsq x + (1 + 1 / ξ) * ((∑ b ∈ range n, k b / ω b) * ∑ b ∈ range n, ω b * g b)
  have h2 := nsq_nonneg (ξ • x - z)
  --> h2 : 0 ≤ nsq (ξ • x - z)
  rw [nsq_sub, nsq_smul, real_inner_smul_left] at h2
  --> h2 : 0 ≤ ξ ^ 2 * nsq x - 2 * (ξ * ⟪x, z⟫) + nsq z
  have h3 : 2 * ⟪x, z⟫ ≤ ξ * nsq x + 1 / ξ * nsq z := by field_simp; /-> ⊢ 2 * ⟪x, z⟫ * ξ ≤ ξ ^ 2 * nsq x + nsq z -/ linarith
  have h4 := mul_le_mul_of_nonneg_left h1 (show 0 ≤ 1 + 1 / ξ by positivity)
  --> h4 : (1 + 1 / ξ) * nsq z ≤ (1 + 1 / ξ) * ((∑ b ∈ range n, k b / ω b) * ∑ b ∈ range n, ω b * g b)
  rw [nsq_add]; /-> ⊢ nsq x + 2 * ⟪x, z⟫ + nsq z ≤ … -/ linarith

def PP (k : ℕ) : Finset (ℕ × ℕ) := (range k ×ˢ range k).filter fun x => x.2 < x.1
theorem mem_PP {k : ℕ} {x : ℕ × ℕ} : x ∈ PP k ↔ x.2 < x.1 ∧ x.1 < k := by simp [PP]; /-> ⊢ (x.1 < k ∧ x.2 < k) ∧ x.2 < x.1 ↔ x.2 < x.1 ∧ x.1 < k -/ omega

theorem sum_PP {M : Type*} [AddCommMonoid M] (k : ℕ) (f : ℕ × ℕ → M) :
    ∑ x ∈ PP k, f x = ∑ p ∈ range k, ∑ q ∈ range p, f (p, q) := by
  rw [PP, sum_filter, sum_product]
  --> ⊢ (∑ x ∈ range k, ∑ y ∈ range k, if (x, y).2 < (x, y).1 then f (x, y) else 0) = …
  exact sum_congr rfl fun p hp => sum_pad (mem_range.1 hp).le _

theorem sum_sq_PP {M : Type*} [AddCommMonoid M] (k : ℕ) (f : ℕ → ℕ → M) (h : ∀ p, f p p = 0) :
    ∑ p ∈ range k, ∑ q ∈ range k, f p q = ∑ x ∈ PP k, (f x.1 x.2 + f x.2 x.1) := by
  rw [sum_PP]
  --> ⊢ ∑ p ∈ range k, ∑ q ∈ range k, f p q = ∑ p ∈ range k, ∑ q ∈ range p, (f (p, q).1 (p, q).2 + f (p, q).2 (p, q).1)
  induction k with
  --> ⊢ ∑ p ∈ range 0, ∑ q ∈ range 0, f p q = ∑ p ∈ range 0, …
  | zero => simp
  --> ih : ∑ p ∈ range k, ∑ q ∈ range k, f p q = ∑ p ∈ range k, ∑ q ∈ range p, (f (p, q).1 (p, q).2 + f (p, q).2 (p, q).1)
  --> ⊢ ∑ p ∈ range (k + 1), ∑ q ∈ range (k + 1), f p q = ∑ p ∈ range (k + 1), …
  | succ k ih => simp only [sum_range_succ, sum_add_distrib, h] at ih ⊢; rw [ih]; /-> ih : ∑ p ∈ range k, ∑ q ∈ range k, f p q = ∑ x ∈ range k, ∑ x_1 ∈ range x, f x x_1 + ∑ x ∈ range k, ∑ x_1 ∈ range x, f x_1 x  ⊢ ∑ x ∈ range k, ∑ x_1 ∈ range x, f x x_1 + ∑ x ∈ range k, ∑ x_1 ∈ range x, f x_1 x + ∑ q ∈ range k, f k q + (∑ x ∈ range k, f x k + 0) = ∑ x ∈ range k, ∑ x_1 ∈ range x, f x x_1 + ∑ q ∈ range k, f k q + (∑ x ∈ range k, ∑ x_1 ∈ range x, f x_1 x + ∑ x ∈ range k, f x k) -/ abel

theorem PP_pad {M : Type*} [AddCommMonoid M] {k n : ℕ} (h : k ≤ n) (f : ℕ × ℕ → M) :
    ∑ x ∈ PP n, (if x.1 < k then f x else 0) = ∑ x ∈ PP k, f x := by
  rw [← sum_filter]; congr 1; ext p; simp [mem_PP]; /-> p : ℕ × ℕ  ⊢ p.1 < k → p.2 < p.1 → p.1 < n -/ omega

def asym (C : ℕ → ℕ → ℕ → ℕ → ℝ) (p q r s : ℕ) : ℝ := C p q r s - C q p r s - C p q s r + C q p s r

namespace CAR
variable (m : CAR H)

def flip : CAR H where
  Ψ := m.Ψ
  a := m.c
  c := m.a
  normal := m.normal
  adjoint p u w := by rw [real_inner_comm, ← m.adjoint, real_inner_comm]
  aa := m.cc
  cc := m.aa
  ac p q u := by rw [m.ac, dl_comm]; abel

section
variable (p q r s t u : ℕ)
theorem γ_comm : m.γ p q = m.γ q p := real_inner_comm ..
theorem Γ_comm : m.Γ p q r s = m.Γ r s p q := real_inner_comm ..
theorem Γ_swap_left : m.Γ p q r s = -m.Γ q p r s := by rw [Γ, Γ, m.aa q, inner_neg_left]
theorem Γ_swap_right : m.Γ p q r s = -m.Γ p q s r := by rw [Γ, Γ, m.aa s, inner_neg_right]
theorem aa_self (v : H) : m.a p (m.a p v) = 0 := by
  have := m.aa p p v
  --> this : (m.a p) ((m.a p) v) = -(m.a p) ((m.a p) v)
  linear_combination (norm := module) (1 / 2 : ℝ) • this
theorem adjoint' (v w : H) : ⟪v, m.c p w⟫ = ⟪m.a p v, w⟫ := (m.flip.adjoint p v w).symm

theorem inner_c (v w : H) : ⟪m.c p v, m.c q w⟫ = dl p q * ⟪v, w⟫ - ⟪m.a q v, m.a p w⟫ := by
  rw [m.adjoint, m.ac, inner_sub_right, real_inner_smul_right, adjoint']

theorem inner_cc (v w : H) : ⟪m.c p (m.c q v), m.c r (m.c s w)⟫ =
    (dl p r * dl q s - dl p s * dl q r) * ⟪v, w⟫ - dl p r * ⟪m.a s v, m.a q w⟫ -
      dl q s * ⟪m.a r v, m.a p w⟫ + dl p s * ⟪m.a r v, m.a q w⟫ +
      dl q r * ⟪m.a s v, m.a p w⟫ + ⟪m.a s (m.a r v), m.a q (m.a p w)⟫ := by
  rw [m.adjoint, m.adjoint]
  --> ⊢ ⟪v, (m.a q) ((m.a p) ((m.c r) ((m.c s) w)))⟫ = …
  simp only [m.ac, map_sub, map_smul, inner_sub_right, real_inner_smul_right, adjoint']
  --> ⊢ dl p r * (dl q s * ⟪v, w⟫ - ⟪(m.a s) v, (m.a q) w⟫) - (dl p s * (dl q r * ⟪v, w⟫ - ⟪(m.a r) v, (m.a q) w⟫) - (dl q r * ⟪(m.a s) v, (m.a p) w⟫ - (dl q s * ⟪(m.a r) v, (m.a p) w⟫ - …))) = (dl p r * dl q s - dl p s * dl q r) * ⟪v, w⟫ - dl p r * ⟪(m.a s) v, (m.a q) w⟫ - dl q s * ⟪(m.a r) v, (m.a p) w⟫ + dl p s * ⟪(m.a r) v, (m.a q) w⟫ + dl q r * ⟪(m.a s) v, (m.a p) w⟫ + ⟪(m.a s) ((m.a r) v), (m.a q) ((m.a p) w)⟫
  ring

theorem Q : ⟪m.c p (m.c q m.Ψ), m.c r (m.c s m.Ψ)⟫ = dl p r * dl q s - dl p s * dl q r -
    dl p r * m.γ s q - dl q s * m.γ r p + dl p s * m.γ r q + dl q r * m.γ s p + m.Γ r s p q := by
  rw [inner_cc, m.normal, mul_one]; rfl

theorem G : ⟪m.c q (m.a p m.Ψ), m.c s (m.a r m.Ψ)⟫ = dl q s * m.γ p r - m.Γ p s r q := inner_c ..

theorem T2 : ⟪m.c r (m.a q (m.a p m.Ψ)), m.c u (m.a t (m.a s m.Ψ))⟫ +
    ⟪m.c p (m.c q (m.a r m.Ψ)), m.c s (m.c t (m.a u m.Ψ))⟫ =
    dl r u * m.Γ p q s t + (dl p s * dl q t - dl p t * dl q s) * m.γ r u - dl p s * m.Γ r t u q -
      dl q t * m.Γ r s u p + dl p t * m.Γ r s u q + dl q s * m.Γ r t u p := by
  rw [inner_cc, inner_c, real_inner_comm (m.a r _) (m.a u _), m.aa u q, m.aa u p, m.aa r t, m.aa r s]
  simp only [γ, Γ, map_neg, neg_neg]
  ring
end

theorem nsq_ca (k : ℕ) (x : ℕ → ℝ) (v : H) :
    nsq (∑ u ∈ range k, x u • m.c u v) + nsq (∑ u ∈ range k, x u • m.a u v) = (∑ u ∈ range k, x u ^ 2) * nsq v := by
  simp only [nsq, inner_ss, ← sum_add_distrib, sum_mul]
  --> ⊢ ∑ x_1 ∈ range k, ∑ x_2 ∈ range k, (x x_1 * x x_2 * ⟪(m.c x_1) v, (m.c x_2) v⟫ + x x_1 * x x_2 * ⟪(m.a x_1) v, (m.a x_2) v⟫) = ∑ i ∈ range k, x i ^ 2 * ⟪v, v⟫
  refine sum_congr rfl fun p hp => ?_
  --> p : ℕ;  hp : p ∈ range k
  --> ⊢ ∑ x_1 ∈ range k, (x p * x x_1 * ⟪(m.c p) v, (m.c x_1) v⟫ + x p * x x_1 * ⟪(m.a p) v, (m.a x_1) v⟫) = x p ^ 2 * ⟪v, v⟫
  rw [← sum_dl hp fun q => x q ^ 2 * ⟪v, v⟫]
  --> ⊢ … = ∑ q ∈ range k, dl p q * (x q ^ 2 * ⟪v, v⟫)
  refine sum_congr rfl fun q _ => ?_
  --> q : ℕ;  x✝ : q ∈ range k
  --> ⊢ x p * x q * ⟪(m.c p) v, (m.c q) v⟫ + x p * x q * ⟪(m.a p) v, (m.a q) v⟫ = dl p q * (x q ^ 2 * ⟪v, v⟫)
  rw [inner_c, real_inner_comm (m.a q v), dl]
  --> ⊢ x p * x q * ((if p = q then 1 else 0) * ⟪v, v⟫ - ⟪(m.a q) v, (m.a p) v⟫) + x p * x q * ⟪(m.a q) v, (m.a p) v⟫ = (if p = q then 1 else 0) * (x q ^ 2 * ⟪v, v⟫)
  split_ifs with h
  --> h : p = q
  --> ⊢ x p * x q * (1 * ⟪v, v⟫ - ⟪(m.a q) v, (m.a p) v⟫) + x p * x q * ⟪(m.a q) v, (m.a p) v⟫ = 1 * (x q ^ 2 * ⟪v, v⟫)
  · subst h; /-> ⊢ x p * x p * (1 * ⟪v, v⟫ - ⟪(m.a p) v, (m.a p) v⟫) + x p * x p * ⟪(m.a p) v, (m.a p) v⟫ = 1 * (x p ^ 2 * ⟪v, v⟫) -/ ring
  --> h : ¬p = q
  --> ⊢ x p * x q * (0 * ⟪v, v⟫ - ⟪(m.a q) v, (m.a p) v⟫) + x p * x q * ⟪(m.a q) v, (m.a p) v⟫ = 0 * (x q ^ 2 * ⟪v, v⟫)
  · ring

theorem nsq_c_le (k : ℕ) (x : ℕ → ℝ) (v : H) : nsq (∑ u ∈ range k, x u • m.c u v) ≤ (∑ u ∈ range k, x u ^ 2) * nsq v := by
  rw [← nsq_ca]; /-> ⊢ … ≤ nsq (∑ u ∈ range k, x u • (c ?m u) v) + nsq (∑ u ∈ range k, x u • (a ?m u) v) -/ exact le_add_of_nonneg_right (nsq_nonneg _)

theorem lemmaF (n k : ℕ) (T : ℕ → ℕ → ℕ → ℝ) (hT : ∀ t u b, T u t b = -T t u b) (l : ℕ → ℝ) :
    nsq ((1 / 2 : ℝ) • (∑ t ∈ range k, ∑ u ∈ range k, ∑ b ∈ range n, T t u b • m.c b (m.a u (m.a t m.Ψ))) - ∑ t ∈ range k, l t • m.a t m.Ψ) ≤
      (∑ b ∈ range n, nsq (∑ t ∈ range k, ∑ u ∈ range k, T t u b • m.a u (m.a t m.Ψ))) / 4 +
      ∑ t ∈ range k, nsq (∑ u ∈ range k, ∑ b ∈ range n, T t u b • m.c u (m.a b m.Ψ) - l t • m.Ψ) -
      (∑ t ∈ range k, ∑ u ∈ range k, nsq (∑ b ∈ range n, T t u b • m.a b m.Ψ)) / 2 := by
  let S (f : ℕ → ℕ → ℕ → ℝ) := ∑ t ∈ range k, ∑ u ∈ range k, ∑ b ∈ range n, T t u b * f t u b
  have Sadd (f g) : S (fun t u b => f t u b + g t u b) = S f + S g := by simp only [S, mul_add, sum_add_distrib]
  have Ssub (f g) : S (fun t u b => f t u b - g t u b) = S f - S g := by simp only [S, mul_sub, sum_sub_distrib]
  have Smul (c f) : S (fun t u b => c * f t u b) = c * S f := by simp only [S, mul_sum, mul_left_comm c]
  have Santi (f : ℕ → ℕ → ℕ → ℝ) : S (fun t u b => f t u b - f u t b) = 2 * S f := by
    have : S (fun t u b => f u t b) = -S f := by
      simp only [S]; rw [sum_comm]; simp only [← sum_neg_distrib]
      --> ⊢ ∑ y ∈ range k, ∑ x ∈ range k, ∑ x_1 ∈ range n, T x y x_1 * f y x x_1 = ∑ x ∈ range k, ∑ x_1 ∈ range k, ∑ x_2 ∈ range n, -(T x x_1 x_2 * f x x_1 x_2)
      exact sum_congr rfl fun t _ => sum_congr rfl fun u _ => sum_congr rfl fun b _ => by rw [hT t u]; /-> t : ℕ;  x✝² : t ∈ range k;  u : ℕ;  x✝¹ : u ∈ range k;  b : ℕ;  x✝ : b ∈ range n  ⊢ -T t u b * f t u b = -(T t u b * f t u b) -/ ring
    rw [Ssub, this]; /-> ⊢ S f - -S f = 2 * S f -/ ring
  have Sl (v : ℕ → ℕ → ℕ → H) (w : H) : ⟪∑ t ∈ range k, ∑ u ∈ range k, ∑ b ∈ range n, T t u b • v t u b, w⟫ = S fun t u b => ⟪v t u b, w⟫ := by
    simp only [S, sum_inner, real_inner_smul_left]
  have Sr (v : ℕ → ℕ → ℕ → H) (w : H) : ⟪w, ∑ t ∈ range k, ∑ u ∈ range k, ∑ b ∈ range n, T t u b • v t u b⟫ = S fun t u b => ⟪w, v t u b⟫ := by
    simp only [S, inner_sum, real_inner_smul_right]
  let X := ∑ t ∈ range k, ∑ u ∈ range k, ∑ b ∈ range n, T t u b • m.c b (m.a u (m.a t m.Ψ))
  let Y := ∑ t ∈ range k, ∑ u ∈ range k, ∑ b ∈ range n, T t u b • m.c t (m.c u (m.a b m.Ψ))
  let Z (b) := ∑ t ∈ range k, ∑ u ∈ range k, T t u b • m.a u (m.a t m.Ψ)
  let Gt (t) := ∑ u ∈ range k, ∑ b ∈ range n, T t u b • m.c u (m.a b m.Ψ)
  let P (t u) := ∑ b ∈ range n, T t u b • m.a b m.Ψ
  let f (t u b t' u' b') := dl t t' * ⟪m.c u (m.a b m.Ψ), m.c u' (m.a b' m.Ψ)⟫ - 1 / 2 * (dl t t' * (dl u u' * m.γ b b'))
  have e1 : nsq X + nsq Y = (S fun t u b => S fun t' u' b' => dl b b' * m.Γ t u t' u') + 4 * S fun t u b => S (f t u b) := by
    simp only [nsq, X, Y]
    --> ⊢ ⟪∑ t ∈ range k, ∑ u ∈ range k, ∑ b ∈ range n, T t u b • (m.c b) ((m.a u) ((m.a t) m.Ψ)), ∑ t ∈ range k, ∑ u ∈ range k, ∑ b ∈ range n, T t u b • (m.c b) ((m.a u) ((m.a t) m.Ψ))⟫ + ⟪∑ t ∈ range k, ∑ u ∈ range k, ∑ b ∈ range n, T t u b • (m.c t) ((m.c u) ((m.a b) m.Ψ)), ∑ t ∈ range k, ∑ u ∈ range k, ∑ b ∈ range n, T t u b • (m.c t) ((m.c u) ((m.a b) m.Ψ))⟫ = …
    rw [Sl, Sl, ← Sadd]
    --> ⊢ (S fun t u b => ⟪(m.c b) ((m.a u) ((m.a t) m.Ψ)), …⟫ + ⟪(m.c t) ((m.c u) ((m.a b) m.Ψ)), …⟫) = …
    simp only [Sr, ← Sadd]
    --> ⊢ (S fun t u b => S fun t_1 u_1 b_1 => ⟪(m.c b) ((m.a u) ((m.a t) m.Ψ)), (m.c b_1) ((m.a u_1) ((m.a t_1) m.Ψ))⟫ + ⟪(m.c t) ((m.c u) ((m.a b) m.Ψ)), (m.c t_1) ((m.c u_1) ((m.a b_1) m.Ψ))⟫) = …
    have this (t u b t' u' b') : ⟪m.c b (m.a u (m.a t m.Ψ)), m.c b' (m.a u' (m.a t' m.Ψ))⟫ +
        ⟪m.c t (m.c u (m.a b m.Ψ)), m.c t' (m.c u' (m.a b' m.Ψ))⟫ = dl b b' * m.Γ t u t' u' +
        ((f t u b t' u' b' - f t u b u' t' b') - (f u t b t' u' b' - f u t b u' t' b')) := by
      rw [T2]; simp only [f, G]; ring
    simp only [this]
    --> ⊢ (S fun t u b => S fun t_1 u_1 b_1 => dl b b_1 * m.Γ t u t_1 u_1 + (f t u b t_1 u_1 b_1 - f t u b u_1 t_1 b_1 - (f u t b t_1 u_1 b_1 - f u t b u_1 t_1 b_1))) = …
    have h2 (t u b) : (S fun t' u' b' => dl b b' * m.Γ t u t' u' +
        ((f t u b t' u' b' - f t u b u' t' b') - (f u t b t' u' b' - f u t b u' t' b'))) =
        (S fun t' u' b' => dl b b' * m.Γ t u t' u') + 2 * (S (f t u b) - S (f u t b)) := by
      rw [Sadd, Ssub, Santi (f t u b), Santi (f u t b)]; /-> ⊢ (S fun t_1 u_1 b_1 => dl b b_1 * m.Γ t u t_1 u_1) + (2 * S (f t u b) - 2 * S (f u t b)) = … -/ ring
    simp only [h2]
    --> ⊢ (S fun t u b => (S …) + 2 * (S (f t u b) - S (f u t b))) = (S fun t u b => S fun t' u' b' => dl b b' * m.Γ t u t' u') + 4 * S fun t u b => S (f t u b)
    rw [Sadd, Smul, Santi fun t u b => S (f t u b)]; /-> ⊢ … + 2 * (2 * S fun t u b => S (f t u b)) = (S fun t u b => S fun t' u' b' => dl b b' * m.Γ t u t' u') + 4 * S fun t u b => S (f t u b) -/ ring
  have e2 : (S fun t u b => S fun t' u' b' => dl b b' * m.Γ t u t' u') = ∑ b ∈ range n, nsq (Z b) := by
    trans S fun t u b => ⟪m.a u (m.a t m.Ψ), Z b⟫
    --> ⊢ (S fun t u b => S fun t' u' b' => dl b b' * m.Γ t u t' u') = S fun t u b => ⟪(m.a u) ((m.a t) m.Ψ), Z b⟫
    · refine sum_congr rfl fun t _ => sum_congr rfl fun u _ => sum_congr rfl fun b hb => ?_
      --> t : ℕ;  x✝¹ : t ∈ range k;  u : ℕ;  x✝ : u ∈ range k;  b : ℕ;  hb : b ∈ range n
      --> ⊢ T t u b * (fun t u b => …) t u b = T t u b * (fun t u b => ⟪(m.a u) ((m.a t) m.Ψ), Z b⟫) t u b
      simp only [S, mul_left_comm _ (dl _ _), sum_dl hb, Z, inner_sum, real_inner_smul_right, Γ]
    --> ⊢ (S fun t u b => ⟪(m.a u) ((m.a t) m.Ψ), Z b⟫) = ∑ b ∈ range n, nsq (Z b)
    · simp only [S]; rw [sum_comm_cycle]
      --> ⊢ ∑ z ∈ range n, ∑ x ∈ range k, ∑ y ∈ range k, T x y z * ⟪(m.a y) ((m.a x) m.Ψ), Z z⟫ = ∑ b ∈ range n, nsq (Z b)
      refine sum_congr rfl fun b _ => ?_
      --> b : ℕ;  x✝ : b ∈ range n
      --> ⊢ ∑ x ∈ range k, ∑ y ∈ range k, T x y b * ⟪(m.a y) ((m.a x) m.Ψ), Z b⟫ = nsq (Z b)
      change _ = ⟪∑ t ∈ range k, ∑ u ∈ range k, T t u b • m.a u (m.a t m.Ψ), Z b⟫
      --> ⊢ … = ⟪∑ t ∈ range k, ∑ u ∈ range k, T t u b • (m.a u) ((m.a t) m.Ψ), Z b⟫
      simp only [sum_inner, real_inner_smul_left]
  have e3 : (S fun t u b => S (f t u b)) = ∑ t ∈ range k, nsq (Gt t) - 1 / 2 * ∑ t ∈ range k, ∑ u ∈ range k, nsq (P t u) := by
    trans S fun t u b => ⟪m.c u (m.a b m.Ψ), Gt t⟫ - 1 / 2 * ⟪m.a b m.Ψ, P t u⟫
    --> ⊢ (S fun t u b => S (f t u b)) = S fun t u b => ⟪(m.c u) ((m.a b) m.Ψ), Gt t⟫ - 1 / 2 * ⟪(m.a b) m.Ψ, P t u⟫
    · refine sum_congr rfl fun t ht => sum_congr rfl fun u hu => sum_congr rfl fun b _ => ?_
      --> t : ℕ;  ht : t ∈ range k;  u : ℕ;  hu : u ∈ range k;  b : ℕ;  x✝ : b ∈ range n
      --> ⊢ T t u b * (fun t u b => S (f t u b)) t u b = T t u b * (fun t u b => …) t u b
      congr 1
      --> ⊢ (fun t u b => S (f t u b)) t u b = …
      simp only [f]
      --> ⊢ (S fun t' u' b' => dl t t' * ⟪(m.c u) ((m.a b) m.Ψ), (m.c u') ((m.a b') m.Ψ)⟫ - 1 / 2 * (dl t t' * (dl u u' * m.γ b b'))) = …
      rw [Ssub, Smul]
      --> ⊢ ((S fun t_1 u_1 b_1 => dl t t_1 * ⟪(m.c u) ((m.a b) m.Ψ), (m.c u_1) ((m.a b_1) m.Ψ)⟫) - 1 / 2 * S fun t_1 u_1 b_1 => dl t t_1 * (dl u u_1 * m.γ b b_1)) = …
      simp only [S, mul_left_comm (T _ _ _) (dl _ _), ← mul_sum, sum_dl ht, sum_dl hu, Gt, P, inner_sum, real_inner_smul_right, γ]
    --> ⊢ (S fun t u b => ⟪(m.c u) ((m.a b) m.Ψ), Gt t⟫ - 1 / 2 * ⟪(m.a b) m.Ψ, P t u⟫) = …
    · rw [Ssub, Smul]
      --> ⊢ ((S fun t u b => ⟪(m.c u) ((m.a b) m.Ψ), Gt t⟫) - 1 / 2 * S fun t u b => ⟪(m.a b) m.Ψ, P t u⟫) = …
      have a1 (t) : nsq (Gt t) = ⟪∑ u ∈ range k, ∑ b ∈ range n, T t u b • m.c u (m.a b m.Ψ), Gt t⟫ := rfl
      have a2 (t u) : nsq (P t u) = ⟪∑ b ∈ range n, T t u b • m.a b m.Ψ, P t u⟫ := rfl
      simp only [a1, a2, S, sum_inner, real_inner_smul_left]
  have e4 : ⟪X, ∑ t ∈ range k, l t • m.a t m.Ψ⟫ + ⟪Y, ∑ t ∈ range k, l t • m.c t m.Ψ⟫ = 2 * ∑ t ∈ range k, ⟪Gt t, l t • m.Ψ⟫ := by
    rw [inner_sum, inner_sum, ← sum_add_distrib, mul_sum]
    --> ⊢ ∑ x ∈ range k, (⟪X, l x • (m.a x) m.Ψ⟫ + ⟪Y, l x • (m.c x) m.Ψ⟫) = ∑ i ∈ range k, 2 * ⟪Gt i, l i • m.Ψ⟫
    refine sum_congr rfl fun s hs => ?_
    --> s : ℕ;  hs : s ∈ range k  ⊢ ⟪X, l s • (m.a s) m.Ψ⟫ + ⟪Y, l s • (m.c s) m.Ψ⟫ = 2 * ⟪Gt s, l s • m.Ψ⟫
    simp only [real_inner_smul_right, ← mul_add, X, Y]
    --> ⊢ l s * (⟪∑ t ∈ range k, ∑ u ∈ range k, ∑ b ∈ range n, T t u b • (m.c b) ((m.a u) ((m.a t) m.Ψ)), (m.a s) m.Ψ⟫ + ⟪∑ t ∈ range k, ∑ u ∈ range k, ∑ b ∈ range n, T t u b • (m.c t) ((m.c u) ((m.a b) m.Ψ)), (m.c s) m.Ψ⟫) = 2 * (l s * ⟪Gt s, m.Ψ⟫)
    rw [Sl, Sl, ← Sadd, mul_left_comm]
    --> ⊢ (l s * S fun t u b => ⟪(m.c b) ((m.a u) ((m.a t) m.Ψ)), (m.a s) m.Ψ⟫ + ⟪(m.c t) ((m.c u) ((m.a b) m.Ψ)), (m.c s) m.Ψ⟫) = l s * (2 * ⟪Gt s, m.Ψ⟫)
    congr 1
    --> ⊢ (S …) = 2 * ⟪Gt s, m.Ψ⟫
    have this (t u b) : ⟪m.c b (m.a u (m.a t m.Ψ)), m.a s m.Ψ⟫ + ⟪m.c t (m.c u (m.a b m.Ψ)), m.c s m.Ψ⟫ = dl s t * m.γ b u - dl s u * m.γ b t := by
      rw [m.adjoint, m.adjoint, m.adjoint, real_inner_comm, dl_comm s, dl_comm s]
      --> ⊢ ⟪(m.a b) ((m.a s) m.Ψ), (m.a u) ((m.a t) m.Ψ)⟫ + ⟪(m.a b) m.Ψ, (m.a u) ((m.a t) ((m.c s) m.Ψ))⟫ = dl t s * m.γ b u - dl u s * m.γ b t
      simp only [m.ac, map_sub, map_smul, inner_sub_right, real_inner_smul_right, adjoint', γ, m.aa b s, inner_neg_left]
      --> ⊢ -⟪(m.a s) ((m.a b) m.Ψ), (m.a u) ((m.a t) m.Ψ)⟫ + (dl t s * ⟪(m.a b) m.Ψ, (m.a u) m.Ψ⟫ - (dl u s * ⟪(m.a b) m.Ψ, (m.a t) m.Ψ⟫ - ⟪(m.a s) ((m.a b) m.Ψ), (m.a u) ((m.a t) m.Ψ)⟫)) = dl t s * ⟪(m.a b) m.Ψ, (m.a u) m.Ψ⟫ - dl u s * ⟪(m.a b) m.Ψ, (m.a t) m.Ψ⟫
      ring
    simp only [this]
    --> ⊢ (S fun t u b => dl s t * m.γ b u - dl s u * m.γ b t) = 2 * ⟪Gt s, m.Ψ⟫
    rw [Santi fun t u b => dl s t * m.γ b u]
    --> ⊢ (2 * S fun t u b => dl s t * m.γ b u) = 2 * ⟪Gt s, m.Ψ⟫
    simp only [S, mul_left_comm (T _ _ _) (dl _ _), ← mul_sum, sum_dl hs, Gt, sum_inner, real_inner_smul_left, m.adjoint, γ]
  have e5 := m.nsq_ca k l m.Ψ
  --> e5 : nsq (∑ u ∈ range k, l u • (m.c u) m.Ψ) + nsq (∑ u ∈ range k, l u • (m.a u) m.Ψ) = (∑ u ∈ range k, l u ^ 2) * nsq m.Ψ
  have h := nsq_nonneg ((1 / 2 : ℝ) • Y - ∑ t ∈ range k, l t • m.c t m.Ψ)
  --> h : 0 ≤ nsq ((1 / 2) • Y - ∑ t ∈ range k, l t • (m.c t) m.Ψ)
  change nsq ((1 / 2 : ℝ) • X - _) ≤ (∑ b ∈ range n, nsq (Z b)) / 4 + ∑ t ∈ range k, nsq (Gt t - _) - (∑ t ∈ range k, ∑ u ∈ range k, nsq (P t u)) / 2
  --> ⊢ nsq ((1 / 2) • X - ∑ t ∈ range k, l t • (m.a t) m.Ψ) ≤ (∑ b ∈ range n, nsq (Z b)) / 4 + ∑ t ∈ range k, nsq (Gt t - l t • m.Ψ) - (∑ t ∈ range k, ∑ u ∈ range k, nsq (P t u)) / 2
  have n1 : nsq m.Ψ = 1 := m.normal
  simp only [nsq_sub, nsq_smul, real_inner_smul_left, sum_add_distrib, sum_sub_distrib, ← mul_sum, n1, mul_one] at h e5 ⊢
  --> h : 0 ≤ (1 / 2) ^ 2 * nsq Y - 2 * (1 / 2 * ⟪Y, ∑ t ∈ range k, l t • (m.c t) m.Ψ⟫) + nsq (∑ t ∈ range k, l t • (m.c t) m.Ψ)
  --> e5 : nsq (∑ u ∈ range k, l u • (m.c u) m.Ψ) + nsq (∑ u ∈ range k, l u • (m.a u) m.Ψ) = ∑ u ∈ range k, l u ^ 2
  --> ⊢ (1 / 2) ^ 2 * nsq X - 2 * (1 / 2 * ⟪X, ∑ t ∈ range k, l t • (m.a t) m.Ψ⟫) + nsq (∑ t ∈ range k, l t • (m.a t) m.Ψ) ≤ (∑ b ∈ range n, nsq (Z b)) / 4 + (∑ x ∈ range k, nsq (Gt x) - 2 * ∑ i ∈ range k, ⟪Gt i, l i • m.Ψ⟫ + ∑ x ∈ range k, l x ^ 2) - …
  linarith

def dv (x : ℕ × ℕ) : H := m.a x.2 (m.a x.1 m.Ψ)
def ev (x : ℕ × ℕ) : H := m.c x.2 (m.a x.1 m.Ψ)
def Nw (n : ℕ) (ω : ℕ → ℝ) : ℝ := ∑ b ∈ range n, ω b * m.γ b b

theorem sum_dv (k : ℕ) (T : ℕ → ℕ → ℝ) :
    ∑ t ∈ range k, ∑ u ∈ range k, T t u • m.a u (m.a t m.Ψ) = ∑ x ∈ PP k, (T x.1 x.2 - T x.2 x.1) • m.dv x := by
  rw [sum_sq_PP _ _ fun p => by simp [aa_self]]
  --> ⊢ ∑ x ∈ PP k, (T x.1 x.2 • (m.a x.2) ((m.a x.1) m.Ψ) + T x.2 x.1 • (m.a x.1) ((m.a x.2) m.Ψ)) = …
  exact sum_congr rfl fun x _ => by rw [dv, m.aa x.1]; /-> x : ℕ × ℕ;  x✝ : x ∈ PP k  ⊢ … + T x.2 x.1 • -(m.a x.2) ((m.a x.1) m.Ψ) = (T x.1 x.2 - T x.2 x.1) • (m.a x.2) ((m.a x.1) m.Ψ) -/ module

theorem sum_dv_anti (k : ℕ) (T : ℕ → ℕ → ℝ) (hT : ∀ t u, T u t = -T t u) :
    ∑ t ∈ range k, ∑ u ∈ range k, T t u • m.a u (m.a t m.Ψ) = (2 : ℝ) • ∑ x ∈ PP k, T x.1 x.2 • m.dv x := by
  rw [sum_dv, smul_sum]; /-> ⊢ ∑ x ∈ PP k, (T x.1 x.2 - T x.2 x.1) • m.dv x = ∑ x ∈ PP k, 2 • T x.1 x.2 • m.dv x -/ exact sum_congr rfl fun x _ => by rw [hT x.1 x.2]; /-> x : ℕ × ℕ;  x✝ : x ∈ PP k  ⊢ (T x.1 x.2 - -T x.1 x.2) • m.dv x = 2 • T x.1 x.2 • m.dv x -/ module

theorem row_split {n A k : ℕ} (hA : A ≤ n) (hk : k ≤ A) {ξ : ℝ} (hξ : 0 < ξ) {ω : ℕ → ℝ} (hω : ∀ b, 0 < ω b) (T : ℕ → ℕ → ℝ) (l : ℝ) :
    nsq (∑ u ∈ range k, ∑ b ∈ range n, T u b • m.c u (m.a b m.Ψ) - l • m.Ψ) ≤
      (1 + ξ) * nsq (∑ x ∈ range A ×ˢ range A, (if x.2 < k then T x.2 x.1 else 0) • m.ev x - l • m.Ψ) +
      (1 + 1 / ξ) * ((∑ b ∈ range n, (if b < A then 0 else ∑ u ∈ range k, T u b ^ 2) / ω b) * m.Nw n ω) := by
  refine le_of_eq_of_le ?_ (nsq_split hξ _ n (fun b => if b < A then 0 else ∑ u ∈ range k, T u b • m.c u (m.a b m.Ψ)) _ (fun b => m.γ b b) ω hω
    (fun b => by split_ifs <;> positivity) (fun b => real_inner_self_nonneg) fun b => ?_)
  --> ⊢ … = nsq (… - l • m.Ψ + ∑ b ∈ range n, if b < A then 0 else ∑ u ∈ range k, T u b • (m.c u) ((m.a b) m.Ψ))
  · congr 1
    --> ⊢ … - l • m.Ψ = … + …
    simp only [sum_product, ite_smul, zero_smul, sum_pad hk, ev]
    --> ⊢ … = ∑ x ∈ range A, ∑ p ∈ range k, T p x • (m.c p) ((m.a x) m.Ψ) - l • m.Ψ + …
    rw [sum_comm, ← sum_pad hA, sub_add_eq_add_sub, ← sum_add_distrib]
    --> ⊢ ∑ y ∈ range n, ∑ x ∈ range k, T x y • (m.c x) ((m.a y) m.Ψ) - l • m.Ψ = ∑ x ∈ range n, ((if x < A then … else 0) + if x < A then 0 else ∑ u ∈ range k, T u x • (m.c u) ((m.a x) m.Ψ)) - l • m.Ψ
    congr 1
    --> ⊢ ∑ y ∈ range n, ∑ x ∈ range k, T x y • (m.c x) ((m.a y) m.Ψ) = ∑ x ∈ range n, ((if x < A then ∑ p ∈ range k, T p x • (m.c p) ((m.a x) m.Ψ) else 0) + if x < A then 0 else ∑ u ∈ range k, T u x • (m.c u) ((m.a x) m.Ψ))
    exact sum_congr rfl fun b _ => by split_ifs <;> simp
  --> b : ℕ  ⊢ nsq (if b < A then 0 else ∑ u ∈ range k, T u b • (m.c u) ((m.a b) m.Ψ)) ≤ … * m.γ b b
  · split_ifs
    --> h✝ : b < A  ⊢ nsq 0 ≤ 0 * m.γ b b
    · simp [nsq]
    --> h✝ : ¬b < A
    --> ⊢ nsq (∑ u ∈ range k, T u b • (m.c u) ((m.a b) m.Ψ)) ≤ (∑ u ∈ range k, T u b ^ 2) * m.γ b b
    · exact m.nsq_c_le k _ _

/-- The square of a particle leg. -/
theorem leg {n A : ℕ} (hA : A ≤ n) (hk : 18 ≤ A) {ξ : ℝ} (hξ : 0 < ξ) {ω : ℕ → ℕ → ℝ} (hω : ∀ t b, 0 < ω t b)
    (T : ℕ → ℕ → ℕ → ℝ) (hT : ∀ t u b, T u t b = -T t u b) (L l : ℕ → ℝ) :
    0 ≤ ∑ p ∈ range n, ∑ q ∈ range n, (L p * (L q - 2 * (if q < 18 then l q else 0)) +
        (if q < 16 then (if p < 16 then -1 else -2) * ∑ x ∈ PP 18, T x.1 x.2 p * T x.1 x.2 q else 0)) * m.γ p q +
      ∑ x ∈ PP 18, ∑ p ∈ range n, ∑ b ∈ range n, 2 * L p * T x.1 x.2 b * m.Γ p b x.1 x.2 +
      ∑ b ∈ range n, nsq (∑ x ∈ PP 18, T x.1 x.2 b • m.dv x) +
      (1 + ξ) * ∑ t ∈ range 18, nsq (∑ x ∈ range A ×ˢ range A, (if x.2 < 18 then T t x.2 x.1 else 0) • m.ev x - l t • m.Ψ) +
      (1 + 1 / ξ) * ∑ t ∈ range 18, (∑ b ∈ range n, (if b < A then 0 else ∑ u ∈ range 18, T t u b ^ 2) / ω t b) * m.Nw n (ω t) := by
  have F := m.lemmaF n 18 T hT l
  --> F : nsq ((1 / 2) • ∑ t ∈ range 18, ∑ u ∈ range 18, ∑ b ∈ range n, T t u b • (m.c b) ((m.a u) ((m.a t) m.Ψ)) - ∑ t ∈ range 18, l t • (m.a t) m.Ψ) ≤ (∑ b ∈ range n, nsq (∑ t ∈ range 18, ∑ u ∈ range 18, T t u b • (m.a u) ((m.a t) m.Ψ))) / 4 + ∑ t ∈ range 18, nsq (∑ u ∈ range 18, ∑ b ∈ range n, T t u b • (m.c u) ((m.a b) m.Ψ) - l t • m.Ψ) - (∑ t ∈ range 18, ∑ u ∈ range 18, nsq (∑ b ∈ range n, T t u b • (m.a b) m.Ψ)) / 2
  have R := sum_le_sum (s := range 18) fun t _ => m.row_split hA hk hξ (hω t) (T t) (l t)
  --> R : ∑ i ∈ range 18, nsq (∑ u ∈ range 18, ∑ b ∈ range n, T i u b • (m.c u) ((m.a b) m.Ψ) - l i • m.Ψ) ≤ ∑ i ∈ range 18, ((1 + ξ) * nsq (∑ x ∈ range A ×ˢ range A, (if x.2 < 18 then T i x.2 x.1 else 0) • m.ev x - l i • m.Ψ) + (1 + 1 / ξ) * ((∑ b ∈ range n, (if b < A then 0 else ∑ u ∈ range 18, T i u b ^ 2) / ω i b) * m.Nw n (ω i)))
  rw [sum_add_distrib, ← mul_sum, ← mul_sum] at R
  --> R : … ≤ (1 + ξ) * ∑ i ∈ range 18, … + (1 + 1 / ξ) * ∑ i ∈ range 18, … * m.Nw n (ω i)
  have h := nsq_nonneg (∑ p ∈ range n, L p • m.a p m.Ψ +
    ((1 / 2 : ℝ) • (∑ t ∈ range 18, ∑ u ∈ range 18, ∑ b ∈ range n, T t u b • m.c b (m.a u (m.a t m.Ψ))) - ∑ t ∈ range 18, l t • m.a t m.Ψ))
  --> h : 0 ≤ nsq (∑ p ∈ range n, L p • (m.a p) m.Ψ + ((1 / 2) • ∑ t ∈ range 18, ∑ u ∈ range 18, ∑ b ∈ range n, T t u b • (m.c b) ((m.a u) ((m.a t) m.Ψ)) - ∑ t ∈ range 18, l t • (m.a t) m.Ψ))
  rw [nsq_add, inner_sub_right, real_inner_smul_right] at h
  --> h : 0 ≤ nsq (∑ p ∈ range n, L p • (m.a p) m.Ψ) + 2 * (1 / 2 * ⟪∑ p ∈ range n, L p • (m.a p) m.Ψ, …⟫ - ⟪∑ p ∈ range n, L p • (m.a p) m.Ψ, ∑ t ∈ range 18, l t • (m.a t) m.Ψ⟫) + nsq ((1 / 2) • ∑ t ∈ range 18, ∑ u ∈ range 18, ∑ b ∈ range n, T t u b • (m.c b) ((m.a u) ((m.a t) m.Ψ)) - ∑ t ∈ range 18, l t • (m.a t) m.Ψ)
  have e1 : ∑ b ∈ range n, nsq (∑ t ∈ range 18, ∑ u ∈ range 18, T t u b • m.a u (m.a t m.Ψ)) =
      4 * ∑ b ∈ range n, nsq (∑ x ∈ PP 18, T x.1 x.2 b • m.dv x) := by
    rw [mul_sum]; /-> ⊢ … = ∑ i ∈ range n, 4 * nsq (∑ x ∈ PP 18, T x.1 x.2 i • m.dv x) -/ exact sum_congr rfl fun b _ => by rw [m.sum_dv_anti 18 (fun t u => T t u b) fun t u => hT t u b, nsq_smul]; /-> b : ℕ;  x✝ : b ∈ range n  ⊢ 2 ^ 2 * nsq (∑ x ∈ PP 18, T x.1 x.2 b • m.dv x) = 4 * nsq (∑ x ∈ PP 18, T x.1 x.2 b • m.dv x) -/ norm_num
  have e2 : ⟪∑ p ∈ range n, L p • m.a p m.Ψ, ∑ t ∈ range 18, ∑ u ∈ range 18, ∑ b ∈ range n, T t u b • m.c b (m.a u (m.a t m.Ψ))⟫ =
      ∑ x ∈ PP 18, ∑ p ∈ range n, ∑ b ∈ range n, 2 * L p * T x.1 x.2 b * m.Γ p b x.1 x.2 := by
    rw [sum_sq_PP _ _ fun p => by simp [aa_self], inner_sum]
    --> ⊢ ∑ i ∈ PP 18, ⟪∑ p ∈ range n, L p • (m.a p) m.Ψ, ∑ b ∈ range n, T i.1 i.2 b • (m.c b) ((m.a i.2) ((m.a i.1) m.Ψ)) + ∑ b ∈ range n, T i.2 i.1 b • (m.c b) ((m.a i.1) ((m.a i.2) m.Ψ))⟫ = …
    refine sum_congr rfl fun x _ => ?_
    --> x : ℕ × ℕ;  x✝ : x ∈ PP 18
    --> ⊢ ⟪∑ p ∈ range n, L p • (m.a p) m.Ψ, ∑ b ∈ range n, T x.1 x.2 b • (m.c b) ((m.a x.2) ((m.a x.1) m.Ψ)) + ∑ b ∈ range n, T x.2 x.1 b • (m.c b) ((m.a x.1) ((m.a x.2) m.Ψ))⟫ = …
    simp only [inner_add_right, inner_ss]
    --> ⊢ ∑ i ∈ range n, ∑ j ∈ range n, L i * T x.1 x.2 j * ⟪(m.a i) m.Ψ, (m.c j) ((m.a x.2) ((m.a x.1) m.Ψ))⟫ + ∑ i ∈ range n, ∑ j ∈ range n, L i * T x.2 x.1 j * ⟪(m.a i) m.Ψ, (m.c j) ((m.a x.1) ((m.a x.2) m.Ψ))⟫ = …
    simp only [← sum_add_distrib, adjoint', hT x.1 x.2, m.aa x.1 x.2, inner_neg_right, Γ]
    --> ⊢ ∑ x_1 ∈ range n, ∑ x_2 ∈ range n, (L x_1 * T x.1 x.2 x_2 * ⟪(m.a x_2) ((m.a x_1) m.Ψ), (m.a x.2) ((m.a x.1) m.Ψ)⟫ + L x_1 * -T x.1 x.2 x_2 * -⟪(m.a x_2) ((m.a x_1) m.Ψ), (m.a x.2) ((m.a x.1) m.Ψ)⟫) = ∑ p ∈ range n, ∑ b ∈ range n, 2 * L p * T x.1 x.2 b * ⟪(m.a b) ((m.a p) m.Ψ), (m.a x.2) ((m.a x.1) m.Ψ)⟫
    exact sum_congr rfl fun _ _ => sum_congr rfl fun _ _ => by ring
  have e3 : ∑ p ∈ range n, ∑ q ∈ range n, (L p * (L q - 2 * (if q < 18 then l q else 0))) * m.γ p q =
      nsq (∑ p ∈ range n, L p • m.a p m.Ψ) - 2 * ⟪∑ p ∈ range n, L p • m.a p m.Ψ, ∑ t ∈ range 18, l t • m.a t m.Ψ⟫ := by
    rw [nsq, inner_ss, inner_ss, mul_sum, ← sum_sub_distrib]
    --> ⊢ … = ∑ x ∈ range n, (∑ j ∈ range n, L x * L j * ⟪(m.a x) m.Ψ, (m.a j) m.Ψ⟫ - 2 * ∑ j ∈ range 18, L x * l j * ⟪(m.a x) m.Ψ, (m.a j) m.Ψ⟫)
    refine sum_congr rfl fun p _ => ?_
    --> p : ℕ;  x✝ : p ∈ range n
    --> ⊢ … = ∑ j ∈ range n, L p * L j * ⟪(m.a p) m.Ψ, (m.a j) m.Ψ⟫ - 2 * ∑ j ∈ range 18, L p * l j * ⟪(m.a p) m.Ψ, (m.a j) m.Ψ⟫
    rw [← sum_pad (hk.trans hA), mul_sum, ← sum_sub_distrib]
    --> ⊢ … = ∑ x ∈ range n, (L p * L x * ⟪(m.a p) m.Ψ, (m.a x) m.Ψ⟫ - 2 * if x < 18 then L p * l x * ⟪(m.a p) m.Ψ, (m.a x) m.Ψ⟫ else 0)
    exact sum_congr rfl fun q _ => by rw [γ]; /-> q : ℕ;  x✝ : q ∈ range n  ⊢ … * ⟪(m.a p) m.Ψ, (m.a q) m.Ψ⟫ = L p * L q * ⟪(m.a p) m.Ψ, (m.a q) m.Ψ⟫ - 2 * if q < 18 then L p * l q * ⟪(m.a p) m.Ψ, (m.a q) m.Ψ⟫ else 0 -/ split_ifs <;> ring
  have e4 : -∑ t ∈ range 18, ∑ u ∈ range 18, nsq (∑ b ∈ range n, T t u b • m.a b m.Ψ) ≤ 2 * ∑ p ∈ range n, ∑ q ∈ range n,
      (if q < 16 then (if p < 16 then -1 else -2) * ∑ x ∈ PP 18, T x.1 x.2 p * T x.1 x.2 q else 0) * m.γ p q := by
    have z (p b) : T p p b = 0 := by linarith [hT p p b]
    rw [sum_sq_PP _ _ fun p => by simp [z, nsq]]
    --> ⊢ -∑ x ∈ PP 18, (nsq (∑ b ∈ range n, T x.1 x.2 b • (m.a b) m.Ψ) + nsq (∑ b ∈ range n, T x.2 x.1 b • (m.a b) m.Ψ)) ≤ …
    have this (p q) : (if q < 16 then (if p < 16 then -1 else -2) * ∑ x ∈ PP 18, T x.1 x.2 p * T x.1 x.2 q else 0) * m.γ p q =
        ∑ x ∈ PP 18, ((if p < 16 then T x.1 x.2 p else 0) * (if q < 16 then T x.1 x.2 q else 0) * ⟪m.a p m.Ψ, m.a q m.Ψ⟫ -
          2 * (T x.1 x.2 p * (if q < 16 then T x.1 x.2 q else 0) * ⟪m.a p m.Ψ, m.a q m.Ψ⟫)) := by
      by_cases hq : q < 16
      --> hq : q < 16
      · simp only [hq, if_true, mul_sum, sum_mul, γ]; /-> ⊢ ∑ i ∈ PP 18, (if p < 16 then -1 else -2) * (T i.1 i.2 p * T i.1 i.2 q) * ⟪(m.a p) m.Ψ, (m.a q) m.Ψ⟫ = ∑ x ∈ PP 18, ((if p < 16 then T x.1 x.2 p else 0) * T x.1 x.2 q * ⟪(m.a p) m.Ψ, (m.a q) m.Ψ⟫ - 2 * (T x.1 x.2 p * T x.1 x.2 q * ⟪(m.a p) m.Ψ, (m.a q) m.Ψ⟫)) -/ exact sum_congr rfl fun _ _ => by split_ifs <;> ring
      --> hq : ¬q < 16
      · simp [hq]
    simp only [this]
    --> ⊢ … ≤ 2 * ∑ x ∈ range n, ∑ x_1 ∈ range n, ∑ x_2 ∈ PP 18, (((if x < 16 then T x_2.1 x_2.2 x else 0) * if x_1 < 16 then T x_2.1 x_2.2 x_1 else 0) * ⟪(m.a x) m.Ψ, (m.a x_1) m.Ψ⟫ - 2 * ((T x_2.1 x_2.2 x * if x_1 < 16 then T x_2.1 x_2.2 x_1 else 0) * ⟪(m.a x) m.Ψ, (m.a x_1) m.Ψ⟫))
    rw [sum_comm_cycle, mul_sum, ← sum_neg_distrib]
    --> ⊢ ∑ x ∈ PP 18, -… ≤ ∑ i ∈ PP 18, 2 * ∑ x ∈ range n, ∑ y ∈ range n, (((if x < 16 then T i.1 i.2 x else 0) * if y < 16 then T i.1 i.2 y else 0) * ⟪(m.a x) m.Ψ, (m.a y) m.Ψ⟫ - 2 * ((T i.1 i.2 x * if y < 16 then T i.1 i.2 y else 0) * ⟪(m.a x) m.Ψ, (m.a y) m.Ψ⟫))
    refine sum_le_sum fun x _ => ?_
    --> x : ℕ × ℕ;  x✝ : x ∈ PP 18
    --> ⊢ … ≤ 2 * ∑ x_1 ∈ range n, ∑ y ∈ range n, (((if x_1 < 16 then T x.1 x.2 x_1 else 0) * if y < 16 then T x.1 x.2 y else 0) * ⟪(m.a x_1) m.Ψ, (m.a y) m.Ψ⟫ - 2 * ((T x.1 x.2 x_1 * if y < 16 then T x.1 x.2 y else 0) * ⟪(m.a x_1) m.Ψ, (m.a y) m.Ψ⟫))
    simp only [sum_sub_distrib, ← mul_sum, ← inner_ss, hT x.1 x.2, neg_smul, sum_neg_distrib, nsq_neg]
    --> ⊢ -(… + nsq (∑ x_1 ∈ range n, T x.1 x.2 x_1 • (m.a x_1) m.Ψ)) ≤ 2 * (⟪∑ i ∈ range n, (if i < 16 then T x.1 x.2 i else 0) • (m.a i) m.Ψ, ∑ i ∈ range n, (if i < 16 then T x.1 x.2 i else 0) • (m.a i) m.Ψ⟫ - 2 * ⟪∑ b ∈ range n, T x.1 x.2 b • (m.a b) m.Ψ, ∑ i ∈ range n, (if i < 16 then T x.1 x.2 i else 0) • (m.a i) m.Ψ⟫)
    have := nsq_nonneg (∑ b ∈ range n, T x.1 x.2 b • m.a b m.Ψ - ∑ b ∈ range n, (if b < 16 then T x.1 x.2 b else 0) • m.a b m.Ψ)
    --> this : 0 ≤ nsq (∑ b ∈ range n, T x.1 x.2 b • (m.a b) m.Ψ - ∑ b ∈ range n, (if b < 16 then T x.1 x.2 b else 0) • (m.a b) m.Ψ)
    rw [nsq_sub] at this
    --> this : 0 ≤ nsq (∑ b ∈ range n, T x.1 x.2 b • (m.a b) m.Ψ) - 2 * ⟪…, …⟫ + nsq (∑ b ∈ range n, (if b < 16 then T x.1 x.2 b else 0) • (m.a b) m.Ψ)
    simp only [nsq] at this ⊢
    --> this : 0 ≤ ⟪…, ∑ b ∈ range n, T x.1 x.2 b • (m.a b) m.Ψ⟫ - 2 * ⟪∑ b ∈ range n, T x.1 x.2 b • (m.a b) m.Ψ, …⟫ + ⟪∑ b ∈ range n, …, ∑ b ∈ range n, (if b < 16 then T x.1 x.2 b else 0) • (m.a b) m.Ψ⟫
    --> ⊢ -(⟪…, ∑ b ∈ range n, T x.1 x.2 b • (m.a b) m.Ψ⟫ + ⟪∑ x_1 ∈ range n, T x.1 x.2 x_1 • (m.a x_1) m.Ψ, ∑ x_1 ∈ range n, T x.1 x.2 x_1 • (m.a x_1) m.Ψ⟫) ≤ 2 * (⟪…, ∑ i ∈ range n, (if i < 16 then T x.1 x.2 i else 0) • (m.a i) m.Ψ⟫ - 2 * ⟪∑ b ∈ range n, T x.1 x.2 b • (m.a b) m.Ψ, ∑ i ∈ range n, (if i < 16 then T x.1 x.2 i else 0) • (m.a i) m.Ψ⟫)
    linarith
  simp only [add_mul _ _ (m.γ _ _), sum_add_distrib]
  --> ⊢ 0 ≤ ∑ x ∈ range n, ∑ x_1 ∈ range n, L x * (L x_1 - 2 * if x_1 < 18 then l x_1 else 0) * m.γ x x_1 + ∑ x ∈ range n, ∑ x_1 ∈ range n, (if x_1 < 16 then (if x < 16 then -1 else -2) * ∑ x_2 ∈ PP 18, T x_2.1 x_2.2 x * T x_2.1 x_2.2 x_1 else 0) * m.γ x x_1 + … + … + … + …
  linarith

/-- The square of a hole leg. -/
theorem hole {n A : ℕ} (hA : A ≤ n) (hk : 18 ≤ A) {ξ : ℝ} (hξ : 0 < ξ) {ω : ℕ → ℝ} (hω : ∀ b, 0 < ω b) (t : ℕ) (h : ℝ)
    (T : ℕ → ℕ → ℕ → ℝ) (hT : ∀ a b u, T b a u = -T a b u) (h0 : ∀ a b u, T a b u ≠ 0 → t < 16 ∧ u < 16 ∧ 16 ≤ a ∧ 16 ≤ b) :
    0 ≤ h ^ 2 * (1 - m.γ t t) + ∑ u ∈ range 18, ∑ a ∈ range n, ∑ b ∈ range n, h * T a b u * m.Γ a b t u +
      (∑ u ∈ range 18, ∑ a ∈ range n, ∑ b ∈ range n, T a b u ^ 2) / 2 +
      (1 + ξ) * ∑ u ∈ range 18, nsq (∑ x ∈ PP A, T x.1 x.2 u • m.dv x) +
      (1 + ξ) * ∑ a ∈ range n, nsq (∑ x ∈ range A ×ˢ range A, (if x.2 < 18 then T a x.1 x.2 else 0) • m.ev x - (0 : ℝ) • m.Ψ) +
      (1 + 1 / ξ) * (2 * ∑ a ∈ range n, (∑ b ∈ range n, (if b < A then 0 else ∑ u ∈ range 18, T a b u ^ 2) / ω b) * m.Nw n ω) := by
  have F := m.flip.lemmaF 18 n T hT 0
  simp only [flip, Pi.zero_apply, zero_smul, sum_const_zero, sub_zero] at F
  --> F : nsq ((1 / 2) • ∑ t ∈ range n, ∑ u ∈ range n, ∑ b ∈ range 18, T t u b • (m.a b) ((m.c u) ((m.c t) m.Ψ))) ≤ (∑ b ∈ range 18, nsq (∑ t ∈ range n, ∑ u ∈ range n, T t u b • (m.c u) ((m.c t) m.Ψ))) / 4 + ∑ x ∈ range n, nsq (∑ u ∈ range n, ∑ b ∈ range 18, T x u b • (m.a u) ((m.c b) m.Ψ)) - (∑ t ∈ range n, ∑ u ∈ range n, nsq (∑ b ∈ range 18, T t u b • (m.c b) m.Ψ)) / 2
  have P := sum_nonneg (s := range n) fun a _ => sum_nonneg (s := range n) fun b _ => nsq_nonneg (∑ u ∈ range 18, T a b u • m.c u m.Ψ)
  --> P : 0 ≤ ∑ i ∈ range n, ∑ i_1 ∈ range n, nsq (∑ u ∈ range 18, T i i_1 u • (m.c u) m.Ψ)
  have S := nsq_nonneg (h • m.c t m.Ψ + (1 / 2 : ℝ) • ∑ a ∈ range n, ∑ b ∈ range n, ∑ u ∈ range 18, T a b u • m.a u (m.c b (m.c a m.Ψ)))
  --> S : 0 ≤ nsq (h • (m.c t) m.Ψ + (1 / 2) • ∑ a ∈ range n, ∑ b ∈ range n, ∑ u ∈ range 18, T a b u • (m.a u) ((m.c b) ((m.c a) m.Ψ)))
  rw [nsq_add, nsq_smul h, real_inner_smul_right] at S
  --> S : 0 ≤ h ^ 2 * nsq ((m.c t) m.Ψ) + 2 * (1 / 2 * ⟪h • (m.c t) m.Ψ, …⟫) + nsq ((1 / 2) • ∑ a ∈ range n, ∑ b ∈ range n, ∑ u ∈ range 18, T a b u • (m.a u) ((m.c b) ((m.c a) m.Ψ)))
  have e0 : nsq (m.c t m.Ψ) = 1 - m.γ t t := by rw [nsq, inner_c, m.normal]; /-> ⊢ dl t t * 1 - ⟪(m.a t) m.Ψ, (m.a t) m.Ψ⟫ = 1 - m.γ t t -/ simp only [dl, γ, if_true, mul_one]
  rw [e0] at S
  --> S : 0 ≤ h ^ 2 * (1 - m.γ t t) + … + …
  have e1 : ⟪h • m.c t m.Ψ, ∑ a ∈ range n, ∑ b ∈ range n, ∑ u ∈ range 18, T a b u • m.a u (m.c b (m.c a m.Ψ))⟫ =
      ∑ u ∈ range 18, ∑ a ∈ range n, ∑ b ∈ range n, h * T a b u * m.Γ a b t u := by
    rw [sum_comm_cycle]
    --> ⊢ ⟪h • (m.c t) m.Ψ, ∑ z ∈ range 18, ∑ x ∈ range n, ∑ y ∈ range n, T x y z • (m.a z) ((m.c y) ((m.c x) m.Ψ))⟫ = …
    simp only [inner_sum]
    --> ⊢ ∑ x ∈ range 18, ∑ x_1 ∈ range n, ∑ i ∈ range n, ⟪h • (m.c t) m.Ψ, T x_1 i x • (m.a x) ((m.c i) ((m.c x_1) m.Ψ))⟫ = …
    refine sum_congr rfl fun u _ => sum_congr rfl fun a _ => sum_congr rfl fun b _ => ?_
    --> u : ℕ;  x✝² : u ∈ range 18;  a : ℕ;  x✝¹ : a ∈ range n;  b : ℕ;  x✝ : b ∈ range n
    --> ⊢ ⟪h • (m.c t) m.Ψ, T a b u • (m.a u) ((m.c b) ((m.c a) m.Ψ))⟫ = h * T a b u * m.Γ a b t u
    by_cases z : T a b u = 0
    --> z : T a b u = 0
    · simp [z]
    --> z : ¬T a b u = 0
    have := h0 a b u z
    --> this : t < 16 ∧ u < 16 ∧ 16 ≤ a ∧ 16 ≤ b
    rw [real_inner_smul_left, real_inner_smul_right, ← m.adjoint, Q, m.Γ_swap_left b, m.Γ_swap_right a]
    --> ⊢ h * (T a b u * (dl u b * dl t a - dl u a * dl t b - dl u b * m.γ a t - dl t a * m.γ b u + dl u a * m.γ b t + dl t b * m.γ a u + - -m.Γ a b t u)) = h * T a b u * m.Γ a b t u
    simp [dl, show u ≠ a by omega, show u ≠ b by omega, show t ≠ a by omega, show t ≠ b by omega, mul_assoc]
  have R := sum_le_sum (s := range n) fun a _ => m.row_split hA hk hξ hω (fun u b => T a b u) 0
  --> R : ∑ i ∈ range n, nsq (∑ u ∈ range 18, ∑ b ∈ range n, T i b u • (m.c u) ((m.a b) m.Ψ) - 0 • m.Ψ) ≤ ∑ i ∈ range n, ((1 + ξ) * nsq (∑ x ∈ range A ×ˢ range A, (if x.2 < 18 then T i x.1 x.2 else 0) • m.ev x - 0 • m.Ψ) + (1 + 1 / ξ) * ((∑ b ∈ range n, (if b < A then 0 else ∑ u ∈ range 18, T i b u ^ 2) / ω b) * m.Nw n ω))
  rw [sum_add_distrib, ← mul_sum, ← mul_sum] at R
  --> R : … ≤ (1 + ξ) * ∑ i ∈ range n, … + (1 + 1 / ξ) * ∑ i ∈ range n, … * m.Nw n ω
  have e2 (a) : nsq (∑ b ∈ range n, ∑ u ∈ range 18, T a b u • m.a b (m.c u m.Ψ)) =
      nsq (∑ u ∈ range 18, ∑ b ∈ range n, T a b u • m.c u (m.a b m.Ψ) - (0 : ℝ) • m.Ψ) := by
    rw [← nsq_neg, sum_comm, zero_smul, sub_zero]
    --> ⊢ nsq (-∑ y ∈ range 18, ∑ x ∈ range n, T a x y • (m.a x) ((m.c y) m.Ψ)) = nsq (∑ u ∈ range 18, …)
    simp only [← sum_neg_distrib]
    --> ⊢ nsq (∑ x ∈ range 18, ∑ x_1 ∈ range n, -(T a x_1 x • (m.a x_1) ((m.c x) m.Ψ))) = …
    congr 1
    --> ⊢ ∑ x ∈ range 18, … = ∑ u ∈ range 18, …
    refine sum_congr rfl fun u _ => sum_congr rfl fun b _ => ?_
    --> u : ℕ;  x✝¹ : u ∈ range 18;  b : ℕ;  x✝ : b ∈ range n
    --> ⊢ -(T a b u • (m.a b) ((m.c u) m.Ψ)) = T a b u • (m.c u) ((m.a b) m.Ψ)
    by_cases z : T a b u = 0
    --> z : T a b u = 0
    · simp [z]
    --> z : ¬T a b u = 0
    have := h0 a b u z
    --> this : t < 16 ∧ u < 16 ∧ 16 ≤ a ∧ 16 ≤ b
    simp [m.ac, dl, show b ≠ u by omega]
  simp only [e2] at F
  --> F : … ≤ … + ∑ x ∈ range n, nsq (∑ u ∈ range 18, ∑ b ∈ range n, T x b u • (m.c u) ((m.a b) m.Ψ) - 0 • m.Ψ) - …
  have e3 (u) : nsq (∑ a ∈ range n, ∑ b ∈ range n, T a b u • m.c b (m.c a m.Ψ)) ≤ 2 * ∑ a ∈ range n, ∑ b ∈ range n, T a b u ^ 2 +
      nsq (∑ a ∈ range n, ∑ b ∈ range n, T a b u • m.a b (m.a a m.Ψ)) := by
    let S (f : ℕ → ℕ → ℝ) := ∑ a ∈ range n, ∑ b ∈ range n, T a b u * f a b
    have Sadd (f g) : S (fun a b => f a b + g a b) = S f + S g := by simp only [S, mul_add, sum_add_distrib]
    have Ssub (f g) : S (fun a b => f a b - g a b) = S f - S g := by simp only [S, mul_sub, sum_sub_distrib]
    have Smul (c f) : S (fun a b => c * f a b) = c * S f := by simp only [S, mul_sum, mul_left_comm c]
    have Santi (f : ℕ → ℕ → ℝ) : S (fun a b => f a b - f b a) = 2 * S f := by
      have : S (fun a b => f b a) = -S f := by
        simp only [S]; rw [sum_comm]; simp only [← sum_neg_distrib]
        --> ⊢ ∑ y ∈ range n, ∑ x ∈ range n, T x y u * f y x = ∑ x ∈ range n, ∑ x_1 ∈ range n, -(T x x_1 u * f x x_1)
        exact sum_congr rfl fun a _ => sum_congr rfl fun b _ => by rw [hT a b]; /-> a : ℕ;  x✝¹ : a ∈ range n;  b : ℕ;  x✝ : b ∈ range n  ⊢ -T a b u * f a b = -(T a b u * f a b) -/ ring
      rw [Ssub, this]; ring
    have Sn (v : ℕ → ℕ → H) : nsq (∑ a ∈ range n, ∑ b ∈ range n, T a b u • v a b) = S fun a b => S fun a' b' => ⟪v a b, v a' b'⟫ := by
      simp only [S, nsq, sum_inner, real_inner_smul_left]; /-> ⊢ ∑ x ∈ range n, ∑ x_1 ∈ range n, T x x_1 u * ⟪v x x_1, ∑ a ∈ range n, ∑ b ∈ range n, T a b u • v a b⟫ = ∑ x ∈ range n, ∑ x_1 ∈ range n, T x x_1 u * ∑ x_2 ∈ range n, ∑ x_3 ∈ range n, T x_2 x_3 u * ⟪v x x_1, v x_2 x_3⟫ -/ simp only [inner_sum, real_inner_smul_right]
    let f (a b a' b') := dl a a' * (1 / 2 * dl b b' - m.γ b b')
    have this (a b a' b') : ⟪m.c b (m.c a m.Ψ), m.c b' (m.c a' m.Ψ)⟫ = ⟪m.a b (m.a a m.Ψ), m.a b' (m.a a' m.Ψ)⟫ +
        ((f a b a' b' - f a b b' a') - (f b a a' b' - f b a b' a')) := by
      rw [Q, m.Γ_swap_left b', m.Γ_swap_right a', Γ_comm, m.γ_comm a' a, m.γ_comm a' b, m.γ_comm b' a, m.γ_comm b' b]
      --> ⊢ dl b b' * dl a a' - dl b a' * dl a b' - dl b b' * m.γ a a' - dl a a' * m.γ b b' + dl b a' * m.γ a b' + dl a b' * m.γ b a' + - -m.Γ a b a' b' = …
      simp only [f, Γ]; /-> ⊢ … + - -… = ⟪(m.a b) ((m.a a) m.Ψ), (m.a b') ((m.a a') m.Ψ)⟫ + (dl a a' * (1 / 2 * dl b b' - m.γ b b') - dl a b' * (1 / 2 * dl b a' - m.γ b a') - (dl b a' * (1 / 2 * dl a b' - m.γ a b') - dl b b' * (1 / 2 * dl a a' - m.γ a a'))) -/ ring
    have h2 (a b) : (S fun a' b' => ⟪m.c b (m.c a m.Ψ), m.c b' (m.c a' m.Ψ)⟫) =
        (S fun a' b' => ⟪m.a b (m.a a m.Ψ), m.a b' (m.a a' m.Ψ)⟫) + 2 * (S (f a b) - S (f b a)) := by
      simp only [this]; rw [Sadd, Ssub, Santi (f a b), Santi (f b a)]; /-> ⊢ (S fun a_1 b_1 => ⟪(m.a b) ((m.a a) m.Ψ), (m.a b_1) ((m.a a_1) m.Ψ)⟫) + (2 * S (f a b) - 2 * S (f b a)) = … -/ ring
    rw [Sn, Sn]
    --> ⊢ (S fun a b => S fun a' b' => ⟪(m.c b) ((m.c a) m.Ψ), (m.c b') ((m.c a') m.Ψ)⟫) ≤ … + S fun a b => S fun a' b' => ⟪(m.a b) ((m.a a) m.Ψ), (m.a b') ((m.a a') m.Ψ)⟫
    simp only [h2]
    --> ⊢ (S fun a b => (S …) + 2 * (S (f a b) - S (f b a))) ≤ 2 * ∑ a ∈ range n, ∑ b ∈ range n, T a b u ^ 2 + S fun a b => S fun a' b' => ⟪(m.a b) ((m.a a) m.Ψ), (m.a b') ((m.a a') m.Ψ)⟫
    rw [Sadd, Smul, Santi fun a b => S (f a b)]
    --> ⊢ (S …) + 2 * (2 * S fun a b => S (f a b)) ≤ 2 * ∑ a ∈ range n, ∑ b ∈ range n, T a b u ^ 2 + S fun a b => S fun a' b' => ⟪(m.a b) ((m.a a) m.Ψ), (m.a b') ((m.a a') m.Ψ)⟫
    have : (S fun a b => S (f a b)) ≤ 1 / 2 * ∑ a ∈ range n, ∑ b ∈ range n, T a b u ^ 2 := by
      rw [mul_sum]
      --> ⊢ (S fun a b => S (f a b)) ≤ ∑ i ∈ range n, 1 / 2 * ∑ b ∈ range n, T i b u ^ 2
      refine sum_le_sum fun a ha => ?_
      --> a : ℕ;  ha : a ∈ range n
      --> ⊢ ∑ b ∈ range n, T a b u * (fun a b => S (f a b)) a b ≤ 1 / 2 * ∑ b ∈ range n, T a b u ^ 2
      refine le_of_eq_of_le ?_ (sub_le_self _ (nsq_nonneg (∑ b ∈ range n, T a b u • m.a b m.Ψ)))
      --> ⊢ … = 1 / 2 * ∑ b ∈ range n, T a b u ^ 2 - nsq (∑ b ∈ range n, T a b u • (m.a b) m.Ψ)
      rw [nsq, inner_ss, mul_sum, ← sum_sub_distrib]
      --> ⊢ … = ∑ x ∈ range n, (1 / 2 * T a x u ^ 2 - ∑ j ∈ range n, T a x u * T a j u * ⟪(m.a x) m.Ψ, (m.a j) m.Ψ⟫)
      refine sum_congr rfl fun b hb => ?_
      --> b : ℕ;  hb : b ∈ range n
      --> ⊢ … = 1 / 2 * T a b u ^ 2 - ∑ j ∈ range n, T a b u * T a j u * ⟪(m.a b) m.Ψ, (m.a j) m.Ψ⟫
      simp only [S, f, mul_left_comm (T _ _ _) (dl a _), ← mul_sum, sum_dl ha]
      --> ⊢ T a b u * ∑ i ∈ range n, T a i u * (1 / 2 * dl b i - m.γ b i) = …
      rw [← sum_dl hb fun q => 1 / 2 * T a q u ^ 2, ← sum_sub_distrib, mul_sum]
      --> ⊢ ∑ i ∈ range n, T a b u * (T a i u * (1 / 2 * dl b i - m.γ b i)) = ∑ x ∈ range n, (dl b x * (1 / 2 * T a x u ^ 2) - T a b u * T a x u * ⟪(m.a b) m.Ψ, (m.a x) m.Ψ⟫)
      refine sum_congr rfl fun q _ => ?_
      --> q : ℕ;  x✝ : q ∈ range n
      --> ⊢ T a b u * (T a q u * (1 / 2 * dl b q - m.γ b q)) = dl b q * (1 / 2 * T a q u ^ 2) - T a b u * T a q u * ⟪(m.a b) m.Ψ, (m.a q) m.Ψ⟫
      rw [dl, γ]; split_ifs with h
      --> S✝ : 0 ≤ h✝ ^ 2 * (1 - m.γ t t) + 2 * (1 / 2 * ⟪h✝ • (m.c t) m.Ψ, …⟫) + …
      --> e1 : ⟪h✝ • (m.c t) m.Ψ, …⟫ = ∑ u ∈ range 18, ∑ a ∈ range n, ∑ b ∈ range n, h✝ * T a b u * m.Γ a b t u
      --> h : b = q
      --> ⊢ T a b u * (T a q u * (1 / 2 * 1 - ⟪(m.a b) m.Ψ, (m.a q) m.Ψ⟫)) = 1 * (1 / 2 * T a q u ^ 2) - …
      · subst h; /-> h : ℝ;  e1 : ⟪h • (m.c t) m.Ψ, …⟫ = ∑ u ∈ range 18, ∑ a ∈ range n, ∑ b ∈ range n, h * T a b u * m.Γ a b t u  ⊢ T a b u * (T a b u * (1 / 2 * 1 - ⟪(m.a b) m.Ψ, (m.a b) m.Ψ⟫)) = 1 * (1 / 2 * T a b u ^ 2) - T a b u * T a b u * ⟪(m.a b) m.Ψ, (m.a b) m.Ψ⟫ -/ ring
      --> S✝ : 0 ≤ h✝ ^ 2 * (1 - m.γ t t) + 2 * (1 / 2 * ⟪h✝ • (m.c t) m.Ψ, …⟫) + …
      --> e1 : ⟪h✝ • (m.c t) m.Ψ, …⟫ = ∑ u ∈ range 18, ∑ a ∈ range n, ∑ b ∈ range n, h✝ * T a b u * m.Γ a b t u
      --> h : ¬b = q
      --> ⊢ T a b u * (T a q u * (1 / 2 * 0 - ⟪(m.a b) m.Ψ, (m.a q) m.Ψ⟫)) = 0 * (1 / 2 * T a q u ^ 2) - …
      · ring
    linarith
  have e4 (u) : nsq (∑ a ∈ range n, ∑ b ∈ range n, T a b u • m.a b (m.a a m.Ψ)) ≤ 4 * ((1 + ξ) * nsq (∑ x ∈ PP A, T x.1 x.2 u • m.dv x) +
      (1 + 1 / ξ) * ((∑ b ∈ range n, (if b < A then 0 else ∑ a ∈ range n, T a b u ^ 2) / ω b) * m.Nw n ω)) := by
    rw [m.sum_dv_anti n (fun a b => T a b u) fun a b => hT a b u, nsq_smul]
    --> ⊢ 2 ^ 2 * nsq (∑ x ∈ PP n, T x.1 x.2 u • m.dv x) ≤ …
    refine mul_le_mul (by norm_num) ?_ (nsq_nonneg _) (by norm_num)
    --> ⊢ nsq (∑ x ∈ PP n, T x.1 x.2 u • m.dv x) ≤ (1 + ξ) * nsq (∑ x ∈ PP A, T x.1 x.2 u • m.dv x) + (1 + 1 / ξ) * ((∑ b ∈ range n, (if b < A then 0 else ∑ a ∈ range n, T a b u ^ 2) / ω b) * m.Nw n ω)
    refine le_of_eq_of_le ?_ (nsq_split hξ _ n (fun b => if b < A then 0 else ∑ a ∈ range n, (if a < b then T b a u else 0) • m.a a (m.a b m.Ψ))
      _ (fun b => m.γ b b) ω hω (fun b => by split_ifs <;> positivity) (fun b => real_inner_self_nonneg) fun b => ?_)
    --> ⊢ … = nsq (∑ x ∈ PP A, T x.1 x.2 u • m.dv x + ∑ b ∈ range n, if b < A then 0 else ∑ a ∈ range n, (if a < b then T b a u else 0) • (m.a a) ((m.a b) m.Ψ))
    · congr 1
      --> ⊢ ∑ x ∈ PP n, T x.1 x.2 u • m.dv x = ∑ x ∈ PP A, T x.1 x.2 u • m.dv x + …
      rw [sum_PP, sum_PP, ← sum_pad hA, ← sum_add_distrib]
      --> ⊢ ∑ p ∈ range n, ∑ q ∈ range p, T (p, q).1 (p, q).2 u • m.dv (p, q) = ∑ x ∈ range n, ((if x < A then ∑ q ∈ range x, T (x, q).1 (x, q).2 u • m.dv (x, q) else 0) + if x < A then 0 else ∑ a ∈ range n, (if a < x then T x a u else 0) • (m.a a) ((m.a x) m.Ψ))
      refine sum_congr rfl fun b hb => ?_
      --> b : ℕ;  hb : b ∈ range n
      --> ⊢ ∑ q ∈ range b, T (b, q).1 (b, q).2 u • m.dv (b, q) = (if b < A then ∑ q ∈ range b, T (b, q).1 (b, q).2 u • m.dv (b, q) else 0) + if b < A then 0 else ∑ a ∈ range n, (if a < b then T b a u else 0) • (m.a a) ((m.a b) m.Ψ)
      simp only [ite_smul, zero_smul, sum_pad (mem_range.1 hb).le]
      --> ⊢ ∑ x ∈ range b, T b x u • m.dv (b, x) = (if b < A then ∑ x ∈ range b, T b x u • m.dv (b, x) else 0) + if b < A then 0 else ∑ p ∈ range b, T b p u • (m.a p) ((m.a b) m.Ψ)
      split_ifs <;> simp [dv]
    --> b : ℕ
    --> ⊢ nsq (if b < A then 0 else ∑ a ∈ range n, (if a < b then T b a u else 0) • (m.a a) ((m.a b) m.Ψ)) ≤ … * m.γ b b
    · by_cases hb : b < A
      --> hb : b < A
      · simp [nsq, hb]
      --> hb : ¬b < A
      · simp only [hb, if_false]
        --> ⊢ nsq (∑ a ∈ range n, …) ≤ (∑ a ∈ range n, T a b u ^ 2) * m.γ b b
        refine (m.flip.nsq_c_le n _ _).trans (mul_le_mul_of_nonneg_right (sum_le_sum fun a _ => ?_) (nsq_nonneg _))
        --> a : ℕ;  x✝ : a ∈ range n  ⊢ (if a < b then T b a u else 0) ^ 2 ≤ T a b u ^ 2
        rw [hT a b]; /-> ⊢ (if a < b then -T a b u else 0) ^ 2 ≤ T a b u ^ 2 -/ split_ifs <;> simp [sq_nonneg]
  have e5 := sum_le_sum (s := range 18) fun u _ => (e3 u).trans (add_le_add le_rfl (e4 u))
  --> e5 : ∑ i ∈ range 18, nsq (∑ a ∈ range n, ∑ b ∈ range n, T a b i • (m.c b) ((m.c a) m.Ψ)) ≤ ∑ i ∈ range 18, (2 * ∑ a ∈ range n, ∑ b ∈ range n, T a b i ^ 2 + 4 * ((1 + ξ) * nsq (∑ x ∈ PP A, T x.1 x.2 i • m.dv x) + (1 + 1 / ξ) * ((∑ b ∈ range n, (if b < A then 0 else ∑ a ∈ range n, T a b i ^ 2) / ω b) * m.Nw n ω)))
  simp only [sum_add_distrib, ← mul_sum] at e5
  --> e5 : … ≤ 2 * ∑ i ∈ range 18, … + 4 * ((1 + ξ) * ∑ i ∈ range 18, … + (1 + 1 / ξ) * ∑ i ∈ range 18, … * m.Nw n ω)
  have e6 : ∑ u ∈ range 18, (∑ b ∈ range n, (if b < A then 0 else ∑ a ∈ range n, T a b u ^ 2) / ω b) * m.Nw n ω =
      ∑ a ∈ range n, (∑ b ∈ range n, (if b < A then 0 else ∑ u ∈ range 18, T a b u ^ 2) / ω b) * m.Nw n ω := by
    simp only [← sum_mul]
    --> ⊢ (∑ i ∈ range 18, ∑ b ∈ range n, (if b < A then 0 else ∑ a ∈ range n, T a b i ^ 2) / ω b) * m.Nw n ω = (∑ i ∈ range n, ∑ b ∈ range n, (if b < A then 0 else ∑ u ∈ range 18, T i b u ^ 2) / ω b) * m.Nw n ω
    congr 1
    --> ⊢ ∑ i ∈ range 18, … = ∑ i ∈ range n, …
    rw [sum_comm, sum_comm (s := range n) (t := range n)]
    --> ⊢ ∑ y ∈ range n, ∑ x ∈ range 18, (if y < A then 0 else ∑ a ∈ range n, T a y x ^ 2) / ω y = ∑ y ∈ range n, ∑ x ∈ range n, (if y < A then 0 else ∑ u ∈ range 18, T x y u ^ 2) / ω y
    refine sum_congr rfl fun b _ => ?_
    --> b : ℕ;  x✝ : b ∈ range n
    --> ⊢ ∑ x ∈ range 18, (if b < A then 0 else ∑ a ∈ range n, T a b x ^ 2) / ω b = ∑ x ∈ range n, (if b < A then 0 else ∑ u ∈ range 18, T x b u ^ 2) / ω b
    split_ifs
    --> h✝ : b < A  ⊢ ∑ x ∈ range 18, 0 / ω b = ∑ x ∈ range n, 0 / ω b
    · simp
    --> h✝ : ¬b < A
    --> ⊢ ∑ x ∈ range 18, (∑ a ∈ range n, T a b x ^ 2) / ω b = ∑ x ∈ range n, (∑ u ∈ range 18, T x b u ^ 2) / ω b
    · simp only [← sum_div]; /-> ⊢ (∑ i ∈ range 18, ∑ a ∈ range n, T a b i ^ 2) / ω b = (∑ i ∈ range n, ∑ u ∈ range 18, T i b u ^ 2) / ω b -/ rw [sum_comm]
  rw [e6] at e5
  --> e5 : … ≤ … + 4 * (… + (1 + 1 / ξ) * ∑ a ∈ range n, (∑ b ∈ range n, (if b < A then 0 else ∑ u ∈ range 18, T a b u ^ 2) / ω b) * m.Nw n ω)
  linarith

def L1 (n : ℕ) (B : ℕ → ℕ → ℝ) : ℝ := ∑ p ∈ range n, ∑ q ∈ range n, B p q * m.γ p q
def L2 (k : ℕ) (C : ℕ → ℕ → ℕ → ℕ → ℝ) : ℝ := ∑ x ∈ PP k, ∑ y ∈ PP k, C x.1 x.2 y.1 y.2 * m.Γ x.1 x.2 y.1 y.2

section
variable (n : ℕ) (B B' : ℕ → ℕ → ℝ) (C C' : ℕ → ℕ → ℕ → ℕ → ℝ) (c : ℝ)
theorem L1_add : m.L1 n (fun p q => B p q + B' p q) = m.L1 n B + m.L1 n B' := by simp only [L1, add_mul, sum_add_distrib]
theorem L1_sub : m.L1 n (fun p q => B p q - B' p q) = m.L1 n B - m.L1 n B' := by simp only [L1, sub_mul, sum_sub_distrib]
theorem L1_mul : m.L1 n (fun p q => c * B p q) = c * m.L1 n B := by simp only [L1, mul_sum, mul_assoc]
theorem L2_add : m.L2 n (fun p q r s => C p q r s + C' p q r s) = m.L2 n C + m.L2 n C' := by simp only [L2, add_mul, sum_add_distrib]
theorem L2_sub : m.L2 n (fun p q r s => C p q r s - C' p q r s) = m.L2 n C - m.L2 n C' := by simp only [L2, sub_mul, sum_sub_distrib]
theorem L2_mul : m.L2 n (fun p q r s => c * C p q r s) = c * m.L2 n C := by simp only [L2, mul_sum, mul_assoc]
theorem L1_diag (d : ℕ → ℝ) : m.L1 n (fun p q => if p = q then d p else 0) = ∑ p ∈ range n, d p * m.γ p p :=
  sum_congr rfl fun p hp => by simp [mem_range.1 hp]

theorem L1_pad {k : ℕ} (h : k ≤ n) : m.L1 n (fun p q => if p < k ∧ q < k then B p q else 0) = m.L1 k B := by
  simp only [L1, ite_and, ite_mul, zero_mul, sum_ite_irrel, sum_const_zero, sum_pad h]

theorem L2_pad {k : ℕ} (h : k ≤ n) : m.L2 n (fun p q r s => if p < k ∧ r < k then C p q r s else 0) = m.L2 k C := by
  simp only [L2, ite_and, ite_mul, zero_mul, sum_ite_irrel, sum_const_zero, PP_pad h]

theorem L2_asym : m.L2 n (asym C) = ∑ p ∈ range n, ∑ q ∈ range n, ∑ r ∈ range n, ∑ s ∈ range n, C p q r s * m.Γ p q r s := by
  rw [sum_sq_PP _ _ fun p => by simp [Γ, aa_self]]
  --> ⊢ m.L2 n (asym C) = ∑ x ∈ PP n, (∑ r ∈ range n, ∑ s ∈ range n, C x.1 x.2 r s * m.Γ x.1 x.2 r s + ∑ r ∈ range n, ∑ s ∈ range n, C x.2 x.1 r s * m.Γ x.2 x.1 r s)
  refine sum_congr rfl fun x _ => ?_
  --> x : ℕ × ℕ;  x✝ : x ∈ PP n  ⊢ ∑ y ∈ PP n, asym C x.1 x.2 y.1 y.2 * m.Γ x.1 x.2 y.1 y.2 = … + …
  simp only [← sum_add_distrib]
  --> ⊢ … = ∑ x_1 ∈ range n, ∑ x_2 ∈ range n, (C x.1 x.2 x_1 x_2 * m.Γ x.1 x.2 x_1 x_2 + C x.2 x.1 x_1 x_2 * m.Γ x.2 x.1 x_1 x_2)
  rw [sum_sq_PP _ _ fun p => by simp [Γ, aa_self]]
  --> ⊢ … = ∑ x_1 ∈ PP n, (C x.1 x.2 x_1.1 x_1.2 * m.Γ x.1 x.2 x_1.1 x_1.2 + C x.2 x.1 x_1.1 x_1.2 * m.Γ x.2 x.1 x_1.1 x_1.2 + (C x.1 x.2 x_1.2 x_1.1 * m.Γ x.1 x.2 x_1.2 x_1.1 + C x.2 x.1 x_1.2 x_1.1 * m.Γ x.2 x.1 x_1.2 x_1.1))
  refine sum_congr rfl fun y _ => ?_
  --> y : ℕ × ℕ;  x✝ : y ∈ PP n
  --> ⊢ … = C x.1 x.2 y.1 y.2 * m.Γ x.1 x.2 y.1 y.2 + C x.2 x.1 y.1 y.2 * m.Γ x.2 x.1 y.1 y.2 + (C x.1 x.2 y.2 y.1 * m.Γ x.1 x.2 y.2 y.1 + C x.2 x.1 y.2 y.1 * m.Γ x.2 x.1 y.2 y.1)
  simp only [m.Γ_swap_left x.2 x.1, m.Γ_swap_right _ _ y.2 y.1, asym]; /-> ⊢ (C x.1 x.2 y.1 y.2 - C x.2 x.1 y.1 y.2 - C x.1 x.2 y.2 y.1 + C x.2 x.1 y.2 y.1) * m.Γ x.1 x.2 y.1 y.2 = … + C x.2 x.1 y.1 y.2 * -m.Γ x.1 x.2 y.1 y.2 + (C x.1 x.2 y.2 y.1 * -m.Γ x.1 x.2 y.1 y.2 + C x.2 x.1 y.2 y.1 * - -m.Γ x.1 x.2 y.1 y.2) -/ ring
end

def GG (A : ℕ) (G : ℕ → ℕ → ℕ → ℕ → ℝ) (g : ℕ → ℕ → ℝ) (g0 : ℝ) : ℝ :=
  ∑ x ∈ range A ×ˢ range A, ∑ y ∈ range A ×ˢ range A, G x.1 x.2 y.1 y.2 * ⟪m.ev x, m.ev y⟫ + 2 * m.L1 A g + g0

theorem ev_Ψ (A : ℕ) (g : ℕ → ℕ → ℝ) : m.L1 A g = ∑ x ∈ range A ×ˢ range A, g x.1 x.2 * ⟪m.ev x, m.Ψ⟫ := by
  simp only [L1, sum_product, ev, m.adjoint, γ]

theorem GG_eq (A G g g0) : m.GG A G g g0 = g0 + m.L1 A (fun p q => ∑ u ∈ range A, G p u q u + 2 * g p q) -
    m.L2 A (asym fun p q r s => G p s r q) := by
  rw [L1_add, L1_mul, L2_asym, GG]
  --> ⊢ ∑ x ∈ range A ×ˢ range A, ∑ y ∈ range A ×ˢ range A, G x.1 x.2 y.1 y.2 * ⟪m.ev x, m.ev y⟫ + 2 * m.L1 A g + g0 = g0 + ((m.L1 A fun p q => ∑ u ∈ range A, G p u q u) + 2 * m.L1 A g) - ∑ p ∈ range A, ∑ q ∈ range A, ∑ r ∈ range A, ∑ s ∈ range A, G p s r q * m.Γ p q r s
  simp only [sum_product, ev, m.G, mul_sub, sum_sub_distrib]
  --> ⊢ ∑ x ∈ range A, ∑ x_1 ∈ range A, ∑ x_2 ∈ range A, ∑ x_3 ∈ range A, G x x_1 x_2 x_3 * (dl x_1 x_3 * m.γ x x_2) - ∑ x ∈ range A, ∑ x_1 ∈ range A, ∑ x_2 ∈ range A, ∑ x_3 ∈ range A, G x x_1 x_2 x_3 * m.Γ x x_3 x_2 x_1 + 2 * m.L1 A g + g0 = …
  have e1 : ∑ p ∈ range A, ∑ u ∈ range A, ∑ q ∈ range A, ∑ v ∈ range A, G p u q v * (dl u v * m.γ p q) = m.L1 A fun p q => ∑ u ∈ range A, G p u q u := by
    refine sum_congr rfl fun p _ => ?_
    --> p : ℕ;  x✝ : p ∈ range A  ⊢ … = ∑ q ∈ range A, (fun p q => ∑ u ∈ range A, G p u q u) p q * m.γ p q
    rw [sum_comm]
    --> ⊢ ∑ y ∈ range A, ∑ x ∈ range A, ∑ v ∈ range A, G p x y v * (dl x v * m.γ p y) = …
    refine sum_congr rfl fun q _ => ?_
    --> q : ℕ;  x✝ : q ∈ range A  ⊢ ∑ x ∈ range A, ∑ v ∈ range A, G p x q v * (dl x v * m.γ p q) = …
    rw [sum_mul]
    --> ⊢ ∑ x ∈ range A, ∑ v ∈ range A, G p x q v * (dl x v * m.γ p q) = ∑ i ∈ range A, G p i q i * m.γ p q
    exact sum_congr rfl fun u hu => by simp only [mul_left_comm _ (dl _ _), sum_dl hu]
  have e2 : ∑ p ∈ range A, ∑ u ∈ range A, ∑ q ∈ range A, ∑ v ∈ range A, G p u q v * m.Γ p v q u =
      ∑ p ∈ range A, ∑ v ∈ range A, ∑ q ∈ range A, ∑ u ∈ range A, G p u q v * m.Γ p v q u := by
    refine sum_congr rfl fun p _ => ?_
    --> p : ℕ;  x✝ : p ∈ range A
    --> ⊢ ∑ u ∈ range A, ∑ q ∈ range A, ∑ v ∈ range A, G p u q v * m.Γ p v q u = ∑ v ∈ range A, ∑ q ∈ range A, ∑ u ∈ range A, G p u q v * m.Γ p v q u
    rw [sum_comm_cycle]; /-> ⊢ ∑ z ∈ range A, ∑ x ∈ range A, ∑ y ∈ range A, G p x y z * m.Γ p z y x = … -/ exact sum_congr rfl fun _ _ => sum_comm
  linarith

theorem GG_rows {ρ : Type} (R : Finset ρ) (A : ℕ) (M : ρ → ℕ → ℕ → ℝ) (l : ρ → ℝ) :
    ∑ r ∈ R, nsq (∑ x ∈ range A ×ˢ range A, M r x.1 x.2 • m.ev x - l r • m.Ψ) =
      m.GG A (fun b u c v => ∑ r ∈ R, M r b u * M r c v) (fun b u => -∑ r ∈ R, M r b u * l r) (∑ r ∈ R, l r ^ 2) := by
  have n1 : nsq m.Ψ = 1 := m.normal
  simp only [nsq_sub, nsq_smul, sum_add_distrib, sum_sub_distrib, gram_rows, GG, n1, mul_one, ev_Ψ, ← mul_sum]
  --> ⊢ ∑ x ∈ range A ×ˢ range A, ∑ y ∈ range A ×ˢ range A, (∑ r ∈ R, M r x.1 x.2 * M r y.1 y.2) * ⟪m.ev x, m.ev y⟫ - 2 * ∑ i ∈ R, ⟪∑ x ∈ range A ×ˢ range A, M i x.1 x.2 • m.ev x, l i • m.Ψ⟫ + ∑ x ∈ R, l x ^ 2 = ∑ x ∈ range A ×ˢ range A, ∑ y ∈ range A ×ˢ range A, (∑ r ∈ R, M r x.1 x.2 * M r y.1 y.2) * ⟪m.ev x, m.ev y⟫ + 2 * ∑ x ∈ range A ×ˢ range A, (-∑ r ∈ R, M r x.1 x.2 * l r) * ⟪m.ev x, m.Ψ⟫ + ∑ x ∈ R, l x ^ 2
  rw [sub_eq_add_neg, ← mul_neg]
  --> ⊢ … + 2 * -… + ∑ x ∈ R, l x ^ 2 = …
  congr 3
  --> ⊢ -∑ i ∈ R, ⟪∑ x ∈ range A ×ˢ range A, M i x.1 x.2 • m.ev x, l i • m.Ψ⟫ = ∑ x ∈ range A ×ˢ range A, (-∑ r ∈ R, M r x.1 x.2 * l r) * ⟪m.ev x, m.Ψ⟫
  simp only [sum_inner, real_inner_smul_left, real_inner_smul_right, neg_mul, sum_neg_distrib, sum_mul]
  --> ⊢ -∑ x ∈ R, ∑ x_1 ∈ range A ×ˢ range A, l x * (M x x_1.1 x_1.2 * ⟪m.ev x_1, m.Ψ⟫) = -∑ x ∈ range A ×ˢ range A, ∑ i ∈ R, M i x.1 x.2 * l i * ⟪m.ev x, m.Ψ⟫
  rw [sum_comm]; congr 1
  --> ⊢ ∑ y ∈ range A ×ˢ range A, ∑ x ∈ R, l x * (M x y.1 y.2 * ⟪m.ev y, m.Ψ⟫) = …
  exact sum_congr rfl fun _ _ => sum_congr rfl fun _ _ => by ring

theorem GG_nonneg (A : ℕ) (blk : ℕ → ℕ → ℕ) (b0 : ℕ) (r : ℕ → ℕ) (L : ℕ → ℕ → ℕ → ℝ) (L0 : ℕ → ℝ) :
    0 ≤ m.GG A (fun b u c v => if blk b u = blk c v then ∑ k ∈ range (r (blk b u)), L b u k * L c v k else 0)
      (fun b u => if blk b u = b0 then ∑ k ∈ range (r b0), L b u k * L0 k else 0) (∑ k ∈ range (r b0), L0 k * L0 k) := by
  have := gram_blk (insertNone (range A ×ˢ range A)) (fun x => x.elim b0 fun x => blk x.1 x.2) r (fun x => x.elim L0 fun x => L x.1 x.2)
    (fun x => x.elim m.Ψ m.ev)
  --> this : 0 ≤ ∑ x ∈ insertNone (range A ×ˢ range A), ∑ y ∈ insertNone (range A ×ˢ range A), (if (x.elim b0 fun x => blk x.1 x.2) = y.elim b0 fun x => blk x.1 x.2 then ∑ k ∈ range (r (x.elim b0 fun x => blk x.1 x.2)), x.elim L0 (fun x => L x.1 x.2) k * y.elim L0 (fun x => L x.1 x.2) k else 0) * ⟪x.elim m.Ψ m.ev, y.elim m.Ψ m.ev⟫
  simp only [sum_insertNone, Option.elim, if_true, m.normal, mul_one, sum_add_distrib] at this
  refine this.trans_eq ?_
  rw [GG, ev_Ψ, two_mul]
  have e1 (x : ℕ × ℕ) : (if b0 = blk x.1 x.2 then ∑ k ∈ range (r b0), L0 k * L x.1 x.2 k else 0) * ⟪m.Ψ, m.ev x⟫ =
      (if blk x.1 x.2 = b0 then ∑ k ∈ range (r b0), L x.1 x.2 k * L0 k else 0) * ⟪m.ev x, m.Ψ⟫ := by
    simp only [eq_comm (a := b0), mul_comm (L0 _), real_inner_comm m.Ψ]
  have e2 (x : ℕ × ℕ) : (if blk x.1 x.2 = b0 then ∑ k ∈ range (r (blk x.1 x.2)), L x.1 x.2 k * L0 k else 0) =
      (if blk x.1 x.2 = b0 then ∑ k ∈ range (r b0), L x.1 x.2 k * L0 k else 0) := by simp +contextual
  simp only [e1, e2]; ring

theorem Q_eq (A : ℕ) (Z : ℕ → ℕ → ℕ → ℕ → ℝ) :
    ∑ x ∈ range A ×ˢ range A, ∑ y ∈ range A ×ˢ range A, Z x.1 x.2 y.1 y.2 * ⟪m.c x.1 (m.c x.2 m.Ψ), m.c y.1 (m.c y.2 m.Ψ)⟫ =
      ∑ p ∈ range A, ∑ q ∈ range A, (Z p q p q - Z p q q p) - m.L1 A (fun p q => ∑ r ∈ range A, asym Z p r q r) + m.L2 A (asym Z) := by
  have e (p) (hp : p ∈ range A) (q) (hq : q ∈ range A) : ∑ r ∈ range A, ∑ s ∈ range A, Z p q r s * ⟪m.c p (m.c q m.Ψ), m.c r (m.c s m.Ψ)⟫ =
      (Z p q p q - Z p q q p) - (∑ s ∈ range A, (Z p q p s - Z p q s p) * m.γ q s + ∑ s ∈ range A, (Z p q s q - Z p q q s) * m.γ p s) +
        ∑ r ∈ range A, ∑ s ∈ range A, Z p q r s * m.Γ p q r s := by
    have this (r s) : Z p q r s * ⟪m.c p (m.c q m.Ψ), m.c r (m.c s m.Ψ)⟫ = dl p r * (dl q s * Z p q r s) - dl q r * (dl p s * Z p q r s) -
        dl p r * (Z p q r s * m.γ q s) - dl q s * (Z p q r s * m.γ p r) + dl p s * (Z p q r s * m.γ q r) + dl q r * (Z p q r s * m.γ p s) + Z p q r s * m.Γ p q r s := by
      rw [Q, Γ_comm, m.γ_comm s, m.γ_comm s, m.γ_comm r, m.γ_comm r]; /-> ⊢ Z p q r s * (dl p r * dl q s - dl p s * dl q r - dl p r * m.γ q s - dl q s * m.γ p r + dl p s * m.γ q r + dl q r * m.γ p s + m.Γ p q r s) = … -/ ring
    simp only [this, sum_add_distrib, sum_sub_distrib, ← mul_sum, sum_dl hp, sum_dl hq, sub_mul]; ring
  simp only [sum_product]
  --> ⊢ ∑ x ∈ range A, ∑ x_1 ∈ range A, ∑ x_2 ∈ range A, ∑ x_3 ∈ range A, Z x x_1 x_2 x_3 * ⟪(m.c x) ((m.c x_1) m.Ψ), (m.c x_2) ((m.c x_3) m.Ψ)⟫ = …
  rw [sum_congr rfl fun p hp => sum_congr rfl (e p hp), L2_asym]
  --> ⊢ ∑ p ∈ range A, ∑ x ∈ range A, (Z p x p x - Z p x x p - (∑ s ∈ range A, (Z p x p s - Z p x s p) * m.γ x s + ∑ s ∈ range A, (Z p x s x - Z p x x s) * m.γ p s) + ∑ r ∈ range A, ∑ s ∈ range A, Z p x r s * m.Γ p x r s) = … + ∑ p ∈ range A, ∑ q ∈ range A, ∑ r ∈ range A, ∑ s ∈ range A, Z p q r s * m.Γ p q r s
  simp only [sum_add_distrib, sum_sub_distrib]
  congr 2
  --> ⊢ ∑ x ∈ range A, ∑ x_1 ∈ range A, ∑ s ∈ range A, (Z x x_1 x s - Z x x_1 s x) * m.γ x_1 s + ∑ x ∈ range A, ∑ x_1 ∈ range A, ∑ s ∈ range A, (Z x x_1 s x_1 - Z x x_1 x_1 s) * m.γ x s = …
  rw [sum_comm, ← sum_add_distrib]
  --> ⊢ ∑ x ∈ range A, (∑ x_1 ∈ range A, ∑ s ∈ range A, (Z x_1 x x_1 s - Z x_1 x s x_1) * m.γ x s + …) = …
  refine sum_congr rfl fun p _ => ?_
  --> p : ℕ;  x✝ : p ∈ range A
  --> ⊢ ∑ x ∈ range A, ∑ s ∈ range A, (Z x p x s - Z x p s x) * m.γ p s + ∑ x ∈ range A, ∑ s ∈ range A, (Z p x s x - Z p x x s) * m.γ p s = ∑ q ∈ range A, (fun p q => ∑ r ∈ range A, asym Z p r q r) p q * m.γ p q
  simp only [← sum_add_distrib, sum_mul]
  --> ⊢ ∑ x ∈ range A, ∑ x_1 ∈ range A, ((Z x p x x_1 - Z x p x_1 x) * m.γ p x_1 + (Z p x x_1 x - Z p x x x_1) * m.γ p x_1) = ∑ x ∈ range A, ∑ i ∈ range A, asym Z p i x i * m.γ p x
  rw [sum_comm]
  --> ⊢ ∑ y ∈ range A, ∑ x ∈ range A, ((Z x p x y - Z x p y x) * m.γ p y + (Z p x y x - Z p x x y) * m.γ p y) = …
  exact sum_congr rfl fun _ _ => sum_congr rfl fun _ _ => by rw [asym]; /-> x✝² : x✝³ ∈ range A;  x✝ : x✝¹ ∈ range A  ⊢ (Z x✝¹ p x✝¹ x✝³ - Z x✝¹ p x✝³ x✝¹) * m.γ p x✝³ + (Z p x✝¹ x✝³ x✝¹ - Z p x✝¹ x✝¹ x✝³) * m.γ p x✝³ = (Z p x✝¹ x✝³ x✝¹ - Z x✝¹ p x✝³ x✝¹ - Z p x✝¹ x✝¹ x✝³ + Z x✝¹ p x✝¹ x✝³) * m.γ p x✝³ -/ ring

variable {m}
theorem Counts.le_total {w : ℕ → ℝ} {N : ℝ} (T : m.Counts w N) (n : ℕ) (u : H) :
    ∑ p ∈ range n, w p * ⟪m.a p u, m.a p u⟫ ≤ ⟪u, T.total u⟫ := by
  induction n generalizing u with
  --> ⊢ ∑ p ∈ range 0, w p * ⟪(m.a p) u, (m.a p) u⟫ ≤ ⟪u, T.total u⟫
  | zero => simpa using T.nonneg u
  | succ n ih =>
    --> ih : ∀ (u : H), ∑ p ∈ range n, w p * ⟪(m.a p) u, (m.a p) u⟫ ≤ ⟪u, T.total u⟫
    --> ⊢ ∑ p ∈ range (n + 1), w p * ⟪(m.a p) u, (m.a p) u⟫ ≤ ⟪u, T.total u⟫
    rw [sum_range_succ]
    --> ⊢ ∑ x ∈ range n, w x * ⟪(m.a x) u, (m.a x) u⟫ + w n * ⟪(m.a n) u, (m.a n) u⟫ ≤ ⟪u, T.total u⟫
    rcases T.bit n with h | h
    --> h : w n = 0
    · simpa only [h, zero_mul, add_zero] using ih u
    --> h : w n = 1
    have h1 := ih (m.a n u)
    --> h1 : ∑ p ∈ range n, w p * ⟪(m.a p) ((m.a n) u), (m.a p) ((m.a n) u)⟫ ≤ ⟪(m.a n) u, T.total ((m.a n) u)⟫
    have h2 := ih (m.a n (m.c n u))
    --> h2 : ∑ p ∈ range n, w p * ⟪(m.a p) ((m.a n) ((m.c n) u)), (m.a p) ((m.a n) ((m.c n) u))⟫ ≤ ⟪(m.a n) ((m.c n) u), T.total ((m.a n) ((m.c n) u))⟫
    have k (v w : H) : ⟪m.a n (m.c n v), m.a n (m.c n w)⟫ = ⟪v, w⟫ - ⟪m.a n v, m.a n w⟫ := by
      have a := m.inner_c n n (m.c n v) (m.c n w)
      --> a : ⟪(m.c n) ((m.c n) v), (m.c n) ((m.c n) w)⟫ = dl n n * ⟪(m.c n) v, (m.c n) w⟫ - ⟪(m.a n) ((m.c n) v), (m.a n) ((m.c n) w)⟫
      have z : m.c n (m.c n v) = 0 := m.flip.aa_self n v
      rw [z, inner_zero_left, inner_c] at a
      --> a : 0 = dl n n * (dl n n * ⟪v, w⟫ - ⟪(m.a n) v, (m.a n) w⟫) - ⟪(m.a n) ((m.c n) v), (m.a n) ((m.c n) w)⟫
      simp only [dl, if_true] at a
      --> a : 0 = 1 * (1 * ⟪v, w⟫ - ⟪(m.a n) v, (m.a n) w⟫) - ⟪(m.a n) ((m.c n) v), (m.a n) ((m.c n) w)⟫
      linarith
    have e (p) (hp : p ∈ range n) : m.a p (m.a n (m.c n u)) = m.a n (m.c n (m.a p u)) := by
      rw [m.aa, m.ac]; /-> ⊢ -(m.a n) (dl p n • u - (m.c n) ((m.a p) u)) = (m.a n) ((m.c n) ((m.a p) u)) -/ simp [dl, (mem_range.1 hp).ne]
    rw [sum_congr rfl fun p hp => by rw [e p hp, k]] at h2
    --> h2 : ∑ p ∈ range n, w p * (⟪(m.a p) u, (m.a p) u⟫ - ⟪(m.a n) ((m.a p) u), (m.a n) ((m.a p) u)⟫) ≤ …
    simp only [T.total_a, T.total_c, h, one_smul, map_add, add_sub_cancel_right, k, inner_sub_right, mul_sub, sum_sub_distrib] at h1 h2
    --> h1 : … ≤ ⟪(m.a n) u, (m.a n) (T.total u)⟫ - ⟪(m.a n) u, (m.a n) u⟫
    --> h2 : ∑ x ∈ range n, w x * ⟪(m.a x) u, (m.a x) u⟫ - ∑ x ∈ range n, w x * ⟪(m.a n) ((m.a x) u), (m.a n) ((m.a x) u)⟫ ≤ ⟪u, T.total u⟫ - ⟪(m.a n) u, (m.a n) (T.total u)⟫
    rw [sum_congr rfl fun p _ => by rw [m.aa p n, inner_neg_neg]] at h1
    --> h1 : ∑ p ∈ range n, w p * ⟪(m.a n) ((m.a p) u), (m.a n) ((m.a p) u)⟫ ≤ …
    rw [h]; /-> ⊢ ∑ x ∈ range n, w x * ⟪(m.a x) u, (m.a x) u⟫ + 1 * ⟪(m.a n) u, (m.a n) u⟫ ≤ ⟪u, T.total u⟫ -/ linarith

variable (m)
def Cp (A : ℕ) (w : ℕ → ℝ) (N : ℝ) (p q : ℕ) : ℝ := (N - w q) * m.γ p q - ∑ r ∈ range A, w r * m.Γ p r q r
variable {m}

theorem Counts.outside {w : ℕ → ℝ} {N : ℝ} (T : m.Counts w N) (A : ℕ) (v : ℕ → H) (c : ℕ → ℝ) :
    0 ≤ ∑ p ∈ range A, ∑ q ∈ range A, c p * c q * (⟪v p, T.total (v q)⟫ - ∑ r ∈ range A, w r * ⟪m.a r (v p), m.a r (v q)⟫) := by
  have := T.le_total A (∑ p ∈ range A, c p • v p)
  --> this : ∑ p ∈ range A, w p * ⟪(m.a p) (∑ p ∈ range A, c p • v p), (m.a p) (∑ p ∈ range A, c p • v p)⟫ ≤ ⟪∑ p ∈ range A, c p • v p, T.total (∑ p ∈ range A, c p • v p)⟫
  simp only [map_sum, map_smul, inner_ss] at this
  --> this : ∑ x ∈ range A, w x * ∑ i ∈ range A, ∑ j ∈ range A, c i * c j * ⟪(m.a x) (v i), (m.a x) (v j)⟫ ≤ ∑ i ∈ range A, ∑ j ∈ range A, c i * c j * ⟪v i, T.total (v j)⟫
  simp only [mul_sub, sum_sub_distrib, sub_nonneg]
  --> ⊢ ∑ x ∈ range A, ∑ x_1 ∈ range A, c x * c x_1 * ∑ r ∈ range A, w r * ⟪(m.a r) (v x), (m.a r) (v x_1)⟫ ≤ ∑ x ∈ range A, ∑ x_1 ∈ range A, c x * c x_1 * ⟪v x, T.total (v x_1)⟫
  refine le_of_eq_of_le ?_ this
  --> ⊢ … = ∑ x ∈ range A, w x * ∑ i ∈ range A, ∑ j ∈ range A, c i * c j * ⟪(m.a x) (v i), (m.a x) (v j)⟫
  simp only [mul_sum]
  --> ⊢ ∑ x ∈ range A, ∑ x_1 ∈ range A, ∑ i ∈ range A, c x * c x_1 * (w i * ⟪(m.a i) (v x), (m.a i) (v x_1)⟫) = ∑ x ∈ range A, ∑ x_1 ∈ range A, ∑ i ∈ range A, w x * (c x_1 * c i * ⟪(m.a x) (v x_1), (m.a x) (v i)⟫)
  rw [sum_comm_cycle]
  --> ⊢ ∑ z ∈ range A, ∑ x ∈ range A, ∑ y ∈ range A, c x * c y * (w z * ⟪(m.a z) (v x), (m.a z) (v y)⟫) = …
  exact sum_congr rfl fun _ _ => sum_congr rfl fun _ _ => sum_congr rfl fun _ _ => by ring

theorem Counts.cp {w : ℕ → ℝ} {N : ℝ} (T : m.Counts w N) (A : ℕ) (c : ℕ → ℝ) :
    0 ≤ ∑ p ∈ range A, ∑ q ∈ range A, c p * c q * m.Cp A w N p q := by
  simpa only [T.total_a, T.total_Ψ, map_smul, ← sub_smul, real_inner_smul_right, Cp, γ, Γ] using T.outside A (fun p => m.a p m.Ψ) c

theorem Counts.ch {w : ℕ → ℝ} {N : ℝ} (T : m.Counts w N) (A : ℕ) (c : ℕ → ℝ) :
    0 ≤ ∑ p ∈ range A, ∑ q ∈ range A, c p * c q * (dl p q * (N - ∑ r ∈ range A, w r * m.γ r r) - m.Cp A w N p q) := by
  refine (T.outside A (fun p => m.c p m.Ψ) c).trans_eq ?_
  --> ⊢ ∑ p ∈ range A, ∑ q ∈ range A, c p * c q * (⟪(m.c p) m.Ψ, T.total ((m.c q) m.Ψ)⟫ - ∑ r ∈ range A, w r * ⟪(m.a r) ((m.c p) m.Ψ), (m.a r) ((m.c q) m.Ψ)⟫) = …
  rw [sum_comm]
  --> ⊢ ∑ y ∈ range A, ∑ x ∈ range A, c x * c y * (⟪(m.c x) m.Ψ, T.total ((m.c y) m.Ψ)⟫ - ∑ r ∈ range A, w r * ⟪(m.a r) ((m.c x) m.Ψ), (m.a r) ((m.c y) m.Ψ)⟫) = …
  refine sum_congr rfl fun p hp => sum_congr rfl fun q hq => ?_
  --> p : ℕ;  hp : p ∈ range A;  q : ℕ;  hq : q ∈ range A
  --> ⊢ c q * c p * (⟪(m.c q) m.Ψ, T.total ((m.c p) m.Ψ)⟫ - ∑ r ∈ range A, w r * ⟪(m.a r) ((m.c q) m.Ψ), (m.a r) ((m.c p) m.Ψ)⟫) = …
  rw [mul_comm (c q)]; congr 1
  --> ⊢ … - … = … - m.Cp A w N p q
  have this (r) : w r * ⟪m.a r (m.c q m.Ψ), m.a r (m.c p m.Ψ)⟫ = dl p r * (w r * (dl r q - m.γ r q)) - dl q r * (w r * m.γ p r) +
      dl p q * (w r * m.γ r r) - w r * m.Γ p r q r := by
    simp only [m.ac, inner_sub_left, inner_sub_right, real_inner_smul_left, real_inner_smul_right, G, m.normal]
    --> ⊢ w r * (dl r p * (dl r q * 1) - dl r p * ⟪(m.c q) ((m.a r) m.Ψ), m.Ψ⟫ - (dl r q * ⟪m.Ψ, (m.c p) ((m.a r) m.Ψ)⟫ - (dl q p * m.γ r r - m.Γ r p r q))) = …
    rw [m.adjoint, adjoint', m.Γ_swap_left r, m.Γ_swap_right p r r, dl_comm r p, dl_comm q r, dl_comm q p]
    --> ⊢ w r * (dl p r * (dl r q * 1) - dl p r * ⟪(m.a r) m.Ψ, (m.a q) m.Ψ⟫ - (dl r q * ⟪(m.a p) m.Ψ, (m.a r) m.Ψ⟫ - (dl p q * m.γ r r - - -m.Γ p r q r))) = dl p r * (w r * (dl r q - m.γ r q)) - dl r q * (w r * m.γ p r) + dl p q * (w r * m.γ r r) - w r * m.Γ p r q r
    simp only [γ]; /-> ⊢ w r * (… - (dl r q * ⟪(m.a p) m.Ψ, (m.a r) m.Ψ⟫ - (dl p q * ⟪(m.a r) m.Ψ, (m.a r) m.Ψ⟫ - - -m.Γ p r q r))) = dl p r * (w r * (dl r q - ⟪(m.a r) m.Ψ, (m.a q) m.Ψ⟫)) - dl r q * (w r * ⟪(m.a p) m.Ψ, (m.a r) m.Ψ⟫) + dl p q * (w r * ⟪(m.a r) m.Ψ, (m.a r) m.Ψ⟫) - w r * m.Γ p r q r -/ ring
  simp only [this, sum_add_distrib, sum_sub_distrib, ← mul_sum, sum_dl hp, sum_dl hq, T.total_c, T.total_Ψ, map_smul, inner_add_right,
    real_inner_smul_right, inner_c, m.normal, Cp, dl_comm q p, γ]
  --> ⊢ N * (dl p q * 1 - ⟪(m.a p) m.Ψ, (m.a q) m.Ψ⟫) + w p * (dl p q * 1 - ⟪(m.a p) m.Ψ, (m.a q) m.Ψ⟫) - (w p * (dl p q - ⟪(m.a p) m.Ψ, (m.a q) m.Ψ⟫) - w q * ⟪(m.a p) m.Ψ, (m.a q) m.Ψ⟫ + dl p q * ∑ i ∈ range A, w i * ⟪(m.a i) m.Ψ, (m.a i) m.Ψ⟫ - ∑ x ∈ range A, w x * m.Γ p x q x) = dl p q * (N - ∑ i ∈ range A, w i * ⟪(m.a i) m.Ψ, (m.a i) m.Ψ⟫) - ((N - w q) * ⟪(m.a p) m.Ψ, (m.a q) m.Ψ⟫ - ∑ x ∈ range A, w x * m.Γ p x q x)
  ring

theorem Cp_eq (m : CAR H) (A : ℕ) (w : ℕ → ℝ) (N : ℝ) (Z : ℕ → ℕ → ℝ) : ∑ p ∈ range A, ∑ q ∈ range A, Z p q * m.Cp A w N p q =
    m.L1 A (fun p q => (N - w q) * Z p q) - m.L2 A (asym fun p q r s => if q = s then w q * Z p r else 0) := by
  rw [L2_asym, L1, ← sum_sub_distrib]
  --> ⊢ … = ∑ x ∈ range A, (∑ q ∈ range A, (N - w q) * Z x q * m.γ x q - ∑ q ∈ range A, ∑ r ∈ range A, ∑ s ∈ range A, (if q = s then w q * Z x r else 0) * m.Γ x q r s)
  refine sum_congr rfl fun p _ => ?_
  --> p : ℕ;  x✝ : p ∈ range A
  --> ⊢ … = ∑ q ∈ range A, (N - w q) * Z p q * m.γ p q - ∑ q ∈ range A, ∑ r ∈ range A, ∑ s ∈ range A, (if q = s then w q * Z p r else 0) * m.Γ p q r s
  rw [sum_comm, ← sum_sub_distrib]
  --> ⊢ … = ∑ x ∈ range A, ((N - w x) * Z p x * m.γ p x - ∑ x_1 ∈ range A, ∑ s ∈ range A, (if x_1 = s then w x_1 * Z p x else 0) * m.Γ p x_1 x s)
  refine sum_congr rfl fun q _ => ?_
  --> q : ℕ;  x✝ : q ∈ range A
  --> ⊢ Z p q * m.Cp A w N p q = (N - w q) * Z p q * m.γ p q - ∑ x ∈ range A, ∑ s ∈ range A, (if x = s then w x * Z p q else 0) * m.Γ p x q s
  rw [Cp, mul_sub, mul_sum]
  --> ⊢ Z p q * ((N - w q) * m.γ p q) - ∑ i ∈ range A, Z p q * (w i * m.Γ p i q i) = …
  congr 1
  --> ⊢ Z p q * ((N - w q) * m.γ p q) = (N - w q) * Z p q * m.γ p q
  · ring
  --> ⊢ ∑ i ∈ range A, Z p q * (w i * m.Γ p i q i) = ∑ x ∈ range A, ∑ s ∈ range A, (if x = s then w x * Z p q else 0) * m.Γ p x q s
  · exact sum_congr rfl fun r hr => by simp [mem_range.1 hr]; /-> r : ℕ;  hr : r ∈ range A  ⊢ Z p q * (w r * m.Γ p r q r) = w r * Z p q * m.Γ p r q r -/ ring

end CAR
end AX
end
end

-- Module Upper
def Upper.Facts : Prop :=
  (∀ «p» : ℕ, «p» < ((16 : ℕ) + (Numerics.«up_n»)) → (((Numerics.«up_p» «p») < (Numerics.«ac_n» (1 : ℕ) (1 : ℕ) (Numerics.«am» (Numerics.«up_l» «p»)))) ∧ (((Numerics.«up_s» «p») < (2 : ℕ)) ∧ (((Numerics.«up_b» «p») < ((16 : ℕ) + (Numerics.«up_n»))) ∧ (((Numerics.«up_b» … (the rest restates the numerics in Lean)
section
noncomputable section
namespace AX
open QM Finset Numerics
open scoped ComplexConjugate

def uv (y : Space) : ℝ := ∑ n ∈ range 4, ∑ k ∈ range (kn 4), -(nuc_Z n * kc 4 k / up_lam) * env (kg 4 k) (nuc_R n) y
def uw (y z : Space) : ℝ := (KK 5).f ‖y - z‖ / up_lam
def uS : Particles 16 := ⟨fun _ => 1, fun x => nuc_E / up_lam + ∑ i, uv (x i) + ∑ i, ∑ j ∈ Iio i, uw (x i) (x j), Pauli 11⟩

theorem up_slow_env (j k : ℕ) (c : ℝ) : Slow (env (kg j k) c) :=
  Slow.of_bounded (by unfold env; fun_prop) 1 fun x => by rw [env, Real.abs_exp]; /-> ⊢ Real.exp (-kg j k * ‖x - ctr c‖ ^ 2) ≤ 1 -/ exact gauss_le (kg_nn j k) _
theorem weight_uv : Weight uv := (Slow.sum _ fun _ _ => Slow.sum _ fun _ _ => (up_slow_env _ _ _).const_mul _).weight
theorem weight_uw (n) (i j : Fin n) : Weight fun x : Config n => uw (x i) (x j) := by
  simp only [uw, div_eq_inv_mul]
  --> ⊢ Weight fun x => up_lam⁻¹ * (KK 5).f ‖x i - x j‖
  exact ((Slow.of_bounded (by fun_prop) _ fun x : Config n => (KK 5).bound ‖x i - x j‖).const_mul _).weight
theorem weight_uS : Weight uS.potential :=
  ((Weight.const _).add (Weight.sum _ fun i _ => weight_uv.comp (Onto.apply i))).add (Weight.sum _ fun i _ => Weight.sum _ fun j _ => weight_uw _ i j)
theorem uS_el : Elements (form uS) (nuc_E / up_lam) (form₁ uv) fun ρ σ => ∫ y, ∫ z, ρ y * σ z * uw y z :=
  elements_form (fun _ => rfl) ⟨fun _ => rfl, fun y z => by rw [uw, uw, norm_sub_rev], weight_uv, weight_uw⟩
theorem lam_pos (h : Pt.Facts) : 0 < up_lam := by have := ky_pos h (j := 5) (by norm_num) (by norm_num); unfold up_lam; /-> this : 0 < ky 5  ⊢ 0 < 1 + 120 * ky 5 -/ positivity

theorem uS_ge (h : Pt.Facts) : AtLeast uS (quantity / up_lam) := fun ψ T P => by
  --> ⊢ quantity / up_lam * ∫ (x : Fin 16 → Space), ψ x ^ 2 ≤ uS.energy ψ
  have l := lam_pos h
  --> l : 0 < up_lam
  have y := ky_pos h (j := 5) (by norm_num) (by norm_num)
  --> y : 0 < ky 5
  rw [div_mul_eq_mul_div, div_le_iff₀' l]
  --> ⊢ quantity * ∫ (x : Fin 16 → Space), ψ x ^ 2 ≤ up_lam * uS.energy ψ
  refine ((regular_molecule 16 11 nuclei).atLeast ψ T P).trans ?_
  --> ⊢ (molecule 16 11 nuclei).energy ψ ≤ up_lam * uS.energy ψ
  have R := T.rapid.pow 2
  --> R : Rapid fun x => ψ x ^ 2
  have i2 (i j : Fin 16) : Integrable fun x : Config 16 => 1 / ‖x i - x j‖ ^ 2 * ψ x ^ 2 := (Weight.mul_rapid (by fun_prop) R).integrable
  have i3 (i : Fin 16) := integrable_finsetSum (Iio i) fun j _ => i2 i j
  --> i3 : ∀ (i : Fin 16), Integrable (fun a => ∑ i_1 < i, 1 / ‖a i - a i_1‖ ^ 2 * ψ a ^ 2) volume
  have i4 := (integrable_finsetSum univ fun i _ => i3 i).const_mul (ky 5)
  --> i4 : Integrable (fun x => ky 5 * ∑ i, ∑ i_1 < i, 1 / ‖x i - x i_1‖ ^ 2 * ψ x ^ 2) volume
  have i1 := (weight_uS.mul_rapid R).integrable.const_mul up_lam
  --> i1 : Integrable (fun x => up_lam * (uS.potential x * ψ x ^ 2)) volume
  have a : ∫ x, (molecule 16 11 nuclei).potential x * ψ x ^ 2 ≤ ∫ x, (up_lam * (uS.potential x * ψ x ^ 2) + ky 5 * ∑ i, ∑ j ∈ Iio i, 1 / ‖x i - x j‖ ^ 2 * ψ x ^ 2) := by
    refine integral_mono_ae ((Weight.molecule 11 nuclei).mul_rapid R).integrable (i1.add i4) ?_
    --> ⊢ (fun x => …) ≤ᵐ[volume] fun x => …
    filter_upwards [ae_distinct, Filter.eventually_all.2 fun i : Fin 16 => ae_particle (p := fun y => ∀ n : ℕ, y ≠ ctr (nuc_R n)) (ae_all_iff.2 fun n => volume.ae_ne _) i] with x d e
    --> x : Fin 16 → Space;  d : ∀ (i j : Fin 16), i ≠ j → x i ≠ x j
    --> e : ∀ (i : Fin 16) (n : ℕ), x i ≠ ctr (nuc_R n)
    --> ⊢ (molecule 16 11 nuclei).potential x * ψ x ^ 2 ≤ up_lam * (uS.potential x * ψ x ^ 2) + ky 5 * ∑ i, ∑ j < i, 1 / ‖x i - x j‖ ^ 2 * ψ x ^ 2
    simp only [← sum_mul, ← mul_assoc, ← add_mul]
    --> ⊢ … ≤ (up_lam * uS.potential x + ky 5 * ∑ i, ∑ i_1 < i, 1 / ‖x i - x i_1‖ ^ 2) * ψ x ^ 2
    refine mul_le_mul_of_nonneg_right ?_ (sq_nonneg _)
    --> ⊢ (molecule 16 11 nuclei).potential x ≤ up_lam * uS.potential x + ky 5 * ∑ i, ∑ i_1 < i, 1 / ‖x i - x i_1‖ ^ 2
    have p : ∑ i, ∑ j ∈ Iio i, 1 / ‖x i - x j‖ ≤ ∑ i, ∑ j ∈ Iio i, (up_lam * uw (x i) (x j) + ky 5 * (1 / ‖x i - x j‖ ^ 2)) :=
      sum_le_sum fun i _ => sum_le_sum fun j hj => by
        --> i : Fin 16;  x✝ : i ∈ univ;  j : Fin 16;  hj : j ∈ Iio i
        --> ⊢ 1 / ‖x i - x j‖ ≤ up_lam * uw (x i) (x j) + ky 5 * (1 / ‖x i - x j‖ ^ 2)
        rw [uw, mul_div_cancel₀ _ l.ne']
        --> ⊢ 1 / ‖x i - x j‖ ≤ (KK 5).f ‖x i - x j‖ + ky 5 * (1 / ‖x i - x j‖ ^ 2)
        exact pt_above h (by norm_num) (by norm_num) (norm_pos_iff.2 (sub_ne_zero.2 (d i j (mem_Iio.1 hj).ne')))
    have q : ∑ i, -(nuclei.map fun n => n.1 / ‖x i - n.2‖).sum ≤ ∑ i, up_lam * uv (x i) := sum_le_sum fun i _ => by
      --> i : Fin 16;  x✝ : i ∈ univ  ⊢ -(List.map (fun n => n.1 / ‖x i - n.2‖) nuclei).sum ≤ up_lam * uv (x i)
      rw [nuc_sum, uv, mul_sum, ← sum_neg_distrib]
      --> ⊢ ∑ x_1 ∈ range 4, -(nuc_Z x_1 * (1 / ‖x i - ctr (nuc_R x_1)‖)) ≤ ∑ i_1 ∈ range 4, up_lam * ∑ k ∈ range (kn 4), -(nuc_Z i_1 * kc 4 k / up_lam) * env (kg 4 k) (nuc_R i_1) (x i)
      refine sum_le_sum fun n _ => (neg_le_neg (mul_le_mul_of_nonneg_left (pt_below h (norm_pos_iff.2 (sub_ne_zero.2 (e i n)))) (nuc_Z_nn n))).trans_eq ?_
      --> n : ℕ;  x✝ : n ∈ range 4
      --> ⊢ -(nuc_Z n * (KK 4).f ‖x i - ctr (nuc_R n)‖) = up_lam * ∑ k ∈ range (kn 4), -(nuc_Z n * kc 4 k / up_lam) * env (kg 4 k) (nuc_R n) (x i)
      simp only [Ker.f, KK, mul_sum, ← sum_neg_distrib, env]
      --> ⊢ ∑ x_1 ∈ range (kn 4), -(nuc_Z n * (kc 4 x_1 * Real.exp (-kg 4 x_1 * ‖x i - ctr (nuc_R n)‖ ^ 2))) = ∑ i_1 ∈ range (kn 4), up_lam * (-(nuc_Z n * kc 4 i_1 / up_lam) * Real.exp (-kg 4 i_1 * ‖x i - ctr (nuc_R n)‖ ^ 2))
      exact sum_congr rfl fun _ _ => by field_simp
    simp only [sum_add_distrib, sum_neg_distrib, ← mul_sum] at p q
    --> p : ∑ i, ∑ j < i, 1 / ‖x i - x j‖ ≤ up_lam * ∑ i, ∑ i_1 < i, uw (x i) (x i_1) + ky 5 * ∑ i, ∑ i_1 < i, 1 / ‖x i - x i_1‖ ^ 2
    --> q : -∑ x_1, (List.map (fun n => n.1 / ‖x x_1 - n.2‖) nuclei).sum ≤ up_lam * ∑ i, uv (x i)
    simp only [molecule, coulomb, uS, nuc_rep, sum_sub_distrib, mul_add, mul_div_cancel₀ _ l.ne']
    --> ⊢ ∑ x_1, ∑ j < x_1, 1 / ‖x x_1 - x j‖ - ∑ x_1, (List.map (fun n => n.1 / ‖x x_1 - n.2‖) nuclei).sum + nuc_E ≤ nuc_E + up_lam * ∑ i, uv (x i) + up_lam * ∑ i, ∑ j < i, uw (x i) (x j) + …
    linarith
  rw [integral_add i1 i4, integral_const_mul, integral_const_mul, integral_finsetSum _ fun i _ => i3 i] at a
  --> a : … ≤ (up_lam * ∫ (a : Fin 16 → Space), uS.potential a * ψ a ^ 2) + ky 5 * ∑ i, ∫ (a : Config 16), ∑ i_1 < i, 1 / ‖a i - a i_1‖ ^ 2 * ψ a ^ 2
  have b : ∑ i, ∫ x : Config 16, ∑ j ∈ Iio i, 1 / ‖x i - x j‖ ^ 2 * ψ x ^ 2 ≤ ∑ i, 120 * ((∫ x, gradSqOf i ψ x) / 2) := sum_le_sum fun i _ => by
    --> i : Fin 16;  x✝ : i ∈ univ
    --> ⊢ ∫ (x : Config 16), ∑ j < i, 1 / ‖x i - x j‖ ^ 2 * ψ x ^ 2 ≤ 120 * ((∫ (x : Config 16), gradSqOf i ψ x) / 2)
    rw [integral_finsetSum _ fun j _ => i2 i j]
    --> ⊢ ∑ i_1 < i, ∫ (a : Config 16), 1 / ‖a i - a i_1‖ ^ 2 * ψ a ^ 2 ≤ …
    refine (sum_le_sum fun j hj => hardy_pair T (mem_Iio.1 hj).ne').trans ?_
    --> ⊢ ∑ i_1 < i, 4 * ∫ (x : Config 16), gradSqOf i ψ x ≤ 120 * ((∫ (x : Config 16), gradSqOf i ψ x) / 2)
    have : 0 ≤ ∫ x, gradSqOf i ψ x := integral_nonneg fun x => sum_nonneg fun _ _ => sq_nonneg _
    have : (i.val : ℝ) ≤ 15 := by exact_mod_cast Nat.le_of_lt_succ i.2
    rw [sum_const, Fin.card_Iio, nsmul_eq_mul]; /-> ⊢ ↑↑i * (4 * ∫ (x : Config 16), gradSqOf i ψ x) ≤ 120 * ((∫ (x : Config 16), gradSqOf i ψ x) / 2) -/ nlinarith
  rw [← mul_sum] at b
  --> b : … ≤ 120 * ∑ i, (∫ (x : Config 16), gradSqOf i ψ x) / 2
  rw [energy_eq (Weight.molecule 11 nuclei) T.trial, energy_eq weight_uS T.trial]
  --> ⊢ ∑ i, (∫ (x : Config 16), gradSqOf i ψ x) / (2 * (molecule 16 11 nuclei).mass i) + ∫ (x : Fin 16 → Space), (molecule 16 11 nuclei).potential x * ψ x ^ 2 ≤ up_lam * (∑ i, (∫ (x : Config 16), gradSqOf i ψ x) / (2 * uS.mass i) + ∫ (x : Fin 16 → Space), uS.potential x * ψ x ^ 2)
  simp only [show ∀ i, (molecule 16 11 nuclei).mass i = 1 from fun _ => rfl, show ∀ i, uS.mass i = 1 from fun _ => rfl, mul_one]
  --> ⊢ ∑ x, (∫ (x_1 : Config 16), gradSqOf x ψ x_1) / 2 + … ≤ up_lam * (∑ x, (∫ (x_1 : Config 16), gradSqOf x ψ x_1) / 2 + …)
  rw [up_lam] at a ⊢
  --> a : … ≤ ((1 + 120 * ky 5) * …) + …  ⊢ … ≤ (1 + 120 * ky 5) * …
  linarith [mul_le_mul_of_nonneg_left b y.le]

/-! Real orbitals, from the sums of real and imaginary parts. -/
def ht (f : Orb) (y : Space) : ℝ := fr f y + fi f y
theorem trial_ht (f : Orb) : Trial (ht f) := (trial_fr f).add (trial_fi f)

theorem ht_ov (f g : Orb) : ∫ y, ht f y * ht g y = ov f g := by
  have := ov_im (ocj f) g
  --> this : ∫ (x : Space), fr (ocj f) x * fi g x = ∫ (x : Space), fi (ocj f) x * fr g x
  simp only [fr_ocj, fi_ocj, neg_mul, integral_neg] at this
  --> this : ∫ (x : Space), fr f x * fi g x = -∫ (a : Space), fi f a * fr g a
  simp (disch := fun_prop) only [ht, add_mul, mul_add, integral_add, ← ov_re]; /-> ⊢ ((∫ (a : Space), fr f a * fr g a) + ∫ (a : Space), fi f a * fr g a) + ((∫ (a : Space), fr f a * fi g a) + ∫ (a : Space), fi f a * fi g a) = (∫ (a : Space), fr f a * fr g a) + ∫ (a : Space), fi f a * fi g a -/ linarith

theorem ht_two (K : Ker) (f g f' g' : Orb) : ((∫ y, ∫ z, (ht f * ht g) y * (ht f' * ht g') z * K.f ‖y - z‖ : ℝ) : ℂ) =
    ∫ y : Space × Space, (K.f ‖y.1 - y.2‖ : ℝ) * (((ht f y.1 * ht g y.1 : ℝ) : ℂ) * (ht f' y.2 * ht g' y.2 : ℝ)) ∂(volume.prod volume) ∧
    Integrable (fun y : Space × Space => (K.f ‖y.1 - y.2‖ : ℝ) * (((ht f y.1 * ht g y.1 : ℝ) : ℂ) * (ht f' y.2 * ht g' y.2 : ℝ))) (volume.prod volume) := by
  have k (f g) : Integrable fun y => ((ht f y * ht g y : ℝ) : ℂ) := ((trial_ht f).mul_tempered (trial_ht g).tempered).integrable.ofReal
  have i := pair_integrable K.continuous K.bound (k f g) (k f' g')
  --> i : Integrable (fun y => ↑(K.f ‖y.1 - y.2‖) * (↑(ht f y.1 * ht g y.1) * ↑(ht f' y.2 * ht g' y.2))) (volume.prod volume)
  refine ⟨?_, i⟩
  --> ⊢ ↑(∫ (y : Space) (z : Space), (ht f * ht g) y * (ht f' * ht g') z * K.f ‖y - z‖) = ∫ (y : Space × Space), ↑(K.f ‖y.1 - y.2‖) * (↑(ht f y.1 * ht g y.1) * ↑(ht f' y.2 * ht g' y.2)) ∂volume.prod volume
  rw [integral_prod _ i]
  --> ⊢ … = ∫ (x : Space) (y : Space), ↑(K.f ‖(x, y).1 - (x, y).2‖) * (↑(ht f (x, y).1 * ht g (x, y).1) * ↑(ht f' (x, y).2 * ht g' (x, y).2))
  simp only [← Complex.ofReal_mul, integral_complex_ofReal, Pi.mul_apply, mul_comm (K.f _)]

theorem up_bs {e e' p q : ℕ} (hp : p < pn 3 (em e)) (hq : q < pn 3 (em e')) : form₁ uv (bs 3 e p) (bs 3 e' q) = if e = e' then up_h0 (em e) p q else 0 := by
  have a := form_rg 0 e (pa_pos 3 (em e) p) (pz 3 (em e) p) (trial_bs 3 e' q)
  --> a : form₁ (fun x => 0) (rg e 0 (pa 3 (em e) p) (pz 3 (em e) p)) (bs 3 e' q) = ∫ (x : Space), tg 0 e (pa 3 (em e) p) (pz 3 (em e) p) x * bs 3 e' q x
  rw [← bs, form₁_eq (.const 0) (trial_bs ..) (trial_bs ..)] at a
  --> a : ∑ k, (∫ (x : Space), pd (unit k) (bs 3 e p) x * pd (unit k) (bs 3 e' q) x) / 2 + ∫ (x : Space), 0 * (bs 3 e p x * bs 3 e' q x) = …
  simp only [zero_mul, integral_zero, add_zero] at a
  --> a : ∑ k, (∫ (x : Space), pd (unit k) (bs 3 e p) x * pd (unit k) (bs 3 e' q) x) / 2 = ∫ (x : Space), tg 0 e (pa 3 (em e) p) (pz 3 (em e) p) x * bs 3 e' q x
  have i (n k) := (((up_slow_env 4 k (nuc_R n)).const_mul (-(nuc_Z n * kc 4 k / up_lam))).weight.mul_rapid ((trial_bs 3 e p).mul_tempered (trial_bs 3 e' q).tempered).rapid).integrable
  --> i : ∀ (n k : ℕ), Integrable (fun x => -(nuc_Z n * kc 4 k / up_lam) * env (kg 4 k) (nuc_R n) x * (bs 3 e p x * bs 3 e' q x)) volume
  have b (n k) : ∫ y, env (kg 4 k) (nuc_R n) y * (bs 3 e p y * bs 3 e' q y) =
      Real.exp (-(kg 4 k * pa 3 (em e) p / (kg 4 k + pa 3 (em e) p) * ((nuc_R n - pz 3 (em e) p) * (nuc_R n - pz 3 (em e) p)))) * if e = e' then
        ax_ov (em e) (kg 4 k + pa 3 (em e) p) ((kg 4 k * nuc_R n + pa 3 (em e) p * pz 3 (em e) p) / (kg 4 k + pa 3 (em e) p)) (pa 3 (em e') q) (pz 3 (em e') q) else 0 := by
    have z := add_pos_of_nonneg_of_pos (kg_nn 4 k) (pa_pos 3 (em e) p)
    --> z : 0 < kg 4 k + pa 3 (em e) p
    simp only [bs, ← mul_assoc (env _ _ _), env_rg _ _ z, mul_assoc (Real.exp _), integral_const_mul, rg_ov _ _ _ _ z (pa_pos ..)]
    --> ⊢ (… * if e = e' then ax_ov (em e + (0 + 0)) (kg 4 k + pa 3 (em e) p) … (pa 3 (em e') q) (pz 3 (em e') q) else 0) = Real.exp (-(kg 4 k * pa 3 (em e) p / (kg 4 k + pa 3 (em e) p) * ((nuc_R n - pz 3 (em e) p) * (nuc_R n - pz 3 (em e) p)))) * if e = e' then ax_ov (em e) (kg 4 k + pa 3 (em e) p) ((kg 4 k * nuc_R n + pa 3 (em e) p * pz 3 (em e) p) / (kg 4 k + pa 3 (em e) p)) (pa 3 (em e') q) (pz 3 (em e') q) else 0
    rfl
  rw [form₁_eq weight_uv (trial_bs ..) (trial_bs ..), a]
  --> ⊢ (∫ (x : Space), tg 0 e (pa 3 (em e) p) (pz 3 (em e) p) x * bs 3 e' q x) + ∫ (x : Space), uv x * (bs 3 e p x * bs 3 e' q x) = …
  simp only [uv, sum_mul]
  --> ⊢ … + ∫ (x : Space), ∑ x_1 ∈ range 4, ∑ i ∈ range (kn 4), -(nuc_Z x_1 * kc 4 i / up_lam) * env (kg 4 i) (nuc_R x_1) x * (bs 3 e p x * bs 3 e' q x) = …
  rw [integral_finsetSum _ fun n _ => integrable_finsetSum _ fun k _ => i n k]
  --> ⊢ … + ∑ i ∈ range 4, ∫ (a : Space), ∑ i_1 ∈ range (kn 4), -(nuc_Z i * kc 4 i_1 / up_lam) * env (kg 4 i_1) (nuc_R i) a * (bs 3 e p a * bs 3 e' q a) = …
  simp only [fun n => integral_finsetSum (range (kn 4)) fun k _ => i n k]
  --> ⊢ … + ∑ x ∈ range 4, ∑ i ∈ range (kn 4), ∫ (a : Space), -(nuc_Z x * kc 4 i / up_lam) * env (kg 4 i) (nuc_R x) a * (bs 3 e p a * bs 3 e' q a) = …
  simp only [mul_assoc _ (env _ _ _), integral_const_mul, b]
  --> ⊢ … + ∑ x ∈ range 4, ∑ x_1 ∈ range (kn 4), -(nuc_Z x * kc 4 x_1 / up_lam) * (Real.exp (-(kg 4 x_1 * pa 3 (em e) p / (kg 4 x_1 + pa 3 (em e) p) * ((nuc_R x - pz 3 (em e) p) * (nuc_R x - pz 3 (em e) p)))) * if e = e' then ax_ov (em e) (kg 4 x_1 + pa 3 (em e) p) ((kg 4 x_1 * nuc_R x + pa 3 (em e) p * pz 3 (em e) p) / (kg 4 x_1 + pa 3 (em e) p)) (pa 3 (em e') q) (pz 3 (em e') q) else 0) = …
  rw [bs, tg_rg _ _ _ _ (pa_pos ..) (pa_pos ..)]
  --> ⊢ (if e = e' then rg_k1 0 (em e) 0 (pa 3 (em e) p) (pz 3 (em e) p) (pa 3 (em e') q) (pz 3 (em e') q) else 0) + … = …
  split_ifs with z
  --> z : e = e'
  --> ⊢ … + ∑ x ∈ range 4, ∑ x_1 ∈ range (kn 4), -(nuc_Z x * kc 4 x_1 / up_lam) * (… * …) = up_h0 (em e) p q
  · subst z; simp only [up_h0, hp, hq, and_self, if_true, add_zero]
  --> z : ¬e = e'  ⊢ 0 + ∑ x ∈ range 4, ∑ x_1 ∈ range (kn 4), -(nuc_Z x * kc 4 x_1 / up_lam) * (… * 0) = 0
  · simp

theorem up_prim {l l' p q : ℕ} (hp : p < pn 3 (am l)) (hq : q < pn 3 (am l')) :
    form₁ uv (ht (pr (prim 3 l p))) (ht (pr (prim 3 l' q))) = if l = l' then up_h0 (am l) p q else 0 := by
  have s2 : √2 * √2 = 2 := by simp
  have E (l) (k : Fin 2) : em (2 * am l - k) = am l := by unfold em; /-> ⊢ (2 * am l - ↑k + 1) / 2 = am l -/ omega
  let c (l : ℕ) (k : Fin 2) : ℝ := if l = 16 then 1 / 2 else if l < 16 ∧ k = 1 then -(√2 / 2) else √2 / 2
  have e (l p) : ht (pr (prim 3 l p)) = fun y => ∑ k : Fin 2, c l k * bs 3 (2 * am l - k) p y := by
    ext y
    --> y : Space  ⊢ ht (pr (prim 3 l p)) y = ∑ k, c l k * bs 3 (2 * am l - ↑k) p y
    simp only [bs, rg_eq, E, ht, fr, fi, fn_pr, Prim.fn, prim, add_zero]
    --> ⊢ (gs (l - 16) (16 - l) (pa 3 (am l) p) (pz 3 (am l) p) y).re + (gs (l - 16) (16 - l) (pa 3 (am l) p) (pz 3 (am l) p) y).im = ∑ x, c l x * (we (2 * am l - ↑x) * gs (am l) 0 (pa 3 (am l) p) (pz 3 (am l) p) y).re
    simp only [Fin.sum_univ_two, Fin.val_zero, Fin.val_one, Nat.sub_zero, c]
    --> ⊢ … = (if l = 16 then 1 / 2 else if l < 16 ∧ 0 = 1 then -(√2 / 2) else √2 / 2) * (we (2 * am l) * …).re + (if l = 16 then 1 / 2 else if l < 16 ∧ True then -(√2 / 2) else √2 / 2) * (we (2 * am l - 1) * gs (am l) 0 (pa 3 (am l) p) (pz 3 (am l) p) y).re
    by_cases z : l = 16
    --> z : l = 16
    · subst z
      --> hp : p✝ < pn 3 (am l)  ⊢ (long)
      simp [am, we, Complex.conj_eq_iff_im.1 (gs_conj 0 0 _ _ y)]; /-> ⊢ (gs 0 0 (pa 3 0 p) (pz 3 0 p) y).re = 2⁻¹ * (gs 0 0 (pa 3 0 p) (pz 3 0 p) y).re + 2⁻¹ * (gs 0 0 (pa 3 0 p) (pz 3 0 p) y).re -/ ring
    --> z : ¬l = 16
    have : am l ≠ 0 := by unfold am; /-> ⊢ l - 16 + (16 - l) ≠ 0 -/ omega
    simp only [we, z, show 2 * am l ≠ 0 by omega, show 2 * am l - 1 ≠ 0 by omega, show 2 * am l % 2 = 0 by omega, show (2 * am l - 1) % 2 ≠ 0 by omega, if_true, if_false]
    --> ⊢ … = (if l < 16 ∧ 0 = 1 then -(√2 / 2) else √2 / 2) * (↑√2 * …).re + (if l < 16 ∧ True then -(√2 / 2) else √2 / 2) * (-↑√2 * Complex.I * …).re
    by_cases w : l < 16
    --> w : l < 16
    · rw [show l - 16 = 0 by omega, show 16 - l = am l by unfold am; omega, ← gs_conj]; simp [w]; /-> ⊢ (gs (am l) 0 (pa 3 (am l) p) (pz 3 (am l) p) y).re + -(gs (am l) 0 (pa 3 (am l) p) (pz 3 (am l) p) y).im = √2 / 2 * (√2 * (gs (am l) 0 (pa 3 (am l) p) (pz 3 (am l) p) y).re) + -(√2 / 2 * (√2 * (gs (am l) 0 (pa 3 (am l) p) (pz 3 (am l) p) y).im)) -/ grind
    --> w : ¬l < 16
    · rw [show 16 - l = 0 by omega, show l - 16 = am l by unfold am; omega]; simp [w]; /-> ⊢ (gs (am l) 0 (pa 3 (am l) p) (pz 3 (am l) p) y).re + (gs (am l) 0 (pa 3 (am l) p) (pz 3 (am l) p) y).im = √2 / 2 * (√2 * (gs (am l) 0 (pa 3 (am l) p) (pz 3 (am l) p) y).re) + √2 / 2 * (√2 * (gs (am l) 0 (pa 3 (am l) p) (pz 3 (am l) p) y).im) -/ grind
  rw [e, e, uS_el.one _ _ _ _ _ (fun _ _ => trial_bs ..) fun _ _ => trial_bs ..]
  --> ⊢ ∑ i, ∑ j, c l i * form₁ uv (bs 3 (2 * am l - ↑i) p) (bs 3 (2 * am l' - ↑j) q) * c l' j = …
  simp only [fun k k' : Fin 2 => up_bs (e := 2 * am l - k) (e' := 2 * am l' - k') (by rwa [E]) (by rwa [E])]
  --> ⊢ ∑ x, ∑ x_1, (c l x * if 2 * am l - ↑x = 2 * am l' - ↑x_1 then up_h0 (em (2 * am l - ↑x)) p q else 0) * c l' x_1 = …
  by_cases z : am l = am l'
  --> z : am l = am l'
  · simp only [E]
    --> ⊢ ∑ x, ∑ x_1, (c l x * if 2 * am l - ↑x = 2 * am l' - ↑x_1 then up_h0 (am l) p q else 0) * c l' x_1 = …
    simp only [← z, Fin.sum_univ_two, Fin.val_zero, Fin.val_one, Nat.sub_zero, c, if_true]
    by_cases w : l = 16
    --> w : l = 16  ⊢ (long)
    · obtain rfl : l' = 16 := by unfold am at z; /-> z : l - 16 + (16 - l) = l' - 16 + (16 - l') -/ omega
      subst w; simp [am]; /-> hp : p < pn 3 (am 16);  z : am 16 = am 16  ⊢ 2⁻¹ * up_h0 0 p q * 2⁻¹ + 2⁻¹ * up_h0 0 p q * 2⁻¹ + (2⁻¹ * up_h0 0 p q * 2⁻¹ + 2⁻¹ * up_h0 0 p q * 2⁻¹) = up_h0 0 p q -/ ring
    --> w : ¬l = 16  ⊢ (long)
    have : am l ≠ 0 := by unfold am; omega
    simp only [w, show l' ≠ 16 by unfold am at z; omega, show 2 * am l ≠ 2 * am l - 1 by omega, show 2 * am l - 1 ≠ 2 * am l by omega, if_false, and_true, zero_ne_one, and_false]
    --> ⊢ (√2 / 2 * up_h0 (am l) p q * (√2 / 2) + √2 / 2 * 0 * if l' < 16 then -(√2 / 2) else √2 / 2) + ((if l < 16 then -(√2 / 2) else √2 / 2) * 0 * (√2 / 2) + (if l < 16 then -(√2 / 2) else √2 / 2) * up_h0 (am l) p q * if l' < 16 then -(√2 / 2) else √2 / 2) = …
    generalize up_h0 _ _ _ = x
    --> x : ℝ  ⊢ (√2 / 2 * x * (√2 / 2) + …) + (… + … * x * …) = if l = l' then x else 0
    unfold am at z
    --> z : l - 16 + (16 - l) = l' - 16 + (16 - l')
    split_ifs <;> first | omega | grind
  --> z : ¬am l = am l'
  · rw [if_neg fun h => z (by rw [h])]
    --> ⊢ ∑ x, ∑ x_1, (c l x * if 2 * am l - ↑x = 2 * am l' - ↑x_1 then up_h0 (em (2 * am l - ↑x)) p q else 0) * c l' x_1 = 0
    exact sum_eq_zero fun k _ => sum_eq_zero fun k' _ => by rw [if_neg (by omega)]; /-> k : Fin 2;  x✝¹ : k ∈ univ;  k' : Fin 2;  x✝ : k' ∈ univ  ⊢ c l k * 0 * c l' k' = 0 -/ simp

theorem up_orb (l l' i j : ℕ) : form₁ uv (ht (orb 1 l i)) (ht (orb 1 l' j)) =
    if l = l' then ∑ a ∈ range (pn 3 (am l)), ∑ b ∈ range (pn 3 (am l)), or_U 1 (am l) i a * up_h0 (am l) a b * or_U 1 (am l) j b else 0 := by
  have e (l i n) (h : pn 3 (am l) ≤ n) : ht (orb 1 l i) = fun y => ∑ p ∈ range n, (if p < pn 3 (am l) then or_U 1 (am l) i p else 0) * ht (pr (prim 3 l p)) y := by
    ext y
    --> y : Space
    --> ⊢ ht (orb 1 l i) y = ∑ p ∈ range n, (if p < pn 3 (am l) then or_U 1 (am l) i p else 0) * ht (pr (prim 3 l p)) y
    simp only [ite_mul, zero_mul, sum_pad h]
    --> ⊢ ht (orb 1 l i) y = ∑ p ∈ range (pn 3 (am l)), or_U 1 (am l) i p * ht (pr (prim 3 l p)) y
    simp [ht, fr, fi, orb, mul_add, sum_add_distrib]
  rw [e l i _ (le_max_left _ (pn 3 (am l'))), e l' j _ (le_max_right (pn 3 (am l)) _), uS_el.one _ _ _ _ _ (fun _ _ => trial_ht _) fun _ _ => trial_ht _]
  --> ⊢ (∑ i_1 ∈ range (max (pn 3 (am l)) (pn 3 (am l'))), ∑ j_1 ∈ range (max (pn 3 (am l)) (pn 3 (am l'))), (if i_1 < pn 3 (am l) then or_U 1 (am l) i i_1 else 0) * form₁ uv (ht (pr (prim 3 l i_1))) (ht (pr (prim 3 l' j_1))) * if j_1 < pn 3 (am l') then or_U 1 (am l') j j_1 else 0) = …
  split_ifs with z
  --> z : l = l'
  --> ⊢ (∑ i_1 ∈ range (max (pn 3 (am l)) (pn 3 (am l'))), ∑ j_1 ∈ range (max (pn 3 (am l)) (pn 3 (am l'))), (if i_1 < pn 3 (am l) then or_U 1 (am l) i i_1 else 0) * form₁ uv (ht (pr (prim 3 l i_1))) (ht (pr (prim 3 l' j_1))) * if j_1 < pn 3 (am l') then or_U 1 (am l') j j_1 else 0) = ∑ a ∈ range (pn 3 (am l)), ∑ b ∈ range (pn 3 (am l)), or_U 1 (am l) i a * up_h0 (am l) a b * or_U 1 (am l) j b
  · subst z
    --> ⊢ (∑ i_1 ∈ range (max (pn 3 (am l)) (pn 3 (am l))), ∑ j_1 ∈ range (max (pn 3 (am l)) (pn 3 (am l))), … * form₁ uv (ht (pr (prim 3 l i_1))) (ht (pr (prim 3 l j_1))) * if j_1 < pn 3 (am l) then or_U 1 (am l) j j_1 else 0) = …
    simp +contextual only [max_self, mem_range, implies_true, sum_congr]
    --> ⊢ (∑ x ∈ range (pn 3 (am l)), ∑ x_1 ∈ range (pn 3 (am l)), (if True then or_U 1 (am l) i x else 0) * form₁ uv (ht (pr (prim 3 l x))) (ht (pr (prim 3 l x_1))) * if True then or_U 1 (am l) j x_1 else 0) = …
    exact sum_congr rfl fun a ha => sum_congr rfl fun b hb => by simp [up_prim (mem_range.1 ha) (mem_range.1 hb), mem_range.1 ha, mem_range.1 hb]
  --> z : ¬l = l'
  --> ⊢ (∑ i_1 ∈ range (max (pn 3 (am l)) (pn 3 (am l'))), ∑ j_1 ∈ range (max (pn 3 (am l)) (pn 3 (am l'))), (if i_1 < pn 3 (am l) then or_U 1 (am l) i i_1 else 0) * form₁ uv (ht (pr (prim 3 l i_1))) (ht (pr (prim 3 l' j_1))) * if j_1 < pn 3 (am l') then or_U 1 (am l') j j_1 else 0) = 0
  · refine sum_eq_zero fun a _ => sum_eq_zero fun b _ => ?_
    --> a : ℕ;  x✝¹ : a ∈ range (max (pn 3 (am l)) (pn 3 (am l')));  b : ℕ
    --> x✝ : b ∈ range (max (pn 3 (am l)) (pn 3 (am l')))
    --> ⊢ ((if a < pn 3 (am l) then or_U 1 (am l) i a else 0) * form₁ uv (ht (pr (prim 3 l a))) (ht (pr (prim 3 l' b))) * if b < pn 3 (am l') then or_U 1 (am l') j b else 0) = 0
    split_ifs with x y <;> first | simp; done | simp [up_prim x y, z]

theorem sum_anti (n : ℕ) (W G : ℕ → ℕ → ℝ) (h : ∀ p q, G p q = -G q p) :
    ∑ p ∈ range n, ∑ q ∈ range n, W p q * G p q = ∑ p ∈ range n, ∑ q ∈ range p, (W p q - W q p) * G p q := by
  rw [sum_sq_PP _ _ fun p => by rw [CharZero.eq_neg_self_iff.1 (h p p), mul_zero], sum_PP]
  exact sum_congr rfl fun p _ => sum_congr rfl fun q _ => by rw [h q p]; ring

def ub (p : ℕ) : ℕ := if p < 16 + up_n then up_b p else p
def uo (p : ℕ) : Orb := orb 1 (up_l p) (up_p p)
def uix : Fin 16 ⊕ Fin up_n → ℕ := Sum.elim Fin.val fun a => 16 + a.val
theorem uix_lt (p) : uix p < 16 + up_n := by rcases p with p | p <;> simp only [uix, Sum.elim_inl, Sum.elim_inr] <;> omega
theorem uix_inj (p q) : uix p = uix q ↔ p = q := by rcases p with p | p <;> rcases q with q | q <;> simp [uix, Fin.ext_iff] <;> omega
theorem uix_surj {p : ℕ} (h : p < 16 + up_n) : ∃ x, p = uix x :=
  if z : p < 16 then ⟨.inl ⟨p, z⟩, rfl⟩ else ⟨.inr ⟨p - 16, by omega⟩, by simp [uix]; /-> ⊢ p = 16 + (p - 16) -/ omega⟩

theorem ut1 (i j a b : ℕ) : up_t a b j i = -up_t a b i j := by
  simp only [up_t, show up_LL j i = up_LL i j from add_comm _ _]; /-> ⊢ (if up_LL i j = up_LL (16 + a) (16 + b) then if i < j then up_t0 j i a b else if j < i then -up_t0 i j a b else 0 else 0) = -if up_LL i j = up_LL (16 + a) (16 + b) then if j < i then up_t0 i j a b else if i < j then -up_t0 j i a b else 0 else 0 -/ split_ifs <;> first | omega | simp
theorem ut2 (i j a b : ℕ) : up_t b a i j = -up_t a b i j := by
  have this (i j) : up_t0 i j b a = -up_t0 i j a b := by simp only [up_t0]; /-> ⊢ (if a < b then up_raw (up_o i j + up_o (16 + b) (16 + a)) else if b < a then -up_raw (up_o i j + up_o (16 + a) (16 + b)) else 0) = -if b < a then up_raw (up_o i j + up_o (16 + a) (16 + b)) else if a < b then -up_raw (up_o i j + up_o (16 + b) (16 + a)) else 0 -/ split_ifs <;> first | omega | simp
  simp only [up_t, show up_LL (16 + b) (16 + a) = up_LL (16 + a) (16 + b) from add_comm _ _, this]; /-> ⊢ (if up_LL i j = up_LL (16 + a) (16 + b) then if j < i then -up_t0 i j a b else if i < j then - -up_t0 j i a b else 0 else 0) = -if up_LL i j = up_LL (16 + a) (16 + b) then if j < i then up_t0 i j a b else if i < j then -up_t0 j i a b else 0 else 0 -/ split_ifs <;> simp
theorem ut_lab {i j a b : ℕ} (h : up_t a b i j ≠ 0) : up_L i + up_L j = up_L (16 + a) + up_L (16 + b) := by
  by_contra z; /-> z : ¬up_L i + up_L j = up_L (16 + a) + up_L (16 + b)  ⊢ False -/ exact h (if_neg z)

theorem up_two_eq : up_two = ∑ q ∈ range (16 + up_n), ∑ p ∈ range q, up_E2 q p := rfl

structure UpOk : Prop where
  pt : Pt.Facts
  bas : Bas.Facts
  four : FourB.Facts
  up : Upper.Facts

namespace UpOk
variable (h : UpOk)
include h

theorem lab {p : ℕ} (hp : p < 16 + up_n) : 12 ≤ up_l p ∧ up_l p ≤ 20 ∧ up_s p < 2 ∧ up_L p = 64 * up_s p + up_l p := by
  obtain ⟨a, b, -⟩ := h.up.1 p hp
  --> a : up_p p < ac_n 1 1 (am (up_l p));  b : up_s p < 2
  have := ac_lt a
  --> this : am (up_l p) < 5
  unfold am at this; unfold up_L; /-> this : up_l p - 16 + (16 - up_l p) < 5  ⊢ 12 ≤ up_l p ∧ up_l p ≤ 20 ∧ up_s p < 2 ∧ 64 * up_s p + up_l p = 64 * up_s p + up_l p -/ omega
theorem b_lt (p : ℕ) (hp : p < 16 + up_n) : ub p < 16 + up_n := by simp only [ub, hp, if_true, h.up.1 p hp]
theorem b_inv : Function.Involutive ub := fun p => by
  --> ⊢ ub (ub p) = p
  by_cases hp : p < 16 + up_n
  --> hp : p < 16 + up_n
  · simp only [ub, hp, if_true, h.up.1 p hp]
  --> hp : ¬p < 16 + up_n
  · simp [ub, hp]
theorem b_s (p : ℕ) : up_s (ub p) = up_s p := by
  unfold ub; split_ifs with hp
  --> hp : p < 16 + up_n  ⊢ up_s (up_b p) = up_s p
  · simp only [h.up.1 p hp]
  --> hp : ¬p < 16 + up_n  ⊢ up_s p = up_s p
  · rfl
theorem b_occ {p : ℕ} (hp : p < 16) : ub p < 16 := by rw [ub, if_pos (by omega)]; /-> ⊢ up_b p < 16 -/ exact (h.up.2.1 p hp).1
theorem b_lp {p : ℕ} (hp : p < 16 + up_n) : up_l (ub p) = 32 - up_l p ∧ up_p (ub p) = up_p p := by
  simp only [ub, hp, if_true, h.up.1 p hp, and_self]
theorem b_o {p : ℕ} (hp : p < 16 + up_n) : uo (ub p) = ocj (uo p) := by
  simp only [uo, h.b_lp hp, orb_cj 1 (l := up_l p) (by have := h.lab hp; /-> this : 12 ≤ up_l p ∧ up_l p ≤ 20 ∧ up_s p < 2 ∧ up_L p = 64 * up_s p + up_l p  ⊢ up_l p ≤ 32 -/ omega)]

def qs : Qs CV (Fin 16) (Fin up_n) where
  d := rd (16 + up_n)
  Ω := cvm (CI.basis (range 16)) 0
  a p := Ac ub (uix p)
  c p := Cc ub (uix p)
  s i a := up_c i a
  t i j a b := up_t a b i j
  symm u v := by rw [rd_eq, rd_eq, CI.dot_comm, CI.dot_comm (vim u)]
  one := by rw [rd_eq, vre_cvm, vim_cvm, CI.dot_basis (range_mono (by omega))]; /-> ⊢ CI.basis (range 16) (range 16) + ((CI.dot (16 + up_n)) 0) 0 = 1 -/ simp [CI.basis]
  adj p := Cc_adj ub (uix_lt p) (h.b_lt _ (uix_lt p))
  aa _ _ := Ac_Ac ub _ _
  cc _ _ := Cc_Cc ub _ _
  ac p q u := by simp only [Ac_Cc h.b_inv, uix_inj]
  full i := by apply cv_ext <;> simp [Cc_eq, CI.cre_basis, uix, h.b_occ i.2]
  empty a := by
    --> ⊢ (Ac ub (uix (Sum.inr a))) (cvm (CI.basis (range 16)) 0) = 0
    have : ¬ub (16 + a) < 16 := fun z => by have := h.b_occ z; rw [h.b_inv] at this; /-> z : ub (16 + ↑a) < 16;  this : 16 + ↑a < 16  ⊢ False -/ omega
    apply cv_ext <;> simp [Ac_eq, CI.ann_basis, uix, this]
  t1 _ _ _ _ := ut1 ..
  t2 _ _ _ _ := ut2 ..

theorem Ψ_mem : h.qs.Ψ ∈ csec (16 + up_n) up_s := by
  have o : h.qs.Ω ∈ csec (16 + up_n) up_s := by
    refine ⟨CI.basis_mem ⟨range_mono (by omega), rfl, ?_, ?_⟩, zero_mem (CI.sector _ _ _ _)⟩ <;>
    · rw [filter_congr fun p hp => by rw [(h.up.2.1 p (mem_range.1 hp)).2]]; decide
  have x {a : Fin up_n} {i : Fin 16} (e : up_s (16 + a) = up_s i) {v} (hv : v ∈ csec (16 + up_n) up_s) : h.qs.c (.inr a) (h.qs.a (.inl i) v) ∈ csec (16 + up_n) up_s :=
    csec_excite h.b_s (uix_lt (.inr a)) (h.b_lt _ (uix_lt (.inr a))) e hv
  refine add_mem o (sum_mem fun i _ => sum_mem fun a _ => ?_)
  --> i : Fin 16;  x✝¹ : i ∈ univ;  a : Fin up_n;  x✝ : a ∈ univ
  --> ⊢ (h.qs.c (Sum.inr a)) ((h.qs.a (Sum.inl i)) (h.qs.Y (1 / 4) i a)) ∈ csec (16 + up_n) up_s
  simp only [Qs.Y, map_add, map_smul, map_sum]
  --> ⊢ h.qs.s i a • (h.qs.c (Sum.inr a)) ((h.qs.a (Sum.inl i)) h.qs.Ω) + (1 / 4) • ∑ x, ∑ x_1, h.qs.t i x a x_1 • (h.qs.c (Sum.inr a)) ((h.qs.a (Sum.inl i)) ((h.qs.c (Sum.inr x_1)) ((h.qs.a (Sum.inl x)) h.qs.Ω))) ∈ csec (16 + up_n) up_s
  refine add_mem ?_ (Submodule.smul_mem _ _ (sum_mem fun j _ => sum_mem fun b _ => ?_))
  --> ⊢ h.qs.s i a • (h.qs.c (Sum.inr a)) ((h.qs.a (Sum.inl i)) h.qs.Ω) ∈ csec (16 + up_n) up_s
  · by_cases z : up_s (16 + a) = up_s i
    --> z : up_s (16 + ↑a) = up_s ↑i
    · exact Submodule.smul_mem _ _ (x z o)
    --> z : ¬up_s (16 + ↑a) = up_s ↑i
    · rw [show h.qs.s i a = 0 from if_neg z, zero_smul]; /-> ⊢ 0 ∈ csec (16 + up_n) up_s -/ exact zero_mem _
  --> j : Fin 16;  x✝¹ : j ∈ univ;  b : Fin up_n;  x✝ : b ∈ univ
  --> ⊢ h.qs.t i j a b • (h.qs.c (Sum.inr a)) ((h.qs.a (Sum.inl i)) ((h.qs.c (Sum.inr b)) ((h.qs.a (Sum.inl j)) h.qs.Ω))) ∈ csec (16 + up_n) up_s
  by_cases z : h.qs.t i j a b = 0
  --> z : h.qs.t i j a b = 0
  · rw [z, zero_smul]; exact zero_mem _
  --> z : ¬h.qs.t i j a b = 0
  refine Submodule.smul_mem _ _ ?_
  --> ⊢ … ∈ csec (16 + up_n) up_s
  have := ut_lab z
  --> this : up_L ↑i + up_L ↑j = up_L (16 + ↑a) + up_L (16 + ↑b)
  have := h.lab (p := i) (by omega)
  --> this : 12 ≤ up_l ↑i ∧ up_l ↑i ≤ 20 ∧ up_s ↑i < 2 ∧ up_L ↑i = 64 * up_s ↑i + up_l ↑i
  have := h.lab (p := j) (by omega)
  --> this : 12 ≤ up_l ↑j ∧ up_l ↑j ≤ 20 ∧ up_s ↑j < 2 ∧ up_L ↑j = 64 * up_s ↑j + up_l ↑j
  have := h.lab (p := 16 + a) (by omega)
  --> this : 12 ≤ up_l (16 + ↑a) ∧ up_l (16 + ↑a) ≤ 20 ∧ up_s (16 + ↑a) < 2 ∧ up_L (16 + ↑a) = 64 * up_s (16 + ↑a) + up_l (16 + ↑a)
  have := h.lab (p := 16 + b) (by omega)
  --> this : 12 ≤ up_l (16 + ↑b) ∧ up_l (16 + ↑b) ≤ 20 ∧ up_s (16 + ↑b) < 2 ∧ up_L (16 + ↑b) = 64 * up_s (16 + ↑b) + up_l (16 + ↑b)
  by_cases w : up_s (16 + a) = up_s i
  --> w : up_s (16 + ↑a) = up_s ↑i
  · exact x w (x (by omega) o)
  --> w : ¬up_s (16 + ↑a) = up_s ↑i
  · convert neg_mem (x (a := a) (i := j) (by omega) (x (a := b) (i := i) (by omega) o)) using 1
    --> ⊢ … = -(h.qs.c (Sum.inr a)) ((h.qs.a (Sum.inl j)) ((h.qs.c (Sum.inr b)) ((h.qs.a (Sum.inl i)) h.qs.Ω)))
    simp [Qs.n5, h.qs.aa (.inl i) (.inl j)]

theorem list {y l : ℕ} (hy : y < 2) (hl : l < 256) (f : ℕ → ℕ → ℝ) :
    ∑ k ∈ range (up_cnt y l), f (up_m y l k 0) (up_m y l k 1) = ∑ i ∈ range 16, ∑ j ∈ range (up_sz y), if up_key y i j = l then f i j else 0 := by
  have a := h.up.2.2.2.1 y hy
  --> a : ∀ i < 16, ∀ j < up_sz y, up_at y i j < up_cnt y (up_key y i j) ∧ up_m y (up_key y i j) (up_at y i j) 0 = i ∧ up_m y (up_key y i j) (up_at y i j) 1 = j
  have b := h.up.2.2.2.2.1 y hy l hl
  --> b : ∀ k < up_cnt y l, up_m y l k 0 < 16 ∧ up_m y l k 1 < up_sz y ∧ up_key y (up_m y l k 0) (up_m y l k 1) = l ∧ up_at y (up_m y l k 0) (up_m y l k 1) = k
  rw [← sum_product', ← sum_filter]
  --> ⊢ … = ∑ a ∈ range 16 ×ˢ range (up_sz y) with up_key y a.1 a.2 = l, f a.1 a.2
  refine sum_nbij' (fun k => (up_m y l k 0, up_m y l k 1)) (fun x => up_at y x.1 x.2) ?_ ?_ ?_ ?_ fun _ _ => rfl
  --> ⊢ ∀ a ∈ range (up_cnt y l), (up_m y l a 0, up_m y l a 1) ∈ {a ∈ range 16 ×ˢ range (up_sz y) | up_key y a.1 a.2 = l}
  · intro k hk; /-> k : ℕ;  hk : k ∈ range (up_cnt y l)  ⊢ (up_m y l k 0, up_m y l k 1) ∈ {a ∈ range 16 ×ˢ range (up_sz y) | up_key y a.1 a.2 = l} -/ simp [b k (mem_range.1 hk)]
  --> ⊢ ∀ a ∈ {a ∈ range 16 ×ˢ range (up_sz y) | up_key y a.1 a.2 = l}, up_at y a.1 a.2 ∈ range (up_cnt y l)
  · simp only [mem_filter, mem_product, mem_range]; rintro x ⟨⟨u, v⟩, rfl⟩; /-> x : ℕ × ℕ;  u : x.1 < 16;  v : x.2 < up_sz y;  hl : up_key y x.1 x.2 < 256;  b : ∀ k < up_cnt y (up_key y x.1 x.2), up_m y (up_key y x.1 x.2) k 0 < 16 ∧ up_m y (up_key y x.1 x.2) k 1 < up_sz y ∧ up_key y (up_m y (up_key y x.1 x.2) k 0) (up_m y (up_key y x.1 x.2) k 1) = up_key y x.1 x.2 ∧ up_at y (up_m y (up_key y x.1 x.2) k 0) (up_m y (up_key y x.1 x.2) k 1) = k  ⊢ up_at y x.1 x.2 < up_cnt y (up_key y x.1 x.2) -/ exact (a _ u _ v).1
  --> ⊢ ∀ a ∈ range (up_cnt y l), up_at y (up_m y l a 0, up_m y l a 1).1 (up_m y l a 0, up_m y l a 1).2 = a
  · intro k hk; /-> k : ℕ;  hk : k ∈ range (up_cnt y l)  ⊢ up_at y (up_m y l k 0, up_m y l k 1).1 (up_m y l k 0, up_m y l k 1).2 = k -/ simp [b k (mem_range.1 hk)]
  --> ⊢ ∀ a ∈ {a ∈ range 16 ×ˢ range (up_sz y) | up_key y a.1 a.2 = l}, (up_m y l (up_at y a.1 a.2) 0, up_m y l (up_at y a.1 a.2) 1) = a
  · simp only [mem_filter, mem_product, mem_range]; rintro x ⟨⟨u, v⟩, rfl⟩; simp [a _ u _ v]

theorem R_eq (i a j b) : h.qs.R i a j b = up_R i a j b := by
  have := h.lab (p := i) (by omega)
  --> this : 12 ≤ up_l ↑i ∧ up_l ↑i ≤ 20 ∧ up_s ↑i < 2 ∧ up_L ↑i = 64 * up_s ↑i + up_l ↑i
  refine Eq.trans ?_ (h.list (y := 1) (l := up_L i + 128 - up_L (16 + a)) (by norm_num) (by omega) fun k c => up_t a c i k * up_t b c j k).symm
  --> ⊢ h.qs.R i a j b = ∑ i_1 ∈ range 16, ∑ j_1 ∈ range (up_sz 1), if up_key 1 i_1 j_1 = up_L ↑i + 128 - up_L (16 + ↑a) then up_t (↑a) j_1 (↑i) i_1 * up_t (↑b) j_1 (↑j) i_1 else 0
  rw [show up_sz 1 = up_n from rfl]
  --> ⊢ h.qs.R i a j b = ∑ i_1 ∈ range 16, ∑ j_1 ∈ range up_n, …
  simp only [sum_range]
  --> ⊢ h.qs.R i a j b = ∑ i_1, ∑ i_2, if up_key 1 ↑i_1 ↑i_2 = up_L ↑i + 128 - up_L (16 + ↑a) then up_t ↑a ↑i_2 ↑i ↑i_1 * up_t ↑b ↑i_2 ↑j ↑i_1 else 0
  refine sum_congr rfl fun k _ => sum_congr rfl fun c _ => (ite_eq_left_iff.2 fun z => ?_).symm
  --> k : Fin 16;  x✝¹ : k ∈ univ;  c : Fin up_n;  x✝ : c ∈ univ
  --> z : ¬up_key 1 ↑k ↑c = up_L ↑i + 128 - up_L (16 + ↑a)  ⊢ 0 = h.qs.t i k a c * h.qs.t j k b c
  refine (mul_eq_zero_of_left (of_not_not fun w => z ?_) _).symm
  --> w : ¬h.qs.t i k a c = 0  ⊢ up_key 1 ↑k ↑c = up_L ↑i + 128 - up_L (16 + ↑a)
  have := ut_lab w
  --> this : up_L ↑i + up_L ↑k = up_L (16 + ↑a) + up_L (16 + ↑c)
  simp only [up_key, one_ne_zero, if_false]; /-> ⊢ up_L (16 + ↑c) + 128 - up_L ↑k = up_L ↑i + 128 - up_L (16 + ↑a) -/ omega

omit h in theorem kd_eq (i j : Fin 16) : kd i j = up_d i j := by simp [kd, up_d, Fin.ext_iff]
theorem s_eq (i a) : h.qs.s i a = up_c i a := rfl
theorem t_eq (i j a b) : h.qs.t i j a b = up_t a b i j := rfl
theorem N_eq : h.qs.N = up_N := by simp only [Qs.N, up_N, sum_range, R_eq, s_eq]
theorem rv_eq (a b) : h.qs.rv a b = up_rv a b := by simp only [Qs.rv, up_rv, sum_range, R_eq, s_eq]
theorem ro_eq (a b) : h.qs.ro a b = up_ro a b := by simp only [Qs.ro, up_ro, sum_range, R_eq, s_eq]
theorem ka_eq (a b) : h.qs.ka a b = up_ka a b := by simp only [Qs.ka, up_ka, sum_range, t_eq, s_eq]

theorem γ_eq (p q) : h.qs.γ p q = up_g (uix p) (uix q) := by
  have k (a i) : h.qs.γ (.inr a) (.inl i) = h.qs.γ (.inl i) (.inr a) := h.qs.symm _ _
  rcases p with p | p <;> rcases q with q | q <;> simp [k, up_g, uix, Qs.γoo, Qs.γov, Qs.γvv, kd_eq, N_eq, rv_eq, ro_eq, ka_eq]

theorem Γ_eq {p q r s} (a : uix p < uix q) (b : uix r < uix s) (l : up_LL (uix s) (uix r) = up_LL (uix q) (uix p)) :
    h.qs.Γ p q r s = up_G (uix p) (uix q) (uix r) (uix s) := by
  have k : h.qs.Γ p q r s = h.qs.Γ r s p q := h.qs.symm _ _
  have n (a : ℕ) : ¬16 + a < 16 := by omega
  have g0 (i j k l) : h.qs.Γ (.inl i) (.inl j) (.inl k) (.inl l) = up_G0 i j k l := by simp only [Qs.Γoooo, up_G0, sum_range, kd_eq, N_eq, ro_eq, t_eq]
  have g1 (i j k l) : h.qs.Γ (.inl i) (.inl j) (.inl k) (.inr l) = up_G1 i j k l := by simp only [Qs.Γooov, up_G1, sum_range, kd_eq, ka_eq, s_eq, t_eq]
  have g2 (i j k l) : h.qs.Γ (.inl i) (.inr j) (.inl k) (.inr l) = up_G2 i j k l := by simp only [Qs.Γovov, up_G2, kd_eq, rv_eq, s_eq, R_eq]
  have g3 (i j k l) : h.qs.Γ (.inl i) (.inr j) (.inr k) (.inr l) = up_G3 i j k l := by simp only [Qs.Γovvv, up_G3, sum_range, s_eq, t_eq]
  rcases p with p | p <;> rcases q with q | q <;> rcases r with r | r <;> rcases s with s | s <;>
    simp only [uix, Sum.elim_inl, Sum.elim_inr, up_G, n, Fin.is_lt, if_true, if_false, Nat.add_sub_cancel_left] at a b l ⊢ <;>
    try first | omega | (simp only [g0, g1, g2, g3, Qs.Γoovv, t_eq]; done) | (simp only [k, g1, g3, Qs.Γoovv, t_eq]; done)
  --> p q : Fin up_n;  a : 16 + ↑p < 16 + ↑q;  r s : Fin up_n;  b : 16 + ↑r < 16 + ↑s
  --> l : up_LL (16 + ↑s) (16 + ↑r) = up_LL (16 + ↑q) (16 + ↑p)
  --> k : h.qs.Γ (Sum.inr p) (Sum.inr q) (Sum.inr r) (Sum.inr s) = h.qs.Γ (Sum.inr r) (Sum.inr s) (Sum.inr p) (Sum.inr q)
  --> ⊢ h.qs.Γ (Sum.inr p) (Sum.inr q) (Sum.inr r) (Sum.inr s) = up_G4 ↑p ↑q ↑r ↑s
  have u := h.lab (p := 16 + p) (by omega)
  --> u : 12 ≤ up_l (16 + ↑p) ∧ up_l (16 + ↑p) ≤ 20 ∧ up_s (16 + ↑p) < 2 ∧ up_L (16 + ↑p) = 64 * up_s (16 + ↑p) + up_l (16 + ↑p)
  have v := h.lab (p := 16 + q) (by omega)
  --> v : 12 ≤ up_l (16 + ↑q) ∧ up_l (16 + ↑q) ≤ 20 ∧ up_s (16 + ↑q) < 2 ∧ up_L (16 + ↑q) = 64 * up_s (16 + ↑q) + up_l (16 + ↑q)
  simp only [up_G4, up_T, show up_LL (16 + r) (16 + s) = up_LL (16 + p) (16 + q) by unfold up_LL at *; /-> l : up_L (16 + ↑s) + up_L (16 + ↑r) = up_L (16 + ↑q) + up_L (16 + ↑p)  ⊢ up_L (16 + ↑r) + up_L (16 + ↑s) = up_L (16 + ↑p) + up_L (16 + ↑q) -/ omega]
  --> ⊢ … = ∑ k ∈ range (up_cnt 0 (up_LL (16 + ↑p) (16 + ↑q))), up_t (↑p) (↑q) (up_m 0 (up_LL (16 + ↑p) (16 + ↑q)) k 0) (up_m 0 (up_LL (16 + ↑p) (16 + ↑q)) k 1) * up_t (↑r) (↑s) (up_m 0 (up_LL (16 + ↑p) (16 + ↑q)) k 0) (up_m 0 (up_LL (16 + ↑p) (16 + ↑q)) k 1)
  rw [h.list (y := 0) (by norm_num) (by unfold up_LL; omega) fun i j => up_t p q i j * up_t r s i j, Qs.Γvvvv]
  --> ⊢ 1 / 2 * ∑ i, ∑ j, h.qs.t i j p q * h.qs.t i j r s = ∑ i ∈ range 16, ∑ j ∈ range (up_sz 0), if up_key 0 i j = up_LL (16 + ↑p) (16 + ↑q) then up_t (↑p) (↑q) i j * up_t (↑r) (↑s) i j else 0
  trans 1 / 2 * ∑ i ∈ range 16, ∑ j ∈ range 16, up_t p q i j * up_t r s i j
  --> ⊢ … = 1 / 2 * ∑ i ∈ range 16, ∑ j ∈ range 16, …
  · simp only [sum_range, t_eq]
  --> ⊢ 1 / 2 * ∑ i ∈ range 16, ∑ j ∈ range 16, … = ∑ i ∈ range 16, ∑ j ∈ range (up_sz 0), if up_key 0 i j = up_LL (16 + ↑p) (16 + ↑q) then up_t (↑p) (↑q) i j * up_t (↑r) (↑s) i j else 0
  rw [sum_anti _ _ _ fun _ _ => ut1 .., mul_sum]
  --> ⊢ ∑ i ∈ range 16, 1 / 2 * ∑ q_1 ∈ range i, (up_t (↑p) (↑q) i q_1 - up_t (↑p) (↑q) q_1 i) * up_t (↑r) (↑s) i q_1 = …
  refine sum_congr rfl fun i hi => ?_
  --> i : ℕ;  hi : i ∈ range 16
  --> ⊢ 1 / 2 * ∑ q_1 ∈ range i, (up_t (↑p) (↑q) i q_1 - up_t (↑p) (↑q) q_1 i) * up_t (↑r) (↑s) i q_1 = ∑ j ∈ range (up_sz 0), if up_key 0 i j = up_LL (16 + ↑p) (16 + ↑q) then up_t (↑p) (↑q) i j * up_t (↑r) (↑s) i j else 0
  rw [← sum_pad (mem_range.1 hi).le, mul_sum]
  --> ⊢ (∑ i_1 ∈ range 16, 1 / 2 * if i_1 < i then (up_t (↑p) (↑q) i i_1 - up_t (↑p) (↑q) i_1 i) * up_t (↑r) (↑s) i i_1 else 0) = …
  refine sum_congr rfl fun j _ => ?_
  --> j : ℕ;  x✝ : j ∈ range (up_sz 0)
  --> ⊢ (1 / 2 * if j < i then (up_t (↑p) (↑q) i j - up_t (↑p) (↑q) j i) * up_t (↑r) (↑s) i j else 0) = …
  rw [ut1 i j]
  --> ⊢ (1 / 2 * if j < i then (up_t (↑p) (↑q) i j - -up_t (↑p) (↑q) i j) * up_t (↑r) (↑s) i j else 0) = …
  by_cases z : up_t p q i j = 0
  --> z : up_t (↑p) (↑q) i j = 0
  · simp [z]
  --> z : ¬up_t (↑p) (↑q) i j = 0
  have := ut_lab z
  --> this : up_L i + up_L j = up_L (16 + ↑p) + up_L (16 + ↑q)
  simp only [up_key, if_true, up_LL]
  --> ⊢ … = if (if j < i then up_L i + up_L j else 0) = up_L (16 + ↑p) + up_L (16 + ↑q) then … else 0
  split_ifs <;> first | omega | ring

theorem two_eq {p q r s : ℕ} (hp : p < 16 + up_n) (hq : q < 16 + up_n) (hr : r < 16 + up_n) (hs : s < 16 + up_n) :
    tr2 ub z2 z1 (fun r s => tr2 ub z2 z1 (fun p q => (∫ y, ∫ z, (ht (uo p) * ht (uo q)) y * (ht (uo r) * ht (uo s)) z * (KK 5).f ‖y - z‖ : ℝ)) p q) r s =
      fb_W (up_l p) (up_p p) (up_l r) (up_p r) (up_l q) (up_p q) (up_l s) (up_p s) := by
  have k {F : ℕ → ℂ} {f : ℕ → Space × Space → ℂ} (a : ∀ p, F p = ∫ y, f p y ∂(volume.prod volume) ∧ Integrable (f p) (volume.prod volume)) (x y p) :
      trz ub x y F p = ∫ w, trz ub x y (f · w) p ∂(volume.prod volume) ∧ Integrable (fun w => trz ub x y (f · w) p) (volume.prod volume) := by
    refine ⟨?_, ((a _).2.const_mul x).add ((a _).2.const_mul y)⟩
    --> ⊢ trz ub x y F p = ∫ (w : Space × Space), trz ub x y (fun x => f x w) p ∂volume.prod volume
    simp only [trz, integral_add ((a _).2.const_mul x) ((a _).2.const_mul y), integral_const_mul, (a _).1]
  refine (k (fun s => k (fun r => k (fun q => k (fun p => ht_two (KK 5) (uo p) (uo q) (uo r) (uo s)) z2 z1 p) z1 z2 q) z2 z1 r) z1 z2 s).1.trans ?_
  --> ⊢ ∫ (w : Space × Space), trz ub z1 z2 (fun x => trz ub z2 z1 (fun x_1 => trz ub z1 z2 (fun x_2 => trz ub z2 z1 (fun x_3 => ↑((KK 5).f ‖w.1 - w.2‖) * (↑(ht (uo x_3) w.1 * ht (uo x_2) w.1) * ↑(ht (uo x_1) w.2 * ht (uo x) w.2))) p) q) r) s ∂volume.prod volume = …
  rw [fb.W_eq h.four h.bas (h.up.1 p hp).1 (h.up.1 r hr).1 (h.up.1 q hq).1 (h.up.1 s hs).1, ← pu_int]
  --> ⊢ … = ∫ (y : Config 2), ↑((KK 5).f ‖y 0 - y 1‖) * ((starRingEnd ℂ) (pfn ((tens (orb 1 (up_l p) (up_p p))) (orb 1 (up_l r) (up_p r))) y) * pfn ((tens (orb 1 (up_l q) (up_p q))) (orb 1 (up_l s) (up_p s))) y)
  refine ((volume_preserving_finTwoArrow Space).integral_comp' _).symm.trans ?_
  congr 1; ext y
  --> y : Fin 2 → Space
  --> ⊢ trz ub z1 z2 (fun x => trz ub z2 z1 (fun x_1 => trz ub z1 z2 (fun x_2 => trz ub z2 z1 (fun x_3 => ↑((KK 5).f ‖(MeasurableEquiv.finTwoArrow y).1 - (MeasurableEquiv.finTwoArrow y).2‖) * (↑(ht (uo x_3) (MeasurableEquiv.finTwoArrow y).1 * ht (uo x_2) (MeasurableEquiv.finTwoArrow y).1) * ↑(ht (uo x_1) (MeasurableEquiv.finTwoArrow y).2 * ht (uo x) (MeasurableEquiv.finTwoArrow y).2))) p) q) r) s = …
  have e {p} (hp : p < 16 + up_n) (y) : fn (orb 1 (up_l p) (up_p p)) y = z1 * ht (uo p) y + z2 * ht (uo (ub p)) y := by
    rw [h.b_o hp, uo]
    --> ⊢ fn (orb 1 (up_l p) (up_p p)) y = z1 * ↑(ht (orb 1 (up_l p) (up_p p)) y) + z2 * ↑(ht (ocj (orb 1 (up_l p) (up_p p))) y)
    apply Complex.ext <;> (simp [ht, fr, fi, fn_ocj, z1, z2]; ring)
  rw [show MeasurableEquiv.finTwoArrow y = (y 0, y 1) from rfl]
  --> ⊢ trz ub z1 z2 (fun x => trz ub z2 z1 (fun x_1 => trz ub z1 z2 (fun x_2 => trz ub z2 z1 (fun x_3 => ↑((KK 5).f ‖(y 0, y 1).1 - (y 0, y 1).2‖) * (↑(ht (uo x_3) (y 0, y 1).1 * ht (uo x_2) (y 0, y 1).1) * ↑(ht (uo x_1) (y 0, y 1).2 * ht (uo x) (y 0, y 1).2))) p) q) r) s = …
  simp only [pfn_tens, e hp, e hq, e hr, e hs, trz, map_mul, map_add, z1_conj, z2_conj, Complex.conj_ofReal, Complex.ofReal_mul]
  ring

theorem claim : quantity ≤ up_E := by
  have l := lam_pos h.pt
  --> l : 0 < up_lam
  have so : CI.SpinOrbitals (16 + up_n) up_s fun p => ht (uo p) := ⟨fun _ _ => trial_ht _, fun p hp q hq z => by
    --> p : ℕ;  hp : p < 16 + up_n;  q : ℕ;  hq : q < 16 + up_n;  z : up_s p = up_s q
    --> ⊢ ∫ (y : Space), ht (uo p) y * ht (uo q) y = if p = q then 1 else 0
    have k {p} (hp : p < 16 + up_n) := (h.up.1 p hp).1.trans_le (h.bas.2.2.1 1 (by norm_num) _ (ac_lt (h.up.1 p hp).1)).2.1
    --> k : ∀ {p : ℕ}, p < 16 + up_n → up_p p < or_n 1 (am (up_l p))
    rw [ht_ov, uo, uo, ov_orb h.bas (by norm_num) ((ac_lt (h.up.1 p hp).1).trans (by norm_num)) (k hp) (k hq)]
    --> ⊢ (if up_l p = up_l q ∧ up_p p = up_p q then 1 else 0) = if p = q then 1 else 0
    exact if_congr ⟨fun w => (h.up.2.2.1 p hp q hq).resolve_right (by tauto), by rintro rfl; simp⟩ rfl rfl⟩
  have k {x} (hx : x ∈ CI.sector (16 + up_n) up_s 11 5) : quantity / up_lam * CI.dot (16 + up_n) x x ≤ _ :=
    le_of_le_of_eq (by
      --> x : CI.Vec;  hx : x ∈ CI.sector (16 + up_n) up_s 11 5
      --> ⊢ quantity / up_lam * ((CI.dot (16 + up_n)) x) x ≤ form uS (CI.wave 16 11 (16 + up_n) up_s (fun p => ht (uo p)) x) (CI.wave 16 11 (16 + up_n) up_s (fun p => ht (uo p)) x)
      rw [form_self, ← CI.overlap_wave (N := 16) so rfl hx hx]
      --> ⊢ quantity / up_lam * ∫ (x_1 : Config 16), CI.wave 16 11 (16 + up_n) up_s (fun p => ht (uo p)) x x_1 * CI.wave 16 11 (16 + up_n) up_s (fun p => ht (uo p)) x x_1 ≤ uS.energy …
      simpa only [sq] using (uS_ge h.pt).admits weight_uS ((smoothable_pauli 11).admits (CI.trial_wave so) CI.pauli_wave)) (CI.element_wave uS_el so rfl hx hx)
  --> k : ∀ {x : CI.Vec}, x ∈ CI.sector (16 + up_n) up_s 11 5 → quantity / up_lam * ((CI.dot (16 + up_n)) x) x ≤ CI.element (16 + up_n) up_s (nuc_E / up_lam) (fun p q => form₁ uv (ht (uo p)) (ht (uo q))) (fun p q r s => ∫ (y : Space) (z : Space), (ht (uo p) * ht (uo q)) y * (ht (uo r) * ht (uo s)) z * uw y z) x x
  have m := add_le_add (k (x := vre h.qs.Ψ) h.Ψ_mem.1) (k (x := vim h.qs.Ψ) h.Ψ_mem.2)
  rw [← mul_add, ← rd_eq, element_cx h.b_inv h.b_lt up_s h.b_s _ _ (fun p q => form₁ uv (ht (uo p)) (ht (uo q))) _
    (fun p q r s => fb_W (up_l p) (up_p p) (up_l r) (up_p r) (up_l q) (up_p q) (up_l s) (up_p s) / up_lam) ?_ ?_] at m
  rotate_left
  --> ⊢ ∀ p < 16 + up_n, ∀ q < 16 + up_n, tr2 ub z2 z1 (fun p q => ↑(form₁ uv (ht (uo p)) (ht (uo q)))) p q = ↑(form₁ uv (ht (uo p)) (ht (uo q)))
  · intro p hp q hq
    --> p : ℕ;  hp : p < 16 + up_n;  q : ℕ;  hq : q < 16 + up_n
    have a := h.lab hp
    --> a : 12 ≤ up_l p ∧ up_l p ≤ 20 ∧ up_s p < 2 ∧ up_L p = 64 * up_s p + up_l p
    have b := h.lab hq
    --> b : 12 ≤ up_l q ∧ up_l q ≤ 20 ∧ up_s q < 2 ∧ up_L q = 64 * up_s q + up_l q
    simp only [tr2, trz, uo, up_orb, h.b_lp hp, h.b_lp hq, am_neg (l := up_l p) (by omega),
      show 32 - up_l p = 32 - up_l q ↔ up_l p = up_l q by omega, show 32 - up_l p = up_l q ↔ up_l p = 32 - up_l q by omega]
    generalize (if up_l p = up_l q then _ else 0 : ℝ) = x
    --> x : ℝ  ⊢ (long)
    generalize (if up_l p = 32 - up_l q then _ else 0 : ℝ) = y
    --> y : ℝ  ⊢ z1 * (z2 * ↑x + z1 * ↑y) + z2 * (z2 * ↑y + z1 * ↑x) = ↑x
    apply Complex.ext <;> (simp [z1, z2]; ring)
  --> ⊢ ∀ p < 16 + up_n, ∀ q < 16 + up_n, ∀ r < 16 + up_n, ∀ s < 16 + up_n, tr2 ub z2 z1 (fun r s => tr2 ub z2 z1 (fun p q => ↑(∫ (y : Space) (z : Space), (ht (uo p) * ht (uo q)) y * (ht (uo r) * ht (uo s)) z * uw y z)) p q) r s = ↑(fb_W (up_l p) (up_p p) (up_l r) (up_p r) (up_l q) (up_p q) (up_l s) (up_p s) / up_lam)
  · intro p hp q hq r hr s hs
    --> p : ℕ;  hp : p < 16 + up_n;  q : ℕ;  hq : q < 16 + up_n;  r : ℕ;  hr : r < 16 + up_n;  s : ℕ
    --> hs : s < 16 + up_n
    simp only [uw, ← mul_div_assoc, integral_div, Complex.ofReal_div, ← h.two_eq hp hq hr hs, tr2, trz]; ring
  rw [show rd (16 + up_n) h.qs.Ψ h.qs.Ψ = up_N from h.qs.N_eq.trans h.N_eq, div_mul_eq_mul_div, div_le_iff₀' l] at m
  rw [up_E, le_div_iff₀ h.up.2.2.2.2.2.1]
  --> ⊢ quantity * up_N ≤ up_H
  refine m.trans_eq ?_
  rw [mul_add, mul_add, ← mul_assoc, mul_div_cancel₀ _ l.ne', ← mul_div_assoc, up_H, up_two_eq]
  refine congrArg₂ _ (congrArg _ (congrArg _ (sum_congr rfl fun p hp => sum_congr rfl fun q hq => congrArg₂ _ (by simp only [uo, up_orb, up_h]) ?_))) (congrArg₂ _ ?_ rfl)
  --> p : ℕ;  hp : p ∈ range (16 + up_n);  q : ℕ;  hq : q ∈ range (16 + up_n)
  --> ⊢ ((rd (16 + up_n)) ((Ac ub p) h.qs.Ψ)) ((Ac ub q) h.qs.Ψ) = up_g p q
  · obtain ⟨p, rfl⟩ := uix_surj (mem_range.1 hp)
    --> p : Fin 16 ⊕ Fin up_n;  hp : uix p ∈ range (16 + up_n)
    --> ⊢ ((rd (16 + up_n)) ((Ac ub (uix p)) h.qs.Ψ)) ((Ac ub q) h.qs.Ψ) = up_g (uix p) q
    obtain ⟨q, rfl⟩ := uix_surj (mem_range.1 hq)
    --> q : Fin 16 ⊕ Fin up_n;  hq : uix q ∈ range (16 + up_n)
    --> ⊢ ((rd (16 + up_n)) ((Ac ub (uix p)) h.qs.Ψ)) ((Ac ub (uix q)) h.qs.Ψ) = up_g (uix p) (uix q)
    exact h.γ_eq p q
  --> ⊢ up_lam * ∑ p ∈ range (16 + up_n), ∑ q ∈ range (16 + up_n), ∑ r ∈ range (16 + up_n), ∑ s ∈ range (16 + up_n), (if up_s p = up_s q ∧ up_s r = up_s s then fb_W (up_l p) (up_p p) (up_l r) (up_p r) (up_l q) (up_p q) (up_l s) (up_p s) / up_lam else 0) * ((rd (16 + up_n)) ((Ac ub r) ((Ac ub p) h.qs.Ψ))) ((Ac ub s) ((Ac ub q) h.qs.Ψ)) = ∑ q ∈ range (16 + up_n), ∑ p ∈ range q, up_E2 q p
  let G (p q r s) := rd (16 + up_n) (Ac ub q (Ac ub p h.qs.Ψ)) (Ac ub s (Ac ub r h.qs.Ψ))
  have g1 (p q r s) : G p q r s = -G q p r s := by simp only [G, Ac_Ac ub q p, map_neg, LinearMap.neg_apply]
  have g2 (p q r s) : G p q r s = -G p q s r := by simp only [G, Ac_Ac ub s r, map_neg]
  trans ∑ p ∈ range (16 + up_n), ∑ q ∈ range (16 + up_n), ∑ r ∈ range (16 + up_n), ∑ s ∈ range (16 + up_n), up_W p q r s * G p q r s
  --> ⊢ … = ∑ p ∈ range (16 + up_n), ∑ q ∈ range (16 + up_n), ∑ r ∈ range (16 + up_n), ∑ s ∈ range (16 + up_n), up_W p q r s * G p q r s
  · simp only [mul_sum]
    --> ⊢ ∑ x ∈ range (16 + up_n), ∑ x_1 ∈ range (16 + up_n), ∑ x_2 ∈ range (16 + up_n), ∑ i ∈ range (16 + up_n), up_lam * ((if up_s x = up_s x_1 ∧ up_s x_2 = up_s i then fb_W (up_l x) (up_p x) (up_l x_2) (up_p x_2) (up_l x_1) (up_p x_1) (up_l i) (up_p i) / up_lam else 0) * ((rd (16 + up_n)) ((Ac ub x_2) ((Ac ub x) h.qs.Ψ))) ((Ac ub i) ((Ac ub x_1) h.qs.Ψ))) = …
    refine sum_congr rfl fun p _ => sum_comm.trans (sum_congr rfl fun q _ => sum_congr rfl fun r _ => sum_congr rfl fun s _ => ?_)
    --> p : ℕ;  x✝³ : p ∈ range (16 + up_n);  q : ℕ;  x✝² : q ∈ range (16 + up_n);  r : ℕ
    --> x✝¹ : r ∈ range (16 + up_n);  s : ℕ;  x✝ : s ∈ range (16 + up_n)
    --> ⊢ up_lam * ((if up_s p = up_s r ∧ up_s q = up_s s then fb_W (up_l p) (up_p p) (up_l q) (up_p q) (up_l r) (up_p r) (up_l s) (up_p s) / up_lam else 0) * ((rd (16 + up_n)) ((Ac ub q) ((Ac ub p) h.qs.Ψ))) ((Ac ub s) ((Ac ub r) h.qs.Ψ))) = up_W p q r s * G p q r s
    simp only [up_W, G]; split_ifs
    --> h✝ : up_s p = up_s r ∧ up_s q = up_s s
    --> ⊢ up_lam * (… * …) = fb_W (up_l p) (up_p p) (up_l q) (up_p q) (up_l r) (up_p r) (up_l s) (up_p s) * ((rd (16 + up_n)) ((Ac ub q) ((Ac ub p) h.qs.Ψ))) ((Ac ub s) ((Ac ub r) h.qs.Ψ))
    · field_simp
    --> h✝ : ¬(up_s p = up_s r ∧ up_s q = up_s s)
    --> ⊢ up_lam * (0 * …) = 0 * ((rd (16 + up_n)) ((Ac ub q) ((Ac ub p) h.qs.Ψ))) ((Ac ub s) ((Ac ub r) h.qs.Ψ))
    · simp
  --> ⊢ ∑ p ∈ range (16 + up_n), ∑ q ∈ range (16 + up_n), ∑ r ∈ range (16 + up_n), ∑ s ∈ range (16 + up_n), up_W p q r s * G p q r s = …
  simp only [fun p q => sum_anti (16 + up_n) (up_W p q) (G p q) (g2 p q)]
  --> ⊢ ∑ x ∈ range (16 + up_n), ∑ x_1 ∈ range (16 + up_n), ∑ p ∈ range (16 + up_n), ∑ q ∈ range p, (up_W x x_1 p q - up_W x x_1 q p) * G x x_1 p q = …
  rw [sum_sq_PP _ _ fun p => by simp [fun r s => CharZero.eq_neg_self_iff.1 (g1 p p r s)], sum_PP]
  --> ⊢ ∑ p ∈ range (16 + up_n), ∑ q ∈ range p, (∑ p_1 ∈ range (16 + up_n), ∑ q_1 ∈ range p_1, (up_W (p, q).1 (p, q).2 p_1 q_1 - up_W (p, q).1 (p, q).2 q_1 p_1) * G (p, q).1 (p, q).2 p_1 q_1 + ∑ p_1 ∈ range (16 + up_n), ∑ q_1 ∈ range p_1, (up_W (p, q).2 (p, q).1 p_1 q_1 - up_W (p, q).2 (p, q).1 q_1 p_1) * G (p, q).2 (p, q).1 p_1 q_1) = …
  refine sum_congr rfl fun q hq => sum_congr rfl fun p hp => ?_
  --> q : ℕ;  hq : q ∈ range (16 + up_n);  p : ℕ;  hp : p ∈ range q
  --> ⊢ ∑ p_1 ∈ range (16 + up_n), ∑ q_1 ∈ range p_1, (up_W (q, p).1 (q, p).2 p_1 q_1 - up_W (q, p).1 (q, p).2 q_1 p_1) * G (q, p).1 (q, p).2 p_1 q_1 + ∑ p_1 ∈ range (16 + up_n), ∑ q_1 ∈ range p_1, (up_W (q, p).2 (q, p).1 p_1 q_1 - up_W (q, p).2 (q, p).1 q_1 p_1) * G (q, p).2 (q, p).1 p_1 q_1 = up_E2 q p
  rw [mem_range] at hp hq
  --> hq : q < 16 + up_n;  hp : p < q
  simp only [up_E2, hp, if_true, ← sum_add_distrib]
  --> ⊢ ∑ x ∈ range (16 + up_n), ∑ x_1 ∈ range x, ((up_W q p x x_1 - up_W q p x_1 x) * G q p x x_1 + (up_W p q x x_1 - up_W p q x_1 x) * G p q x x_1) = ∑ s ∈ range (16 + up_n), ∑ r ∈ range s, if up_LL s r = up_LL q p then (up_W q p s r - up_W q p r s - (up_W p q s r - up_W p q r s)) * up_G p q r s else 0
  refine sum_congr rfl fun s hs => sum_congr rfl fun r hr => ?_
  --> s : ℕ;  hs : s ∈ range (16 + up_n);  r : ℕ;  hr : r ∈ range s
  --> ⊢ (up_W q p s r - up_W q p r s) * G q p s r + (up_W p q s r - up_W p q r s) * G p q s r = …
  rw [mem_range] at hr hs
  --> hs : s < 16 + up_n;  hr : r < s
  rw [g1 q p, g2 p q s r]
  --> ⊢ (up_W q p s r - up_W q p r s) * - -G p q r s + (up_W p q s r - up_W p q r s) * -G p q r s = …
  split_ifs with z
  --> z : up_LL s r = up_LL q p
  --> ⊢ (up_W q p s r - up_W q p r s) * - -G p q r s + (up_W p q s r - up_W p q r s) * -G p q r s = (up_W q p s r - up_W q p r s - (up_W p q s r - up_W p q r s)) * up_G p q r s
  · obtain ⟨p, rfl⟩ := uix_surj (hp.trans hq)
    --> p : Fin 16 ⊕ Fin up_n;  hp : uix p < q;  z : up_LL s r = up_LL q (uix p)
    --> ⊢ (up_W q (uix p) s r - up_W q (uix p) r s) * - -G (uix p) q r s + (up_W (uix p) q s r - up_W (uix p) q r s) * -G (uix p) q r s = (up_W q (uix p) s r - up_W q (uix p) r s - (up_W (uix p) q s r - up_W (uix p) q r s)) * up_G (uix p) q r s
    obtain ⟨q, rfl⟩ := uix_surj hq
    --> q : Fin 16 ⊕ Fin up_n;  hq : uix q < 16 + up_n;  hp : uix p < uix q
    --> z : up_LL s r = up_LL (uix q) (uix p)
    --> ⊢ (up_W (uix q) (uix p) s r - up_W (uix q) (uix p) r s) * - -G (uix p) (uix q) r s + (up_W (uix p) (uix q) s r - up_W (uix p) (uix q) r s) * -G (uix p) (uix q) r s = (up_W (uix q) (uix p) s r - up_W (uix q) (uix p) r s - (up_W (uix p) (uix q) s r - up_W (uix p) (uix q) r s)) * up_G (uix p) (uix q) r s
    obtain ⟨r, rfl⟩ := uix_surj (hr.trans hs)
    --> r : Fin 16 ⊕ Fin up_n;  hr : uix r < s;  z : up_LL s (uix r) = up_LL (uix q) (uix p)
    --> ⊢ (up_W (uix q) (uix p) s (uix r) - up_W (uix q) (uix p) (uix r) s) * - -G (uix p) (uix q) (uix r) s + (up_W (uix p) (uix q) s (uix r) - up_W (uix p) (uix q) (uix r) s) * -G (uix p) (uix q) (uix r) s = (up_W (uix q) (uix p) s (uix r) - up_W (uix q) (uix p) (uix r) s - (up_W (uix p) (uix q) s (uix r) - up_W (uix p) (uix q) (uix r) s)) * up_G (uix p) (uix q) (uix r) s
    obtain ⟨s, rfl⟩ := uix_surj hs
    --> s : Fin 16 ⊕ Fin up_n;  hs : uix s < 16 + up_n;  hr : uix r < uix s
    --> z : up_LL (uix s) (uix r) = up_LL (uix q) (uix p)  ⊢ (long)
    rw [show G (uix p) (uix q) (uix r) (uix s) = _ from h.Γ_eq hp hr z]; ring
  --> z : ¬up_LL s r = up_LL q p
  --> ⊢ (up_W q p s r - up_W q p r s) * - -G p q r s + (up_W p q s r - up_W p q r s) * -G p q r s = 0
  · have w {p q r s} (z : up_L p + up_L q ≠ up_L r + up_L s) : up_W p q r s = 0 := by
      simp only [up_W, fb_W]; unfold up_L at z; split_ifs <;> first | rfl | omega
    unfold up_LL at z
    --> z : ¬up_L s + up_L r = up_L q + up_L p
    rw [w (by omega), w (by omega), w (by omega), w (by omega)]; /-> ⊢ (0 - 0) * - -G p q r s + (0 - 0) * -G p q r s = 0 -/ simp

end UpOk
end AX
end
end

-- Module State
section
noncomputable section
namespace AX
open QM Finset Numerics Fock
open scoped ComplexConjugate RealInnerProductSpace

theorem destroy_lin (s : ℕ) {f g : Space → ℝ} (hf : Rapid f) (hg : Rapid g) (c d : ℝ) (Φ : Fock) :
    destroy s (fun y => c * f y + d * g y) Φ = c • destroy s f Φ + d • destroy s g Φ := by
  simpa using destroy_sum s Φ (I := univ) (F := ![f, g]) (by simp [hf, hg]) ![c, d]

theorem destroy_neg (s : ℕ) {f : Space → ℝ} (hf : Rapid f) (Φ : Fock) :
    destroy s (fun y => -f y) Φ = -destroy s f Φ := by simpa using destroy_lin s hf hf (-1) 0 Φ

theorem create_neg (s : ℕ) {f : Space → ℝ} (hf : Rapid f) (Φ : Fock) :
    create s (fun y => -f y) Φ = -create s f Φ := by
  simpa using create_sum s Φ (I := univ) (F := ![f]) (by simp [hf]) ![-1]

theorem fr_lin (c d : ℝ) (f g : Orb) : fr (c • f + d • g) = fun y => c * fr f y + d * fr g y := by ext; /-> x✝ : Space  ⊢ fr (c • f + d • g) x✝ = c * fr f x✝ + d * fr g x✝ -/ simp [fr]
theorem fi_lin (c d : ℝ) (f g : Orb) : fi (c • f + d • g) = fun y => c * fi f y + d * fi g y := by ext; /-> x✝ : Space  ⊢ fi (c • f + d • g) x✝ = c * fi f x✝ + d * fi g x✝ -/ simp [fi]

def an0 (s : ℕ) (f : Orb) : Module.End ℝ (Cx Fock) := Cx.op (destroy s (fr f)) (-destroy s (fi f))

theorem an0_lin (s : ℕ) (c d : ℝ) (f g : Orb) : an0 s (c • f + d • g) = c • an0 s f + d • an0 s g := by
  refine LinearMap.ext fun u => Cx.ext ?_ ?_ <;>
  · simp only [an0, fr_lin, fi_lin, Cx.re_op, Cx.im_op, LinearMap.neg_apply, LinearMap.add_apply, LinearMap.smul_apply,
      map_add, map_smul, destroy_lin s (rapid_fr _) (rapid_fr _), destroy_lin s (rapid_fi _) (rapid_fi _)]
    module

def an (s : ℕ) : Orb →ₗ[ℝ] Module.End ℝ (Cx Fock) where
  toFun := an0 s
  map_add' f g := by simpa using an0_lin s 1 1 f g
  map_smul' c f := by simpa using an0_lin s c 0 f f

def cr (s : ℕ) (f : Orb) : Module.End ℝ (Cx Fock) := Cx.op (create s (fr f)) (create s (fi f))
def tot (s : ℕ) : Module.End ℝ (Cx Fock) := Cx.op (number s fun _ => 1) 0

section
variable (s t : ℕ) (f g : Orb) (u w : Cx Fock)
@[simp] theorem an_re : Cx.re (an s f u) = destroy s (fr f) (Cx.re u) + destroy s (fi f) (Cx.im u) := by simp [an, an0]
@[simp] theorem an_im : Cx.im (an s f u) = destroy s (fr f) (Cx.im u) - destroy s (fi f) (Cx.re u) := by
  simp [an, an0, sub_eq_add_neg]
@[simp] theorem cr_re : Cx.re (cr s f u) = create s (fr f) (Cx.re u) - create s (fi f) (Cx.im u) := rfl
@[simp] theorem cr_im : Cx.im (cr s f u) = create s (fr f) (Cx.im u) + create s (fi f) (Cx.re u) := rfl
@[simp] theorem tot_re : Cx.re (tot s u) = number s (fun _ => 1) (Cx.re u) := by simp [tot]
@[simp] theorem tot_im : Cx.im (tot s u) = number s (fun _ => 1) (Cx.im u) := by simp [tot]

theorem cr_adj : ⟪cr s f u, w⟫ = ⟪u, an s f w⟫ := by
  simp only [Cx.inner, an_re, an_im, cr_re, cr_im, inner_add_left, inner_add_right, inner_sub_left, inner_sub_right, inner_create]
  --> ⊢ ⟪Cx.re u, (destroy s (fr f)) (Cx.re w)⟫ - ⟪Cx.im u, (destroy s (fi f)) (Cx.re w)⟫ + (⟪Cx.im u, (destroy s (fr f)) (Cx.im w)⟫ + ⟪Cx.re u, (destroy s (fi f)) (Cx.im w)⟫) = ⟪Cx.re u, (destroy s (fr f)) (Cx.re w)⟫ + ⟪Cx.re u, (destroy s (fi f)) (Cx.im w)⟫ + (⟪Cx.im u, (destroy s (fr f)) (Cx.im w)⟫ - ⟪Cx.im u, (destroy s (fi f)) (Cx.re w)⟫)
  ring

theorem an_an : an s f (an t g u) = -an t g (an s f u) := by
  apply Cx.ext <;>
  · simp only [an_re, an_im, map_add, map_sub, map_neg, destroy_destroy s t]; abel

theorem cr_cr : cr s f (cr t g u) = -cr t g (cr s f u) := by
  apply Cx.ext <;>
  · simp only [cr_re, cr_im, map_add, map_sub, map_neg, create_create s t]; abel

theorem an_cr : an s f (cr t g u) = (dl s t * ov f g) • u - cr t g (an s f u) := by
  apply Cx.ext <;>
  · simp only [an_re, an_im, cr_re, cr_im, map_add, map_sub, map_smul, destroy_create s t _ (rapid_fr _) (rapid_fr _),
      destroy_create s t _ (rapid_fr _) (rapid_fi _), destroy_create s t _ (rapid_fi _) (rapid_fr _),
      destroy_create s t _ (rapid_fi _) (rapid_fi _), ← ov_re, ov_im, dl]
    split_ifs <;> module

theorem tot_an : tot s (an t f u) = an t f (tot s u) - dl t s • an t f u := by
  have h (f) (hf : Rapid f) (Φ) := number_destroy s t Φ hf measurable_const fun _ => le_refl |(1 : ℝ)|
  --> h : ∀ (f : Space → ℝ), Rapid f → ∀ (Φ : Fock), (number s fun x => 1) ((destroy t f) Φ) = (destroy t f) ((number s fun x => 1) Φ) - if t = s then (destroy t fun y => 1 * f y) Φ else 0
  simp only [one_mul] at h
  --> h : ∀ (f : Space → ℝ), Rapid f → ∀ (Φ : Fock), … = … - if t = s then (destroy t fun y => f y) Φ else 0
  apply Cx.ext <;>
  · simp only [an_re, an_im, tot_re, tot_im, map_add, map_sub, map_smul, h _ (rapid_fr _), h _ (rapid_fi _), dl]
    split_ifs <;> module

theorem tot_cr : tot s (cr t f u) = cr t f (tot s u) + dl t s • cr t f u := by
  have h (f) (hf : Rapid f) (Φ) := number_create s t Φ hf measurable_const fun _ => le_refl |(1 : ℝ)|
  --> h : ∀ (f : Space → ℝ), Rapid f → ∀ (Φ : Fock), (number s fun x => 1) ((create t f) Φ) = (create t f) ((number s fun x => 1) Φ) + if t = s then (create t fun y => 1 * f y) Φ else 0
  simp only [one_mul] at h
  --> h : ∀ (f : Space → ℝ), Rapid f → ∀ (Φ : Fock), … = … + if t = s then (create t fun y => f y) Φ else 0
  apply Cx.ext <;>
  · simp only [cr_re, cr_im, tot_re, tot_im, map_add, map_sub, map_smul, h _ (rapid_fr _), h _ (rapid_fi _), dl]
    split_ifs <;> module

theorem tot_nonneg : 0 ≤ ⟪u, tot s u⟫ := by
  have h (Φ : Fock) : 0 ≤ ⟪Φ, number s (fun _ => 1) Φ⟫ :=
    FockSpace.sum_remove_le Φ (s := (∅ : Finset ℕ)) (f := 0) (by simp) ((FockSpace.Bounded.const (X := Space) 1).onSpin s)
      fun w _ => integral_nonneg fun z => by
        --> Φ : Fock;  w : FockSpace.Label × Space → ℝ;  x✝ : FockSpace.Tame w;  z : FockSpace.Label × Space
        --> ⊢ 0 z ≤ FockSpace.onSpin s (fun x => 1) z * w z * w z
        simp only [Pi.zero_apply, FockSpace.onSpin]; /-> ⊢ 0 ≤ (if z.1.spin = s then 1 else 0) * 1 * w z * w z -/ split_ifs <;> simp [mul_self_nonneg]
  --> h : ∀ (Φ : Fock), 0 ≤ ⟪Φ, (number s fun x => 1) Φ⟫
  rw [Cx.inner, tot_re, tot_im]; /-> ⊢ 0 ≤ ⟪Cx.re u, (number s fun x => 1) (Cx.re u)⟫ + ⟪Cx.im u, (number s fun x => 1) (Cx.im u)⟫ -/ exact add_nonneg (h _) (h _)
end

def vec (ψ : Config 16 → ℝ) : Cx Fock := Cx.mk (embed 11 ψ) 0
def a1 (ψ : Config 16 → ℝ) (s : ℕ) : Orb →ₗ[ℝ] Cx Fock := (an s).flip (vec ψ)
def a2 (ψ : Config 16 → ℝ) (s t : ℕ) : Pair →ₗ[ℝ] Cx Fock := lin fun P => an t (pr P.2) (an s (pr P.1) (vec ψ))
def nmb (v : Space → ℝ) : Module.End ℝ Fock := number 0 v + number 1 v
def Fv (ψ : Config 16 → ℝ) (f : Orb) : Cx Fock := Cx.mk (nmb (fr f) (embed 11 ψ)) (nmb (fi f) (embed 11 ψ))

variable {ψ : Config 16 → ℝ}
theorem a1_eq (s : ℕ) (f : Orb) : a1 ψ s f = an s f (vec ψ) := rfl

theorem a2_tens (s t : ℕ) (f g : Orb) : a2 ψ s t (tens f g) = an t g (an s f (vec ψ)) := by
  have h (P) : a2 ψ s t (tens (pr P) g) = an t g (an s (pr P) (vec ψ)) := by
    induction g using free_ind with
    --> ⊢ (a2 ψ s t) ((tens (pr P)) 0) = ((an t) 0) (((an s) (pr P)) (vec ψ))
    | zero => simp
    --> Q : Prim;  c : ℝ;  g : Prim →₀ ℝ
    --> ih : (a2 ψ s t) ((tens (pr P)) g) = ((an t) g) (((an s) (pr P)) (vec ψ))
    --> ⊢ (a2 ψ s t) ((tens (pr P)) (c • pr Q + g)) = ((an t) (c • pr Q + g)) (((an s) (pr P)) (vec ψ))
    | step Q c g ih => simp [ih]; /-> ⊢ c • (a2 ψ s t) (pr (P, Q)) = c • ((an t) (pr Q)) (((an s) (pr P)) (vec ψ)) -/ simp [a2]
  induction f using free_ind <;> simp [*]

structure Good (ψ : Config 16 → ℝ) : Prop where
  test : Test ψ
  pauli : Pauli 11 ψ
  one : ∫ x, ψ x ^ 2 = 1

theorem Good.normal (h : Good ψ) : ⟪vec ψ, vec ψ⟫ = 1 := by
  rw [Cx.inner]
  --> ⊢ ⟪Cx.re (vec ψ), Cx.re (vec ψ)⟫ + ⟪Cx.im (vec ψ), Cx.im (vec ψ)⟫ = 1
  simp only [vec, Cx.re_mk, Cx.im_mk, inner_zero_left, add_zero, inner_embed h.pauli h.test.rapid h.test.rapid, ← sq, h.one]

theorem a1_inner (s : ℕ) (f g : Orb) : ⟪a1 ψ s f, a1 ψ s g⟫ =
    ⟪destroy s (fr f) (embed 11 ψ), destroy s (fr g) (embed 11 ψ)⟫ + ⟪destroy s (fi f) (embed 11 ψ), destroy s (fi g) (embed 11 ψ)⟫ := by
  simp [Cx.inner, a1_eq, vec]

theorem a1_cj (s : ℕ) (f g : Orb) : ⟪a1 ψ s (ocj f), a1 ψ s (ocj g)⟫ = ⟪a1 ψ s f, a1 ψ s g⟫ := by
  simp only [a1_inner, fr_ocj, fi_ocj, destroy_neg s (rapid_fi _), inner_neg_neg]

theorem rapid_bdd {v : Space → ℝ} (hv : Rapid v) : ∃ C, ∀ y, |v y| ≤ C := by simpa using hv.decay 0

theorem nmb_symm {v : Space → ℝ} (hv : Rapid v) (Φ Φ' : Fock) : ⟪nmb v Φ, Φ'⟫ = ⟪Φ, nmb v Φ'⟫ := by
  obtain ⟨C, hC⟩ := rapid_bdd hv
  --> C : ℝ;  hC : ∀ (y : Space), |v y| ≤ C
  simp only [nmb, LinearMap.add_apply, inner_add_left, inner_add_right, inner_number _ _ _ hv.measurable hC]

theorem nmb_comm {v g h : Space → ℝ} (hv : Rapid v) (hg : Rapid g) (hh : Rapid h) {s : ℕ} (hs : s < 2) (Φ : Fock) :
    ⟪nmb v Φ, create s g (destroy s h Φ)⟫ - ⟪nmb v Φ, create s h (destroy s g Φ)⟫ =
      ⟪destroy s (fun y => v y * g y) Φ, destroy s h Φ⟫ - ⟪destroy s (fun y => v y * h y) Φ, destroy s g Φ⟫ := by
  obtain ⟨C, hC⟩ := rapid_bdd hv
  --> C : ℝ;  hC : ∀ (y : Space), |v y| ≤ C
  have e (g) (hg : Rapid g) : destroy s g (nmb v Φ) = nmb v (destroy s g Φ) + destroy s (fun y => v y * g y) Φ := by
    simp only [nmb, LinearMap.add_apply, map_add, number_destroy _ _ _ hg hv.measurable hC]
    --> ⊢ (destroy s g) ((number 0 v) Φ) + (destroy s g) ((number 1 v) Φ) = ((destroy s g) ((number 0 v) Φ) - if s = 0 then (destroy s fun y => v y * g y) Φ else 0) + ((destroy s g) ((number 1 v) Φ) - if s = 1 then (destroy s fun y => v y * g y) Φ else 0) + (destroy s fun y => v y * g y) Φ
    interval_cases s <;> simp <;> abel
  rw [← inner_destroy, ← inner_destroy, e g hg, e h hh, inner_add_left, inner_add_left, nmb_symm hv, real_inner_comm (nmb v _)]
  --> ⊢ ⟪(nmb v) ((destroy s h) Φ), (destroy s g) Φ⟫ + … - (⟪(nmb v) ((destroy s h) Φ), (destroy s g) Φ⟫ + …) = ⟪(destroy s fun y => v y * g y) Φ, (destroy s h) Φ⟫ - ⟪(destroy s fun y => v y * h y) Φ, (destroy s g) Φ⟫
  ring

theorem Fv_comm {s : ℕ} (hs : s < 2) (f g h : Orb) :
    ⟪Fv ψ f, cr s g (an s h (vec ψ))⟫ - ⟪Fv ψ f, cr s (ocj h) (an s (ocj g) (vec ψ))⟫ =
      ⟪a1 ψ s (omul (ocj f) g), a1 ψ s h⟫ - ⟪a1 ψ s (omul (ocj f) (ocj h)), a1 ψ s (ocj g)⟫ := by
  have e1 (f g : Orb) (Φ) : destroy s (fr (omul f g)) Φ = destroy s (fun y => fr f y * fr g y) Φ - destroy s (fun y => fi f y * fi g y) Φ := by
    rw [sub_eq_add_neg, ← neg_one_smul ℝ, ← one_smul ℝ (destroy s (fun y => fr f y * fr g y) Φ), ← destroy_lin s (by fun_prop) (by fun_prop)]
    --> ⊢ (destroy s (fr ((omul f) g))) Φ = (destroy s fun y => 1 * (fr f y * fr g y) + -1 * (fi f y * fi g y)) Φ
    congr 2; ext y; /-> y : Space  ⊢ fr ((omul f) g) y = 1 * (fr f y * fr g y) + -1 * (fi f y * fi g y) -/ simp [fr, fi, fn_omul, sub_eq_add_neg]
  have e2 (f g : Orb) (Φ) : destroy s (fi (omul f g)) Φ = destroy s (fun y => fr f y * fi g y) Φ + destroy s (fun y => fi f y * fr g y) Φ := by
    have := destroy_lin s (f := fun y => fr f y * fi g y) (g := fun y => fi f y * fr g y) (by fun_prop) (by fun_prop) 1 1 Φ
    --> this : (destroy s fun y => 1 * (fr f y * fi g y) + 1 * (fi f y * fr g y)) Φ = 1 • (destroy s fun y => fr f y * fi g y) Φ + 1 • (destroy s fun y => fi f y * fr g y) Φ
    simp only [one_smul] at this
    --> this : (destroy s fun y => 1 * (fr f y * fi g y) + 1 * (fi f y * fr g y)) Φ = (destroy s fun y => fr f y * fi g y) Φ + (destroy s fun y => fi f y * fr g y) Φ
    rw [← this]
    --> ⊢ (destroy s (fi ((omul f) g))) Φ = (destroy s fun y => 1 * (fr f y * fi g y) + 1 * (fi f y * fr g y)) Φ
    congr 2; ext y; /-> y : Space  ⊢ fi ((omul f) g) y = 1 * (fr f y * fi g y) + 1 * (fi f y * fr g y) -/ simp [fr, fi, fn_omul]
  have h1 := nmb_comm (rapid_fr f) (rapid_fr g) (rapid_fr h) hs (embed 11 ψ)
  --> h1 : ⟪(nmb (fr f)) (embed 11 ψ), (create s (fr g)) ((destroy s (fr h)) (embed 11 ψ))⟫ - ⟪(nmb (fr f)) (embed 11 ψ), (create s (fr h)) ((destroy s (fr g)) (embed 11 ψ))⟫ = ⟪(destroy s fun y => fr f y * fr g y) (embed 11 ψ), (destroy s (fr h)) (embed 11 ψ)⟫ - ⟪(destroy s fun y => fr f y * fr h y) (embed 11 ψ), (destroy s (fr g)) (embed 11 ψ)⟫
  have h2 := nmb_comm (rapid_fr f) (rapid_fi g) (rapid_fi h) hs (embed 11 ψ)
  --> h2 : ⟪(nmb (fr f)) (embed 11 ψ), (create s (fi g)) ((destroy s (fi h)) (embed 11 ψ))⟫ - ⟪(nmb (fr f)) (embed 11 ψ), (create s (fi h)) ((destroy s (fi g)) (embed 11 ψ))⟫ = ⟪(destroy s fun y => fr f y * fi g y) (embed 11 ψ), (destroy s (fi h)) (embed 11 ψ)⟫ - ⟪(destroy s fun y => fr f y * fi h y) (embed 11 ψ), (destroy s (fi g)) (embed 11 ψ)⟫
  have h3 := nmb_comm (rapid_fi f) (rapid_fi g) (rapid_fr h) hs (embed 11 ψ)
  --> h3 : ⟪(nmb (fi f)) (embed 11 ψ), (create s (fi g)) ((destroy s (fr h)) (embed 11 ψ))⟫ - ⟪(nmb (fi f)) (embed 11 ψ), (create s (fr h)) ((destroy s (fi g)) (embed 11 ψ))⟫ = ⟪(destroy s fun y => fi f y * fi g y) (embed 11 ψ), (destroy s (fr h)) (embed 11 ψ)⟫ - ⟪(destroy s fun y => fi f y * fr h y) (embed 11 ψ), (destroy s (fi g)) (embed 11 ψ)⟫
  have h4 := nmb_comm (rapid_fi f) (rapid_fr g) (rapid_fi h) hs (embed 11 ψ)
  --> h4 : ⟪(nmb (fi f)) (embed 11 ψ), (create s (fr g)) ((destroy s (fi h)) (embed 11 ψ))⟫ - ⟪(nmb (fi f)) (embed 11 ψ), (create s (fi h)) ((destroy s (fr g)) (embed 11 ψ))⟫ = ⟪(destroy s fun y => fi f y * fr g y) (embed 11 ψ), (destroy s (fi h)) (embed 11 ψ)⟫ - ⟪(destroy s fun y => fi f y * fi h y) (embed 11 ψ), (destroy s (fr g)) (embed 11 ψ)⟫
  simp only [a1_inner, e1, e2]
  simp (disch := fun_prop) only [Cx.inner, Fv, vec, Cx.re_mk, Cx.im_mk, cr_re, cr_im, an_re, an_im, fr_ocj, fi_ocj, map_zero, add_zero, zero_sub,
    neg_mul, mul_neg, neg_neg, destroy_neg, create_neg, map_neg, inner_add_left, inner_sub_left, inner_add_right,
    inner_sub_right, inner_neg_left, inner_neg_right]
  linarith

def One (ψ : Config 16 → ℝ) (s : ℕ) (v : Space → ℝ) : ℝ :=
  ∑ i with spin 11 i = s, ((∫ x, gradSqOf i ψ x) / 2 + ∫ x, v (x i) * ψ x ^ 2)

def ll (u : Space → ℝ) (f g : Orb) : ℝ :=
  (∫ y, fr f y * u y) * (∫ y, fr g y * u y) + (∫ y, fi f y * u y) * ∫ y, fi g y * u y

open Slice in
theorem Good.one_le (hψ : Good ψ) (s : ℕ) {v : Space → ℝ} (hv : Weight v) {ι : Type} (t : Finset ι) (F G : ι → Orb) (μ : ℝ)
    (h : ∀ u, Test u → μ * (∫ y, u y ^ 2) + ∑ k ∈ t, ll u (F k) (G k) ≤ form₁ v u u) :
    spinCount 16 11 s * μ + ∑ k ∈ t, ⟪a1 ψ s (F k), a1 ψ s (G k)⟫ ≤ One ψ s v := by
  have R := hψ.test.rapid
  --> R : Rapid ψ
  have key (i : Fin 16) : μ + ∑ k ∈ t, (rdm₁ ψ i (fr (F k)) (fr (G k)) + rdm₁ ψ i (fi (F k)) (fi (G k))) ≤
      (∫ x, gradSqOf i ψ x) / 2 + ∫ x, v (x i) * ψ x ^ 2 := by
    simpa [hψ.one] using ((((Slice.one i).lifts_sq R).const_mul μ).add (Lifts.sum t fun k _ =>
      ((Slice.one i).lifts_overlaps R (rapid_fr (F k)).weight (rapid_fr (G k)).weight).add
      ((Slice.one i).lifts_overlaps R (rapid_fi (F k)).weight (rapid_fi (G k)).weight))).le
      (((lifts_gradSq hψ.test i (.const 1)).div_const 2).add ((Slice.one i).lifts_mean R hv)) fun x => by
      --> x : Config 16  ⊢ (long)
      simpa only [form₁_self hv ((Slice.one i).test hψ.test x).trial, one_mul, ll] using h _ ((Slice.one i).test hψ.test x)
  refine le_trans (le_of_eq ?_) (sum_le_sum fun i _ => key i)
  --> ⊢ … = ∑ i with spin 11 i = s, (μ + ∑ k ∈ t, (rdm₁ ψ i (fr (F k)) (fr (G k)) + rdm₁ ψ i (fi (F k)) (fi (G k))))
  rw [sum_add_distrib, sum_const, card_spin (by norm_num), nsmul_eq_mul, sum_comm]
  --> ⊢ … = ↑(spinCount 16 11 s) * μ + ∑ y ∈ t, ∑ x with spin 11 x = s, (rdm₁ ψ x (fr (F y)) (fr (G y)) + rdm₁ ψ x (fi (F y)) (fi (G y)))
  simp only [a1_inner, inner_destroy₁ s hψ.pauli R (rapid_fr _) (rapid_fr _), inner_destroy₁ s hψ.pauli R (rapid_fi _) (rapid_fi _),
    spinRdm₁, sum_add_distrib]

def Two (ψ : Config 16 → ℝ) (K : Ker) (s t : ℕ) : ℝ :=
  ∑ i with spin 11 i = s, ∑ j with spin 11 j = t ∧ j ≠ i, ∫ x, (K.f ‖x i - x j‖)⁻¹ * ψ x ^ 2

def tp (f g : Space → ℝ) (y : Config 2) : ℝ := f (y 0) * g (y 1)
def lR (u : Config 2 → ℝ) : Pair →ₗ[ℝ] ℝ := lin fun P =>
  (∫ y, tp (fr (pr P.1)) (fr (pr P.2)) y * u y) - ∫ y, tp (fi (pr P.1)) (fi (pr P.2)) y * u y
def lI (u : Config 2 → ℝ) : Pair →ₗ[ℝ] ℝ := lin fun P =>
  (∫ y, tp (fr (pr P.1)) (fi (pr P.2)) y * u y) + ∫ y, tp (fi (pr P.1)) (fr (pr P.2)) y * u y

@[fun_prop] theorem rapid_tp {f g : Space → ℝ} (hf : Rapid f) (hg : Rapid g) : Rapid (tp f g) := hf.pair hg

theorem l_eq {u : Config 2 → ℝ} (hu : Rapid u) (F : Pair) :
    lR u F = ∫ y, (pfn F y).re * u y ∧ lI u F = ∫ y, (pfn F y).im * u y := by
  have h1 (F) := ((trial_pfn F).1.rapid.mul_slow hu.slow).integrable
  --> h1 : ∀ (F : Pair), Integrable (fun x => (pfn F x).re * u x) volume
  have h2 (F) := ((trial_pfn F).2.rapid.mul_slow hu.slow).integrable
  --> h2 : ∀ (F : Pair), Integrable (fun x => (pfn F x).im * u x) volume
  induction F using free_ind with
  --> ⊢ (lR u) 0 = ∫ (y : Config 2), (pfn 0 y).re * u y ∧ (lI u) 0 = ∫ (y : Config 2), (pfn 0 y).im * u y
  | zero => simp
  | step P c F ih =>
    --> P : Prim × Prim;  c : ℝ;  F : Prim × Prim →₀ ℝ
    --> ih : (lR u) F = ∫ (y : Config 2), (pfn F y).re * u y ∧ (lI u) F = ∫ (y : Config 2), (pfn F y).im * u y
    --> ⊢ (lR u) (c • pr P + F) = ∫ (y : Config 2), (pfn (c • pr P + F) y).re * u y ∧ (lI u) (c • pr P + F) = ∫ (y : Config 2), (pfn (c • pr P + F) y).im * u y
    have e1 : lR u (pr P) = ∫ y, (pfn (pr P) y).re * u y := by
      rw [lR, lin_pr, ← integral_sub (by fun_prop) (by fun_prop)]
      --> ⊢ ∫ (a : Config 2), tp (fr (pr P.1)) (fr (pr P.2)) a * u a - tp (fi (pr P.1)) (fi (pr P.2)) a * u a = …
      congr 1; ext y; simp [tp, fr, fi]; /-> y : Config 2  ⊢ (P.1.fn (y 0)).re * (P.2.fn (y 1)).re * u y - (P.1.fn (y 0)).im * (P.2.fn (y 1)).im * u y = ((P.1.fn (y 0)).re * (P.2.fn (y 1)).re - (P.1.fn (y 0)).im * (P.2.fn (y 1)).im) * u y -/ ring
    have e2 : lI u (pr P) = ∫ y, (pfn (pr P) y).im * u y := by
      rw [lI, lin_pr, ← integral_add (by fun_prop) (by fun_prop)]
      --> ⊢ ∫ (a : Config 2), tp (fr (pr P.1)) (fi (pr P.2)) a * u a + tp (fi (pr P.1)) (fr (pr P.2)) a * u a = …
      congr 1; ext y; simp [tp, fr, fi]; /-> y : Config 2  ⊢ (P.1.fn (y 0)).re * (P.2.fn (y 1)).im * u y + (P.1.fn (y 0)).im * (P.2.fn (y 1)).re * u y = ((P.1.fn (y 0)).re * (P.2.fn (y 1)).im + (P.1.fn (y 0)).im * (P.2.fn (y 1)).re) * u y -/ ring
    simp only [map_add, map_smul, ih.1, ih.2, e1, e2, smul_eq_mul, ← integral_const_mul]
    --> ⊢ (∫ (a : Config 2), c * ((pfn (pr P) a).re * u a)) + ∫ (y : Config 2), (pfn F y).re * u y = ∫ (y : Config 2), ((c • pfn (pr P) + pfn F) y).re * u y ∧ (∫ (a : Config 2), c * ((pfn (pr P) a).im * u a)) + ∫ (y : Config 2), (pfn F y).im * u y = ∫ (y : Config 2), ((c • pfn (pr P) + pfn F) y).im * u y
    rw [← integral_add ((h1 _).const_mul c) (h1 _), ← integral_add ((h2 _).const_mul c) (h2 _)]
    --> ⊢ ∫ (a : Config 2), c * ((pfn (pr P) a).re * u a) + (pfn F a).re * u a = … ∧ ∫ (a : Config 2), c * ((pfn (pr P) a).im * u a) + (pfn F a).im * u a = …
    constructor <;> (congr 1; ext y; simp only [Pi.add_apply, Pi.smul_apply, Complex.add_re, Complex.add_im, Complex.smul_re, Complex.smul_im, smul_eq_mul]; ring)

theorem slow_inv {E : Type} [NormedAddCommGroup E] [NormedSpace ℝ E] [MeasurableSpace E] [BorelSpace E] {K : Ker} {k0 : ℝ} (h0 : 0 < k0)
    (hK : ∀ r, 0 ≤ r → k0 ≤ K.f r) {A : E → Space} (hA : Continuous A) : Slow fun x => (K.f ‖A x‖)⁻¹ :=
  Slow.of_bounded (K.continuous.comp hA.norm).measurable.inv k0⁻¹ fun x => by
    --> ⊢ |(K.f ‖A x‖)⁻¹| ≤ k0⁻¹
    have := hK _ (norm_nonneg (A x))
    --> this : k0 ≤ K.f ‖A x‖
    rw [abs_of_pos (inv_pos.2 (h0.trans_le this))]; /-> ⊢ (K.f ‖A x‖)⁻¹ ≤ k0⁻¹ -/ gcongr

theorem bazley_slice {K : Ker} {k0 : ℝ} (h0 : 0 < k0) (hK : ∀ r, 0 ≤ r → k0 ≤ K.f r) {u : Config 2 → ℝ} (hu : Rapid u) (F G : Pair) :
    2 * lR u F - pu K F F + (2 * lI u G - pu K G G) ≤ ∫ y, (K.f ‖y 0 - y 1‖)⁻¹ * u y ^ 2 := by
  have h1 := ((trial_pfn F).1.rapid.mul_slow hu.slow).integrable.const_mul 2
  --> h1 : Integrable (fun x => 2 * ((pfn F x).re * u x)) volume
  have h2 := ((trial_pfn G).2.rapid.mul_slow hu.slow).integrable.const_mul 2
  --> h2 : Integrable (fun x => 2 * ((pfn G x).im * u x)) volume
  have i1 := (pu_integrable K F F).re
  --> i1 : Integrable (fun x => RCLike.re (↑(K.f ‖x 0 - x 1‖) * ((starRingEnd ℂ) (pfn F x) * pfn F x))) volume
  have i2 := (pu_integrable K G G).re
  --> i2 : Integrable (fun x => RCLike.re (↑(K.f ‖x 0 - x 1‖) * ((starRingEnd ℂ) (pfn G x) * pfn G x))) volume
  have i3 := (pu_integrable K F G).im.const_mul 2
  --> i3 : Integrable (fun x => 2 * RCLike.im (↑(K.f ‖x 0 - x 1‖) * ((starRingEnd ℂ) (pfn F x) * pfn G x))) volume
  have i4 := ((hu.pow 2).slow_mul (slow_inv h0 hK (A := fun y : Config 2 => y 0 - y 1) (by fun_prop))).integrable
  --> i4 : Integrable (fun x => (K.f ‖x 0 - x 1‖)⁻¹ * u x ^ 2) volume
  refine le_trans (le_of_eq ?_) (integral_mono (((h1.sub i1).add (h2.sub i2)).sub i3) i4 fun y => ?_)
  --> ⊢ … = ∫ (x : Config 2), (((fun x => 2 * ((pfn F x).re * u x)) - fun x => RCLike.re (↑(K.f ‖x 0 - x 1‖) * ((starRingEnd ℂ) (pfn F x) * pfn F x))) + ((fun x => 2 * ((pfn G x).im * u x)) - fun x => RCLike.re (↑(K.f ‖x 0 - x 1‖) * ((starRingEnd ℂ) (pfn G x) * pfn G x))) - fun x => 2 * RCLike.im (↑(K.f ‖x 0 - x 1‖) * ((starRingEnd ℂ) (pfn F x) * pfn G x))) x
  · rw [integral_sub' ((h1.sub i1).add (h2.sub i2)) i3, integral_add' (h1.sub i1) (h2.sub i2), integral_sub' h1 i1, integral_sub' h2 i2]
    --> ⊢ … = ((∫ (a : Config 2), 2 * ((pfn F a).re * u a)) - ∫ (a : Config 2), RCLike.re (↑(K.f ‖a 0 - a 1‖) * ((starRingEnd ℂ) (pfn F a) * pfn F a))) + ((∫ (a : Config 2), 2 * ((pfn G a).im * u a)) - ∫ (a : Config 2), RCLike.re (↑(K.f ‖a 0 - a 1‖) * ((starRingEnd ℂ) (pfn G a) * pfn G a))) - ∫ (a : Config 2), 2 * RCLike.im (↑(K.f ‖a 0 - a 1‖) * ((starRingEnd ℂ) (pfn F a) * pfn G a))
    simp only [integral_const_mul, integral_re (pu_integrable K _ _), integral_im (pu_integrable K _ _), pu_int, (l_eq hu _).1, (l_eq hu _).2]
    --> ⊢ (2 * ∫ (y : Config 2), (pfn F y).re * u y) - ((pu K) F) F + ((2 * ∫ (y : Config 2), (pfn G y).im * u y) - ((pu K) G) G) = (2 * ∫ (y : Config 2), (pfn F y).re * u y) - RCLike.re ↑(((pu K) F) F) + ((2 * ∫ (y : Config 2), (pfn G y).im * u y) - RCLike.re ↑(((pu K) G) G)) - 2 * RCLike.im ↑(((pu K) F) G)
    simp
  --> y : Config 2
  --> ⊢ (((fun x => 2 * ((pfn F x).re * u x)) - fun x => RCLike.re (↑(K.f ‖x 0 - x 1‖) * ((starRingEnd ℂ) (pfn F x) * pfn F x))) + ((fun x => 2 * ((pfn G x).im * u x)) - fun x => RCLike.re (↑(K.f ‖x 0 - x 1‖) * ((starRingEnd ℂ) (pfn G x) * pfn G x))) - fun x => 2 * RCLike.im (↑(K.f ‖x 0 - x 1‖) * ((starRingEnd ℂ) (pfn F x) * pfn G x))) y ≤ (K.f ‖y 0 - y 1‖)⁻¹ * u y ^ 2
  · have := h0.trans_le (hK _ (norm_nonneg (y 0 - y 1)))
    --> this : 0 < K.f ‖y 0 - y 1‖
    simp only [Pi.sub_apply, Pi.add_apply]
    --> ⊢ 2 * ((pfn F y).re * u y) - RCLike.re (↑(K.f ‖y 0 - y 1‖) * ((starRingEnd ℂ) (pfn F y) * pfn F y)) + (2 * ((pfn G y).im * u y) - RCLike.re (↑(K.f ‖y 0 - y 1‖) * ((starRingEnd ℂ) (pfn G y) * pfn G y))) - 2 * RCLike.im (↑(K.f ‖y 0 - y 1‖) * ((starRingEnd ℂ) (pfn F y) * pfn G y)) ≤ (K.f ‖y 0 - y 1‖)⁻¹ * u y ^ 2
    generalize K.f _ = k at *
    --> k : ℝ;  this : 0 < k
    --> ⊢ 2 * ((pfn F y).re * u y) - RCLike.re (↑k * …) + (2 * ((pfn G y).im * u y) - RCLike.re (↑k * …)) - 2 * RCLike.im (↑k * …) ≤ k⁻¹ * u y ^ 2
    obtain ⟨a, b⟩ := pfn F y
    --> a b : ℝ
    --> ⊢ 2 * ({ re := a, im := b }.re * u y) - RCLike.re (↑k * ((starRingEnd ℂ) { re := a, im := b } * { re := a, im := b })) + … - 2 * RCLike.im (↑k * ((starRingEnd ℂ) { re := a, im := b } * pfn G y)) ≤ k⁻¹ * u y ^ 2
    obtain ⟨c, d⟩ := pfn G y
    --> c d : ℝ
    --> ⊢ … + (2 * ({ re := c, im := d }.im * u y) - RCLike.re (↑k * ((starRingEnd ℂ) { re := c, im := d } * { re := c, im := d }))) - 2 * RCLike.im (↑k * (… * { re := c, im := d })) ≤ k⁻¹ * u y ^ 2
    simp
    --> ⊢ 2 * (a * u y) - k * (a * a + b * b) + (2 * (d * u y) - k * (c * c + d * d)) ≤ k⁻¹ * u y ^ 2 + 2 * (k * (a * d + -(b * c)))
    rw [inv_mul_eq_div, div_add' _ _ _ this.ne', le_div_iff₀ this]
    --> ⊢ (2 * (a * u y) - k * (a * a + b * b) + …) * k ≤ u y ^ 2 + 2 * (k * (a * d + -(b * c))) * k
    nlinarith [sq_nonneg (u y - k * (a + d)), sq_nonneg (k * (b - c))]

def R2 (ψ : Config 16 → ℝ) (i j : Fin 16) : Pair →ₗ[ℝ] Pair →ₗ[ℝ] ℝ := bil fun P Q =>
  let r := fun (a b c d : Orb → Space → ℝ) => rdm₂ ψ i j (tp (a (pr P.1)) (b (pr P.2))) (tp (c (pr Q.1)) (d (pr Q.2)))
  (r fr fr fr fr - r fr fr fi fi - r fi fi fr fr + r fi fi fi fi) + (r fr fi fr fi + r fr fi fi fr + r fi fr fr fi + r fi fr fi fr)

open Slice in
theorem R2_lifts (R : Rapid ψ) {i j : Fin 16} (he : Function.Injective ![i, j]) (F G : Pair) :
    (several ![i, j] he).Lifts ψ (fun u => lR u F * lR u G + lI u F * lI u G) (R2 ψ i j F G) := by
  have h0 (P Q) : (several ![i, j] he).Lifts ψ (fun u => lR u (pr P) * lR u (pr Q) + lI u (pr P) * lI u (pr Q)) (R2 ψ i j (pr P) (pr Q)) := by
    have r {a b c d : Orb → Space → ℝ} (ha : ∀ f, Rapid (a f)) (hb : ∀ f, Rapid (b f)) (hc : ∀ f, Rapid (c f)) (hd : ∀ f, Rapid (d f)) :=
      (several ![i, j] he).lifts_overlaps R (rapid_tp (ha (pr P.1)) (hb (pr P.2))).weight (rapid_tp (hc (pr Q.1)) (hd (pr Q.2))).weight
    have x := rapid_fr
    --> x : ∀ (f : Orb), Rapid (fr f)
    have y := rapid_fi
    --> y : ∀ (f : Orb), Rapid (fi f)
    convert ((((r x x x x).sub (r x x y y)).sub (r y y x x)).add (r y y y y)).add
      ((((r x y x y).add (r x y y x)).add (r y x x y)).add (r y x y x)) using 1
    · ext u; simp only [lR, lI, lin_pr]; /-> u : Config (Nat.succ 0).succ → ℝ  ⊢ (long) -/ ring
    · simp only [R2, bil_pr, Slice.pair_rdm]
  have h1 (P) : (several ![i, j] he).Lifts ψ (fun u => lR u (pr P) * lR u G + lI u (pr P) * lI u G) (R2 ψ i j (pr P) G) := by
    induction G using free_ind with
    --> ⊢ (several ![i, j] he).Lifts ψ (fun u => (lR u) (pr P) * (lR u) 0 + (lI u) (pr P) * (lI u) 0) (((R2 ψ i j) (pr P)) 0)
    | zero => simpa using Lifts.zero
    | step Q c G ih =>
      --> Q : Prim × Prim;  c : ℝ;  G : Prim × Prim →₀ ℝ
      --> ih : (several ![i, j] he).Lifts ψ (fun u => (lR u) (pr P) * (lR u) G + (lI u) (pr P) * (lI u) G) (((R2 ψ i j) (pr P)) G)
      --> ⊢ (several ![i, j] he).Lifts ψ (fun u => (lR u) (pr P) * (lR u) (c • pr Q + G) + (lI u) (pr P) * (lI u) (c • pr Q + G)) (((R2 ψ i j) (pr P)) (c • pr Q + G))
      convert ((h0 P Q).const_mul c).add ih using 1
      --> ⊢ … = fun u => c * ((lR u) (pr P) * (lR u) (pr Q) + (lI u) (pr P) * (lI u) (pr Q)) + ((lR u) (pr P) * (lR u) G + (lI u) (pr P) * (lI u) G)
      · ext u; simp; /-> u : Config (Nat.succ 0).succ → ℝ  ⊢ (lR u) (pr P) * (c * (lR u) (pr Q) + (lR u) G) + (lI u) (pr P) * (c * (lI u) (pr Q) + (lI u) G) = … -/ ring
      --> ⊢ ((R2 ψ i j) (pr P)) (c • pr Q + G) = c * ((R2 ψ i j) (pr P)) (pr Q) + ((R2 ψ i j) (pr P)) G
      · simp
  induction F using free_ind with
  --> ⊢ (several ![i, j] he).Lifts ψ (fun u => (lR u) 0 * (lR u) G + (lI u) 0 * (lI u) G) (((R2 ψ i j) 0) G)
  | zero => simpa using Lifts.zero
  | step P c F ih =>
    --> P : Prim × Prim;  c : ℝ;  F : Prim × Prim →₀ ℝ
    --> ih : (several ![i, j] he).Lifts ψ (fun u => (lR u) F * (lR u) G + (lI u) F * (lI u) G) (((R2 ψ i j) F) G)
    --> ⊢ (several ![i, j] he).Lifts ψ (fun u => (lR u) (c • pr P + F) * (lR u) G + (lI u) (c • pr P + F) * (lI u) G) (((R2 ψ i j) (c • pr P + F)) G)
    convert ((h1 P).const_mul c).add ih using 1
    --> ⊢ … = fun u => c * ((lR u) (pr P) * (lR u) G + (lI u) (pr P) * (lI u) G) + ((lR u) F * (lR u) G + (lI u) F * (lI u) G)
    · ext u; simp; /-> u : Config (Nat.succ 0).succ → ℝ  ⊢ (c * (lR u) (pr P) + (lR u) F) * (lR u) G + (c * (lI u) (pr P) + (lI u) F) * (lI u) G = … -/ ring
    --> ⊢ ((R2 ψ i j) (c • pr P + F)) G = c * ((R2 ψ i j) (pr P)) G + ((R2 ψ i j) F) G
    · simp

theorem Good.a2_inner (hψ : Good ψ) (s t : ℕ) (F G : Pair) :
    ⟪a2 ψ s t F, a2 ψ s t G⟫ = ∑ i with spin 11 i = s, ∑ j with spin 11 j = t ∧ j ≠ i, R2 ψ i j F G := by
  have h0 (P Q) : ⟪a2 ψ s t (pr P), a2 ψ s t (pr Q)⟫ = ∑ i with spin 11 i = s, ∑ j with spin 11 j = t ∧ j ≠ i, R2 ψ i j (pr P) (pr Q) := by
    simp only [R2, bil_pr, a2, lin_pr, Cx.inner, an_re, an_im, vec, Cx.re_mk, Cx.im_mk, map_zero, add_zero, zero_sub, map_neg,
      inner_add_left, inner_add_right, inner_sub_left, inner_sub_right, inner_neg_left, inner_neg_right, sum_add_distrib, sum_sub_distrib]
    simp (disch := fun_prop) only [inner_destroy₂ s t hψ.pauli hψ.test.rapid, spinRdm₂]
    unfold tp; ring
  have h1 (P) : ⟪a2 ψ s t (pr P), a2 ψ s t G⟫ = ∑ i with spin 11 i = s, ∑ j with spin 11 j = t ∧ j ≠ i, R2 ψ i j (pr P) G := by
    induction G using free_ind with
    --> ⊢ ⟪(a2 ψ s t) (pr P), (a2 ψ s t) 0⟫ = ∑ i with spin 11 i = s, ∑ j with spin 11 j = t ∧ j ≠ i, ((R2 ψ i j) (pr P)) 0
    | zero => simp
    --> Q : Prim × Prim;  c : ℝ;  G : Prim × Prim →₀ ℝ
    --> ih : ⟪(a2 ψ s t) (pr P), (a2 ψ s t) G⟫ = ∑ i with spin 11 i = s, ∑ j with spin 11 j = t ∧ j ≠ i, ((R2 ψ i j) (pr P)) G
    --> ⊢ ⟪(a2 ψ s t) (pr P), (a2 ψ s t) (c • pr Q + G)⟫ = ∑ i with spin 11 i = s, ∑ j with spin 11 j = t ∧ j ≠ i, ((R2 ψ i j) (pr P)) (c • pr Q + G)
    | step Q c G ih => simp only [map_add, map_smul, inner_add_right, real_inner_smul_right, ih, h0, sum_add_distrib, smul_eq_mul, mul_sum]
  induction F using free_ind with
  --> ⊢ ⟪(a2 ψ s t) 0, (a2 ψ s t) G⟫ = ∑ i with spin 11 i = s, ∑ j with spin 11 j = t ∧ j ≠ i, ((R2 ψ i j) 0) G
  | zero => simp
  --> Q : Prim × Prim;  c : ℝ;  F : Prim × Prim →₀ ℝ
  --> ih : ⟪(a2 ψ s t) F, (a2 ψ s t) G⟫ = ∑ i with spin 11 i = s, ∑ j with spin 11 j = t ∧ j ≠ i, ((R2 ψ i j) F) G
  --> ⊢ ⟪(a2 ψ s t) (c • pr Q + F), (a2 ψ s t) G⟫ = ∑ i with spin 11 i = s, ∑ j with spin 11 j = t ∧ j ≠ i, ((R2 ψ i j) (c • pr Q + F)) G
  | step Q c F ih => simp only [map_add, map_smul, inner_add_left, real_inner_smul_left, ih, h1, sum_add_distrib, smul_eq_mul, mul_sum,
      LinearMap.add_apply, LinearMap.smul_apply]

open Slice in
theorem Good.two_le (hψ : Good ψ) {K : Ker} {k0 : ℝ} (h0 : 0 < k0) (hK : ∀ r, 0 ≤ r → k0 ≤ K.f r) (s t : ℕ)
    {ι : Type} (I : Finset ι) (G E : ι → Pair) :
    2 * ∑ x ∈ I, ⟪a2 ψ s t (G x), a2 ψ s t (E x)⟫ - ∑ x ∈ I, ∑ y ∈ I, pu K (G x) (G y) * ⟪a2 ψ s t (E x), a2 ψ s t (E y)⟫ ≤ Two ψ K s t := by
  have R := hψ.test.rapid
  --> R : Rapid ψ
  have key (i j : Fin 16) (hij : i ≠ j) : 2 * ∑ x ∈ I, R2 ψ i j (G x) (E x) - ∑ x ∈ I, ∑ y ∈ I, pu K (G x) (G y) * R2 ψ i j (E x) (E y) ≤
      ∫ x, (K.f ‖x i - x j‖)⁻¹ * ψ x ^ 2 := by
    have he := injective_pair hij
    --> he : Function.Injective ![i, j]
    refine (((Lifts.sum I fun x _ => R2_lifts R he (G x) (E x)).const_mul 2).sub
      (Lifts.sum I fun x _ => Lifts.sum I fun y _ => (R2_lifts R he (E x) (E y)).const_mul (pu K (G x) (G y)))).le
      ((several ![i, j] he).lifts_mean R (slow_inv h0 hK (A := fun y : Config 2 => y 0 - y 1) (by fun_prop)).weight) fun z => ?_
    --> z : Config 16  ⊢ (long)
    refine le_trans (le_of_eq ?_) (bazley_slice h0 hK ((several ![i, j] he).test hψ.test z).rapid
      (∑ x ∈ I, lR (fun y => ψ ((several ![i, j] he).put z y)) (E x) • G x) (∑ x ∈ I, lI (fun y => ψ ((several ![i, j] he).put z y)) (E x) • G x))
    generalize lR _ = a
    --> a : Pair →ₗ[ℝ] ℝ  ⊢ (long)
    generalize lI _ = b
    --> b : Pair →ₗ[ℝ] ℝ
    --> ⊢ 2 * ∑ a_1 ∈ I, (a (G a_1) * a (E a_1) + b (G a_1) * b (E a_1)) - ∑ a_1 ∈ I, ∑ a_2 ∈ I, ((pu K) (G a_1)) (G a_2) * (a (E a_1) * a (E a_2) + b (E a_1) * b (E a_2)) = 2 * a (∑ x ∈ I, a (E x) • G x) - ((pu K) (∑ x ∈ I, a (E x) • G x)) (∑ x ∈ I, a (E x) • G x) + (2 * b (∑ x ∈ I, b (E x) • G x) - ((pu K) (∑ x ∈ I, b (E x) • G x)) (∑ x ∈ I, b (E x) • G x))
    have e (a : Pair →ₗ[ℝ] ℝ) : pu K (∑ x ∈ I, a (E x) • G x) (∑ x ∈ I, a (E x) • G x) = ∑ x ∈ I, ∑ y ∈ I, pu K (G x) (G y) * (a (E x) * a (E y)) := by
      rw [map_sum (pu K), LinearMap.sum_apply]
      --> ⊢ ∑ d ∈ I, ((pu K) (a (E d) • G d)) (∑ x ∈ I, a (E x) • G x) = …
      refine sum_congr rfl fun x _ => ?_
      --> x : ι;  x✝ : x ∈ I
      --> ⊢ ((pu K) (a (E x) • G x)) (∑ x ∈ I, a (E x) • G x) = ∑ y ∈ I, ((pu K) (G x)) (G y) * (a (E x) * a (E y))
      rw [map_sum]
      --> ⊢ ∑ x_1 ∈ I, ((pu K) (a (E x) • G x)) (a (E x_1) • G x_1) = ∑ y ∈ I, ((pu K) (G x)) (G y) * (a (E x) * a (E y))
      exact sum_congr rfl fun y _ => by simp; /-> y : ι;  x✝ : y ∈ I  ⊢ a (E y) * (a (E x) * ((pu K) (G x)) (G y)) = ((pu K) (G x)) (G y) * (a (E x) * a (E y)) -/ ring
    rw [e, e]
    --> ⊢ … = 2 * a (∑ x ∈ I, a (E x) • G x) - ∑ x ∈ I, ∑ y ∈ I, ((pu K) (G x)) (G y) * (a (E x) * a (E y)) + (2 * b (∑ x ∈ I, b (E x) • G x) - ∑ x ∈ I, ∑ y ∈ I, ((pu K) (G x)) (G y) * (b (E x) * b (E y)))
    simp only [map_sum, map_smul, smul_eq_mul, mul_add, sum_add_distrib, mul_comm (a (G _)), mul_comm (b (G _))]
    --> ⊢ 2 * ∑ x ∈ I, a (E x) * a (G x) + 2 * ∑ x ∈ I, b (E x) * b (G x) - (∑ x ∈ I, ∑ x_1 ∈ I, ((pu K) (G x)) (G x_1) * (a (E x) * a (E x_1)) + ∑ x ∈ I, ∑ x_1 ∈ I, ((pu K) (G x)) (G x_1) * (b (E x) * b (E x_1))) = 2 * ∑ x ∈ I, a (E x) * a (G x) - ∑ x ∈ I, ∑ x_1 ∈ I, ((pu K) (G x)) (G x_1) * (a (E x) * a (E x_1)) + (2 * ∑ x ∈ I, b (E x) * b (G x) - ∑ x ∈ I, ∑ x_1 ∈ I, ((pu K) (G x)) (G x_1) * (b (E x) * b (E x_1)))
    ring
  refine le_trans (le_of_eq ?_) (sum_le_sum fun i _ => sum_le_sum fun j hj => key i j (mem_filter.1 hj).2.2.symm)
  --> ⊢ … = ∑ i with spin 11 i = s, ∑ i_1 with spin 11 i_1 = t ∧ i_1 ≠ i, (2 * ∑ x ∈ I, ((R2 ψ i i_1) (G x)) (E x) - ∑ x ∈ I, ∑ y ∈ I, ((pu K) (G x)) (G y) * ((R2 ψ i i_1) (E x)) (E y))
  simp only [hψ.a2_inner, sum_sub_distrib, mul_sum, sum_comm (s := I) (t := filter _ _)]

theorem Ker.pos (K : Ker) (hc : ∀ k < K.n, 0 ≤ K.c k) : PosKernel fun x y : Space => K.f ‖x - y‖ :=
  PosKernel.sum fun k hk => (posKernel_gaussian (K.nn k)).const_mul (hc k (mem_range.1 hk))

def Conv (K : Ker) (s f : Orb) : Prop := ∀ x, ∫ y, (K.f ‖x - y‖ : ℝ) * fn s y = fn f x

theorem conv_integrable (K : Ker) (s : Orb) (x : Space) : Integrable fun y => (K.f ‖x - y‖ : ℝ) * fn s y :=
  (ct_fn s).integrable.bdd_mul (c := ∑ k ∈ range K.n, |K.c k|) (by fun_prop) (.of_forall fun y => by simpa using K.bound _)

theorem Conv.sum {K : Ker} {ι : Type} (t : Finset ι) {s f : ι → Orb} (c : ι → ℝ) (h : ∀ b ∈ t, Conv K (s b) (f b)) :
    Conv K (∑ b ∈ t, c b • s b) (∑ b ∈ t, c b • f b) := fun x => by
  --> ⊢ ∫ (y : Space), ↑(K.f ‖x - y‖) * fn (∑ b ∈ t, c b • s b) y = fn (∑ b ∈ t, c b • f b) x
  simp only [map_sum, map_smul, Finset.sum_apply, Pi.smul_apply, mul_sum, Complex.real_smul, mul_left_comm _ (c _ : ℂ)]
  --> ⊢ ∫ (y : Space), ∑ x_1 ∈ t, ↑(c x_1) * (↑(K.f ‖x - y‖) * fn (s x_1) y) = ∑ x_1 ∈ t, ↑(c x_1) * fn (f x_1) x
  rw [integral_finsetSum _ fun b _ => (conv_integrable K _ x).const_mul _]
  --> ⊢ ∑ i ∈ t, ∫ (a : Space), ↑(c i) * (↑(K.f ‖x - a‖) * fn (s i) a) = ∑ x_1 ∈ t, ↑(c x_1) * fn (f x_1) x
  exact sum_congr rfl fun b hb => by rw [integral_const_mul, h b hb x]

theorem onsager_orb (K : Ker) (hc : ∀ k < K.n, 0 ≤ K.c k) {n : ℕ} {s f : ℕ → Orb} (h : ∀ b, Conv K (s b) (f b))
    (hG : psd n fun a b => dl a b - ov (s a) (f b)) (x : Config 16) :
    (∑ b ∈ range n, ((∑ i, fr (f b) (x i)) ^ 2 + (∑ i, fi (f b) (x i)) ^ 2)) / 2 - 8 * K.f 0 ≤
      ∑ i, ∑ j ∈ Iio i, K.f ‖x i - x j‖ := by
  set p := fun b => ∑ i, fr (f b) (x i) with hp
  set q := fun b => ∑ i, fi (f b) (x i) with hq
  have hX := Conv.sum (range n) p fun b _ => h b
  --> hX : Conv K (∑ b ∈ range n, p b • s b) (∑ b ∈ range n, p b • f b)
  have hY := Conv.sum (range n) q fun b _ => h b
  --> hY : Conv K (∑ b ∈ range n, q b • s b) (∑ b ∈ range n, q b • f b)
  have g (c : ℕ → ℝ) : ov (∑ b ∈ range n, c b • s b) (∑ b ∈ range n, c b • f b) ≤ ∑ b ∈ range n, c b ^ 2 := by
    have := hG c
    simp only [mul_sub, sub_mul, sum_sub_distrib, sub_nonneg] at this
    --> this : ∑ x ∈ range n, ∑ x_1 ∈ range n, c x * (ov (s x)) (f x_1) * c x_1 ≤ ∑ x ∈ range n, ∑ x_1 ∈ range n, c x * dl x x_1 * c x_1
    convert this using 1
    --> ⊢ … = ∑ x ∈ range n, ∑ x_1 ∈ range n, c x * (ov (s x)) (f x_1) * c x_1
    · rw [map_sum ov, LinearMap.sum_apply]
      --> ⊢ ∑ d ∈ range n, (ov (c d • s d)) (∑ b ∈ range n, c b • f b) = …
      refine sum_congr rfl fun a _ => ?_
      --> a : ℕ;  x✝ : a ∈ range n
      --> ⊢ (ov (c a • s a)) (∑ b ∈ range n, c b • f b) = ∑ x ∈ range n, c a * (ov (s a)) (f x) * c x
      rw [map_sum]
      --> ⊢ ∑ x ∈ range n, (ov (c a • s a)) (c x • f x) = ∑ x ∈ range n, c a * (ov (s a)) (f x) * c x
      exact sum_congr rfl fun b _ => by simp; /-> b : ℕ;  x✝ : b ∈ range n  ⊢ c b * (c a * (ov (s a)) (f b)) = c a * (ov (s a)) (f b) * c b -/ ring
    --> ⊢ ∑ b ∈ range n, c b ^ 2 = ∑ x ∈ range n, ∑ x_1 ∈ range n, c x * dl x x_1 * c x_1
    · exact sum_congr rfl fun a ha => by simp [dl, mem_range.1 ha, sq]
  have g1 := g p
  --> g1 : (ov (∑ b ∈ range n, p b • s b)) (∑ b ∈ range n, p b • f b) ≤ ∑ b ∈ range n, p b ^ 2
  have g2 := g q
  --> g2 : (ov (∑ b ∈ range n, q b • s b)) (∑ b ∈ range n, q b • f b) ≤ ∑ b ∈ range n, q b ^ 2
  have v1 : ∑ i, fr (∑ b ∈ range n, p b • f b) (x i) = ∑ b ∈ range n, p b ^ 2 := by
    simp only [fr, map_sum, map_smul, Finset.sum_apply, Complex.re_sum, Pi.smul_apply, Complex.smul_re, smul_eq_mul]
    --> ⊢ ∑ i, ∑ x_1 ∈ range n, p x_1 * (fn (f x_1) (x i)).re = ∑ b ∈ range n, p b ^ 2
    rw [sum_comm]; /-> ⊢ ∑ y ∈ range n, ∑ x_1, p y * (fn (f y) (x x_1)).re = ∑ b ∈ range n, p b ^ 2 -/ exact sum_congr rfl fun b _ => by rw [← mul_sum, sq]; /-> b : ℕ;  x✝ : b ∈ range n  ⊢ p b * ∑ i, (fn (f b) (x i)).re = p b * p b -/ rfl
  have v2 : ∑ i, fi (∑ b ∈ range n, q b • f b) (x i) = ∑ b ∈ range n, q b ^ 2 := by
    simp only [fi, map_sum, map_smul, Finset.sum_apply, Complex.im_sum, Pi.smul_apply, Complex.smul_im, smul_eq_mul]
    --> ⊢ ∑ i, ∑ x_1 ∈ range n, q x_1 * (fn (f x_1) (x i)).im = ∑ b ∈ range n, q b ^ 2
    rw [sum_comm]; /-> ⊢ ∑ y ∈ range n, ∑ x_1, q y * (fn (f y) (x x_1)).im = ∑ b ∈ range n, q b ^ 2 -/ exact sum_congr rfl fun b _ => by rw [← mul_sum, sq]; /-> b : ℕ;  x✝ : b ∈ range n  ⊢ q b * ∑ i, (fn (f b) (x i)).im = q b * q b -/ rfl
  generalize ∑ b ∈ range n, p b • s b = X at *
  --> X : Orb;  hX : Conv K X (∑ b ∈ range n, p b • f b)
  --> g1 : (ov X) (∑ b ∈ range n, p b • f b) ≤ ∑ b ∈ range n, p b ^ 2
  generalize ∑ b ∈ range n, q b • s b = Y at *
  --> Y : Orb;  hY : Conv K Y (∑ b ∈ range n, q b • f b)
  --> g2 : (ov Y) (∑ b ∈ range n, q b • f b) ≤ ∑ b ∈ range n, q b ^ 2
  generalize ∑ b ∈ range n, p b • f b = X' at *
  --> X' : Orb;  v1 : ∑ i, fr X' (x i) = ∑ b ∈ range n, p b ^ 2;  hX : Conv K X X'
  --> g1 : (ov X) X' ≤ ∑ b ∈ range n, p b ^ 2
  generalize ∑ b ∈ range n, q b • f b = Y' at *
  --> Y' : Orb;  v2 : ∑ i, fi Y' (x i) = ∑ b ∈ range n, q b ^ 2;  hY : Conv K Y Y'
  --> g2 : (ov Y) Y' ≤ ∑ b ∈ range n, q b ^ 2
  have cv (a b : ℂ) (z : Space) : ∫ y, K.f ‖z - y‖ * (a * fn X y + b * fn Y y).re = (a * fn X' z + b * fn Y' z).re := by
    rw [← hX z, ← hY z, ← integral_const_mul, ← integral_const_mul,
      ← integral_add ((conv_integrable K X z).const_mul a) ((conv_integrable K Y z).const_mul b)]
    --> ⊢ … = (∫ (a_1 : Space), a * (↑(K.f ‖z - a_1‖) * fn X a_1) + b * (↑(K.f ‖z - a_1‖) * fn Y a_1)).re
    refine Eq.trans ?_ (integral_re (((conv_integrable K X z).const_mul a).add ((conv_integrable K Y z).const_mul b)))
    --> ⊢ … = ∫ (x : Space), RCLike.re (((fun x => a * (↑(K.f ‖z - x‖) * fn X x)) + fun x => b * (↑(K.f ‖z - x‖) * fn Y x)) x)
    congr 1; ext y; simp; /-> y : Space  ⊢ K.f ‖z - y‖ * (a.re * (fn X y).re - a.im * (fn X y).im + (b.re * (fn Y y).re - b.im * (fn Y y).im)) = a.re * (K.f ‖z - y‖ * (fn X y).re) - a.im * (K.f ‖z - y‖ * (fn X y).im) + (b.re * (K.f ‖z - y‖ * (fn Y y).re) - b.im * (K.f ‖z - y‖ * (fn Y y).im)) -/ ring
  have c1 (z) : ∫ y, K.f ‖z - y‖ * (fr X y + fi Y y) = fr X' z + fi Y' z := by simpa [fr, fi] using cv 1 (-Complex.I) z
  have c2 (z) : ∫ y, K.f ‖z - y‖ * (fi X y - fr Y y) = fi X' z - fr Y' z := by simpa [fr, fi, sub_eq_add_neg] using cv (-Complex.I) (-1) z
  have hm : Measurable fun p : Space × Space => K.f ‖p.1 - p.2‖ := (K.continuous.comp (by fun_prop)).measurable
  have o1 := (K.pos hc).onsager_density (m := volume) (σ := fun y => fr X y + fi Y y) hm (fun _ _ => K.bound _) (by fun_prop) x
  --> o1 : ∑ i, ((∫ (y : Space), K.f ‖x i - y‖ * (fr X y + fi Y y)) - K.f ‖x i - x i‖ / 2) - (∫ (y : Space), (fr X y + fi Y y) * ∫ (z : Space), K.f ‖y - z‖ * (fr X z + fi Y z)) / 2 ≤ ∑ i, ∑ j < i, K.f ‖x i - x j‖
  have o2 := (K.pos hc).integral_nonneg (m := volume) (σ := fun y => fi X y - fr Y y) hm (fun _ _ => K.bound _) (by fun_prop)
  --> o2 : 0 ≤ ∫ (y : Space), (fi X y - fr Y y) * ∫ (z : Space), K.f ‖y - z‖ * (fi X z - fr Y z)
  simp only [c1, c2, sub_self, norm_zero, sum_sub_distrib, sum_add_distrib, v1, v2, sum_const] at o1 o2
  --> o1 : ∑ b ∈ range n, p b ^ 2 + ∑ b ∈ range n, q b ^ 2 - #univ • (K.f 0 / 2) - (∫ (y : Space), (fr X y + fi Y y) * (fr X' y + fi Y' y)) / 2 ≤ ∑ i, ∑ j < i, K.f ‖x i - x j‖
  --> o2 : 0 ≤ ∫ (y : Space), (fi X y - fr Y y) * (fi X' y - fr Y' y)
  simp only [mul_add, add_mul, mul_sub, sub_mul] at o1 o2
  --> o1 : … - (∫ (y : Space), fr X y * fr X' y + fi Y y * fr X' y + (fr X y * fi Y' y + fi Y y * fi Y' y)) / 2 ≤ ∑ i, ∑ j < i, K.f ‖x i - x j‖
  --> o2 : 0 ≤ ∫ (y : Space), fi X y * fi X' y - fr Y y * fi X' y - (fi X y * fr Y' y - fr Y y * fr Y' y)
  simp (disch := fun_prop) only [integral_add, integral_sub, ov_im] at o1 o2
  --> o1 : … - (((∫ (a : Space), fr X a * fr X' a) + ∫ (a : Space), fi Y a * fr X' a) + ((∫ (x : Space), fi X x * fr Y' x) + ∫ (a : Space), fi Y a * fi Y' a)) / 2 ≤ ∑ i, ∑ j < i, K.f ‖x i - x j‖
  --> o2 : 0 ≤ ((∫ (a : Space), fi X a * fi X' a) - ∫ (x : Space), fi Y x * fr X' x) - ((∫ (a : Space), fi X a * fr Y' a) - ∫ (a : Space), fr Y a * fr Y' a)
  rw [← ov_re] at g1 g2
  --> g1 : (∫ (x : Space), fr X x * fr X' x) + ∫ (x : Space), fi X x * fi X' x ≤ ∑ b ∈ range n, p b ^ 2
  --> g2 : (∫ (x : Space), fr Y x * fr Y' x) + ∫ (x : Space), fi Y x * fi Y' x ≤ ∑ b ∈ range n, q b ^ 2
  change (∑ b ∈ range n, (p b ^ 2 + q b ^ 2)) / 2 - _ ≤ _
  --> ⊢ (∑ b ∈ range n, (p b ^ 2 + q b ^ 2)) / 2 - 8 * K.f 0 ≤ ∑ i, ∑ j < i, K.f ‖x i - x j‖
  rw [sum_add_distrib]
  --> ⊢ (∑ x ∈ range n, p x ^ 2 + ∑ x ∈ range n, q x ^ 2) / 2 - 8 * K.f 0 ≤ ∑ i, ∑ j < i, K.f ‖x i - x j‖
  simp only [card_univ, Fintype.card_fin, nsmul_eq_mul, Nat.cast_ofNat] at o1
  --> o1 : … - 16 * (K.f 0 / 2) - … ≤ ∑ i, ∑ j < i, K.f ‖x i - x j‖
  linarith

theorem Good.nmb_int (hψ : Good ψ) {v : Space → ℝ} (hv : Rapid v) {φ : Config 16 → ℝ} (hφ : Rapid φ) :
    ⟪embed 11 ψ, nmb v (embed 11 φ)⟫ = ∫ x, ψ x * ((∑ i, v (x i)) * φ x) := by
  obtain ⟨C, hC⟩ := rapid_bdd hv
  --> C : ℝ;  hC : ∀ (y : Space), |v y| ≤ C
  have R := hψ.test.rapid
  --> R : Rapid ψ
  have r (t : Finset (Fin 16)) : Rapid fun x : Config 16 => (∑ i ∈ t, v (x i)) * φ x :=
    hφ.slow_mul (Slow.sum _ fun i _ => hv.slow.comp (Tempered.apply i))
  rw [nmb, LinearMap.add_apply, number_embed _ hφ hv.measurable hC, number_embed _ hφ hv.measurable hC, inner_add_right,
    inner_embed hψ.pauli R (r _), inner_embed hψ.pauli R (r _), ← integral_add (R.mul_slow (r _).slow).integrable (R.mul_slow (r _).slow).integrable]
  --> ⊢ ∫ (a : Config 16), ψ a * ((∑ i with spin 11 i = 0, v (a i)) * φ a) + ψ a * ((∑ i with spin 11 i = 1, v (a i)) * φ a) = …
  congr 1; ext x
  --> x : Config 16
  --> ⊢ ψ x * ((∑ i with spin 11 i = 0, v (x i)) * φ x) + ψ x * ((∑ i with spin 11 i = 1, v (x i)) * φ x) = ψ x * ((∑ i, v (x i)) * φ x)
  rw [sum_by_spin 11 fun i => v (x i), sum_range_succ, sum_range_one]; /-> ⊢ … = ψ x * ((∑ i with spin 11 i = 0, v (x i) + ∑ i with spin 11 i = 1, v (x i)) * φ x) -/ ring

theorem Good.nmb_sq (hψ : Good ψ) {v : Space → ℝ} (hv : Rapid v) :
    ⟪nmb v (embed 11 ψ), nmb v (embed 11 ψ)⟫ = ∫ x, (∑ i, v (x i)) ^ 2 * ψ x ^ 2 := by
  obtain ⟨C, hC⟩ := rapid_bdd hv
  --> C : ℝ;  hC : ∀ (y : Space), |v y| ≤ C
  have R := hψ.test.rapid
  --> R : Rapid ψ
  have sl (t : Finset (Fin 16)) : Slow fun x : Config 16 => ∑ i ∈ t, v (x i) := Slow.sum _ fun i _ => hv.slow.comp (Tempered.apply i)
  have e : nmb v (embed 11 ψ) = _ := congrArg₂ (· + ·) (number_embed (up := 11) 0 R hv.measurable hC) (number_embed (up := 11) 1 R hv.measurable hC)
  --> e : (nmb v) (embed 11 ψ) = (embed 11 fun x => (∑ i with spin 11 i = 0, v (x i)) * ψ x) + embed 11 fun x => (∑ i with spin 11 i = 1, v (x i)) * ψ x
  have ii (t) := (R.mul_slow ((R.slow_mul (sl t)).slow_mul (sl univ)).slow).integrable
  --> ii : ∀ (t : Finset (Fin 16)), Integrable (fun x => ψ x * ((∑ i, v (x i)) * ((∑ i ∈ t, v (x i)) * ψ x))) volume
  rw [nmb_symm hv, e, map_add, inner_add_right, hψ.nmb_int hv (R.slow_mul (sl _)), hψ.nmb_int hv (R.slow_mul (sl _)), ← integral_add (ii _) (ii _)]
  --> ⊢ ∫ (a : Config 16), ψ a * ((∑ i, v (a i)) * ((∑ i with spin 11 i = 0, v (a i)) * ψ a)) + ψ a * ((∑ i, v (a i)) * ((∑ i with spin 11 i = 1, v (a i)) * ψ a)) = …
  congr 1; ext x
  --> x : Config 16
  --> ⊢ ψ x * ((∑ i, v (x i)) * ((∑ i with spin 11 i = 0, v (x i)) * ψ x)) + ψ x * ((∑ i, v (x i)) * ((∑ i with spin 11 i = 1, v (x i)) * ψ x)) = (∑ i, v (x i)) ^ 2 * ψ x ^ 2
  rw [sum_by_spin 11 fun i => v (x i), sum_range_succ, sum_range_one]; /-> ⊢ ψ x * ((∑ i with spin 11 i = 0, v (x i) + ∑ i with spin 11 i = 1, v (x i)) * …) + ψ x * ((∑ i with spin 11 i = 0, v (x i) + ∑ i with spin 11 i = 1, v (x i)) * …) = (∑ i with spin 11 i = 0, v (x i) + ∑ i with spin 11 i = 1, v (x i)) ^ 2 * ψ x ^ 2 -/ ring

def vnuc (y : Space) : ℝ := (nuclei.map fun n => n.1 / ‖y - n.2‖).sum
def vone (n : ℕ) (f : ℕ → Orb) (c : ℕ → ℝ) (y : Space) : ℝ := ∑ b ∈ range n, c b * fr (f b) y - vnuc y

@[fun_prop] theorem weight_vnuc : Weight vnuc := Weight.list_sum _ fun n => by fun_prop
theorem weight_vone (n f c) : Weight (vone n f c) := by unfold vone; /-> ⊢ Weight fun y => ∑ b ∈ range n, c b * fr (f b) y - vnuc y -/ fun_prop

theorem mean_add (hψ : Good ψ) {V W : Config 16 → ℝ} (hV : Weight V) (hW : Weight W) :
    mean (fun x => V x + W x) ψ = mean V ψ + mean W ψ := by
  have R := hψ.test.rapid.pow 2
  --> R : Rapid fun x => ψ x ^ 2
  simp only [mean, add_mul]; /-> ⊢ ∫ (x : Fin 16 → Space), V x * ψ x ^ 2 + W x * ψ x ^ 2 = (∫ (x : Fin 16 → Space), V x * ψ x ^ 2) + ∫ (x : Fin 16 → Space), W x * ψ x ^ 2 -/ exact integral_add (hV.mul_rapid R).integrable (hW.mul_rapid R).integrable

theorem mean_sum (hψ : Good ψ) {ι : Type} (t : Finset ι) {V : ι → Config 16 → ℝ} (hV : ∀ i, Weight (V i)) :
    mean (fun x => ∑ i ∈ t, V i x) ψ = ∑ i ∈ t, mean (V i) ψ := by
  have R := hψ.test.rapid.pow 2
  --> R : Rapid fun x => ψ x ^ 2
  simp only [mean, sum_mul]; /-> ⊢ ∫ (x : Fin 16 → Space), ∑ i ∈ t, V i x * ψ x ^ 2 = ∑ i ∈ t, ∫ (x : Fin 16 → Space), V i x * ψ x ^ 2 -/ exact integral_finsetSum _ fun i _ => ((hV i).mul_rapid R).integrable

theorem mean_mul (c : ℝ) (V : Config 16 → ℝ) : mean (fun x => c * V x) ψ = c * mean V ψ := by
  simp only [mean, mul_assoc, integral_const_mul]

theorem Good.energy_ge (hψ : Good ψ) {K L : Ker} {k0 w0 : ℝ} (h0 : 0 < k0) (hK : ∀ r, 0 ≤ r → k0 ≤ K.f r)
    (hpt : ∀ r > 0, (K.f r)⁻¹ + L.f r + w0 ≤ 1 / r)
    (hc : ∀ k < L.n, 0 ≤ L.c k) {n : ℕ} {s f : ℕ → Orb} (h : ∀ b, Conv L (s b) (f b))
    (hG : psd n fun a b => dl a b - ov (s a) (f b)) (c : ℕ → ℝ) :
    nuclearRepulsion nuclei + 120 * w0 - 8 * L.f 0 + One ψ 0 (vone n f c) + One ψ 1 (vone n f c) +
      (∑ s ∈ range 2, ∑ t ∈ range 2, Two ψ K s t) / 2 +
      (∑ b ∈ range n, (⟪Fv ψ (f b) - c b • vec ψ, Fv ψ (f b) - c b • vec ψ⟫ - c b ^ 2)) / 2 ≤ (molecule 16 11 nuclei).energy ψ := by
  have R := hψ.test.rapid
  --> R : Rapid ψ
  have sl {v} (hv : Rapid v) : Slow fun x : Config 16 => ∑ i, v (x i) := Slow.sum _ fun i _ => hv.slow.comp (Tempered.apply i)
  let C := nuclearRepulsion nuclei + 120 * w0 - 8 * L.f 0
  let A (x : Config 16) := ∑ i, vone n f c (x i)
  let B (x : Config 16) := ∑ i, ∑ j ∈ Iio i, (K.f ‖x i - x j‖)⁻¹
  let D (b) (x : Config 16) := (∑ i, fr (f b) (x i)) ^ 2 + (∑ i, fi (f b) (x i)) ^ 2 + (-2 * c b) * ∑ i, fr (f b) (x i)
  have wa (i) : Weight fun x : Config 16 => vone n f c (x i) := (weight_vone n f c).comp (Onto.apply i)
  have wb (i j) : Weight fun x : Config 16 => (K.f ‖x i - x j‖)⁻¹ := (slow_inv h0 hK (by fun_prop)).weight
  have wA : Weight A := Weight.sum _ fun i _ => wa i
  have wB : Weight B := Weight.sum _ fun i _ => Weight.sum _ fun j _ => wb i j
  have d1 (b) := ((sl (rapid_fr (f b))).pow 2).weight
  --> d1 : ∀ (b : ℕ), Weight fun x => (∑ i, fr (f b) (x i)) ^ 2
  have d2 (b) := ((sl (rapid_fi (f b))).pow 2).weight
  --> d2 : ∀ (b : ℕ), Weight fun x => (∑ i, fi (f b) (x i)) ^ 2
  have d3 (b) := ((sl (rapid_fr (f b))).const_mul (-2 * c b)).weight
  --> d3 : ∀ (b : ℕ), Weight fun x => -2 * c b * ∑ i, fr (f b) (x i)
  have wD (b) : Weight (D b) := ((d1 b).add (d2 b)).add (d3 b)
  have wE := (Weight.sum (range n) fun b _ => wD b).const_mul (1 / 2)
  --> wE : Weight fun x => 1 / 2 * ∑ i ∈ range n, D i x
  have main : mean (fun x => C + A x + B x + 1 / 2 * ∑ b ∈ range n, D b x) ψ ≤ mean (molecule 16 11 nuclei).potential ψ := by
    refine integral_mono_ae (((((Weight.const C).add wA).add wB).add wE).mul_rapid (R.pow 2)).integrable
      ((Weight.molecule 11 nuclei).mul_rapid (R.pow 2)).integrable ?_
    --> ⊢ (fun x => … x * ψ x ^ 2) ≤ᵐ[volume] fun x => (molecule 16 11 nuclei).potential x * ψ x ^ 2
    filter_upwards [ae_distinct] with x hx
    --> x : Fin 16 → Space;  hx : ∀ (i j : Fin 16), i ≠ j → x i ≠ x j
    --> ⊢ (C + A x + B x + 1 / 2 * ∑ b ∈ range n, D b x) * ψ x ^ 2 ≤ (molecule 16 11 nuclei).potential x * ψ x ^ 2
    refine mul_le_mul_of_nonneg_right ?_ (sq_nonneg _)
    --> ⊢ C + A x + B x + 1 / 2 * ∑ b ∈ range n, D b x ≤ (molecule 16 11 nuclei).potential x
    have o := onsager_orb L hc h hG x
    --> o : (∑ b ∈ range n, ((∑ i, fr (f b) (x i)) ^ 2 + (∑ i, fi (f b) (x i)) ^ 2)) / 2 - 8 * L.f 0 ≤ ∑ i, ∑ j < i, L.f ‖x i - x j‖
    have p : ∑ i, ∑ j ∈ Iio i, ((K.f ‖x i - x j‖)⁻¹ + L.f ‖x i - x j‖ + w0) ≤ ∑ i, ∑ j ∈ Iio i, 1 / ‖x i - x j‖ :=
      sum_le_sum fun i _ => sum_le_sum fun j hj => hpt _ (norm_pos_iff.2 (sub_ne_zero.2 (hx i j (mem_Iio.1 hj).ne')))
    have cnt : ∑ i : Fin 16, ∑ j ∈ Iio i, w0 = 120 * w0 := by
      simp only [sum_const, ← Finset.sum_smul]
      --> ⊢ (∑ i, #(Iio i)) • w0 = 120 * w0
      rw [show ∑ i : Fin 16, #(Iio i) = 120 by decide]; /-> ⊢ 120 • w0 = 120 * w0 -/ simp
    have sw : ∑ b ∈ range n, (-2 * c b) * ∑ i, fr (f b) (x i) = -2 * ∑ i, ∑ b ∈ range n, c b * fr (f b) (x i) := by
      rw [sum_comm]; /-> ⊢ ∑ b ∈ range n, -2 * c b * ∑ i, fr (f b) (x i) = -2 * ∑ y ∈ range n, ∑ x_1, c y * fr (f y) (x x_1) -/ simp only [mul_sum, mul_assoc]
    simp only [sum_add_distrib, cnt] at p o
    --> p : ∑ x_1, ∑ x_2 < x_1, (K.f ‖x x_1 - x x_2‖)⁻¹ + ∑ x_1, ∑ x_2 < x_1, L.f ‖x x_1 - x x_2‖ + 120 * w0 ≤ ∑ i, ∑ j < i, 1 / ‖x i - x j‖
    --> o : (∑ x_1 ∈ range n, (∑ i, fr (f x_1) (x i)) ^ 2 + ∑ x_1 ∈ range n, (∑ i, fi (f x_1) (x i)) ^ 2) / 2 - 8 * L.f 0 ≤ ∑ i, ∑ j < i, L.f ‖x i - x j‖
    simp only [C, A, B, D, vone, vnuc, molecule, coulomb, sum_add_distrib, sum_sub_distrib, sw]
    linarith
  rw [mean_add hψ (((Weight.const C).add wA).add wB) wE, mean_add hψ ((Weight.const C).add wA) wB, mean_add hψ (Weight.const C) wA,
    mean_mul, mean_sum hψ _ wD] at main
  --> main : mean (fun x => C) ψ + mean A ψ + mean B ψ + 1 / 2 * ∑ i ∈ range n, mean (D i) ψ ≤ …
  have e0 : mean (fun _ => C) ψ = C := by rw [mean, integral_const_mul, hψ.one, mul_one]
  --> e0 : mean (fun x => C) ψ = C
  have e1 : One ψ 0 (vone n f c) + One ψ 1 (vone n f c) = ∑ i, (∫ x, gradSqOf i ψ x) / 2 + mean A ψ := by
    rw [mean_sum hψ _ wa, ← sum_add_distrib, sum_by_spin 11, sum_range_succ, sum_range_one]; /-> ⊢ … = ∑ i with spin 11 i = 0, (… + mean (fun x => vone n f c (x i)) ψ) + ∑ i with spin 11 i = 1, ((∫ (x : Config 16), gradSqOf i ψ x) / 2 + mean (fun x => vone n f c (x i)) ψ) -/ rfl
  have e2 : ∑ s ∈ range 2, ∑ t ∈ range 2, Two ψ K s t = 2 * mean B ψ := by
    rw [mean_sum hψ _ fun i => Weight.sum _ fun j _ => wb i j]
    --> ⊢ ∑ s ∈ range 2, ∑ t ∈ range 2, Two ψ K s t = 2 * ∑ i, mean (fun x => ∑ i_1 < i, (K.f ‖x i - x i_1‖)⁻¹) ψ
    simp only [Two, ← sum_pairs_by_spin, mean_sum hψ _ (wb _), mul_sum]
    --> ⊢ ∑ i, ∑ j < i, ((∫ (x : Config 16), (K.f ‖x i - x j‖)⁻¹ * ψ x ^ 2) + ∫ (x : Config 16), (K.f ‖x j - x i‖)⁻¹ * ψ x ^ 2) = ∑ x, ∑ i < x, 2 * mean (fun x_1 => (K.f ‖x_1 x - x_1 i‖)⁻¹) ψ
    refine sum_congr rfl fun i _ => sum_congr rfl fun j _ => ?_
    --> i : Fin 16;  x✝¹ : i ∈ univ;  j : Fin 16;  x✝ : j ∈ Iio i
    --> ⊢ … + … = 2 * mean (fun x => (K.f ‖x i - x j‖)⁻¹) ψ
    have (x : Config 16) : ‖x j - x i‖ = ‖x i - x j‖ := norm_sub_rev _ _
    simp only [mean, this, two_mul]
  have e3 (b) : ⟪Fv ψ (f b) - c b • vec ψ, Fv ψ (f b) - c b • vec ψ⟫ - c b ^ 2 = mean (D b) ψ := by
    rw [mean_add hψ ((d1 b).add (d2 b)) (d3 b), mean_add hψ (d1 b) (d2 b), mean_mul]
    --> ⊢ … = mean (fun x => (∑ i, fr (f b) (x i)) ^ 2) ψ + mean (fun x => (∑ i, fi (f b) (x i)) ^ 2) ψ + -2 * c b * mean (fun x => ∑ i, fr (f b) (x i)) ψ
    simp only [inner_sub_left, inner_sub_right, real_inner_smul_left, real_inner_smul_right, hψ.normal, real_inner_comm (vec ψ) (Fv _ _)]
    --> ⊢ ⟪Fv ψ (f b), Fv ψ (f b)⟫ - c b * ⟪vec ψ, Fv ψ (f b)⟫ - (c b * ⟪vec ψ, Fv ψ (f b)⟫ - c b * (c b * 1)) - c b ^ 2 = …
    simp only [Cx.inner, Fv, vec, Cx.re_mk, Cx.im_mk, inner_zero_left, hψ.nmb_sq (rapid_fr _), hψ.nmb_sq (rapid_fi _), hψ.nmb_int (rapid_fr _) R, mean,
      mul_left_comm (ψ _), ← sq]
    ring
  rw [energy_eq (Weight.molecule 11 nuclei) hψ.test.trial]
  --> ⊢ … ≤ ∑ i, (∫ (x : Config 16), gradSqOf i ψ x) / (2 * (molecule 16 11 nuclei).mass i) + ∫ (x : Fin 16 → Space), (molecule 16 11 nuclei).potential x * ψ x ^ 2
  simp only [e3, e2, show ∀ i, (molecule 16 11 nuclei).mass i = 1 from fun _ => rfl, mul_one]
  --> ⊢ … + 2 * mean B ψ / 2 + (∑ x ∈ range n, mean (D x) ψ) / 2 ≤ ∑ x, (∫ (x_1 : Config 16), gradSqOf x ψ x_1) / 2 + …
  rw [e0] at main
  --> main : C + mean A ψ + mean B ψ + 1 / 2 * ∑ i ∈ range n, mean (D i) ψ ≤ mean (molecule 16 11 nuclei).potential ψ
  change _ ≤ _ + mean (molecule 16 11 nuclei).potential ψ
  --> ⊢ … ≤ … + mean (molecule 16 11 nuclei).potential ψ
  linarith

end AX
end
end

-- Module Lab
def Lab.Facts : Prop :=
  (((18 : ℕ) ≤ (Numerics.«so_A»)) ∧ (((Numerics.«so_A») ≤ (Numerics.«so_n»)) ∧ (((8 : ℕ) ≤ (Numerics.«ob_M»)) ∧ (((Numerics.«ob_M») ≤ (12 : ℕ)) ∧ (∀ «m» : ℕ, «m» < (12 : ℕ) → ((«m» < (8 : ℕ)) ∨ ((Numerics.«pn» (0 : ℕ) «m») = (0 : ℕ)))))))) ∧
  (∀ «p» : ℕ, «p» < … (the rest restates the numerics in Lean)
section
noncomputable section
namespace AX
open QM Finset Numerics
open scoped RealInnerProductSpace

structure LabOk : Prop where
  bas : Bas.Facts
  lab : Lab.Facts

def farP (p : ℕ) : Prim := ⟨100 + p, 0, 1, 0, one_pos⟩
def phi0 (p : ℕ) : Orb := orb 0 (so_lab p % 64) (so_pos p)
def phi (p : ℕ) : Orb := if p < so_n then phi0 p else (√(pov (farP p) (farP p)))⁻¹ • pr (farP p)

theorem cnt_lt {l k : ℕ} (h : k < so_cnt l) : l < 128 ∧ 9 ≤ l % 64 ∧ l % 64 ≤ 23 ∧ k < pn 0 (am (l % 64)) := by
  unfold so_cnt at h; split_ifs at h with z
  --> z : l < 128 ∧ am (l % 64) < 8;  h : k < pn 0 (am (l % 64))
  · refine ⟨z.1, ?_, ?_, h⟩ <;> (have := z.2; unfold am at this; omega)
  --> z : ¬(l < 128 ∧ am (l % 64) < 8);  h : k < 0
  · omega

theorem cnA_lt {l k : ℕ} (h : k < so_cnA l) : l < 128 ∧ 12 ≤ l % 64 ∧ l % 64 ≤ 20 ∧ k < ac_n 0 1 (am (l % 64)) := by
  unfold so_cnA at h; split_ifs at h with z
  --> z : l < 128;  h : k < ac_n 0 1 (am (l % 64))
  · refine ⟨z, ?_, ?_, h⟩ <;> (have := ac_lt h; unfold am at this; omega)
  --> z : ¬l < 128;  h : k < 0
  · omega

namespace LabOk
variable (h : LabOk)
include h

theorem le18 : 18 ≤ so_A := h.lab.1.1
theorem leA : so_A ≤ so_n := h.lab.1.2.1
theorem pos_lt {p : ℕ} (hp : p < so_n) : so_pos p < so_cnt (so_lab p) := (h.lab.2.1 p hp).1
theorem mem_pos {p : ℕ} (hp : p < so_n) : so_mem (so_lab p) (so_pos p) = p := (h.lab.2.1 p hp).2.1
theorem act_iff {p : ℕ} (hp : p < so_n) : p < so_A ↔ so_pos p < so_cnA (so_lab p) := by
  have := (h.lab.2.1 p hp).2.2; /-> this : if p < so_A then so_pos p < so_cnA (so_lab p) else so_cnA (so_lab p) ≤ so_pos p -/ split_ifs at this <;> omega
theorem pos_ltA {p : ℕ} (hp : p < so_A) : so_pos p < so_cnA (so_lab p) := (h.act_iff (hp.trans_le h.leA)).1 hp
theorem mem_ok {l k : ℕ} (hk : k < so_cnt l) : so_mem l k < so_n ∧ so_lab (so_mem l k) = l ∧ so_pos (so_mem l k) = k :=
  h.lab.2.2.1 l (cnt_lt hk).1 k hk

theorem cnA_le {l k : ℕ} (hk : k < so_cnA l) : k < so_cnt l := by
  obtain ⟨a, -, -, b⟩ := cnA_lt hk
  --> a : l < 128;  b : k < ac_n 0 1 (am (l % 64))
  have c := ac_lt b
  --> c : am (l % 64) < 5
  rw [so_cnt, if_pos ⟨a, by omega⟩, ← h.bas.2.1 _ (by omega)]
  --> ⊢ k < or_n 0 (am (l % 64))
  exact b.trans_le (h.bas.2.2.1 0 (by norm_num) _ c).2.1

theorem mem_okA {l k : ℕ} (hk : k < so_cnA l) : so_mem l k < so_A ∧ so_lab (so_mem l k) = l ∧ so_pos (so_mem l k) = k := by
  obtain ⟨a, b, c⟩ := h.mem_ok (h.cnA_le hk)
  --> a : so_mem l k < so_n;  b : so_lab (so_mem l k) = l;  c : so_pos (so_mem l k) = k
  exact ⟨by rwa [h.act_iff a, b, c], b, c⟩

theorem sum_lab {M : Type*} [AddCommMonoid M] (l : ℕ) (f : ℕ → M) (z : ∀ p < so_n, so_lab p ≠ l → f p = 0) :
    ∑ p ∈ range so_n, f p = ∑ k ∈ range (so_cnt l), f (so_mem l k) := by
  symm
  --> ⊢ ∑ k ∈ range (so_cnt l), f (so_mem l k) = ∑ p ∈ range so_n, f p
  refine sum_of_injOn (so_mem l) (fun a ha b hb e => ?_) (fun a ha => ?_) (fun p hp np => z p (mem_range.1 hp) fun e => np ?_) fun _ _ => rfl
  --> a : ℕ;  ha : a ∈ ↑(range (so_cnt l));  b : ℕ;  hb : b ∈ ↑(range (so_cnt l))
  --> e : so_mem l a = so_mem l b  ⊢ a = b
  · rw [← (h.mem_ok (mem_range.1 ha)).2.2, e, (h.mem_ok (mem_range.1 hb)).2.2]
  --> a : ℕ;  ha : a ∈ ↑(range (so_cnt l))  ⊢ so_mem l a ∈ ↑(range so_n)
  · exact mem_range.2 (h.mem_ok (mem_range.1 ha)).1
  --> p : ℕ;  hp : p ∈ range so_n;  np : p ∉ so_mem l '' ↑(range (so_cnt l));  e : so_lab p = l
  --> ⊢ p ∈ so_mem l '' ↑(range (so_cnt l))
  · subst e; /-> z : ∀ p_1 < so_n, so_lab p_1 ≠ so_lab p → f p_1 = 0;  np : p ∉ so_mem (so_lab p) '' ↑(range (so_cnt (so_lab p)))  ⊢ p ∈ so_mem (so_lab p) '' ↑(range (so_cnt (so_lab p))) -/ exact ⟨_, mem_range.2 (h.pos_lt (mem_range.1 hp)), h.mem_pos (mem_range.1 hp)⟩

theorem sum_all {M : Type*} [AddCommMonoid M] (f : ℕ → M) :
    ∑ p ∈ range so_n, f p = ∑ l ∈ range 128, ∑ k ∈ range (so_cnt l), f (so_mem l k) := by
  rw [← sum_fiberwise_of_maps_to (g := so_lab) (t := range 128) fun p hp => mem_range.2 (cnt_lt (h.pos_lt (mem_range.1 hp))).1]
  --> ⊢ ∑ j ∈ range 128, ∑ i ∈ range so_n with so_lab i = j, f i = …
  refine sum_congr rfl fun l _ => ?_
  --> l : ℕ;  x✝ : l ∈ range 128
  --> ⊢ ∑ i ∈ range so_n with so_lab i = l, f i = ∑ k ∈ range (so_cnt l), f (so_mem l k)
  rw [sum_filter, h.sum_lab l _ fun p _ z => if_neg z]
  --> ⊢ (∑ k ∈ range (so_cnt l), if so_lab (so_mem l k) = l then f (so_mem l k) else 0) = …
  exact sum_congr rfl fun k hk => if_pos (h.mem_ok (mem_range.1 hk)).2.1

theorem bar_ok {p : ℕ} (hp : p < so_A) : so_bar p < so_A ∧ so_lab (so_bar p) = so_lab p / 64 * 64 + (32 - so_lab p % 64) ∧ so_pos (so_bar p) = so_pos p := by
  obtain ⟨a, b, c, d⟩ := cnA_lt (h.pos_ltA hp)
  --> a : so_lab p < 128;  b : 12 ≤ so_lab p % 64;  c : so_lab p % 64 ≤ 20
  --> d : so_pos p < ac_n 0 1 (am (so_lab p % 64))
  refine h.mem_okA ?_
  --> ⊢ so_pos p < so_cnA (so_lab p / 64 * 64 + (32 - so_lab p % 64))
  rwa [so_cnA, if_pos (by omega), show (so_lab p / 64 * 64 + (32 - so_lab p % 64)) % 64 = 32 - so_lab p % 64 by omega, am_neg (by omega)]

theorem bar_bar {p : ℕ} (hp : p < so_A) : so_bar (so_bar p) = p := by
  obtain ⟨a, b, c, d⟩ := cnA_lt (h.pos_ltA hp)
  --> a : so_lab p < 128;  b : 12 ≤ so_lab p % 64;  c : so_lab p % 64 ≤ 20
  --> d : so_pos p < ac_n 0 1 (am (so_lab p % 64))
  obtain ⟨-, e, f⟩ := h.bar_ok hp
  --> e : so_lab (so_bar p) = so_lab p / 64 * 64 + (32 - so_lab p % 64);  f : so_pos (so_bar p) = so_pos p
  refine Eq.trans ?_ (h.mem_pos (hp.trans_le h.leA))
  --> ⊢ so_bar (so_bar p) = so_mem (so_lab p) (so_pos p)
  rw [so_bar.eq_1 (so_bar p), f]; congr 1; /-> ⊢ so_lab (so_bar p) / 64 * 64 + (32 - so_lab (so_bar p) % 64) = so_lab p -/ omega

theorem phi_bar {p : ℕ} (hp : p < so_A) : phi0 (so_bar p) = ocj (phi0 p) := by
  obtain ⟨a, b, c, d⟩ := cnA_lt (h.pos_ltA hp)
  --> a : so_lab p < 128;  b : 12 ≤ so_lab p % 64;  c : so_lab p % 64 ≤ 20
  --> d : so_pos p < ac_n 0 1 (am (so_lab p % 64))
  obtain ⟨-, e, f⟩ := h.bar_ok hp
  --> e : so_lab (so_bar p) = so_lab p / 64 * 64 + (32 - so_lab p % 64);  f : so_pos (so_bar p) = so_pos p
  rw [phi0, phi0, orb_cj _ (by omega), f]; congr 1; /-> ⊢ so_lab (so_bar p) % 64 = 32 - so_lab p % 64 -/ omega

theorem phi_ortho (p q : ℕ) : dl (so_lab p / 64) (so_lab q / 64) * ov (phi p) (phi q) = dl p q := by
  have far (p q) : ov (phi0 p) (pr (farP q)) = 0 := by
    rw [phi0, orb, map_sum, LinearMap.sum_apply]
    --> ⊢ ∑ d ∈ range (pn (3 * 0) (am (so_lab p % 64))), (ov (or_U 0 (am (so_lab p % 64)) (so_pos p) d • pr (prim (3 * 0) (so_lab p % 64) d))) (pr (farP q)) = 0
    refine sum_eq_zero fun k _ => ?_
    --> k : ℕ;  x✝ : k ∈ range (pn (3 * 0) (am (so_lab p % 64)))
    --> ⊢ (ov (or_U 0 (am (so_lab p % 64)) (so_pos p) k • pr (prim (3 * 0) (so_lab p % 64) k))) (pr (farP q)) = 0
    rw [map_smul, LinearMap.smul_apply, ov_pr, pov, if_neg (by simp only [prim, farP]; omega), smul_zero]
  unfold phi
  --> ⊢ dl (so_lab p / 64) (so_lab q / 64) * (ov (if p < so_n then phi0 p else (√(pov (farP p) (farP p)))⁻¹ • pr (farP p))) (if q < so_n then phi0 q else (√(pov (farP q) (farP q)))⁻¹ • pr (farP q)) = dl p q
  split_ifs with hp hq hq
  --> hp : p < so_n;  hq : q < so_n  ⊢ dl (so_lab p / 64) (so_lab q / 64) * (ov (phi0 p)) (phi0 q) = dl p q
  · obtain ⟨-, a, b, c⟩ := cnt_lt (h.pos_lt hp)
    --> a : 9 ≤ so_lab p % 64;  b : so_lab p % 64 ≤ 23;  c : so_pos p < pn 0 (am (so_lab p % 64))
    obtain ⟨-, a', b', c'⟩ := cnt_lt (h.pos_lt hq)
    --> a' : 9 ≤ so_lab q % 64;  b' : so_lab q % 64 ≤ 23;  c' : so_pos q < pn 0 (am (so_lab q % 64))
    have l1 : am (so_lab p % 64) < 12 := by unfold am; /-> ⊢ so_lab p % 64 - 16 + (16 - so_lab p % 64) < 12 -/ omega
    have l2 : am (so_lab q % 64) < 12 := by unfold am; /-> ⊢ so_lab q % 64 - 16 + (16 - so_lab q % 64) < 12 -/ omega
    rw [phi0, phi0, ov_orb h.bas (by norm_num) l1 (by rwa [h.bas.2.1 _ l1]) (by rwa [h.bas.2.1 _ l2])]
    --> ⊢ (dl (so_lab p / 64) (so_lab q / 64) * if so_lab p % 64 = so_lab q % 64 ∧ so_pos p = so_pos q then 1 else 0) = dl p q
    by_cases z : p = q
    --> z : p = q
    · simp [z, dl]
    --> z : ¬p = q
    · simp only [dl, z, if_false]
      --> ⊢ ((if so_lab p / 64 = so_lab q / 64 then 1 else 0) * …) = 0
      split_ifs with u v <;> simp
      --> u : so_lab p / 64 = so_lab q / 64;  v : so_lab p % 64 = so_lab q % 64 ∧ so_pos p = so_pos q  ⊢ False
      exact z (by rw [← h.mem_pos hp, show so_lab p = so_lab q by omega, v.2, h.mem_pos hq])
  --> hp : p < so_n;  hq : ¬q < so_n
  --> ⊢ dl (so_lab p / 64) (so_lab q / 64) * (ov (phi0 p)) ((√(pov (farP q) (farP q)))⁻¹ • pr (farP q)) = dl p q
  · simp [far, dl, show p ≠ q by omega]
  --> hp : ¬p < so_n;  hq : q < so_n
  --> ⊢ dl (so_lab p / 64) (so_lab q / 64) * (ov ((√(pov (farP p) (farP p)))⁻¹ • pr (farP p))) (phi0 q) = dl p q
  · rw [ov_comm]; /-> ⊢ dl (so_lab p / 64) (so_lab q / 64) * (ov (phi0 q)) ((√(pov (farP p) (farP p)))⁻¹ • pr (farP p)) = dl p q -/ simp [far, dl, show p ≠ q by omega]
  --> hp : ¬p < so_n;  hq : ¬q < so_n
  --> ⊢ dl (so_lab p / 64) (so_lab q / 64) * (ov ((√(pov (farP p) (farP p)))⁻¹ • pr (farP p))) ((√(pov (farP q) (farP q)))⁻¹ • pr (farP q)) = dl p q
  · by_cases z : p = q
    --> z : p = q
    · subst z
      --> hq : ¬p < so_n
      --> ⊢ dl (so_lab p / 64) (so_lab p / 64) * … ((√(pov (farP p) (farP p)))⁻¹ • pr (farP p)) = dl p p
      have : 0 < pov (farP p) (farP p) := by
        rw [pov, if_pos (add_comm _ _), ax_ov_eq _ (by simp [farP])]; simp only [farP]; /-> ⊢ 0 < Real.exp (-(1 * 1 / (1 + 1) * ((0 - 0) * (0 - 0)))) * (Real.pi * ↑(0 + (100 + p)).factorial / (1 + 1) ^ (0 + (100 + p) + 1) * √(Real.pi / (1 + 1))) -/ positivity
      simp [dl]; field_simp; /-> ⊢ pov (farP p) (farP p) = √(pov (farP p) (farP p)) ^ 2 -/ rw [Real.sq_sqrt this.le]
    --> z : ¬p = q
    · have : pov (farP p) (farP q) = 0 := if_neg (by simp only [farP]; /-> ⊢ ¬0 + (100 + q) = 100 + p + 0 -/ omega)
      simp [this, dl, z]

def car {ψ} (g : Good ψ) : CAR (Cx Fock) where
  Ψ := vec ψ
  a p := an (so_lab p / 64) (phi p)
  c p := cr (so_lab p / 64) (phi p)
  normal := g.normal
  adjoint _ _ _ := cr_adj ..
  aa _ _ _ := an_an ..
  cc _ _ _ := cr_cr ..
  ac p q u := by rw [an_cr, h.phi_ortho]

def counts {ψ} (g : Good ψ) (s : ℕ) : (h.car g).Counts (fun p => dl (so_lab p / 64) s) (spinCount 16 11 s) where
  total := tot s
  total_Ψ := by
    --> ⊢ (tot s) (h.car g).Ψ = ↑(spinCount 16 11 s) • (h.car g).Ψ
    apply Cx.ext <;> simp [car, vec, Fock.number_embed s g.test.rapid measurable_const fun _ => le_refl |(1 : ℝ)|,
      card_spin (show 11 ≤ 16 by norm_num), Fock.embed_smul g.test.rapid]
  total_a _ _ := tot_an ..
  total_c _ _ := tot_cr ..
  nonneg := tot_nonneg s
  bit p := by unfold dl; /-> ⊢ (if so_lab p / 64 = s then 1 else 0) = 0 ∨ (if so_lab p / 64 = s then 1 else 0) = 1 -/ split_ifs <;> simp

theorem car_a {ψ} (g : Good ψ) {p : ℕ} (hp : p < so_n) : (h.car g).a p = an (so_lab p / 64) (phi0 p) := by simp only [car, phi, if_pos hp]
theorem car_c {ψ} (g : Good ψ) {p : ℕ} (hp : p < so_n) : (h.car g).c p = cr (so_lab p / 64) (phi0 p) := by simp only [car, phi, if_pos hp]
theorem car_Ψ {ψ} (g : Good ψ) : (h.car g).Ψ = vec ψ := rfl

theorem car_dv {ψ} (g : Good ψ) {p q : ℕ} (hp : p < so_n) (hq : q < so_n) :
    (h.car g).dv (p, q) = a2 ψ (so_lab p / 64) (so_lab q / 64) (tens (phi0 p) (phi0 q)) := by
  rw [a2_tens, CAR.dv, h.car_a g hp, h.car_a g hq, car_Ψ]

end LabOk
end AX
end
end

-- Module FourA
def FourA.Facts : Prop :=
  (∀ «M» : ℕ, «M» < (9 : ℕ) → (∀ «r» : ℕ, «r» < (Numerics.«fa_n» (3 : ℕ) «M») → ((Numerics.«fa_rm» ((Numerics.«fa_of» (3 : ℕ) «M») + «r»)) = «M»))) ∧
  (∀ «M» : ℕ, «M» < (9 : ℕ) → (∀ «a» : ℕ, «a» < (5 : ℕ) → (∀ «b» : ℕ, «b» < (5 : ℕ) → ((¬(((«a» + «b») = «M») ∨ ((«a» = … (the rest restates the numerics in Lean)
section
noncomputable section
namespace AX.fa
open QM Finset Numerics

theorem e2_eq (M g f : ℕ) : fa_e2 M g f = fa_e M g f := by
  have k {g} (h : fa_ok g = M + 1) : fa_cl g < fa_n 4 M ∧ fa_dc 0 (fa_rep (fa_of 4 M + fa_cl g)) 0 = M ∧
      fa_dc 0 (fa_rep (fa_of 4 M + fa_cl g)) 1 + fa_dc 0 (fa_rep (fa_of 4 M + fa_cl g)) 3 = fa_dc 0 g 1 + fa_dc 0 g 3 ∧ fa_v (fa_rep (fa_of 4 M + fa_cl g)) 1 = fa_v g 1 := by
    simp only [fa_ok] at h; split_ifs at h with z
    --> z : fa_cl g < fa_n 4 (fa_dc 0 g 0) ∧ fa_dc 0 (fa_rep (fa_of 4 (fa_dc 0 g 0) + fa_cl g)) 0 = fa_dc 0 g 0 ∧ fa_dc 0 (fa_rep (fa_of 4 (fa_dc 0 g 0) + fa_cl g)) 1 + fa_dc 0 (fa_rep (fa_of 4 (fa_dc 0 g 0) + fa_cl g)) 3 = fa_dc 0 g 1 + fa_dc 0 g 3 ∧ fa_v (fa_rep (fa_of 4 (fa_dc 0 g 0) + fa_cl g)) 1 = fa_v g 1
    --> h : fa_dc 0 g 0 + 1 = M + 1
    rwa [Nat.succ_injective h] at z
  have p (g) : 0 < fa_v g 1 := add_pos (pa_pos ..) (pa_pos ..)
  simp only [fa_e2]
  --> ⊢ (if fa_ok g = M + 1 ∧ fa_ok f = M + 1 then fa_v g 0 * fa_v f 0 * ∑ k ∈ range (kn 6), fa_T (fa_of 4 M + fa_cl f) (fa_cl g) k * pt_x 6 k ((fa_v g 2 - fa_v f 2) * (fa_v f 2 - fa_v g 2)) ((fa_v g 1 + fa_v f 1) / (fa_v g 1 * fa_v f 1)) else fa_e M g f) = fa_e M g f
  refine ite_eq_right_iff.2 fun ⟨a, b⟩ => ?_
  --> x✝ : fa_ok g = M + 1 ∧ fa_ok f = M + 1;  a : fa_ok g = M + 1;  b : fa_ok f = M + 1  ⊢ … = fa_e M g f
  simp only [fa_e, pt_eri_T _ _ _ _ (p g) (p f), fa_T, fa_T0, k a, k b, if_true]

def Ok (M a b : ℕ) : Prop := M < 9 ∧ a < 5 ∧ b < 5 ∧ (a + b = M ∨ a = b + M ∨ b = a + M)
theorem Ok.symm {M a b} (o : Ok M a b) : Ok M b a := by unfold Ok at *; omega

def de (M a p b q c r d s : ℕ) : ℝ := fa_val 0 a p b q * fa_val 0 c r d s *
  pt_eri 6 M ((a + b - M) / 2) ((c + d - M) / 2) (fa_val 1 a p b q) (fa_val 2 a p b q) (fa_val 1 c r d s) (fa_val 2 c r d s)

theorem val_symm (k a p b q) : fa_val k a p b q = fa_val k b q a p := by
  simp only [fa_val]; split_ifs <;> ring_nf

theorem de_left (M a p b q c r d s) : de M a p b q c r d s = de M b q a p c r d s := by
  simp only [de, val_symm _ a p, add_comm a]

theorem de_comm (M a p b q c r d s) : de M a p b q c r d s = de M c r d s a p b q := by
  have pos (a p b q) : 0 < fa_val 1 a p b q := by simpa [fa_val] using add_pos (pa_pos ..) (pa_pos ..)
  have := deri_comm (KK 6) ⟨M + (a + b - M) / 2, (a + b - M) / 2, _, fa_val 2 a p b q, pos a p b q⟩
    ⟨(c + d - M) / 2, M + (c + d - M) / 2, _, fa_val 2 c r d s, pos c r d s⟩
  rw [deri_eq, deri_eq, if_pos (by simp only; omega), if_pos (by simp only; omega)] at this
  simp at this
  --> this : pt_eri 6 M ((a + b - M) / 2) ((c + d - M) / 2) (fa_val 1 a p b q) (fa_val 2 a p b q) (fa_val 1 c r d s) (fa_val 2 c r d s) = pt_eri 6 M ((c + d - M) / 2) ((a + b - M) / 2) (fa_val 1 c r d s) (fa_val 2 c r d s) (fa_val 1 a p b q) (fa_val 2 a p b q)
  rw [de, de, this]; /-> ⊢ fa_val 0 a p b q * fa_val 0 c r d s * pt_eri 6 M ((c + d - M) / 2) ((a + b - M) / 2) (fa_val 1 c r d s) (fa_val 2 c r d s) (fa_val 1 a p b q) (fa_val 2 a p b q) = fa_val 0 c r d s * fa_val 0 a p b q * pt_eri 6 M ((c + d - M) / 2) ((a + b - M) / 2) (fa_val 1 c r d s) (fa_val 2 c r d s) (fa_val 1 a p b q) (fa_val 2 a p b q) -/ ring

theorem de_right (M a p b q c r d s) : de M a p b q c r d s = de M a p b q d s c r := by rw [de_comm, de_left, de_comm]

theorem is_iff {L g M a p b q} : fa_is L g M a p b q = 1 ↔ fa_dc L g 0 = M ∧ fa_dc L g 1 = a ∧ fa_dc L g 2 = p ∧ fa_dc L g 3 = b ∧ fa_dc L g 4 = q := by
  unfold fa_is; split_ifs with z
  --> z : fa_dc L g 0 = M ∧ fa_dc L g 1 = a ∧ fa_dc L g 2 = p ∧ fa_dc L g 3 = b ∧ fa_dc L g 4 = q
  --> ⊢ 1 = 1 ↔ fa_dc L g 0 = M ∧ fa_dc L g 1 = a ∧ fa_dc L g 2 = p ∧ fa_dc L g 3 = b ∧ fa_dc L g 4 = q
  · exact ⟨fun _ => z, fun _ => rfl⟩
  --> z : ¬(fa_dc L g 0 = M ∧ fa_dc L g 1 = a ∧ fa_dc L g 2 = p ∧ fa_dc L g 3 = b ∧ fa_dc L g 4 = q)
  --> ⊢ False ↔ fa_dc L g 0 = M ∧ fa_dc L g 1 = a ∧ fa_dc L g 2 = p ∧ fa_dc L g 3 = b ∧ fa_dc L g 4 = q
  · exact ⟨fun h => by simp at h, fun h => (z h).elim⟩

def tr (F : ℕ → ℕ → ℕ → ℕ → ℝ) (a i b j : ℕ) : ℝ :=
  ∑ q ∈ range (ac_n 0 0 b), or_U 0 b j q * ∑ p ∈ range (ac_n 0 0 a), or_U 0 a i p * F a p b q

variable (h : FourA.Facts)
include h

theorem half {M : ℕ} (f H1 H2 : ℕ → ℝ) (F : ℕ → ℕ → ℕ → ℕ → ℝ) (hs : ∀ a p b q, F a p b q = F b q a p)
    (hf : ∀ a b, Ok M a b → ∀ p < ac_n 0 0 a, ∀ q < ac_n 0 0 b, f (fa_ix 0 M a p b q) = F a p b q)
    (h1 : ∀ y, H1 y = if y < fa_n 1 M then ∑ p ∈ range (ac_n 0 0 (fa_dc 1 (fa_of 1 M + y) 1)), or_U 0 (fa_dc 1 (fa_of 1 M + y) 1) (fa_dc 1 (fa_of 1 M + y) 2) p *
      f (fa_ix 0 M (fa_dc 1 (fa_of 1 M + y) 3) (fa_dc 1 (fa_of 1 M + y) 4) (fa_dc 1 (fa_of 1 M + y) 1) p) else 0)
    (h2 : ∀ y, H2 y = if y < fa_n 2 M then ∑ q ∈ range (ac_n 0 0 (fa_dc 2 (fa_of 2 M + y) 3)), or_U 0 (fa_dc 2 (fa_of 2 M + y) 3) (fa_dc 2 (fa_of 2 M + y) 4) q *
      H1 (fa_ix 1 M (fa_dc 2 (fa_of 2 M + y) 1) (fa_dc 2 (fa_of 2 M + y) 2) (fa_dc 2 (fa_of 2 M + y) 3) q) else 0)
    {a b i j : ℕ} (o : Ok M a b) (hi : i < ac_n 0 1 a) (hj : j < ac_n 0 1 b) : H2 (fa_ix 2 M a i b j) = tr F a i b j := by
  have chk {a b} (o : Ok M a b) := (h.2.1 M o.1 a o.2.1 b o.2.2.1).resolve_left (not_not.2 o.2.2.2)
  have key {a b i j y : ℕ} (o : Ok M a b) (hi : i < ac_n 0 1 a) (hy : y < fa_n 2 M) (l : b ≤ a) (e : fa_is 2 (fa_of 2 M + y) M a i b j = 1) : H2 y = tr F a i b j := by
    obtain ⟨-, e1, e2, e3, e4⟩ := is_iff.1 e
    --> e1 : fa_dc 2 (fa_of 2 M + y) 1 = a;  e2 : fa_dc 2 (fa_of 2 M + y) 2 = i
    --> e3 : fa_dc 2 (fa_of 2 M + y) 3 = b;  e4 : fa_dc 2 (fa_of 2 M + y) 4 = j
    rw [h2, if_pos hy, e1, e2, e3, e4]
    --> ⊢ ∑ q ∈ range (ac_n 0 0 b), or_U 0 b j q * H1 (fa_ix 1 M a i b q) = tr F a i b j
    refine sum_congr rfl fun q hq => ?_
    --> q : ℕ;  hq : q ∈ range (ac_n 0 0 b)
    --> ⊢ or_U 0 b j q * H1 (fa_ix 1 M a i b q) = or_U 0 b j q * ∑ p ∈ range (ac_n 0 0 a), or_U 0 a i p * F a p b q
    obtain ⟨c, e⟩ := (chk o).2.1.resolve_left (by omega) i hi q (mem_range.1 hq)
    --> c : fa_ix 1 M a i b q < fa_n 1 M;  e : fa_is 1 (fa_of 1 M + fa_ix 1 M a i b q) M a i b q = 1
    obtain ⟨-, e1, e2, e3, e4⟩ := is_iff.1 e
    --> e1 : fa_dc 1 (fa_of 1 M + fa_ix 1 M a i b q) 1 = a
    --> e2 : fa_dc 1 (fa_of 1 M + fa_ix 1 M a i b q) 2 = i
    --> e3 : fa_dc 1 (fa_of 1 M + fa_ix 1 M a i b q) 3 = b
    --> e4 : fa_dc 1 (fa_of 1 M + fa_ix 1 M a i b q) 4 = q
    rw [h1, if_pos c, e1, e2, e3, e4]
    --> ⊢ or_U 0 b j q * ∑ p ∈ range (ac_n 0 0 a), or_U 0 a i p * f (fa_ix 0 M b q a p) = …
    congr 1
    --> ⊢ ∑ p ∈ range (ac_n 0 0 a), or_U 0 a i p * f (fa_ix 0 M b q a p) = ∑ p ∈ range (ac_n 0 0 a), or_U 0 a i p * F a p b q
    exact sum_congr rfl fun p hp => by rw [hf b a o.symm q (mem_range.1 hq) p (mem_range.1 hp), hs]
  obtain ⟨c, ⟨l, e⟩ | ⟨l, e⟩⟩ := (chk o).2.2 i hi j hj
  --> c : fa_ix 2 M a i b j < fa_n 2 M;  l : b ≤ a
  --> e : fa_is 2 (fa_of 2 M + fa_ix 2 M a i b j) M a i b j = 1
  · exact key o hi c l e
  --> c : fa_ix 2 M a i b j < fa_n 2 M;  l : a ≤ b
  --> e : fa_is 2 (fa_of 2 M + fa_ix 2 M a i b j) M b j a i = 1
  · rw [key o.symm hj c l e]
    --> ⊢ tr F b j a i = tr F a i b j
    simp only [tr, mul_sum]; rw [sum_comm]
    --> ⊢ ∑ y ∈ range (ac_n 0 0 b), ∑ x ∈ range (ac_n 0 0 a), or_U 0 a i x * (or_U 0 b j y * F b y a x) = ∑ x ∈ range (ac_n 0 0 b), ∑ i_1 ∈ range (ac_n 0 0 a), or_U 0 b j x * (or_U 0 a i i_1 * F a i_1 b x)
    exact sum_congr rfl fun _ _ => sum_congr rfl fun _ _ => by rw [hs]; /-> x✝² : x✝³ ∈ range (ac_n 0 0 b);  x✝ : x✝¹ ∈ range (ac_n 0 0 a)  ⊢ or_U 0 a i x✝¹ * (or_U 0 b j x✝³ * F a x✝¹ b x✝³) = or_U 0 b j x✝³ * (or_U 0 a i x✝¹ * F a x✝¹ b x✝³) -/ ring

theorem H4_eq {M a b c d i j k l : ℕ} (o : Ok M a b) (o' : Ok M c d) (hi : i < ac_n 0 1 a) (hj : j < ac_n 0 1 b) (hk : k < ac_n 0 1 c) (hl : l < ac_n 0 1 d) :
    fa_H4 (fa_of 2 M + fa_ix 2 M c k d l) (fa_ix 2 M a i b j) = tr (fun a p b q => tr (de M a p b q) c k d l) a i b j := by
  have chk {a b} (o : Ok M a b) := (h.2.1 M o.1 a o.2.1 b o.2.2.1).resolve_left (not_not.2 o.2.2.2)
  have m2 : fa_dc 2 (fa_of 2 M + fa_ix 2 M c k d l) 0 = M := by
    obtain ⟨-, e | e⟩ := (chk o').2.2 k hk l hl <;> exact (is_iff.1 e.2).1
  refine half h (fun x => fa_H2 (fa_of 0 M + x) (fa_ix 2 M c k d l)) (fa_H3 (fa_of 2 M + fa_ix 2 M c k d l)) _ _
    (fun a p b q => by simp only [tr, de_left M a p]) (fun a b o p hp q hq => ?_)
    (fun y => by simp only [fa_H3, m2, Nat.add_sub_cancel_left]) (fun y => by simp only [fa_H4, m2]) o hi hj
  --> o✝ : Ok M a✝ b✝;  hi : i < ac_n 0 1 a✝;  hj : j < ac_n 0 1 b✝;  p : ℕ;  hp : p < ac_n 0 0 a;  q : ℕ
  --> hq : q < ac_n 0 0 b
  --> ⊢ fa_H2 (fa_of 0 M + fa_ix 0 M a p b q) (fa_ix 2 M c k d l) = tr (de M a p b q) c k d l
  obtain ⟨c0, e0⟩ := (chk o).1 p hp q hq
  --> c0 : fa_ix 0 M a p b q < 2 * fa_n 3 M
  --> e0 : fa_is 0 (fa_of 0 M + fa_ix 0 M a p b q) M a p b q = 1 ∨ fa_is 0 (fa_of 0 M + fa_ix 0 M a p b q) M b q a p = 1
  have m0 : fa_dc 0 (fa_of 0 M + fa_ix 0 M a p b q) 0 = M := by obtain e | e := e0 <;> exact (is_iff.1 e).1
  generalize fa_ix 0 M a p b q = x at *
  --> x : ℕ;  c0 : x < 2 * fa_n 3 M
  --> e0 : fa_is 0 (fa_of 0 M + x) M a p b q = 1 ∨ fa_is 0 (fa_of 0 M + x) M b q a p = 1
  --> m0 : fa_dc 0 (fa_of 0 M + x) 0 = M
  --> ⊢ fa_H2 (fa_of 0 M + x) (fa_ix 2 M c k d l) = tr (de M a p b q) c k d l
  refine half h (fun y => fa_AO (fa_of 3 M + tri_r (fa_n 3 M) (max x y)) (tri_c (fa_n 3 M) (max x y) (min x y))) (fa_H1 (fa_of 0 M + x)) _ _
    (de_right M a p b q) (fun c d o' r hr s hs => ?_) (fun y => by simp only [fa_H1, m0, Nat.add_sub_cancel_left]) (fun y => by simp only [fa_H2, m0]) o' hk hl
  --> o'✝ : Ok M c✝ d✝;  hk : k < ac_n 0 1 c✝;  hl : l < ac_n 0 1 d✝
  --> m2 : fa_dc 2 (fa_of 2 M + fa_ix 2 M c✝ k d✝ l) 0 = M;  r : ℕ;  hr : r < ac_n 0 0 c;  s : ℕ
  --> hs : s < ac_n 0 0 d
  --> ⊢ fa_AO (fa_of 3 M + tri_r (fa_n 3 M) (max x (fa_ix 0 M c r d s))) (tri_c (fa_n 3 M) (max x (fa_ix 0 M c r d s)) (min x (fa_ix 0 M c r d s))) = de M a p b q c r d s
  obtain ⟨c1, e1⟩ := (chk o').1 r hr s hs
  --> c1 : fa_ix 0 M c r d s < 2 * fa_n 3 M
  --> e1 : fa_is 0 (fa_of 0 M + fa_ix 0 M c r d s) M c r d s = 1 ∨ fa_is 0 (fa_of 0 M + fa_ix 0 M c r d s) M d s c r = 1
  generalize fa_ix 0 M c r d s = y at *
  --> y : ℕ;  c1 : y < 2 * fa_n 3 M
  --> e1 : fa_is 0 (fa_of 0 M + y) M c r d s = 1 ∨ fa_is 0 (fa_of 0 M + y) M d s c r = 1
  --> ⊢ fa_AO (fa_of 3 M + tri_r (fa_n 3 M) (max x y)) (tri_c (fa_n 3 M) (max x y) (min x y)) = de M a p b q c r d s
  have ao {x y} (hx : x < 2 * fa_n 3 M) (l : y ≤ x) : fa_AO (fa_of 3 M + tri_r (fa_n 3 M) x) (tri_c (fa_n 3 M) x y) = fa_e M (fa_of 0 M + y) (fa_of 0 M + x) := by
    simp only [fa_AO, e2_eq, h.1 M o.1 (tri_r (fa_n 3 M) x) (by unfold tri_r; split_ifs <;> omega), Nat.add_sub_cancel_left, tri_ok _ l]
    --> ⊢ (if tri_c (fa_n 3 M) x y ≤ 2 * fa_n 3 M then … else 0) = fa_e M (fa_of 0 M + y) (fa_of 0 M + x)
    rw [if_pos (by unfold tri_c; /-> ⊢ (if fa_n 3 M ≤ x then y else 2 * fa_n 3 M - y) ≤ 2 * fa_n 3 M -/ split_ifs <;> omega)]
  have ee (g f) : fa_e M g f = de M (fa_dc 0 g 1) (fa_dc 0 g 2) (fa_dc 0 g 3) (fa_dc 0 g 4) (fa_dc 0 f 1) (fa_dc 0 f 2) (fa_dc 0 f 3) (fa_dc 0 f 4) := rfl
  have fin : fa_e M (fa_of 0 M + x) (fa_of 0 M + y) = de M a p b q c r d s := by
    rw [ee]
    --> ⊢ de M (fa_dc 0 (fa_of 0 M + x) 1) (fa_dc 0 (fa_of 0 M + x) 2) (fa_dc 0 (fa_of 0 M + x) 3) (fa_dc 0 (fa_of 0 M + x) 4) (fa_dc 0 (fa_of 0 M + y) 1) (fa_dc 0 (fa_of 0 M + y) 2) (fa_dc 0 (fa_of 0 M + y) 3) (fa_dc 0 (fa_of 0 M + y) 4) = de M a p b q c r d s
    rcases e0 with e0 | e0 <;> rcases e1 with e1 | e1 <;> simp only [is_iff.1 e0, is_iff.1 e1]
    --> e0 : fa_is 0 (fa_of 0 M + x) M a p b q = 1;  e1 : fa_is 0 (fa_of 0 M + y) M d s c r = 1
    --> ⊢ de M a p b q d s c r = de M a p b q c r d s
    · rw [de_right]
    --> e0 : fa_is 0 (fa_of 0 M + x) M b q a p = 1;  e1 : fa_is 0 (fa_of 0 M + y) M c r d s = 1
    --> ⊢ de M b q a p c r d s = de M a p b q c r d s
    · rw [de_left]
    --> e0 : fa_is 0 (fa_of 0 M + x) M b q a p = 1;  e1 : fa_is 0 (fa_of 0 M + y) M d s c r = 1
    --> ⊢ de M b q a p d s c r = de M a p b q c r d s
    · rw [de_left, de_right]
  rcases le_total y x with z | z
  --> z : y ≤ x
  · simp only [max_eq_left z, min_eq_right z]; /-> ⊢ fa_AO (fa_of 3 M + tri_r (fa_n 3 M) x) (tri_c (fa_n 3 M) x y) = de M a p b q c r d s -/ rw [ao c0 z, ee, de_comm, ← ee, fin]
  --> z : x ≤ y
  · simp only [max_eq_right z, min_eq_left z]; /-> ⊢ fa_AO (fa_of 3 M + tri_r (fa_n 3 M) y) (tri_c (fa_n 3 M) y x) = de M a p b q c r d s -/ rw [ao c1 z, fin]

theorem W_eq (hB : Bas.Facts) {a b c d i j k l : ℕ} (hi : i < ac_n 0 1 (am a)) (hj : j < ac_n 0 1 (am b)) (hk : k < ac_n 0 1 (am c)) (hl : l < ac_n 0 1 (am d)) :
    fa_W a i b j c k d l = pu (KK 6) (tens (orb 0 a i) (orb 0 b j)) (tens (orb 0 c k) (orb 0 d l)) := …  -- left out, as it's much like another proof

end AX.fa
end
end

-- Module Baz
def Baz.Facts : Prop :=
  (∀ «L» : ℕ, «L» < (2 : ℕ) → (∀ «a» : ℕ, «a» < (21 : ℕ) → (∀ «b» : ℕ, «b» < (21 : ℕ) → (∀ «i» : ℕ, «i» < (Numerics.«ac_n» (0 : ℕ) «L» (Numerics.«am» «a»)) → (∀ «j» : ℕ, «j» < (Numerics.«ac_n» (0 : ℕ) «L» (Numerics.«am» «b»)) → (((Numerics.«pl_i» «L» «a» «i» «b» «j») < … (the rest restates the numerics in Lean)
section
noncomputable section
namespace AX
open QM Finset Numerics
open scoped RealInnerProductSpace

def pimg (d : ℕ) (P : Prim × Prim) : Prim × Prim :=
  if d % 2 = 1 then (if 2 ≤ d then (P.2.cj, P.1.cj) else (P.2, P.1)) else (if 2 ≤ d then (P.1.cj, P.2.cj) else P)
def img (d : ℕ) : Pair →ₗ[ℝ] Pair := lin fun P => pr (pimg d P)
@[simp] theorem img_pr (d P) : img d (pr P) = pr (pimg d P) := lin_pr ..

theorem peri_img (K : Ker) (d : ℕ) (P Q) : peri K (pimg d P) (pimg d Q) = peri K P Q := by
  unfold pimg; /-> ⊢ peri K (if d % 2 = 1 then if 2 ≤ d then (P.2.cj, P.1.cj) else (P.2, P.1) else if 2 ≤ d then (P.1.cj, P.2.cj) else P) (if d % 2 = 1 then if 2 ≤ d then (Q.2.cj, Q.1.cj) else (Q.2, Q.1) else if 2 ≤ d then (Q.1.cj, Q.2.cj) else Q) = peri K P Q -/ split_ifs <;> simp only [peri_cj, peri_swap K P.1 P.2]

theorem pimg_pimg (d e : ℕ) (P) : pimg d (pimg (im_x d e) P) = pimg e P := by
  have h1 : im_x d e % 2 = 1 ↔ ¬(d % 2 = 1 ↔ e % 2 = 1) := by unfold im_x; /-> ⊢ ((d + e) % 2 + if 2 ≤ d ∧ e < 2 ∨ d < 2 ∧ 2 ≤ e then 2 else 0) % 2 = 1 ↔ ¬(d % 2 = 1 ↔ e % 2 = 1) -/ split_ifs <;> omega
  have h2 : 2 ≤ im_x d e ↔ ¬(2 ≤ d ↔ 2 ≤ e) := by unfold im_x; /-> ⊢ (2 ≤ (d + e) % 2 + if 2 ≤ d ∧ e < 2 ∨ d < 2 ∧ 2 ≤ e then 2 else 0) ↔ ¬(2 ≤ d ↔ 2 ≤ e) -/ split_ifs <;> omega
  by_cases a : d % 2 = 1 <;> by_cases b : e % 2 = 1 <;> by_cases c : 2 ≤ d <;> by_cases f : 2 ≤ e <;> simp only [pimg, h1, h2, a, b, c, f] <;> simp

theorem pimg_self (d : ℕ) (P) : pimg d (pimg d P) = P := by unfold pimg; split_ifs <;> rfl

theorem pu_img (K : Ker) (d e : ℕ) (F G : Pair) : pu K (img d F) (img e G) = pu K F (img (im_x d e) G) := by
  have h (P) : pu K (pr (pimg d P)) (img e G) = pu K (pr P) (img (im_x d e) G) := by
    induction G using free_ind with
    --> ⊢ ((pu K) (pr (pimg d P))) ((img e) 0) = ((pu K) (pr P)) ((img (im_x d e)) 0)
    | zero => simp
    --> Q : Prim × Prim;  c : ℝ;  G : Prim × Prim →₀ ℝ
    --> ih : ((pu K) (pr (pimg d P))) ((img e) G) = ((pu K) (pr P)) ((img (im_x d e)) G)
    --> ⊢ ((pu K) (pr (pimg d P))) ((img e) (c • pr Q + G)) = ((pu K) (pr P)) ((img (im_x d e)) (c • pr Q + G))
    | step Q c G ih => simp only [map_add, map_smul, ih, img_pr, pu_pr]; /-> ⊢ c • peri K (pimg d P) (pimg e Q) + ((pu K) (pr P)) ((img (im_x d e)) G) = c • peri K P (pimg (im_x d e) Q) + ((pu K) (pr P)) ((img (im_x d e)) G) -/ rw [← pimg_pimg d e, peri_img]
  induction F using free_ind <;> simp [*]

theorem pu_img_comm (K : Ker) (d : ℕ) (F G : Pair) : pu K F (img d G) = pu K (img d F) G := by
  have h (P) : pu K (pr P) (img d G) = pu K (pr (pimg d P)) G := by
    induction G using free_ind with
    --> ⊢ ((pu K) (pr P)) ((img d) 0) = ((pu K) (pr (pimg d P))) 0
    | zero => simp
    --> Q : Prim × Prim;  c : ℝ;  G : Prim × Prim →₀ ℝ
    --> ih : ((pu K) (pr P)) ((img d) G) = ((pu K) (pr (pimg d P))) G
    --> ⊢ ((pu K) (pr P)) ((img d) (c • pr Q + G)) = ((pu K) (pr (pimg d P))) (c • pr Q + G)
    | step Q c G ih => simp only [map_add, map_smul, ih, img_pr, pu_pr]; /-> ⊢ c • peri K P (pimg d Q) + ((pu K) (pr (pimg d P))) G = c • peri K (pimg d P) Q + ((pu K) (pr (pimg d P))) G -/ rw [← peri_img K d, pimg_self]
  induction F using free_ind <;> simp [*]

theorem pimg_prim (d : ℕ) {a b : ℕ} (ha : a ≤ 32) (hb : b ≤ 32) (p q : ℕ) :
    pimg d (prim 0 a p, prim 0 b q) = (prim 0 (im_l d a b) (im_i d p q), prim 0 (im_l d b a) (im_i d q p)) := by
  unfold pimg im_l im_i; split_ifs <;> simp only [prim_cj _ ha, prim_cj _ hb]

theorem img_tens (d : ℕ) {a b : ℕ} (ha : a ≤ 32) (hb : b ≤ 32) (i j : ℕ) :
    img d (tens (orb 0 a i) (orb 0 b j)) = tens (orb 0 (im_l d a b) (im_i d i j)) (orb 0 (im_l d b a) (im_i d j i)) := by
  have h (f g : Orb) : img d (tens f g) = if d % 2 = 1 then (if 2 ≤ d then tens (ocj g) (ocj f) else tens g f) else (if 2 ≤ d then tens (ocj f) (ocj g) else tens f g) := by
    induction f using free_ind with
    --> ⊢ (img d) ((tens 0) g) = if d % 2 = 1 then if 2 ≤ d then (tens (ocj g)) (ocj 0) else (tens g) 0 else if 2 ≤ d then (tens (ocj 0)) (ocj g) else (tens 0) g
    | zero => simp
    | step P c f ih =>
      --> P : Prim;  c : ℝ;  f : Prim →₀ ℝ
      --> ih : (img d) ((tens f) g) = if d % 2 = 1 then if 2 ≤ d then (tens (ocj g)) (ocj f) else (tens g) f else if 2 ≤ d then (tens (ocj f)) (ocj g) else (tens f) g
      --> ⊢ (img d) ((tens (c • pr P + f)) g) = if d % 2 = 1 then if 2 ≤ d then (tens (ocj g)) (ocj (c • pr P + f)) else (tens g) (c • pr P + f) else if 2 ≤ d then (tens (ocj (c • pr P + f))) (ocj g) else (tens (c • pr P + f)) g
      simp only [map_add, map_smul, LinearMap.add_apply, LinearMap.smul_apply, ih]
      --> ⊢ (c • (img d) ((tens (pr P)) g) + if d % 2 = 1 then if 2 ≤ d then (tens (ocj g)) (ocj f) else (tens g) f else if 2 ≤ d then (tens (ocj f)) (ocj g) else (tens f) g) = if d % 2 = 1 then if 2 ≤ d then c • (tens (ocj g)) (ocj (pr P)) + (tens (ocj g)) (ocj f) else c • (tens g) (pr P) + (tens g) f else if 2 ≤ d then c • (tens (ocj (pr P))) (ocj g) + (tens (ocj f)) (ocj g) else c • (tens (pr P)) g + (tens f) g
      clear ih
      split_ifs with x y y <;> (congr 2; induction g using free_ind <;> simp_all only [map_add, map_smul, LinearMap.add_apply, LinearMap.smul_apply,
        map_zero, LinearMap.zero_apply, tens_pr, ocj_pr, img_pr, pimg, if_true, if_false])
  rw [h]; unfold im_l im_i; split_ifs <;> simp only [orb_cj _ ha, orb_cj _ hb]

def TyP (M : ℕ) : Submodule ℝ Pair := Submodule.span ℝ {F | ∃ P : Prim × Prim, P.1.i + P.2.i + 32 = P.1.j + P.2.j + M ∧ F = pr P}

theorem ty_prim (s a p b q : ℕ) : pr (prim s a p, prim s b q) ∈ TyP (a + b) := Submodule.subset_span ⟨_, by simp only [prim]; omega, rfl⟩

theorem ty_tens (a i b j : ℕ) : tens (orb 0 a i) (orb 0 b j) ∈ TyP (a + b) := by
  simp only [orb, map_sum, map_smul, LinearMap.sum_apply, LinearMap.smul_apply, tens_pr]
  --> ⊢ ∑ x ∈ range (pn (3 * 0) (am b)), or_U 0 (am b) j x • ∑ x_1 ∈ range (pn (3 * 0) (am a)), or_U 0 (am a) i x_1 • pr (prim (3 * 0) a x_1, prim (3 * 0) b x) ∈ TyP (a + b)
  exact sum_mem fun _ _ => Submodule.smul_mem _ _ (sum_mem fun _ _ => Submodule.smul_mem _ _ (ty_prim _ _ _ _ _))

theorem ty_img {M : ℕ} (hM : M ≤ 64) (d : ℕ) {F : Pair} (h : F ∈ TyP M) : img d F ∈ TyP (im_M d M) := by
  refine (Submodule.span_le (p := (TyP (im_M d M)).comap (img d))).2 ?_ h
  --> ⊢ {F | ∃ P, P.1.i + P.2.i + 32 = P.1.j + P.2.j + M ∧ F = pr P} ⊆ ↑(Submodule.comap (img d) (TyP (im_M d M)))
  rintro _ ⟨P, e, rfl⟩
  --> P : Prim × Prim;  e : P.1.i + P.2.i + 32 = P.1.j + P.2.j + M
  --> ⊢ pr P ∈ ↑(Submodule.comap (img d) (TyP (im_M d M)))
  exact Submodule.subset_span ⟨_, by unfold pimg im_M; split_ifs <;> (try simp only [Prim.cj]) <;> omega, img_pr d P⟩

theorem ty_zero (K : Ker) {M N : ℕ} (z : M ≠ N) {F G : Pair} (hF : F ∈ TyP M) (hG : G ∈ TyP N) : pu K F G = 0 := by
  refine (Submodule.span_le (p := LinearMap.ker (pu K F))).2 ?_ hG
  --> ⊢ {F | ∃ P, P.1.i + P.2.i + 32 = P.1.j + P.2.j + N ∧ F = pr P} ⊆ ↑((pu K) F).ker
  rintro _ ⟨Q, e, rfl⟩
  --> Q : Prim × Prim;  e : Q.1.i + Q.2.i + 32 = Q.1.j + Q.2.j + N  ⊢ pr Q ∈ ↑((pu K) F).ker
  refine (Submodule.span_le (p := LinearMap.ker ((pu K).flip (pr Q)))).2 ?_ hF
  --> ⊢ {F | ∃ P, P.1.i + P.2.i + 32 = P.1.j + P.2.j + M ∧ F = pr P} ⊆ ↑((pu K).flip (pr Q)).ker
  rintro _ ⟨P, e', rfl⟩
  --> P : Prim × Prim;  e' : P.1.i + P.2.i + 32 = P.1.j + P.2.j + M  ⊢ pr P ∈ ↑((pu K).flip (pr Q)).ker
  exact (pu_pr K P Q).trans (peri_zero K _ _ _ _ (by omega))

theorem ls_AO_eq (w u : ℕ) : ls_AO w u = ls_A0 w u := by
  have k {a p b q} (h : ls_same a p b q = 1) : a = b ∧ pa 0 (am b) p = pa 0 (am b) q := by simpa [ls_same] using h
  have p (a p b q) : 0 < ls_v a p b q 1 := add_pos (pa_pos ..) (pa_pos ..)
  simp only [ls_AO]
  refine ite_eq_right_iff.2 fun ⟨a, b, c, d, e, f⟩ => ?_
  --> a : w < pl_n 0 (ls_g u 0 + ls_g u 2)
  --> b : pl_d 0 (ls_g u 0 + ls_g u 2) w 0 + pl_d 0 (ls_g u 0 + ls_g u 2) w 2 = ls_g u 0 + ls_g u 2
  --> c : ls_same (ls_g (ls_k 1 0 (ls_k 0 0 u)) 0) (ls_g (ls_k 1 0 (ls_k 0 0 u)) 1) (ls_g u 0) (ls_g u 1) = 1
  --> d : ls_same (ls_g (ls_k 1 0 (ls_k 0 0 u)) 2) (ls_g (ls_k 1 0 (ls_k 0 0 u)) 3) (ls_g u 2) (ls_g u 3) = 1
  --> e : ls_same (pl_d 0 (ls_g u 0 + ls_g u 2) (ls_k 1 (ls_g u 0 + ls_g u 2) (ls_k 0 (ls_g u 0 + ls_g u 2) w)) 0) (pl_d 0 (ls_g u 0 + ls_g u 2) (ls_k 1 (ls_g u 0 + ls_g u 2) (ls_k 0 (ls_g u 0 + ls_g u 2) w)) 1) (pl_d 0 (ls_g u 0 + ls_g u 2) w 0) (pl_d 0 (ls_g u 0 + ls_g u 2) w 1) = 1
  --> f : ls_same (pl_d 0 (ls_g u 0 + ls_g u 2) (ls_k 1 (ls_g u 0 + ls_g u 2) (ls_k 0 (ls_g u 0 + ls_g u 2) w)) 2) (pl_d 0 (ls_g u 0 + ls_g u 2) (ls_k 1 (ls_g u 0 + ls_g u 2) (ls_k 0 (ls_g u 0 + ls_g u 2) w)) 3) (pl_d 0 (ls_g u 0 + ls_g u 2) w 2) (pl_d 0 (ls_g u 0 + ls_g u 2) w 3) = 1
  --> ⊢ ls_e2 (am (pl_d 0 (ls_g u 0 + ls_g u 2) w 0)) (pl_d 0 (ls_g u 0 + ls_g u 2) w 1) (am (pl_d 0 (ls_g u 0 + ls_g u 2) w 2)) (pl_d 0 (ls_g u 0 + ls_g u 2) w 3) (am (ls_g u 0)) (ls_g u 1) (am (ls_g u 2)) (ls_g u 3) (ls_k 0 (ls_g u 0 + ls_g u 2) w) (ls_k 0 0 u) = ls_A0 w u
  simp only [ls_A0, a, ls_e, b, if_true, pt_eri_T _ _ _ _ (p ..) (p ..), ls_e2, ls_T, ls_T0, k c, k d, k e, k f]
  rfl

theorem ls_H_eq (y m i j : ℕ) : ls_H y m i j = ls_H0 y m i j := by
  simp +contextual only [ls_H, ls_H1, ls_H2, ls_H3, Nat.sub_add_cancel, ite_self]
theorem ls_V_eq (y m i j : ℕ) : ls_V y m i j = ls_V0 y m i j := by
  simp +contextual only [ls_V, ls_V1, ls_V2, ls_V3, Nat.sub_add_cancel, ite_self]
theorem ls_F_eq (d : ℕ) {u v : ℕ} (l : v ≤ u) : ls_F d u v = ls_f d u v := by
  simp +contextual only [ls_F, ls_E, ls_E2, tri_ok _ l, Nat.sub_add_cancel, ite_self]

theorem ls_YB_eq (y x : ℕ) : ls_YB y x = ls_Y0 y x := by
  simp only [ls_YB]
  --> ⊢ (if 12 ≤ pl_d 1 (bz_M y) x 0 ∧ bz_M y - pl_d 1 (bz_M y) x 0 = pl_d 1 (bz_M y) x 2 then ∑ p ∈ range (ac_n 0 0 (am (pl_d 1 (bz_M y) x 0))), or_U 0 (am (pl_d 1 (bz_M y) x 0)) (pl_d 1 (bz_M y) x 1) p * ls_Y1 y (pl_d 1 (bz_M y) x 0 - 12) (pl_d 1 (bz_M y) x 3) p else ls_Y0 y x) = ls_Y0 y x
  refine ite_eq_right_iff.2 fun ⟨a, b⟩ => sum_congr rfl fun p hp => ?_
  --> x✝ : 12 ≤ pl_d 1 (bz_M y) x 0 ∧ bz_M y - pl_d 1 (bz_M y) x 0 = pl_d 1 (bz_M y) x 2
  --> a : 12 ≤ pl_d 1 (bz_M y) x 0;  b : bz_M y - pl_d 1 (bz_M y) x 0 = pl_d 1 (bz_M y) x 2;  p : ℕ
  --> hp : p ∈ range (ac_n 0 0 (am (pl_d 1 (bz_M y) x 0)))
  --> ⊢ … = or_U 0 (am (pl_d 1 (bz_M y) x 0)) (pl_d 1 (bz_M y) x 1) p * ∑ q ∈ range (ac_n 0 0 (am (pl_d 1 (bz_M y) x 2))), or_U 0 (am (pl_d 1 (bz_M y) x 2)) (pl_d 1 (bz_M y) x 3) q * ls_YA (pl_i 0 (pl_d 1 (bz_M y) x 0) p (pl_d 1 (bz_M y) x 2) q) y
  simp only [ls_Y1, Nat.sub_add_cancel a, b, mem_range.1 hp, if_true]

theorem fx_dot (y : ℕ) (a b : ℕ → ℕ) (v : ℕ → ℝ) {e : ℝ} (h : ∀ k < pl_n 1 (bz_M y), |fx_v (a k) (b k) 1 - v k| ≤ e) :
    |bz_s y * (fx_v (∑ k ∈ range (pl_n 1 (bz_M y)), bz_q y k * a k) (∑ k ∈ range (pl_n 1 (bz_M y)), bz_q y k * b k) (bz_qs y) - 524288 * ∑ k ∈ range (pl_n 1 (bz_M y)), fx_v (a k) (b k) 1) -
      ∑ k ∈ range (pl_n 1 (bz_M y)), bz_Z y k * v k| ≤ (bz_l y - 1) * e := by
  rw [bz_l, add_sub_cancel_left, sum_mul]
  --> ⊢ … ≤ ∑ i ∈ range (pl_n 1 (bz_M y)), |bz_Z y i| * e
  refine le_trans (le_of_eq (congrArg _ ?_)) ((abs_sum_le_sum_abs (fun k => bz_Z y k * (fx_v (a k) (b k) 1 - v k)) _).trans
    (sum_le_sum fun k hk => by rw [abs_mul]; /-> k : ℕ;  hk : k ∈ range (pl_n 1 (bz_M y))  ⊢ |bz_Z y k| * |fx_v (a k) (b k) 1 - v k| ≤ |bz_Z y k| * e -/ exact mul_le_mul_of_nonneg_left (h k (mem_range.1 hk)) (abs_nonneg _)))
  --> ⊢ … = ∑ i ∈ range (pl_n 1 (bz_M y)), bz_Z y i * (fx_v (a i) (b i) 1 - v i)
  simp only [fx_v, bz_qs, Nat.cast_sum, Nat.cast_mul, sum_div, mul_sum, ← sum_add_distrib, ← sum_sub_distrib]
  --> ⊢ ∑ x ∈ range (pl_n 1 (bz_M y)), (bz_s y * ((↑(bz_q y x) * ↑(a x) + ↑(bz_q y x) * ↑(b x) / 4294967296) / 4194304 - 400.3 * ↑(bz_q y x) - 524288 * ((↑(a x) + ↑(b x) / 4294967296) / 4194304 - 400.3 * ↑1)) - bz_Z y x * v x) = ∑ i ∈ range (pl_n 1 (bz_M y)), bz_Z y i * ((↑(a i) + ↑(b i) / 4294967296) / 4194304 - 400.3 * ↑1 - v i)
  exact sum_congr rfl fun k hk => by rw [bz_Z, if_neg (mem_range.1 hk).not_ge]; push_cast; /-> k : ℕ;  hk : k ∈ range (pl_n 1 (bz_M y))  ⊢ bz_s y * ((↑(bz_q y k) * ↑(a k) + ↑(bz_q y k) * ↑(b k) / 4294967296) / 4194304 - 400.3 * ↑(bz_q y k) - 524288 * ((↑(a k) + ↑(b k) / 4294967296) / 4194304 - 400.3 * 1)) - bz_s y * (↑(bz_q y k) - 524288) * v k = bz_s y * (↑(bz_q y k) - 524288) * ((↑(a k) + ↑(b k) / 4294967296) / 4194304 - 400.3 * 1 - v k) -/ ring

theorem bz_l_ge (y : ℕ) : 1 ≤ bz_l y := le_add_of_nonneg_right (by positivity)

theorem ls_e_eq (a p b q c r d s : ℕ) : ls_e a p b q c r d s = peri (KK 6) (prim 0 a p, prim 0 b q) (prim 0 c r, prim 0 d s) := by
  unfold ls_e; split_ifs with z
  --> z : a + b = c + d
  --> ⊢ ls_v (am a) p (am c) r 0 * ls_v (am b) q (am d) s 0 * pt_eri 6 (a - c + (c - a)) ((am a + am c - (a - c + (c - a))) / 2) ((am b + am d - (a - c + (c - a))) / 2) (ls_v (am a) p (am c) r 1) (ls_v (am a) p (am c) r 2) (ls_v (am b) q (am d) s 1) (ls_v (am b) q (am d) s 2) = …
  · rw [peri, deri_eq, if_pos (by simp only [prim, Prim.mul, Prim.cj]; /-> ⊢ 16 - a + (c - 16) + (16 - b + (d - 16)) = a - 16 + (16 - c) + (b - 16 + (16 - d)) -/ omega)]
    refine congrArg₂ _ rfl ?_
    have k {M n l M' n' l' : ℕ} (p P q Q : ℝ) (h : M = M' ∧ n = n' ∧ l = l') : pt_eri 6 M n l p P q Q = pt_eri 6 M' n' l' p P q Q := by simp only [h]
    exact k _ _ _ _ (by simp only [prim, Prim.mul, Prim.cj, am]; /-> ⊢ a - c + (c - a) = 16 - a + (c - 16) - (a - 16 + (16 - c)) + (a - 16 + (16 - c) - (16 - a + (c - 16))) ∧ (a - 16 + (16 - a) + (c - 16 + (16 - c)) - (a - c + (c - a))) / 2 = min (16 - a + (c - 16)) (a - 16 + (16 - c)) ∧ (b - 16 + (16 - b) + (d - 16 + (16 - d)) - (a - c + (c - a))) / 2 = min (16 - b + (d - 16)) (b - 16 + (16 - d)) -/ omega)
  --> z : ¬a + b = c + d  ⊢ 0 = peri (KK 6) (prim 0 a p, prim 0 b q) (prim 0 c r, prim 0 d s)
  · exact (peri_zero _ _ _ _ _ (by simp only [prim]; omega)).symm

def gen (u : ℕ) : Prim × Prim := (prim 0 (ls_g u 0) (ls_g u 1), prim 0 (ls_g u 2) (ls_g u 3))
def hh (y : ℕ) : Pair := ∑ k ∈ range (ls_len y), ls_c y k • pr (gen (ls_lo y + k))
def ee (M x : ℕ) : Pair := tens (orb 0 (pl_d 1 M x 0) (pl_d 1 M x 1)) (orb 0 (pl_d 1 M x 2) (pl_d 1 M x 3))
def FA (y : ℕ) : Pair := ∑ k ∈ range (pl_n 1 (bz_M y)), bz_Z y k • ee (bz_M y) k
def FF (y : ℕ) : Pair := FA y + if y < ls_N 1 then hh y else 0
def GGp (x : ℕ × ℕ) : Pair := ∑ c ∈ range (bz_n x.1 x.2), img (bz_d x.1 x.2 c) (FF (bz_b x.1 x.2 c))
def co (a i b j : ℕ) : Pair →ₗ[ℝ] ℝ := lin fun P => ov (orb 0 a i) (pr P.1) * ov (orb 0 b j) (pr P.2)

theorem ac_lab {x y a i : ℕ} (h : i < ac_n x y (am a)) : 12 ≤ a ∧ a < 21 := by have := ac_lt h; unfold am at this; /-> this : a - 16 + (16 - a) < 5 -/ omega

theorem im_ok (d : ℕ) {a i b j : ℕ} (hi : i < ac_n 0 1 (am a)) (hj : j < ac_n 0 1 (am b)) : im_i d i j < ac_n 0 1 (am (im_l d a b)) := by
  have := ac_lab hi
  --> this : 12 ≤ a ∧ a < 21
  have := ac_lab hj
  --> this : 12 ≤ b ∧ b < 21
  unfold im_i im_l; /-> ⊢ (if d % 2 = 1 then j else i) < ac_n 0 1 (am (if 2 ≤ d then 32 - if d % 2 = 1 then b else a else if d % 2 = 1 then b else a)) -/ split_ifs <;> (try rw [am_neg (by omega)]) <;> assumption

theorem im_sum (d : ℕ) {a b : ℕ} (ha : a ≤ 32) (hb : b ≤ 32) : im_l d a b + im_l d b a = im_M d (a + b) := by
  unfold im_l im_M; /-> ⊢ ((if 2 ≤ d then 32 - if d % 2 = 1 then b else a else if d % 2 = 1 then b else a) + if 2 ≤ d then 32 - if d % 2 = 1 then a else b else if d % 2 = 1 then a else b) = if 2 ≤ d then 64 - (a + b) else a + b -/ split_ifs <;> omega
theorem im_ll (d : ℕ) {a b : ℕ} (ha : a ≤ 32) (hb : b ≤ 32) : im_l d (im_l d a b) (im_l d b a) = a := by
  unfold im_l; /-> ⊢ (if 2 ≤ d then 32 - if d % 2 = 1 then if 2 ≤ d then 32 - if d % 2 = 1 then a else b else if d % 2 = 1 then a else b else if 2 ≤ d then 32 - if d % 2 = 1 then b else a else if d % 2 = 1 then b else a else if d % 2 = 1 then if 2 ≤ d then 32 - if d % 2 = 1 then a else b else if d % 2 = 1 then a else b else if 2 ≤ d then 32 - if d % 2 = 1 then b else a else if d % 2 = 1 then b else a) = a -/ split_ifs <;> omega
theorem im_ii (d i j : ℕ) : im_i d (im_i d i j) (im_i d j i) = i := by unfold im_i; /-> ⊢ (if d % 2 = 1 then if d % 2 = 1 then i else j else if d % 2 = 1 then j else i) = i -/ split_ifs <;> rfl

structure BazOk : Prop extends LabOk where
  four : FourA.Facts
  baz : Baz.Facts

namespace BazOk
variable (h : BazOk)
include h

theorem fwd {L a i b j : ℕ} (hL : L < 2) (hi : i < ac_n 0 L (am a)) (hj : j < ac_n 0 L (am b)) : pl_i L a i b j < pl_n L (a + b) ∧
    pl_d L (a + b) (pl_i L a i b j) 0 = a ∧ pl_d L (a + b) (pl_i L a i b j) 1 = i ∧ pl_d L (a + b) (pl_i L a i b j) 2 = b ∧ pl_d L (a + b) (pl_i L a i b j) 3 = j :=
  h.baz.1 L hL a (ac_lab hi).2 b (ac_lab hj).2 i hi j hj

theorem img_ee (d : ℕ) {M x : ℕ} (hM : M < 41) (hx : x < pl_n 1 M) : pl_p M d x < pl_n 1 (im_M d M) ∧ img d (ee M x) = ee (im_M d M) (pl_p M d x) := by
  obtain ⟨e, hi, hj, -⟩ := h.baz.2.1 M hM x hx
  --> e : pl_d 1 M x 0 + pl_d 1 M x 2 = M;  hi : pl_d 1 M x 1 < ac_n 0 1 (am (pl_d 1 M x 0))
  --> hj : pl_d 1 M x 3 < ac_n 0 1 (am (pl_d 1 M x 2))
  have a := ac_lab hi
  --> a : 12 ≤ pl_d 1 M x 0 ∧ pl_d 1 M x 0 < 21
  have b := ac_lab hj
  --> b : 12 ≤ pl_d 1 M x 2 ∧ pl_d 1 M x 2 < 21
  have f := h.fwd (by norm_num) (im_ok d hi hj) (im_ok d hj hi)
  rw [im_sum d (by omega) (by omega), e] at f
  rw [pl_p, if_pos hx, pl_im, ee, img_tens d (by omega) (by omega)]
  simp only [ee, f, and_self]

theorem ty_FF {y : ℕ} (hM : bz_M y < 41) : FF y ∈ TyP (bz_M y) := by
  refine add_mem (sum_mem fun k hk => Submodule.smul_mem _ _ ?_) ?_
  --> k : ℕ;  hk : k ∈ range (pl_n 1 (bz_M y))  ⊢ ee (bz_M y) k ∈ TyP (bz_M y)
  · have := ty_tens (pl_d 1 (bz_M y) k 0) (pl_d 1 (bz_M y) k 1) (pl_d 1 (bz_M y) k 2) (pl_d 1 (bz_M y) k 3)
    --> this : (tens (orb 0 (pl_d 1 (bz_M y) k 0) (pl_d 1 (bz_M y) k 1))) (orb 0 (pl_d 1 (bz_M y) k 2) (pl_d 1 (bz_M y) k 3)) ∈ TyP (pl_d 1 (bz_M y) k 0 + pl_d 1 (bz_M y) k 2)
    rwa [(h.baz.2.1 _ hM k (mem_range.1 hk)).1] at this
  --> ⊢ (if y < ls_N 1 then hh y else 0) ∈ TyP (bz_M y)
  · split_ifs with hy
    --> hy : y < ls_N 1  ⊢ hh y ∈ TyP (bz_M y)
    · exact sum_mem fun k hk => Submodule.smul_mem _ _ ((h.baz.2.2.1 y hy).2 k (mem_range.1 hk) ▸ ty_prim _ _ _ _ _)
    --> hy : ¬y < ls_N 1  ⊢ 0 ∈ TyP (bz_M y)
    · exact zero_mem _

theorem gen_lt {y k : ℕ} (hy : y < ls_N 1) (hk : k ∈ range (ls_len y)) : ls_lo y + k < 2 * ls_N 0 := by
  have := (h.baz.2.2.1 y hy).1; have := mem_range.1 hk; /-> this✝ : ls_lo y + ls_len y ≤ 2 * ls_N 0;  this : k < ls_len y -/ omega

theorem P_eq {d u y : ℕ} (hu : u < 2 * ls_N 0) (hy : y < ls_N 1) (e : ls_g u 0 + ls_g u 2 = im_M d (bz_M y)) :
    ls_P d u y = pu (KK 6) (pr (gen u)) (img d (hh y)) := by
  have f (u) {v} (hv : v < 2 * ls_N 0) : ls_f d u v = pu (KK 6) (pr (gen u)) (img d (pr (gen v))) := by
    have := h.baz.2.2.2.1 v hv
    --> this : 9 ≤ ls_g v 2 ∧ ls_g v 2 ≤ ls_g v 0 ∧ 16 ≤ ls_g v 0 ∧ ls_g v 0 ≤ 23 ∧ ls_g v 1 < pn 0 (am (ls_g v 0)) ∧ ls_g v 3 < pn 0 (am (ls_g v 2)) ∧ ls_at (ls_g v 0 + ls_g v 2 - 32) (ls_g v 0 - 16) (ls_g v 1) (ls_g v 3) = v
    rw [ls_f, ls_e_eq, img_pr, pu_pr, gen, gen, pimg_prim d (by omega) (by omega)]
  rw [ls_P, if_pos e]
  --> ⊢ ∑ k ∈ range (ls_len y), ls_c y k * ls_F d (max u (ls_lo y + k)) (min u (ls_lo y + k)) = …
  simp only [hh, map_sum, map_smul, smul_eq_mul]
  --> ⊢ … = ∑ x ∈ range (ls_len y), ls_c y x * ((pu (KK 6)) (pr (gen u))) ((img d) (pr (gen (ls_lo y + x))))
  refine sum_congr rfl fun k hk => ?_
  --> k : ℕ;  hk : k ∈ range (ls_len y)
  --> ⊢ … = ls_c y k * ((pu (KK 6)) (pr (gen u))) ((img d) (pr (gen (ls_lo y + k))))
  rw [ls_F_eq _ min_le_max]
  --> ⊢ ls_c y k * ls_f d (max u (ls_lo y + k)) (min u (ls_lo y + k)) = …
  rcases le_total (ls_lo y + k) u with z | z
  --> z : ls_lo y + k ≤ u
  · rw [max_eq_left z, min_eq_right z, f _ (h.gen_lt hy hk)]
  --> z : u ≤ ls_lo y + k
  · rw [max_eq_right z, min_eq_left z, f _ hu, pu_img_comm, pu_comm]

theorem YB_eq {y x : ℕ} (hy : y < ls_N 1) (hM : bz_M y < 41) (hx : x < pl_n 1 (bz_M y)) : ls_YB y x = pu (KK 6) (ee (bz_M y) x) (hh y) := by
  obtain ⟨e, hi, hj, -⟩ := h.baz.2.1 _ hM x hx
  --> e : pl_d 1 (bz_M y) x 0 + pl_d 1 (bz_M y) x 2 = bz_M y
  --> hi : pl_d 1 (bz_M y) x 1 < ac_n 0 1 (am (pl_d 1 (bz_M y) x 0))
  --> hj : pl_d 1 (bz_M y) x 3 < ac_n 0 1 (am (pl_d 1 (bz_M y) x 2))
  rw [ee, orb_act h.bas (by norm_num) hi]
  --> ⊢ ls_YB y x = ((pu (KK 6)) ((tens (∑ p ∈ range (ac_n 0 0 (am (pl_d 1 (bz_M y) x 0))), or_U 0 (am (pl_d 1 (bz_M y) x 0)) (pl_d 1 (bz_M y) x 1) p • pr (prim (3 * 0) (pl_d 1 (bz_M y) x 0) p))) (orb 0 (pl_d 1 (bz_M y) x 2) (pl_d 1 (bz_M y) x 3)))) (hh y)
  simp only [map_sum, map_smul, LinearMap.sum_apply, LinearMap.smul_apply]
  --> ⊢ ls_YB y x = ∑ x_1 ∈ …, or_U 0 (am (pl_d 1 (bz_M y) x 0)) (pl_d 1 (bz_M y) x 1) x_1 • ((pu (KK 6)) ((tens (pr (prim (3 * 0) (pl_d 1 (bz_M y) x 0) x_1))) …)) (hh y)
  rw [orb_act h.bas (by norm_num) hj]
  --> ⊢ ls_YB y x = ∑ x_1 ∈ …, … • ((pu (KK 6)) (… (∑ p ∈ range (ac_n 0 0 (am (pl_d 1 (bz_M y) x 2))), or_U 0 (am (pl_d 1 (bz_M y) x 2)) (pl_d 1 (bz_M y) x 3) p • pr (prim (3 * 0) (pl_d 1 (bz_M y) x 2) p)))) (hh y)
  simp only [map_sum, map_smul, LinearMap.sum_apply, LinearMap.smul_apply, tens_pr, ls_YB_eq, ls_Y0, smul_eq_mul, mul_zero]
  refine sum_congr rfl fun p hp => congrArg _ (sum_congr rfl fun q hq => congrArg _ ?_)
  --> p : ℕ;  hp : p ∈ range (ac_n 0 0 (am (pl_d 1 (bz_M y) x 0)));  q : ℕ
  --> hq : q ∈ range (ac_n 0 0 (am (pl_d 1 (bz_M y) x 2)))
  --> ⊢ ls_YA (pl_i 0 (pl_d 1 (bz_M y) x 0) p (pl_d 1 (bz_M y) x 2) q) y = ((pu (KK 6)) (pr (prim 0 (pl_d 1 (bz_M y) x 0) p, prim 0 (pl_d 1 (bz_M y) x 2) q))) (hh y)
  simp only [ls_YA, hh, map_sum, map_smul, pu_pr, smul_eq_mul]
  --> ⊢ ∑ k ∈ range (ls_len y), ls_c y k * ls_AO … (ls_lo y + k) = ∑ x_1 ∈ range (ls_len y), ls_c y x_1 * peri (KK 6) … (gen (ls_lo y + x_1))
  refine sum_congr rfl fun k hk => congrArg _ ?_
  --> k : ℕ;  hk : k ∈ range (ls_len y)  ⊢ … = peri (KK 6) … (gen (ls_lo y + k))
  have f := h.fwd (by norm_num) (mem_range.1 hp) (mem_range.1 hq)
  rw [e] at f
  simp only [ls_AO_eq, ls_A0, (h.baz.2.2.1 y hy).2 k (mem_range.1 hk), f, if_true, ls_e_eq, gen]

theorem bzP_eq {y x : ℕ} (h0 : 32 ≤ bz_M y) (hM : bz_M y < 41) (hx : x < pl_n 1 (bz_M y)) : bz_P y x = pu (KK 6) (ee (bz_M y) x) (FF y) := by
  rw [bz_P, if_pos hx, FF, map_add, FA, map_sum]
  --> ⊢ (∑ k ∈ range (pl_n 1 (bz_M y)), bz_Z y k * bz_U (bz_M y - 32) x k + if y < ls_N 1 then ls_YB y x else 0) = ∑ x_1 ∈ range (pl_n 1 (bz_M y)), ((pu (KK 6)) (ee (bz_M y) x)) (bz_Z y x_1 • ee (bz_M y) x_1) + ((pu (KK 6)) (ee (bz_M y) x)) (if y < ls_N 1 then hh y else 0)
  congr 1
  --> ⊢ ∑ k ∈ range (pl_n 1 (bz_M y)), bz_Z y k * bz_U (bz_M y - 32) x k = ∑ x_1 ∈ range (pl_n 1 (bz_M y)), ((pu (KK 6)) (ee (bz_M y) x)) (bz_Z y x_1 • ee (bz_M y) x_1)
  · refine sum_congr rfl fun k hk => ?_
    --> k : ℕ;  hk : k ∈ range (pl_n 1 (bz_M y))
    --> ⊢ bz_Z y k * bz_U (bz_M y - 32) x k = ((pu (KK 6)) (ee (bz_M y) x)) (bz_Z y k • ee (bz_M y) k)
    obtain ⟨-, hi, hj, -⟩ := h.baz.2.1 _ hM x hx
    --> hi : pl_d 1 (bz_M y) x 1 < ac_n 0 1 (am (pl_d 1 (bz_M y) x 0))
    --> hj : pl_d 1 (bz_M y) x 3 < ac_n 0 1 (am (pl_d 1 (bz_M y) x 2))
    obtain ⟨-, hi', hj', -⟩ := h.baz.2.1 _ hM k (mem_range.1 hk)
    --> hi' : pl_d 1 (bz_M y) k 1 < ac_n 0 1 (am (pl_d 1 (bz_M y) k 0))
    --> hj' : pl_d 1 (bz_M y) k 3 < ac_n 0 1 (am (pl_d 1 (bz_M y) k 2))
    rw [bz_U, Nat.sub_add_cancel h0, if_pos ⟨hx, mem_range.1 hk⟩, fa.W_eq h.four h.bas hi hj hi' hj', map_smul]; /-> ⊢ bz_Z y k * ((pu (KK 6)) ((tens (orb 0 (pl_d 1 (bz_M y) x 0) (pl_d 1 (bz_M y) x 1))) (orb 0 (pl_d 1 (bz_M y) x 2) (pl_d 1 (bz_M y) x 3)))) ((tens (orb 0 (pl_d 1 (bz_M y) k 0) (pl_d 1 (bz_M y) k 1))) (orb 0 (pl_d 1 (bz_M y) k 2) (pl_d 1 (bz_M y) k 3))) = bz_Z y k • ((pu (KK 6)) (ee (bz_M y) x)) (ee (bz_M y) k) -/ rfl
  --> ⊢ (if y < ls_N 1 then ls_YB y x else 0) = ((pu (KK 6)) (ee (bz_M y) x)) (if y < ls_N 1 then hh y else 0)
  · split_ifs with hy
    --> hy : y < ls_N 1  ⊢ ls_YB y x = ((pu (KK 6)) (ee (bz_M y) x)) (hh y)
    · exact h.YB_eq hy hM hx
    --> hy : ¬y < ls_N 1  ⊢ 0 = ((pu (KK 6)) (ee (bz_M y) x)) 0
    · simp

theorem bzQ_eq {y z d : ℕ} (h0 : 32 ≤ bz_M y) (hy : bz_M y < 41) (hz : bz_M z < 41) : bz_Q y z d = pu (KK 6) (FF y) (img d (FF z)) := by
  by_cases e : bz_M y = im_M d (bz_M z)
  swap; /-> e : ¬bz_M y = im_M d (bz_M z) -/ rw [bz_Q, if_neg e, ty_zero _ e (h.ty_FF hy) (ty_img (by omega) d (h.ty_FF hz))]
  --> e : bz_M y = im_M d (bz_M z)
  have e' : bz_M z = im_M d (bz_M y) := by unfold im_M at *; /-> e : bz_M y = if 2 ≤ d then 64 - bz_M z else bz_M z  ⊢ bz_M z = if 2 ≤ d then 64 - bz_M y else bz_M y -/ split_ifs at * <;> omega
  rw [bz_Q, if_pos e, FF.eq_1 z, map_add, map_add, FA, map_sum, map_sum]
  --> ⊢ (∑ k ∈ range (pl_n 1 (bz_M z)), bz_Z z k * bz_P y (pl_p (bz_M z) d k) + if z < ls_N 1 then ∑ k ∈ range (pl_n 1 (bz_M y)), bz_Z y k * ls_YB z (pl_p (bz_M y) d k) + if y < ls_N 1 then ∑ k ∈ range (ls_len y), ls_c y k * ls_P d (ls_lo y + k) z else 0 else 0) = ∑ x ∈ range (pl_n 1 (bz_M z)), ((pu (KK 6)) (FF y)) ((img d) (bz_Z z x • ee (bz_M z) x)) + ((pu (KK 6)) (FF y)) ((img d) (if z < ls_N 1 then hh z else 0))
  congr 1
  --> ⊢ ∑ k ∈ range (pl_n 1 (bz_M z)), bz_Z z k * bz_P y (pl_p (bz_M z) d k) = ∑ x ∈ range (pl_n 1 (bz_M z)), ((pu (KK 6)) (FF y)) ((img d) (bz_Z z x • ee (bz_M z) x))
  · refine sum_congr rfl fun k hk => ?_
    --> k : ℕ;  hk : k ∈ range (pl_n 1 (bz_M z))
    --> ⊢ bz_Z z k * bz_P y (pl_p (bz_M z) d k) = ((pu (KK 6)) (FF y)) ((img d) (bz_Z z k • ee (bz_M z) k))
    obtain ⟨a, b⟩ := h.img_ee d hz (mem_range.1 hk)
    --> a : pl_p (bz_M z) d k < pl_n 1 (im_M d (bz_M z))
    --> b : (img d) (ee (bz_M z) k) = ee (im_M d (bz_M z)) (pl_p (bz_M z) d k)
    rw [← e] at a b
    --> a : pl_p (bz_M z) d k < pl_n 1 (bz_M y)
    --> b : (img d) (ee (bz_M z) k) = ee (bz_M y) (pl_p (bz_M z) d k)
    rw [map_smul, map_smul, b, h.bzP_eq h0 hy a, pu_comm]; /-> ⊢ bz_Z z k * ((pu (KK 6)) (FF y)) (ee (bz_M y) (pl_p (bz_M z) d k)) = bz_Z z k • ((pu (KK 6)) (FF y)) (ee (bz_M y) (pl_p (bz_M z) d k)) -/ rfl
  --> ⊢ (if z < ls_N 1 then … else 0) = …
  by_cases lz : z < ls_N 1
  swap; /-> lz : ¬z < ls_N 1 -/ simp [lz]
  --> lz : z < ls_N 1
  rw [if_pos lz, if_pos lz, FF, map_add, LinearMap.add_apply, FA, map_sum, LinearMap.sum_apply]
  --> ⊢ (… + …) = ∑ d_1 ∈ range (pl_n 1 (bz_M y)), ((pu (KK 6)) (bz_Z y d_1 • ee (bz_M y) d_1)) ((img d) (hh z)) + ((pu (KK 6)) (if y < ls_N 1 then hh y else 0)) ((img d) (hh z))
  congr 1
  --> ⊢ ∑ k ∈ range (pl_n 1 (bz_M y)), bz_Z y k * ls_YB z (pl_p (bz_M y) d k) = ∑ d_1 ∈ range (pl_n 1 (bz_M y)), ((pu (KK 6)) (bz_Z y d_1 • ee (bz_M y) d_1)) ((img d) (hh z))
  · refine sum_congr rfl fun k hk => ?_
    --> k : ℕ;  hk : k ∈ range (pl_n 1 (bz_M y))
    --> ⊢ bz_Z y k * ls_YB z (pl_p (bz_M y) d k) = ((pu (KK 6)) (bz_Z y k • ee (bz_M y) k)) ((img d) (hh z))
    obtain ⟨a, b⟩ := h.img_ee d hy (mem_range.1 hk)
    --> a : pl_p (bz_M y) d k < pl_n 1 (im_M d (bz_M y))
    --> b : (img d) (ee (bz_M y) k) = ee (im_M d (bz_M y)) (pl_p (bz_M y) d k)
    rw [← e'] at a b
    --> a : pl_p (bz_M y) d k < pl_n 1 (bz_M z)
    --> b : (img d) (ee (bz_M y) k) = ee (bz_M z) (pl_p (bz_M y) d k)
    rw [map_smul, LinearMap.smul_apply, pu_img_comm, b, h.YB_eq lz hz a]; /-> ⊢ bz_Z y k * ((pu (KK 6)) (ee (bz_M z) (pl_p (bz_M y) d k))) (hh z) = bz_Z y k • ((pu (KK 6)) (ee (bz_M z) (pl_p (bz_M y) d k))) (hh z) -/ rfl
  --> ⊢ (if y < ls_N 1 then … else 0) = …
  split_ifs with ly
  --> ly : y < ls_N 1
  --> ⊢ ∑ k ∈ range (ls_len y), ls_c y k * ls_P d (ls_lo y + k) z = ((pu (KK 6)) (hh y)) ((img d) (hh z))
  · rw [hh.eq_1 y, map_sum, LinearMap.sum_apply]
    --> ⊢ … = ∑ d_1 ∈ range (ls_len y), ((pu (KK 6)) (ls_c y d_1 • pr (gen (ls_lo y + d_1)))) ((img d) (hh z))
    refine sum_congr rfl fun k hk => ?_
    --> k : ℕ;  hk : k ∈ range (ls_len y)
    --> ⊢ ls_c y k * ls_P d (ls_lo y + k) z = ((pu (KK 6)) (ls_c y k • pr (gen (ls_lo y + k)))) ((img d) (hh z))
    rw [h.P_eq (h.gen_lt ly hk) lz (((h.baz.2.2.1 y ly).2 k (mem_range.1 hk)).trans e), map_smul]; /-> ⊢ ls_c y k * ((pu (KK 6)) (pr (gen (ls_lo y + k)))) ((img d) (hh z)) = (ls_c y k • (pu (KK 6)) (pr (gen (ls_lo y + k)))) ((img d) (hh z)) -/ rfl
  --> ly : ¬y < ls_N 1  ⊢ 0 = ((pu (KK 6)) 0) ((img d) (hh z))
  · simp

theorem gr_eq {p q r s : ℕ} (hp : p < so_A) (hq : q < so_A) (hr : r < so_A) (hs : s < so_A) :
    pu (KK 6) (GGp (p, q)) (GGp (r, s)) = if so_lab r % 64 + so_lab s % 64 = so_lab p % 64 + so_lab q % 64 then bz_gr p q r s else 0 := by
  have ty {p q} (hp : p < so_A) (hq : q < so_A) : GGp (p, q) ∈ TyP (so_lab p % 64 + so_lab q % 64) := sum_mem fun c hc => by
    --> hp✝ : p✝ < so_A;  hq✝ : q✝ < so_A;  c : ℕ;  hc : c ∈ range (bz_n (p, q).1 (p, q).2)
    --> ⊢ (img (bz_d (p, q).1 (p, q).2 c)) (FF (bz_b (p, q).1 (p, q).2 c)) ∈ TyP (so_lab p % 64 + so_lab q % 64)
    obtain ⟨-, a, b, -⟩ := h.baz.2.2.2.2.1 p hp q hq c (mem_range.1 hc)
    --> a : bz_M (bz_b p q c) < 41;  b : im_M (bz_d p q c) (bz_M (bz_b p q c)) = so_lab p % 64 + so_lab q % 64
    exact b ▸ ty_img (by omega) _ (h.ty_FF a)
  split_ifs with z
  --> z : so_lab r % 64 + so_lab s % 64 = so_lab p % 64 + so_lab q % 64
  --> ⊢ ((pu (KK 6)) (GGp (p, q))) (GGp (r, s)) = bz_gr p q r s
  · rw [GGp, map_sum, LinearMap.sum_apply]
    --> ⊢ ∑ d ∈ range (bz_n (p, q).1 (p, q).2), ((pu (KK 6)) ((img (bz_d (p, q).1 (p, q).2 d)) (FF (bz_b (p, q).1 (p, q).2 d)))) (GGp (r, s)) = bz_gr p q r s
    refine sum_congr rfl fun c hc => ?_
    --> c : ℕ;  hc : c ∈ range (bz_n p q)
    --> ⊢ ((pu (KK 6)) ((img (bz_d (p, q).1 (p, q).2 c)) (FF (bz_b (p, q).1 (p, q).2 c)))) (GGp (r, s)) = ∑ e ∈ range (bz_n r s), bz_Q (bz_b p q c) (bz_b r s e) (im_x (bz_d p q c) (bz_d r s e))
    rw [GGp, map_sum]
    --> ⊢ ∑ x ∈ range (bz_n (r, s).1 (r, s).2), … ((img (bz_d (r, s).1 (r, s).2 x)) (FF (bz_b (r, s).1 (r, s).2 x))) = …
    refine sum_congr rfl fun e he => ?_
    --> e : ℕ;  he : e ∈ range (bz_n r s)
    --> ⊢ … ((img (bz_d (r, s).1 (r, s).2 e)) (FF (bz_b (r, s).1 (r, s).2 e))) = …
    obtain ⟨a, b, -⟩ := h.baz.2.2.2.2.1 p hp q hq c (mem_range.1 hc)
    --> a : 32 ≤ bz_M (bz_b p q c);  b : bz_M (bz_b p q c) < 41
    rw [pu_img, h.bzQ_eq a b (h.baz.2.2.2.2.1 r hr s hs e (mem_range.1 he)).2.1]
  --> z : ¬so_lab r % 64 + so_lab s % 64 = so_lab p % 64 + so_lab q % 64
  --> ⊢ ((pu (KK 6)) (GGp (p, q))) (GGp (r, s)) = 0
  · exact ty_zero _ (Ne.symm z) (ty hp hq) (ty hr hs)

theorem h_eq {y a i b j : ℕ} (hy : y < ls_N 1) (hi : i < pn 0 (am a)) (hj : j < pn 0 (am b)) : ls_h y a i b j = co a i b j (hh y) := by
  simp only [hh, map_sum, map_smul, co, lin_pr, gen, ov_orb_prim, smul_eq_mul, ls_h]
  --> ⊢ (if y < ls_N 1 ∧ a + b = bz_M y ∧ b ≤ a ∧ 16 ≤ a then ls_V y (a - 16) i j else 0) = ∑ x ∈ range (ls_len y), ls_c y x * ((if a = ls_g (ls_lo y + x) 0 then or_O (am a) i (ls_g (ls_lo y + x) 1) else 0) * if b = ls_g (ls_lo y + x) 2 then or_O (am b) j (ls_g (ls_lo y + x) 3) else 0)
  have c (k) (hk : k ∈ range (ls_len y)) := And.intro ((h.baz.2.2.1 y hy).2 k (mem_range.1 hk)) (h.baz.2.2.2.1 _ (h.gen_lt hy hk))
  split_ifs with z
  swap
  --> z : ¬(y < ls_N 1 ∧ a + b = bz_M y ∧ b ≤ a ∧ 16 ≤ a)
  --> ⊢ 0 = ∑ x ∈ range (ls_len y), ls_c y x * ((if a = ls_g (ls_lo y + x) 0 then or_O (am a) i (ls_g (ls_lo y + x) 1) else 0) * if b = ls_g (ls_lo y + x) 2 then or_O (am b) j (ls_g (ls_lo y + x) 3) else 0)
  · refine (sum_eq_zero fun k hk => ?_).symm
    --> k : ℕ;  hk : k ∈ range (ls_len y)
    --> ⊢ ls_c y k * ((if a = ls_g (ls_lo y + k) 0 then or_O (am a) i (ls_g (ls_lo y + k) 1) else 0) * if b = ls_g (ls_lo y + k) 2 then or_O (am b) j (ls_g (ls_lo y + k) 3) else 0) = 0
    have := c k hk
    split_ifs <;> first | omega | simp
  --> z : y < ls_N 1 ∧ a + b = bz_M y ∧ b ≤ a ∧ 16 ≤ a  ⊢ ls_V y (a - 16) i j = …
  obtain ⟨-, e, l, l16⟩ := z
  --> e : a + b = bz_M y;  l : b ≤ a;  l16 : 16 ≤ a
  have C (p q) : ls_C y a p b q = ∑ k ∈ range (ls_len y), if q = ls_g (ls_lo y + k) 3 then if p = ls_g (ls_lo y + k) 1 then
      if a = ls_g (ls_lo y + k) 0 ∧ b = ls_g (ls_lo y + k) 2 then ls_c y k else 0 else 0 else 0 := by
    have key (k) (hk : k ∈ range (ls_len y)) (h3 : q = ls_g (ls_lo y + k) 3) (h1 : p = ls_g (ls_lo y + k) 1) (h0 : a = ls_g (ls_lo y + k) 0 ∧ b = ls_g (ls_lo y + k) 2) :
        ls_at (a + b - 32) (a - 16) p q = ls_lo y + k := by
      rw [h3, h1, h0.1, h0.2]; /-> ⊢ ls_at (ls_g (ls_lo y + k) 0 + ls_g (ls_lo y + k) 2 - 32) (ls_g (ls_lo y + k) 0 - 16) (ls_g (ls_lo y + k) 1) (ls_g (ls_lo y + k) 3) = ls_lo y + k -/ exact (c k hk).2.2.2.2.2.2.2
    simp only [ls_C]
    --> ⊢ (if ls_lo y ≤ ls_at (a + b - 32) (a - 16) p q ∧ ls_at (a + b - 32) (a - 16) p q < ls_lo y + ls_len y ∧ ls_g (ls_at (a + b - 32) (a - 16) p q) 0 = a ∧ ls_g (ls_at (a + b - 32) (a - 16) p q) 1 = p ∧ ls_g (ls_at (a + b - 32) (a - 16) p q) 2 = b ∧ ls_g (ls_at (a + b - 32) (a - 16) p q) 3 = q then ls_c y (ls_at (a + b - 32) (a - 16) p q - ls_lo y) else 0) = …
    generalize ls_at _ _ _ _ = u at *
    --> u : ℕ
    --> key : ∀ k ∈ range (ls_len y), q = ls_g (ls_lo y + k) 3 → p = ls_g (ls_lo y + k) 1 → … → u = ls_lo y + k
    --> ⊢ (if ls_lo y ≤ u ∧ u < ls_lo y + ls_len y ∧ ls_g u 0 = a ∧ ls_g u 1 = p ∧ ls_g u 2 = b ∧ ls_g u 3 = q then ls_c y (u - ls_lo y) else 0) = …
    split_ifs with w
    --> w : ls_lo y ≤ u ∧ u < ls_lo y + ls_len y ∧ ls_g u 0 = a ∧ ls_g u 1 = p ∧ ls_g u 2 = b ∧ ls_g u 3 = q
    --> ⊢ ls_c y (u - ls_lo y) = …
    · rw [sum_eq_single_of_mem (u - ls_lo y) (mem_range.2 (by omega)) fun k hk nk => ?_]
      --> ⊢ ls_c y (u - ls_lo y) = if q = ls_g (ls_lo y + (u - ls_lo y)) 3 then if p = ls_g (ls_lo y + (u - ls_lo y)) 1 then if a = ls_g (ls_lo y + (u - ls_lo y)) 0 ∧ b = ls_g (ls_lo y + (u - ls_lo y)) 2 then ls_c y (u - ls_lo y) else 0 else 0 else 0
      · simp only [Nat.add_sub_cancel' w.1, w, and_self, if_true]
      --> k : ℕ;  hk : k ∈ range (ls_len y);  nk : k ≠ u - ls_lo y
      --> ⊢ (if q = ls_g (ls_lo y + k) 3 then … else 0) = 0
      · split_ifs with x1 x2 x3 <;> first | rfl | (have := key k hk x1 x2 x3; omega)
    --> w : ¬(ls_lo y ≤ u ∧ u < ls_lo y + ls_len y ∧ ls_g u 0 = a ∧ ls_g u 1 = p ∧ ls_g u 2 = b ∧ ls_g u 3 = q)
    --> ⊢ 0 = ∑ k ∈ range (ls_len y), if q = ls_g (ls_lo y + k) 3 then if p = ls_g (ls_lo y + k) 1 then if a = ls_g (ls_lo y + k) 0 ∧ b = ls_g (ls_lo y + k) 2 then ls_c y k else 0 else 0 else 0
    · refine (sum_eq_zero fun k hk => ?_).symm
      --> k : ℕ;  hk : k ∈ range (ls_len y)  ⊢ (if q = ls_g (ls_lo y + k) 3 then … else 0) = 0
      split_ifs with x1 x2 x3 <;> first | rfl | (have := key k hk x1 x2 x3; subst this; have := mem_range.1 hk; omega)
  have eb : bz_M y - a = b := by omega
  rw [ls_V_eq, ls_V0, Nat.sub_add_cancel l16, eb, if_pos ⟨l, hi, hj⟩, sum_congr rfl fun q hq => by rw [ls_H_eq, ls_H0, Nat.sub_add_cancel l16, eb, if_pos ⟨l, hi, mem_range.1 hq⟩]]
  --> ⊢ ∑ q ∈ range (pn 0 (am b)), or_O (am b) j q * ∑ p ∈ range (pn 0 (am a)), or_O (am a) i p * ls_C y a p b q = …
  simp only [C, mul_sum]
  --> ⊢ ∑ x ∈ range (pn 0 (am b)), ∑ x_1 ∈ range (pn 0 (am a)), ∑ i_1 ∈ range (ls_len y), or_O (am b) j x * (or_O (am a) i x_1 * if x = ls_g (ls_lo y + i_1) 3 then if x_1 = ls_g (ls_lo y + i_1) 1 then if a = ls_g (ls_lo y + i_1) 0 ∧ b = ls_g (ls_lo y + i_1) 2 then ls_c y i_1 else 0 else 0 else 0) = …
  rw [sum_comm_cycle]
  --> ⊢ ∑ z ∈ range (ls_len y), ∑ x ∈ range (pn 0 (am b)), ∑ y_1 ∈ range (pn 0 (am a)), or_O (am b) j x * (or_O (am a) i y_1 * if x = ls_g (ls_lo y + z) 3 then if y_1 = ls_g (ls_lo y + z) 1 then if a = ls_g (ls_lo y + z) 0 ∧ b = ls_g (ls_lo y + z) 2 then ls_c y z else 0 else 0 else 0) = …
  refine sum_congr rfl fun k hk => ?_
  --> k : ℕ;  hk : k ∈ range (ls_len y)  ⊢ (long)
  obtain ⟨-, -, -, -, -, p1, p3, -⟩ := c k hk
  --> p1 : ls_g (ls_lo y + k) 1 < pn 0 (am (ls_g (ls_lo y + k) 0))
  --> p3 : ls_g (ls_lo y + k) 3 < pn 0 (am (ls_g (ls_lo y + k) 2))  ⊢ (long)
  by_cases x : a = ls_g (ls_lo y + k) 0 ∧ b = ls_g (ls_lo y + k) 2
  --> x : a = ls_g (ls_lo y + k) 0 ∧ b = ls_g (ls_lo y + k) 2  ⊢ (long)
  · rw [← x.1] at p1; rw [← x.2] at p3
    --> p1 : ls_g (ls_lo y + k) 1 < pn 0 (am a);  p3 : ls_g (ls_lo y + k) 3 < pn 0 (am b)  ⊢ (long)
    simp [← x.1, ← x.2, p1, p3]; /-> ⊢ or_O (am b) j (ls_g (ls_lo y + k) 3) * (or_O (am a) i (ls_g (ls_lo y + k) 1) * ls_c y k) = ls_c y k * (or_O (am a) i (ls_g (ls_lo y + k) 1) * or_O (am b) j (ls_g (ls_lo y + k) 3)) -/ ring
  --> x : ¬(a = ls_g (ls_lo y + k) 0 ∧ b = ls_g (ls_lo y + k) 2)  ⊢ (long)
  · simp only [x, if_false, ite_self, mul_zero, sum_const_zero]
    --> ⊢ 0 = ls_c y k * ((if a = ls_g (ls_lo y + k) 0 then or_O (am a) i (ls_g (ls_lo y + k) 1) else 0) * if b = ls_g (ls_lo y + k) 2 then or_O (am b) j (ls_g (ls_lo y + k) 3) else 0)
    split_ifs <;> first | omega | simp

variable {ψ : Config 16 → ℝ} (g : Good ψ)

theorem a2_prim {s t a p b q : ℕ} (hs : s < 2) (ht : t < 2) (ha : 9 ≤ a ∧ a ≤ 23) (hb : 9 ≤ b ∧ b ≤ 23) (hp : p < pn 0 (am a)) (hq : q < pn 0 (am b)) :
    a2 ψ s t (pr (prim 0 a p, prim 0 b q)) = ∑ x ∈ range so_n ×ˢ range so_n, (if so_lab x.1 / 64 = s ∧ so_lab x.2 / 64 = t then
      co (so_lab x.1 % 64) (so_pos x.1) (so_lab x.2 % 64) (so_pos x.2) (pr (prim 0 a p, prim 0 b q)) else 0) • (h.car g).dv x := by
  have one {s a p : ℕ} (hs : s < 2) (ha : 9 ≤ a ∧ a ≤ 23) (hp : p < pn 0 (am a)) : an s (pr (prim 0 a p)) =
      ∑ x ∈ range so_n, (if so_lab x / 64 = s then ov (orb 0 (so_lab x % 64) (so_pos x)) (pr (prim 0 a p)) else 0) • (h.car g).a x := by
    have e1 : (64 * s + a) % 64 = a := by omega
    have e2 : (64 * s + a) / 64 = s := by omega
    simp only [ov_orb_prim]
    --> ⊢ (an s) (pr (prim 0 a p)) = ∑ x ∈ range so_n, (if so_lab x / 64 = s then if so_lab x % 64 = a then or_O (am (so_lab x % 64)) (so_pos x) p else 0 else 0) • (⋯.car g).a x
    rw [h.sum_lab (64 * s + a) _ fun x _ z => by split_ifs <;> first | omega | simp, prim_expand h.bas (by unfold am; omega) hp, map_sum]
    --> ⊢ ∑ x ∈ range (pn 0 (am a)), (an s) (or_O (am a) x p • orb 0 a x) = ∑ k ∈ range (so_cnt (64 * s + a)), (if so_lab (so_mem (64 * s + a) k) / 64 = s then if so_lab (so_mem (64 * s + a) k) % 64 = a then or_O (am (so_lab (so_mem (64 * s + a) k) % 64)) (so_pos (so_mem (64 * s + a) k)) p else 0 else 0) • (⋯.car g).a (so_mem (64 * s + a) k)
    refine sum_congr (by rw [so_cnt, e1, if_pos (by unfold am; omega)]) fun k hk => ?_
    --> k : ℕ;  hk : k ∈ range (so_cnt (64 * s + a))  ⊢ (an s) (or_O (am a) k p • orb 0 a k) = …
    obtain ⟨x, y, z⟩ := h.mem_ok (mem_range.1 hk)
    --> x : so_mem (64 * s + a) k < so_n;  y : so_lab (so_mem (64 * s + a) k) = 64 * s + a
    --> z : so_pos (so_mem (64 * s + a) k) = k
    simp only [h.car_a g x, phi0, y, z, e1, e2, if_true, map_smul]
  rw [a2, lin_pr, one hs ha hp, LinearMap.sum_apply, map_sum, sum_product]
  refine sum_congr rfl fun x _ => ?_
  --> x : ℕ;  x✝ : x ∈ range so_n
  --> ⊢ ((an t) (pr (prim 0 a p, prim 0 b q).2)) (((if so_lab x / 64 = s then (ov (orb 0 (so_lab x % 64) (so_pos x))) (pr (prim 0 a p)) else 0) • (⋯.car g).a x) (vec ψ)) = ∑ y ∈ range so_n, (if so_lab (x, y).1 / 64 = s ∧ so_lab (x, y).2 / 64 = t then (co (so_lab (x, y).1 % 64) (so_pos (x, y).1) (so_lab (x, y).2 % 64) (so_pos (x, y).2)) (pr (prim 0 a p, prim 0 b q)) else 0) • (⋯.car g).dv (x, y)
  rw [one ht hb hq, LinearMap.sum_apply]
  --> ⊢ ∑ d ∈ range so_n, ((if so_lab d / 64 = t then (ov (orb 0 (so_lab d % 64) (so_pos d))) (pr (prim 0 b q)) else 0) • (⋯.car g).a d) … = …
  refine sum_congr rfl fun y _ => ?_
  --> y : ℕ;  x✝ : y ∈ range so_n
  --> ⊢ ((if so_lab y / 64 = t then (ov (orb 0 (so_lab y % 64) (so_pos y))) (pr (prim 0 b q)) else 0) • (⋯.car g).a y) … = …
  simp only [LinearMap.smul_apply, map_smul, smul_smul, CAR.dv, co, lin_pr, ite_zero_mul_ite_zero, LabOk.car_Ψ]

theorem a2_hh {s t y : ℕ} (hs : s < 2) (ht : t < 2) (d : ℕ) : a2 ψ s t (img d (if y < ls_N 1 then hh y else 0)) =
    ∑ x ∈ range so_n ×ˢ range so_n, (if so_lab x.1 / 64 = s ∧ so_lab x.2 / 64 = t then ls_h y (im_l d (so_lab x.1 % 64) (so_lab x.2 % 64))
      (im_i d (so_pos x.1) (so_pos x.2)) (im_l d (so_lab x.2 % 64) (so_lab x.1 % 64)) (im_i d (so_pos x.2) (so_pos x.1)) else 0) • (h.car g).dv x := by
  by_cases hy : y < ls_N 1
  swap; /-> hy : ¬y < ls_N 1 -/ simp [hy, ls_h]
  --> hy : y < ls_N 1
  have ok {a b i j : ℕ} (ha : 9 ≤ a ∧ a ≤ 23) (hb : 9 ≤ b ∧ b ≤ 23) (hi : i < pn 0 (am a)) (hj : j < pn 0 (am b)) :
      (9 ≤ im_l d a b ∧ im_l d a b ≤ 23) ∧ im_i d i j < pn 0 (am (im_l d a b)) := by
    unfold im_i im_l; /-> ⊢ ((9 ≤ if 2 ≤ d then 32 - if d % 2 = 1 then b else a else if d % 2 = 1 then b else a) ∧ (if 2 ≤ d then 32 - if d % 2 = 1 then b else a else if d % 2 = 1 then b else a) ≤ 23) ∧ (if d % 2 = 1 then j else i) < pn 0 (am (if 2 ≤ d then 32 - if d % 2 = 1 then b else a else if d % 2 = 1 then b else a)) -/ split_ifs <;> (try rw [am_neg (by omega)]) <;> omega
  rw [if_pos hy, hh, map_sum, map_sum]
  --> ⊢ ∑ x ∈ range (ls_len y), (a2 ψ s t) ((img d) (ls_c y x • pr (gen (ls_lo y + x)))) = …
  trans ∑ k ∈ range (ls_len y), ∑ x ∈ range so_n ×ˢ range so_n, (if so_lab x.1 / 64 = s ∧ so_lab x.2 / 64 = t then ls_c y k * co (im_l d (so_lab x.1 % 64) (so_lab x.2 % 64))
      (im_i d (so_pos x.1) (so_pos x.2)) (im_l d (so_lab x.2 % 64) (so_lab x.1 % 64)) (im_i d (so_pos x.2) (so_pos x.1)) (pr (gen (ls_lo y + k))) else 0) • (h.car g).dv x
  --> ⊢ … = ∑ k ∈ range (ls_len y), ∑ x ∈ range so_n ×ˢ range so_n, (if … then ls_c y k * (co … (im_i d (so_pos x.1) (so_pos x.2)) … (im_i d (so_pos x.2) (so_pos x.1))) (pr (gen (ls_lo y + k))) else 0) • (⋯.car g).dv x
  · refine sum_congr rfl fun k hk => ?_
    --> k : ℕ;  hk : k ∈ range (ls_len y)  ⊢ (a2 ψ s t) ((img d) (ls_c y k • pr (gen (ls_lo y + k)))) = …
    obtain ⟨c0, c1, c2, c3, c4, c5, -⟩ := h.baz.2.2.2.1 _ (h.gen_lt hy hk)
    --> c0 : 9 ≤ ls_g (ls_lo y + k) 2;  c1 : ls_g (ls_lo y + k) 2 ≤ ls_g (ls_lo y + k) 0
    --> c2 : 16 ≤ ls_g (ls_lo y + k) 0;  c3 : ls_g (ls_lo y + k) 0 ≤ 23
    --> c4 : ls_g (ls_lo y + k) 1 < pn 0 (am (ls_g (ls_lo y + k) 0))
    --> c5 : ls_g (ls_lo y + k) 3 < pn 0 (am (ls_g (ls_lo y + k) 2))
    have o1 := ok (by omega) (by omega) c4 c5
    --> o1 : (9 ≤ im_l d (ls_g (ls_lo y + k) 0) (ls_g (ls_lo y + k) 2) ∧ im_l d (ls_g (ls_lo y + k) 0) (ls_g (ls_lo y + k) 2) ≤ 23) ∧ im_i d (ls_g (ls_lo y + k) 1) (ls_g (ls_lo y + k) 3) < pn 0 (am (im_l d (ls_g (ls_lo y + k) 0) (ls_g (ls_lo y + k) 2)))
    have o2 := ok (by omega) (by omega) c5 c4
    --> o2 : (9 ≤ im_l d (ls_g (ls_lo y + k) 2) (ls_g (ls_lo y + k) 0) ∧ im_l d (ls_g (ls_lo y + k) 2) (ls_g (ls_lo y + k) 0) ≤ 23) ∧ im_i d (ls_g (ls_lo y + k) 3) (ls_g (ls_lo y + k) 1) < pn 0 (am (im_l d (ls_g (ls_lo y + k) 2) (ls_g (ls_lo y + k) 0)))
    rw [map_smul, map_smul, img_pr, gen, pimg_prim d (by omega) (by omega), h.a2_prim g hs ht o1.1 o2.1 o1.2 o2.2, smul_sum]
    refine sum_congr rfl fun x hx => ?_
    --> x : ℕ × ℕ;  hx : x ∈ range so_n ×ˢ range so_n  ⊢ (long)
    obtain ⟨-, a1, a2, -⟩ := cnt_lt (h.pos_lt (mem_range.1 (mem_product.1 hx).1))
    --> a1 : 9 ≤ so_lab x.1 % 64;  a2 : so_lab x.1 % 64 ≤ 23  ⊢ (long)
    obtain ⟨-, b1, b2, -⟩ := cnt_lt (h.pos_lt (mem_range.1 (mem_product.1 hx).2))
    --> b1 : 9 ≤ so_lab x.2 % 64;  b2 : so_lab x.2 % 64 ≤ 23  ⊢ (long)
    rw [smul_smul, mul_ite, mul_zero]
    congr 3
    simp only [co, lin_pr, ov_orb_prim, im_l, im_i]
    have n {a b : ℕ} (i p) (ha : a ≤ 23) (hb : b ≤ 23) : (if 32 - a = b then or_O (am (32 - a)) i p else 0) = if a = 32 - b then or_O (am a) i p else 0 := by
      rw [am_neg (by omega)]; /-> ⊢ (if 32 - a = b then or_O (am a) i p else 0) = if a = 32 - b then or_O (am a) i p else 0 -/ exact if_congr (by omega) rfl rfl
    by_cases u : d % 2 = 1 <;> by_cases v : 2 ≤ d <;>
      simp only [u, v, if_true, if_false, n _ _ a2 c3, n _ _ b2 (c1.trans c3), n _ _ b2 c3, n _ _ a2 (c1.trans c3)] <;> ring
  · rw [sum_comm]
    --> ⊢ ∑ y_1 ∈ range so_n ×ˢ range so_n, ∑ x ∈ range (ls_len y), (if so_lab y_1.1 / 64 = s ∧ so_lab y_1.2 / 64 = t then ls_c y x * (co (im_l d (so_lab y_1.1 % 64) (so_lab y_1.2 % 64)) (im_i d (so_pos y_1.1) (so_pos y_1.2)) (im_l d (so_lab y_1.2 % 64) (so_lab y_1.1 % 64)) (im_i d (so_pos y_1.2) (so_pos y_1.1))) (pr (gen (ls_lo y + x))) else 0) • (⋯.car g).dv y_1 = …
    refine sum_congr rfl fun x hx => ?_
    --> x : ℕ × ℕ;  hx : x ∈ range so_n ×ˢ range so_n  ⊢ (long)
    obtain ⟨-, a1, a2, a3⟩ := cnt_lt (h.pos_lt (mem_range.1 (mem_product.1 hx).1))
    --> a1 : 9 ≤ so_lab x.1 % 64;  a2 : so_lab x.1 % 64 ≤ 23;  a3 : so_pos x.1 < pn 0 (am (so_lab x.1 % 64))
    --> ⊢ (long)
    obtain ⟨-, b1, b2, b3⟩ := cnt_lt (h.pos_lt (mem_range.1 (mem_product.1 hx).2))
    --> b1 : 9 ≤ so_lab x.2 % 64;  b2 : so_lab x.2 % 64 ≤ 23;  b3 : so_pos x.2 < pn 0 (am (so_lab x.2 % 64))
    --> ⊢ (long)
    rw [← sum_smul, h.h_eq hy (ok ⟨a1, a2⟩ ⟨b1, b2⟩ a3 b3).2 (ok ⟨b1, b2⟩ ⟨a1, a2⟩ b3 a3).2]
    simp only [hh, map_sum, map_smul, smul_eq_mul, sum_ite_irrel, sum_const_zero]

theorem a2_FA {s t y : ℕ} (hs : s < 2) (ht : t < 2) (hM : bz_M y < 41) (d : ℕ) : a2 ψ s t (img d (FA y)) =
    ∑ x ∈ range so_A ×ˢ range so_A, (if so_lab x.1 / 64 = s ∧ so_lab x.2 / 64 = t ∧ so_lab x.1 % 64 + so_lab x.2 % 64 = im_M d (bz_M y) then
      bz_Z y (pl_im d (so_lab x.1 % 64) (so_pos x.1) (so_lab x.2 % 64) (so_pos x.2)) else 0) • (h.car g).dv x := by
  simp only [ite_smul, zero_smul, ← sum_filter, FA, map_sum, map_smul]
  --> ⊢ ∑ x ∈ range (pl_n 1 (bz_M y)), bz_Z y x • (a2 ψ s t) ((img d) (ee (bz_M y) x)) = ∑ a ∈ range so_A ×ˢ range so_A with so_lab a.1 / 64 = s ∧ so_lab a.2 / 64 = t ∧ so_lab a.1 % 64 + so_lab a.2 % 64 = im_M d (bz_M y), bz_Z y (pl_im d (so_lab a.1 % 64) (so_pos a.1) (so_lab a.2 % 64) (so_pos a.2)) • (⋯.car g).dv a
  generalize bz_M y = M at *
  --> M : ℕ;  hM : M < 41
  --> ⊢ ∑ x ∈ range (pl_n 1 M), bz_Z y x • (a2 ψ s t) ((img d) (ee M x)) = ∑ a ∈ range so_A ×ˢ range so_A with so_lab a.1 / 64 = s ∧ so_lab a.2 / 64 = t ∧ so_lab a.1 % 64 + so_lab a.2 % 64 = im_M d M, …
  have mm : im_M d (im_M d M) = M := by unfold im_M; /-> ⊢ (if 2 ≤ d then 64 - if 2 ≤ d then 64 - M else M else if 2 ≤ d then 64 - M else M) = M -/ split_ifs <;> omega
  let j (k : ℕ) := (so_mem (64 * s + im_l d (pl_d 1 M k 0) (pl_d 1 M k 2)) (im_i d (pl_d 1 M k 1) (pl_d 1 M k 3)),
    so_mem (64 * t + im_l d (pl_d 1 M k 2) (pl_d 1 M k 0)) (im_i d (pl_d 1 M k 3) (pl_d 1 M k 1)))
  have one {s a i : ℕ} (hs : s < 2) (hi : i < ac_n 0 1 (am a)) : so_mem (64 * s + a) i < so_A ∧ so_lab (so_mem (64 * s + a) i) / 64 = s ∧
      so_lab (so_mem (64 * s + a) i) % 64 = a ∧ so_pos (so_mem (64 * s + a) i) = i := by
    have := ac_lab hi
    --> this : 12 ≤ a ∧ a < 21
    have := h.mem_okA (l := 64 * s + a) (k := i) (by rwa [so_cnA, if_pos (by omega), show (64 * s + a) % 64 = a by omega])
    --> this : so_mem (64 * s + a) i < so_A ∧ so_lab (so_mem (64 * s + a) i) = 64 * s + a ∧ so_pos (so_mem (64 * s + a) i) = i
    omega
  refine sum_nbij' j (fun x => pl_im d (so_lab x.1 % 64) (so_pos x.1) (so_lab x.2 % 64) (so_pos x.2)) ?_ ?_ ?_ ?_ ?_
  on_goal 2 => intro x hx; revert x
  --> ⊢ ∀ a ∈ range (pl_n 1 M), j a ∈ {a ∈ range so_A ×ˢ range so_A | …}
  all_goals first
    | (intro k hk
       obtain ⟨e, hi, hj, b⟩ := h.baz.2.1 M hM k (mem_range.1 hk)
       have a1 : pl_d 1 M k 0 ≤ 32 := by have := ac_lab hi; omega
       have a2 : pl_d 1 M k 2 ≤ 32 := by have := ac_lab hj; omega
       have o1 := one hs (im_ok d hi hj)
       have o2 := one ht (im_ok d hj hi)
       simp only [j, mem_filter, mem_product, mem_range, o1, o2, im_sum d a1 a2, e, and_self, pl_im, im_ll d a1 a2, im_ll d a2 a1, im_ii, b,
         h.car_dv g (o1.1.trans_le h.leA) (o2.1.trans_le h.leA), phi0, ee, img_tens d a1 a2])
    | (intro x hx
       simp only [mem_filter, mem_product, mem_range] at hx
       obtain ⟨⟨x1, x2⟩, s1, s2, e⟩ := hx
       obtain ⟨-, -, a1, hi⟩ := cnA_lt (h.pos_ltA x1)
       obtain ⟨-, -, a2, hj⟩ := cnA_lt (h.pos_ltA x2)
       have a1 : so_lab x.1 % 64 ≤ 32 := by omega
       have a2 : so_lab x.2 % 64 ≤ 32 := by omega
       have f := h.fwd (by norm_num) (im_ok d hi hj) (im_ok d hj hi)
       rw [im_sum d a1 a2, e, mm] at f
       simp only [j, mem_range, pl_im, f, im_ll d a1 a2, im_ll d a2 a1, im_ii, ← s1, ← s2, Nat.div_add_mod, h.mem_pos (x1.trans_le h.leA), h.mem_pos (x2.trans_le h.leA)])

theorem a2_G {p q : ℕ} (hp : p < so_A) (hq : q < so_A) : a2 ψ (so_lab p / 64) (so_lab q / 64) (GGp (p, q)) =
    ∑ x ∈ range so_A ×ˢ range so_A, (if so_lab x.1 / 64 = so_lab p / 64 ∧ so_lab x.2 / 64 = so_lab q / 64 ∧ so_lab x.1 % 64 + so_lab x.2 % 64 = so_lab p % 64 + so_lab q % 64
      then bz_co p q x.1 x.2 else 0) • (h.car g).dv x + ∑ x ∈ range so_n ×ˢ range so_n, bz_g p q x.1 x.2 • (h.car g).dv x := by
  have s1 : so_lab p / 64 < 2 := by have := (cnA_lt (h.pos_ltA hp)).1; /-> this : so_lab p < 128 -/ omega
  have s2 : so_lab q / 64 < 2 := by have := (cnA_lt (h.pos_ltA hq)).1; /-> this : so_lab q < 128 -/ omega
  rw [GGp, map_sum, sum_congr rfl fun c hc => by
    --> c : ℕ;  hc : c ∈ range (bz_n (p, q).1 (p, q).2)
    --> ⊢ … ((img (bz_d (p, q).1 (p, q).2 c)) (FF (bz_b (p, q).1 (p, q).2 c))) = ?m.216 c
    rw [FF, map_add, map_add, h.a2_hh g s1 s2, h.a2_FA g s1 s2 (h.baz.2.2.2.2.1 p hp q hq c (mem_range.1 hc)).2.1, (h.baz.2.2.2.2.1 p hp q hq c (mem_range.1 hc)).2.2.1]]
  rw [sum_add_distrib]
  congr 1 <;> (rw [sum_comm]; simp only [← sum_smul, sum_ite_irrel, sum_const_zero, bz_co, bz_g])

theorem g_zero {t u a b : ℕ} (ht : t < so_A) (hu : u < so_A) (z : ¬(t < 18 ∧ u < 18)) : bz_g t u a b = 0 := by
  rw [bz_g, sum_eq_zero fun c hc => ?_, ite_self]
  --> c : ℕ;  hc : c ∈ range (bz_n t u)
  --> ⊢ ls_h (bz_b t u c) (im_l (bz_d t u c) (so_lab a % 64) (so_lab b % 64)) (im_i (bz_d t u c) (so_pos a) (so_pos b)) (im_l (bz_d t u c) (so_lab b % 64) (so_lab a % 64)) (im_i (bz_d t u c) (so_pos b) (so_pos a)) = 0
  exact if_neg (by have := (h.baz.2.2.2.2.1 t ht u hu c (mem_range.1 hc)).2.2.2; /-> this : ls_N 1 ≤ bz_b t u c ∨ t < 18 ∧ u < 18  ⊢ ¬(bz_b t u c < ls_N 1 ∧ im_l (bz_d t u c) (so_lab a % 64) (so_lab b % 64) + im_l (bz_d t u c) (so_lab b % 64) (so_lab a % 64) = bz_M (bz_b t u c) ∧ im_l (bz_d t u c) (so_lab b % 64) (so_lab a % 64) ≤ im_l (bz_d t u c) (so_lab a % 64) (so_lab b % 64) ∧ 16 ≤ im_l (bz_d t u c) (so_lab a % 64) (so_lab b % 64)) -/ omega)

theorem g_lab {t u a b : ℕ} (ht : t < so_A) (hu : u < so_A) (ha : a < so_n) (hb : b < so_n) (z : so_lab a + so_lab b ≠ so_lab t + so_lab u) : bz_g t u a b = 0 := by
  unfold bz_g; split_ifs with s
  swap; /-> s : ¬(so_lab a / 64 = so_lab t / 64 ∧ so_lab b / 64 = so_lab u / 64)  ⊢ 0 = 0 -/ rfl
  --> s : so_lab a / 64 = so_lab t / 64 ∧ so_lab b / 64 = so_lab u / 64
  --> ⊢ ∑ c ∈ range (bz_n t u), ls_h (bz_b t u c) (im_l (bz_d t u c) (so_lab a % 64) (so_lab b % 64)) (im_i (bz_d t u c) (so_pos a) (so_pos b)) (im_l (bz_d t u c) (so_lab b % 64) (so_lab a % 64)) (im_i (bz_d t u c) (so_pos b) (so_pos a)) = 0
  refine sum_eq_zero fun c hc => if_neg fun w => z ?_
  --> c : ℕ;  hc : c ∈ range (bz_n t u)
  --> w : bz_b t u c < ls_N 1 ∧ im_l (bz_d t u c) (so_lab a % 64) (so_lab b % 64) + im_l (bz_d t u c) (so_lab b % 64) (so_lab a % 64) = bz_M (bz_b t u c) ∧ im_l (bz_d t u c) (so_lab b % 64) (so_lab a % 64) ≤ im_l (bz_d t u c) (so_lab a % 64) (so_lab b % 64) ∧ 16 ≤ im_l (bz_d t u c) (so_lab a % 64) (so_lab b % 64)
  --> ⊢ so_lab a + so_lab b = so_lab t + so_lab u
  obtain ⟨-, m, e, -⟩ := h.baz.2.2.2.2.1 t ht u hu c (mem_range.1 hc)
  --> m : bz_M (bz_b t u c) < 41;  e : im_M (bz_d t u c) (bz_M (bz_b t u c)) = so_lab t % 64 + so_lab u % 64
  obtain ⟨-, -, a2, -⟩ := cnt_lt (h.pos_lt ha)
  --> a2 : so_lab a % 64 ≤ 23
  obtain ⟨-, -, b2, -⟩ := cnt_lt (h.pos_lt hb)
  --> b2 : so_lab b % 64 ≤ 23
  have w := w.2.1
  --> w : im_l (bz_d t u c) (so_lab a % 64) (so_lab b % 64) + im_l (bz_d t u c) (so_lab b % 64) (so_lab a % 64) = bz_M (bz_b t u c)
  rw [im_sum _ (by omega) (by omega)] at w
  --> w : im_M (bz_d t u c) (so_lab a % 64 + so_lab b % 64) = bz_M (bz_b t u c)
  unfold im_M at w e; /-> e : (if 2 ≤ bz_d t u c then 64 - bz_M (bz_b t u c) else bz_M (bz_b t u c)) = so_lab t % 64 + so_lab u % 64;  w : (if 2 ≤ bz_d t u c then 64 - (so_lab a % 64 + so_lab b % 64) else so_lab a % 64 + so_lab b % 64) = bz_M (bz_b t u c) -/ split_ifs at w e <;> omega

theorem two_ge0 {k0 : ℝ} (h0 : 0 < k0) (hK : ∀ r, 0 ≤ r → k0 ≤ (KK 6).f r) :
    (h.car g).L2 so_A (asym bz_W0) + 2 * ∑ t ∈ range 18, ∑ u ∈ range 18, ∑ a ∈ range so_n, ∑ b ∈ range so_n, bz_g t u a b * (h.car g).Γ a b t u ≤
      ∑ s ∈ range 2, ∑ t ∈ range 2, Two ψ (KK 6) s t := by
  let sp (x : ℕ × ℕ) := (so_lab x.1 / 64, so_lab x.2 / 64)
  let I (s : ℕ × ℕ) := (range so_A ×ˢ range so_A).filter fun x => sp x = s
  have e1 : ∑ t ∈ range 18, ∑ u ∈ range 18, ∑ a ∈ range so_n, ∑ b ∈ range so_n, bz_g t u a b * (h.car g).Γ a b t u =
      ∑ x ∈ range so_A ×ˢ range so_A, ∑ a ∈ range so_n, ∑ b ∈ range so_n, bz_g x.1 x.2 a b * (h.car g).Γ a b x.1 x.2 := by
    rw [← sum_product']
    --> ⊢ ∑ x ∈ range 18 ×ˢ range 18, … = ∑ x ∈ range so_A ×ˢ range so_A, ∑ a ∈ range so_n, ∑ b ∈ range so_n, bz_g x.1 x.2 a b * (⋯.car g).Γ a b x.1 x.2
    refine sum_subset (product_subset_product (range_mono h.le18) (range_mono h.le18)) fun x hx nx => ?_
    --> x : ℕ × ℕ;  hx : x ∈ range so_A ×ˢ range so_A;  nx : x ∉ range 18 ×ˢ range 18
    --> ⊢ ∑ a ∈ range so_n, ∑ b ∈ range so_n, bz_g x.1 x.2 a b * (⋯.car g).Γ a b x.1 x.2 = 0
    simp only [mem_product, mem_range] at hx nx
    --> hx : x.1 < so_A ∧ x.2 < so_A;  nx : ¬(x.1 < 18 ∧ x.2 < 18)
    simp only [h.g_zero hx.1 hx.2 nx, zero_mul, sum_const_zero]
  rw [e1, CAR.L2_asym, ← sum_product', mul_sum, ← sum_add_distrib, ← sum_product' (range 2),
    ← sum_fiberwise_of_maps_to (g := sp) (t := range 2 ×ˢ range 2) fun x hx => by
      --> x : ℕ × ℕ;  hx : x ∈ range so_A ×ˢ range so_A  ⊢ sp x ∈ range 2 ×ˢ range 2
      simp only [mem_product, mem_range, sp] at hx ⊢
      --> hx : x.1 < so_A ∧ x.2 < so_A  ⊢ so_lab x.1 / 64 < 2 ∧ so_lab x.2 / 64 < 2
      have := (cnA_lt (h.pos_ltA hx.1)).1; have := (cnA_lt (h.pos_ltA hx.2)).1; /-> this✝ : so_lab x.1 < 128;  this : so_lab x.2 < 128 -/ omega]
  --> ⊢ ∑ j ∈ range 2 ×ˢ range 2, ∑ i ∈ range so_A ×ˢ range so_A with sp i = j, (∑ r ∈ range so_A, ∑ s ∈ range so_A, bz_W0 i.1 i.2 r s * (⋯.car g).Γ i.1 i.2 r s + 2 * ∑ a ∈ range so_n, ∑ b ∈ range so_n, bz_g i.1 i.2 a b * (⋯.car g).Γ a b i.1 i.2) ≤ ∑ x ∈ range 2 ×ˢ range 2, Two ψ (KK 6) x.1 x.2
  refine sum_le_sum fun s _ => le_of_eq_of_le ?_ (g.two_le h0 hK s.1 s.2 (I s) GGp fun x => tens (phi0 x.1) (phi0 x.2))
  --> s : ℕ × ℕ;  x✝ : s ∈ range 2 ×ˢ range 2
  --> ⊢ ∑ i ∈ range so_A ×ˢ range so_A with sp i = s, … = 2 * ∑ x ∈ I s, ⟪(a2 ψ s.1 s.2) (GGp x), (a2 ψ s.1 s.2) ((tens (phi0 x.1)) (phi0 x.2))⟫ - ∑ x ∈ I s, ∑ y ∈ I s, ((pu (KK 6)) (GGp x)) (GGp y) * ⟪(a2 ψ s.1 s.2) ((tens (phi0 x.1)) (phi0 x.2)), (a2 ψ s.1 s.2) ((tens (phi0 y.1)) (phi0 y.2))⟫
  rw [mul_sum, ← sum_sub_distrib]
  --> ⊢ … = ∑ x ∈ I s, (2 * … - …)
  have dv (x) (hx : x ∈ I s) : a2 ψ s.1 s.2 (tens (phi0 x.1) (phi0 x.2)) = (h.car g).dv x := by
    simp only [I, mem_filter, mem_product, mem_range] at hx
    --> hx : (x.1 < so_A ∧ x.2 < so_A) ∧ sp x = s
    rw [← hx.2]; /-> ⊢ (a2 ψ (sp x).1 (sp x).2) ((tens (phi0 x.1)) (phi0 x.2)) = (⋯.car g).dv x -/ exact (h.car_dv g (hx.1.1.trans_le h.leA) (hx.1.2.trans_le h.leA)).symm
  refine sum_congr rfl fun x hx => ?_
  --> x : ℕ × ℕ;  hx : x ∈ I s
  --> ⊢ ∑ r ∈ range so_A, ∑ s ∈ range so_A, bz_W0 x.1 x.2 r s * (⋯.car g).Γ x.1 x.2 r s + 2 * ∑ a ∈ range so_n, ∑ b ∈ range so_n, bz_g x.1 x.2 a b * (⋯.car g).Γ a b x.1 x.2 = … - …
  rw [dv x hx, sum_congr (s₁ := I s) rfl fun y hy => by rw [dv y hy]]
  --> ⊢ … = 2 * ⟪(a2 ψ s.1 s.2) (GGp x), (⋯.car g).dv x⟫ - ∑ y ∈ I s, ((pu (KK 6)) (GGp x)) (GGp y) * ⟪(⋯.car g).dv x, (⋯.car g).dv y⟫
  simp only [I, mem_filter, mem_product, mem_range] at hx
  --> hx : (x.1 < so_A ∧ x.2 < so_A) ∧ sp x = s
  obtain ⟨⟨hp, hq⟩, rfl⟩ := hx
  --> hp : x.1 < so_A;  hq : x.2 < so_A;  x✝ : sp x ∈ range 2 ×ˢ range 2
  --> dv : ∀ x_1 ∈ I (sp x), (a2 ψ (sp x).1 (sp x).2) ((tens (phi0 x_1.1)) (phi0 x_1.2)) = (⋯.car g).dv x_1
  --> ⊢ … = 2 * ⟪(a2 ψ (sp x).1 (sp x).2) (GGp x), (⋯.car g).dv x⟫ - ∑ y ∈ I (sp x), …
  obtain ⟨p, q⟩ := x
  --> p q : ℕ;  hp : (p, q).1 < so_A;  hq : (p, q).2 < so_A;  x✝ : sp (p, q) ∈ range 2 ×ˢ range 2
  --> dv : ∀ x ∈ I (sp (p, q)), (a2 ψ (sp (p, q)).1 (sp (p, q)).2) ((tens (phi0 x.1)) (phi0 x.2)) = (⋯.car g).dv x
  --> ⊢ ∑ r ∈ range so_A, ∑ s ∈ range so_A, bz_W0 (p, q).1 (p, q).2 r s * (⋯.car g).Γ (p, q).1 (p, q).2 r s + 2 * ∑ a ∈ range so_n, ∑ b ∈ range so_n, bz_g (p, q).1 (p, q).2 a b * (⋯.car g).Γ a b (p, q).1 (p, q).2 = 2 * ⟪(a2 ψ (sp (p, q)).1 (sp (p, q)).2) (GGp (p, q)), (⋯.car g).dv (p, q)⟫ - ∑ y ∈ I (sp (p, q)), ((pu (KK 6)) (GGp (p, q))) (GGp y) * ⟪(⋯.car g).dv (p, q), (⋯.car g).dv y⟫
  simp only [sp, I, sum_filter, Prod.mk.injEq] at hp hq ⊢
  --> hp : p < so_A;  hq : q < so_A  ⊢ (long)
  rw [h.a2_G g hp hq, inner_add_left, mul_add, add_sub_right_comm]
  congr 1
  · rw [sum_inner, mul_sum, ← sum_sub_distrib, sum_product]
    refine sum_congr rfl fun r hr => sum_congr rfl fun s hs => ?_
    --> r : ℕ;  hr : r ∈ range so_A;  s : ℕ;  hs : s ∈ range so_A  ⊢ (long)
    rw [real_inner_smul_left, h.gr_eq hp hq (mem_range.1 hr) (mem_range.1 hs), real_inner_comm _ ((h.car g).dv (r, s)), bz_W0]
    simp only [CAR.Γ, CAR.dv, ← and_assoc]
    by_cases a : so_lab r / 64 = so_lab p / 64 ∧ so_lab s / 64 = so_lab q / 64
    --> a : so_lab r / 64 = so_lab p / 64 ∧ so_lab s / 64 = so_lab q / 64  ⊢ (long)
    · simp only [a, and_self, true_and, if_true]; split_ifs <;> ring
    --> a : ¬(so_lab r / 64 = so_lab p / 64 ∧ so_lab s / 64 = so_lab q / 64)  ⊢ (long)
    · simp only [a, false_and, if_false]; /-> ⊢ 0 * ⟪((⋯.car g).a q) (((⋯.car g).a p) (⋯.car g).Ψ), ((⋯.car g).a s) (((⋯.car g).a r) (⋯.car g).Ψ)⟫ = 2 * (0 * ⟪((⋯.car g).a q) (((⋯.car g).a p) (⋯.car g).Ψ), ((⋯.car g).a s) (((⋯.car g).a r) (⋯.car g).Ψ)⟫) - 0 -/ ring
  --> ⊢ 2 * ∑ x ∈ range so_n, ∑ x_1 ∈ range so_n, bz_g p q x x_1 * (⋯.car g).Γ x x_1 p q = 2 * ⟪∑ x ∈ range so_n ×ˢ range so_n, bz_g p q x.1 x.2 • (⋯.car g).dv x, (⋯.car g).dv (p, q)⟫
  · simp only [sum_inner, real_inner_smul_left, sum_product, CAR.Γ, CAR.dv]

theorem Q1_near {y z d : ℕ} (l : y ≤ z) (h1 : y < ls_N 2) (h0 : 32 ≤ bz_M y) (hy : bz_M y < 41) (h2 : 32 ≤ bz_M z) (hz : bz_M z < 41) :
    |bz_Q1 y z d - bz_Q y z d| ≤ 0.00000000000000006 * (bz_l y * bz_l z) := by
  have ly := bz_l_ge y
  --> ly : 1 ≤ bz_l y
  have lz := bz_l_ge z
  --> lz : 1 ≤ bz_l z
  simp only [bz_Q1, bz_Q, l, if_true]
  by_cases e : bz_M y = im_M d (bz_M z)
  swap; rw [if_neg e, if_neg e, sub_self, abs_zero]; /-> e : ¬bz_M y = im_M d (bz_M z)  ⊢ 0 ≤ 6e-17 * (bz_l y * bz_l z) -/ positivity
  --> e : bz_M y = im_M d (bz_M z)  ⊢ (long)
  have e' : bz_M y = bz_M z := by unfold im_M at e; /-> e : bz_M y = if 2 ≤ d then 64 - bz_M z else bz_M z -/ split_ifs at e <;> omega
  rw [if_pos e, if_pos e, add_sub_add_right_eq_sub, bz_Ps, e']
  --> ⊢ |bz_s z * (fx_v (∑ k ∈ range (pl_n 1 (bz_M z)), bz_q z k * bz_Ph y (pl_p (bz_M z) d k)) (∑ k ∈ range (pl_n 1 (bz_M z)), bz_q z k * bz_Pl y (pl_p (bz_M z) d k)) (bz_qs z) - 524288 * ∑ k ∈ range (pl_n 1 (bz_M z)), fx_v (bz_Ph y (pl_p (bz_M z) d k)) (bz_Pl y (pl_p (bz_M z) d k)) 1) - ∑ k ∈ range (pl_n 1 (bz_M z)), bz_Z z k * bz_P y (pl_p (bz_M z) d k)| ≤ 6e-17 * (bz_l y * bz_l z)
  refine (fx_dot z _ _ _ (e := 0.00000000000000006 * bz_l y) fun k hk => ?_).trans (by nlinarith)
  --> k : ℕ;  hk : k < pl_n 1 (bz_M z)  ⊢ |… - bz_P y (pl_p (bz_M z) d k)| ≤ 6e-17 * bz_l y
  have a := (h.img_ee d hz hk).1
  --> a : pl_p (bz_M z) d k < pl_n 1 (im_M d (bz_M z))
  rw [← e] at a
  --> a : pl_p (bz_M z) d k < pl_n 1 (bz_M y)
  generalize pl_p (bz_M z) d k = x at a
  --> x : ℕ;  a : x < pl_n 1 (bz_M y)  ⊢ |fx_v (bz_Ph y x) (bz_Pl y x) 1 - bz_P y x| ≤ 6e-17 * bz_l y
  have b := h.baz.2.2.2.2.2.2.1 y h1 x a
  --> b : |fx_v (bz_Ph y x) (bz_Pl y x) 1 - bz_P1 y x| ≤ 6e-17
  have c := h.baz.2.2.2.2.2.1 (bz_M y - 32) (by omega)
  --> c : ∀ x < pl_n 1 (bz_M y - 32 + 32), ∀ k < pl_n 1 (bz_M y - 32 + 32), |fx_v (bz_Uh (bz_M y - 32) x k) (bz_Ul (bz_M y - 32) x k) 1 - bz_U (bz_M y - 32) x k| ≤ 6e-17
  rw [Nat.sub_add_cancel h0] at c
  --> c : ∀ x < pl_n 1 (bz_M y), ∀ k < pl_n 1 (bz_M y), …
  have f : |bz_P1 y x - bz_P y x| ≤ (bz_l y - 1) * 0.00000000000000006 := by
    simp only [bz_P1, bz_P, a, if_true, add_sub_add_right_eq_sub, bz_Us, Nat.sub_add_cancel h0]
    --> ⊢ |bz_s y * (fx_v (∑ k ∈ range (pl_n 1 (bz_M y)), bz_q y k * bz_Uh (bz_M y - 32) x k) (∑ k ∈ range (pl_n 1 (bz_M y)), bz_q y k * bz_Ul (bz_M y - 32) x k) (bz_qs y) - 524288 * ∑ x_1 ∈ range (pl_n 1 (bz_M y)), fx_v (bz_Uh (bz_M y - 32) x x_1) (bz_Ul (bz_M y - 32) x x_1) 1) - ∑ k ∈ range (pl_n 1 (bz_M y)), bz_Z y k * bz_U (bz_M y - 32) x k| ≤ (bz_l y - 1) * 6e-17
    exact fx_dot y _ _ _ (c x a)
  exact (abs_sub_le _ (bz_P1 y x) _).trans (by linarith)

theorem gr1_near {p q r s : ℕ} (hp : p < so_A) (hq : q < so_A) (hr : r < so_A) (hs : s < so_A) :
    |bz_gr1 p q r s - bz_gr p q r s| ≤ 0.00000000000000006 * (bz_L p q * bz_L r s) := by
  rw [bz_L, bz_L, sum_mul_sum]
  --> ⊢ |bz_gr1 p q r s - bz_gr p q r s| ≤ 6e-17 * ∑ i ∈ range (bz_n p q), ∑ j ∈ range (bz_n r s), bz_l (bz_b p q i) * bz_l (bz_b r s j)
  simp only [bz_gr1, bz_gr, ← sum_sub_distrib, mul_sum]
  --> ⊢ |∑ x ∈ range (bz_n p q), ∑ x_1 ∈ range (bz_n r s), (bz_Q1 (min (bz_b p q x) (bz_b r s x_1)) (max (bz_b p q x) (bz_b r s x_1)) (im_x (bz_d p q x) (bz_d r s x_1)) - bz_Q (bz_b p q x) (bz_b r s x_1) (im_x (bz_d p q x) (bz_d r s x_1)))| ≤ ∑ x ∈ range (bz_n p q), ∑ i ∈ range (bz_n r s), 6e-17 * (bz_l (bz_b p q x) * bz_l (bz_b r s i))
  refine (abs_sum_le_sum_abs _ _).trans (sum_le_sum fun c hc => (abs_sum_le_sum_abs _ _).trans (sum_le_sum fun e he => ?_))
  --> c : ℕ;  hc : c ∈ range (bz_n p q);  e : ℕ;  he : e ∈ range (bz_n r s)
  --> ⊢ |bz_Q1 (min (bz_b p q c) (bz_b r s e)) (max (bz_b p q c) (bz_b r s e)) (im_x (bz_d p q c) (bz_d r s e)) - bz_Q (bz_b p q c) (bz_b r s e) (im_x (bz_d p q c) (bz_d r s e))| ≤ 6e-17 * (bz_l (bz_b p q c) * bz_l (bz_b r s e))
  obtain ⟨a1, a2, -⟩ := h.baz.2.2.2.2.1 p hp q hq c (mem_range.1 hc)
  --> a1 : 32 ≤ bz_M (bz_b p q c);  a2 : bz_M (bz_b p q c) < 41
  obtain ⟨b1, b2, -⟩ := h.baz.2.2.2.2.1 r hr s hs e (mem_range.1 he)
  --> b1 : 32 ≤ bz_M (bz_b r s e);  b2 : bz_M (bz_b r s e) < 41
  rcases le_total (bz_b p q c) (bz_b r s e) with l | l
  --> l : bz_b p q c ≤ bz_b r s e
  · rw [min_eq_left l, max_eq_right l]
    --> ⊢ |bz_Q1 (bz_b p q c) (bz_b r s e) (im_x (bz_d p q c) (bz_d r s e)) - …| ≤ …
    exact h.Q1_near l (h.baz.2.2.2.2.2.2.2.1 p hp q hq c (mem_range.1 hc)) a1 a2 b1 b2
  --> l : bz_b r s e ≤ bz_b p q c
  · rw [min_eq_right l, max_eq_left l, h.bzQ_eq a1 a2 b2, pu_img_comm, pu_comm, ← h.bzQ_eq b1 b2 a2, mul_comm (bz_l _)]
    --> ⊢ |bz_Q1 (bz_b r s e) (bz_b p q c) (im_x (bz_d p q c) (bz_d r s e)) - bz_Q (bz_b r s e) (bz_b p q c) (im_x (bz_d p q c) (bz_d r s e))| ≤ 6e-17 * (bz_l (bz_b r s e) * bz_l (bz_b p q c))
    exact h.Q1_near l (h.baz.2.2.2.2.2.2.2.1 r hr s hs e (mem_range.1 he)) b1 b2 a1 a2

theorem two_ge {k0 : ℝ} (h0 : 0 < k0) (hK : ∀ r, 0 ≤ r → k0 ≤ (KK 6).f r) :
    (h.car g).L2 so_A (asym bz_W) + 2 * ∑ t ∈ range 18, ∑ u ∈ range 18, ∑ a ∈ range so_n, ∑ b ∈ range so_n, bz_g t u a b * (h.car g).Γ a b t u ≤
      ∑ s ∈ range 2, ∑ t ∈ range 2, Two ψ (KK 6) s t := by
  refine le_trans (add_le_add ?_ le_rfl) (h.two_ge0 g h0 hK)
  --> ⊢ (⋯.car g).L2 so_A (asym bz_W) ≤ (⋯.car g).L2 so_A (asym bz_W0)
  generalize h.car g = m
  --> m : CAR (Cx Fock)  ⊢ m.L2 so_A (asym bz_W) ≤ m.L2 so_A (asym bz_W0)
  let F (x : ℕ × ℕ) := 0.00000000000000006 * bz_L x.1 x.2 ^ 2 * ⟪m.dv x, m.dv x⟫
  have k (W) : m.L2 so_A (asym W) = ∑ x ∈ range so_A ×ˢ range so_A, ∑ y ∈ range so_A ×ˢ range so_A, W x.1 x.2 y.1 y.2 * ⟪m.dv x, m.dv y⟫ := by
    simp only [CAR.L2_asym, sum_product]; /-> ⊢ ∑ p ∈ range so_A, ∑ q ∈ range so_A, ∑ r ∈ range so_A, ∑ s ∈ range so_A, W p q r s * m.Γ p q r s = ∑ x ∈ range so_A, ∑ x_1 ∈ range so_A, ∑ x_2 ∈ range so_A, ∑ x_3 ∈ range so_A, W x x_1 x_2 x_3 * ⟪m.dv (x, x_1), m.dv (x_2, x_3)⟫ -/ rfl
  have z : ∑ x ∈ range so_A ×ˢ range so_A, ∑ y ∈ range so_A ×ˢ range so_A, ((if x = y then (so_A * so_A : ℕ) * F x else 0) - (F x + F y) / 2) = 0 := by
    simp only [sum_sub_distrib, ← sum_div, sum_add_distrib, sum_const, nsmul_eq_mul, ← mul_sum, sum_ite_eq, sum_ite_mem, inter_self, card_product, card_range]; /-> ⊢ ↑(so_A * so_A) * ∑ x ∈ range so_A ×ˢ range so_A, F x - (↑(so_A * so_A) * ∑ x ∈ range so_A ×ˢ range so_A, F x + ↑(so_A * so_A) * ∑ x ∈ range so_A ×ˢ range so_A, F x) / 2 = 0 -/ ring
  rw [k, k, ← sub_nonneg, ← z, ← sum_sub_distrib]
  --> ⊢ ∑ x ∈ range so_A ×ˢ range so_A, ∑ y ∈ range so_A ×ˢ range so_A, ((if x = y then ↑(so_A * so_A) * F x else 0) - (F x + F y) / 2) ≤ ∑ x ∈ range so_A ×ˢ range so_A, (∑ y ∈ range so_A ×ˢ range so_A, bz_W0 x.1 x.2 y.1 y.2 * ⟪m.dv x, m.dv y⟫ - ∑ y ∈ range so_A ×ˢ range so_A, bz_W x.1 x.2 y.1 y.2 * ⟪m.dv x, m.dv y⟫)
  refine sum_le_sum fun x hx => ?_
  --> x : ℕ × ℕ;  hx : x ∈ range so_A ×ˢ range so_A
  --> ⊢ ∑ y ∈ range so_A ×ˢ range so_A, ((if x = y then ↑(so_A * so_A) * F x else 0) - (F x + F y) / 2) ≤ ∑ y ∈ range so_A ×ˢ range so_A, bz_W0 x.1 x.2 y.1 y.2 * ⟪m.dv x, m.dv y⟫ - ∑ y ∈ range so_A ×ˢ range so_A, bz_W x.1 x.2 y.1 y.2 * ⟪m.dv x, m.dv y⟫
  rw [← sum_sub_distrib]
  --> ⊢ … ≤ ∑ x_1 ∈ range so_A ×ˢ range so_A, (bz_W0 x.1 x.2 x_1.1 x_1.2 * ⟪m.dv x, m.dv x_1⟫ - bz_W x.1 x.2 x_1.1 x_1.2 * ⟪m.dv x, m.dv x_1⟫)
  refine sum_le_sum fun y hy => ?_
  --> y : ℕ × ℕ;  hy : y ∈ range so_A ×ˢ range so_A
  --> ⊢ … - (F x + F y) / 2 ≤ bz_W0 x.1 x.2 y.1 y.2 * ⟪m.dv x, m.dv y⟫ - bz_W x.1 x.2 y.1 y.2 * ⟪m.dv x, m.dv y⟫
  simp only [mem_product, mem_range] at hx hy
  --> hx : x.1 < so_A ∧ x.2 < so_A;  hy : y.1 < so_A ∧ y.2 < so_A
  have a := abs_le.1 (h.gr1_near hx.1 hx.2 hy.1 hy.2)
  --> a : -(6e-17 * (bz_L x.1 x.2 * bz_L y.1 y.2)) ≤ bz_gr1 x.1 x.2 y.1 y.2 - bz_gr x.1 x.2 y.1 y.2 ∧ bz_gr1 x.1 x.2 y.1 y.2 - bz_gr x.1 x.2 y.1 y.2 ≤ 6e-17 * (bz_L x.1 x.2 * bz_L y.1 y.2)
  have n (x) : 0 ≤ F x := mul_nonneg (by positivity) real_inner_self_nonneg
  have b : -((F x + F y) / 2) ≤ (bz_gr1 x.1 x.2 y.1 y.2 - bz_gr x.1 x.2 y.1 y.2) * ⟪m.dv x, m.dv y⟫ := by
    have u (c : ℝ) := real_inner_self_nonneg (x := bz_L x.1 x.2 • m.dv x + c • m.dv y)
    --> u : ∀ (c : ℝ), 0 ≤ ⟪bz_L x.1 x.2 • m.dv x + c • m.dv y, bz_L x.1 x.2 • m.dv x + c • m.dv y⟫
    simp only [real_inner_add_add_self, real_inner_smul_left, real_inner_smul_right] at u
    --> u : ∀ (c : ℝ), 0 ≤ bz_L x.1 x.2 * (bz_L x.1 x.2 * ⟪m.dv x, m.dv x⟫) + 2 * (c * (bz_L x.1 x.2 * ⟪m.dv x, m.dv y⟫)) + c * (c * ⟪m.dv y, m.dv y⟫)
    simp only [F]
    --> ⊢ -((6e-17 * bz_L x.1 x.2 ^ 2 * ⟪m.dv x, m.dv x⟫ + 6e-17 * bz_L y.1 y.2 ^ 2 * ⟪m.dv y, m.dv y⟫) / 2) ≤ …
    rcases le_total 0 ⟪m.dv x, m.dv y⟫ with w | w
    --> w : 0 ≤ ⟪m.dv x, m.dv y⟫
    · linarith [u (-bz_L y.1 y.2), mul_le_mul_of_nonneg_right a.1 w]
    --> w : ⟪m.dv x, m.dv y⟫ ≤ 0
    · linarith [u (bz_L y.1 y.2), mul_le_mul_of_nonpos_right a.2 w]
  simp only [bz_W, bz_W0, ← Prod.ext_iff]
  by_cases e : x = y
  --> e : x = y  ⊢ (long)
  · subst e; simp only [and_self, if_true, F] at b ⊢; push_cast; linarith
  --> e : ¬x = y  ⊢ (long)
  · simp only [e, if_false]; split_ifs <;> linarith [n x, n y]

end BazOk
end AX
end
end

-- Module Fold
def Fold.Facts : Prop :=
  (((0 : ℝ) < (Numerics.«fo_xi»)) ∧ (∀ «a» : ℕ, «a» < (Numerics.«so_n») → ((«a» < (Numerics.«so_A»)) ∨ ((0 : ℝ) < (Numerics.«fo_E» «a»))))) ∧
  (∀ «u» : ℕ, «u» < (16 : ℕ) → ((Numerics.«so_pos» «u») < (Numerics.«fo_nx» (Numerics.«so_lab» «u»)))) ∧
  True
section
noncomputable section
namespace AX
open QM Finset Numerics
open scoped RealInnerProductSpace

theorem T_anti (t u a b : ℕ) : fo_T u t a b = -fo_T t u a b := by unfold fo_T; /-> ⊢ (if t < u then fo_T0 u t a b else if u < t then -fo_T0 t u a b else 0) = -if u < t then fo_T0 t u a b else if t < u then -fo_T0 u t a b else 0 -/ split_ifs <;> first | omega | simp
theorem H_anti (t u a b : ℕ) : fo_H t u b a = -fo_H t u a b := by unfold fo_H; /-> ⊢ (if t < 16 ∧ u < 16 ∧ 16 ≤ b ∧ 16 ≤ a then if b < a then fo_T t u b a else if a < b then -fo_T t u a b else 0 else 0) = -if t < 16 ∧ u < 16 ∧ 16 ≤ a ∧ 16 ≤ b then if a < b then fo_T t u a b else if b < a then -fo_T t u b a else 0 else 0 -/ split_ifs <;> first | omega | simp
theorem H_anti' (t u a b : ℕ) : fo_H u t a b = -fo_H t u a b := by unfold fo_H; simp only [T_anti t u]; /-> ⊢ (if u < 16 ∧ t < 16 ∧ 16 ≤ a ∧ 16 ≤ b then if a < b then -fo_T t u a b else if b < a then - -fo_T t u b a else 0 else 0) = -if t < 16 ∧ u < 16 ∧ 16 ≤ a ∧ 16 ≤ b then if a < b then fo_T t u a b else if b < a then -fo_T t u b a else 0 else 0 -/ split_ifs <;> first | omega | simp
theorem T_lab {t u a b : ℕ} (z : so_lab a + so_lab b ≠ so_lab t + so_lab u) : fo_T t u a b = 0 := by
  simp [fo_T, fo_T0, z, add_comm (so_lab u)]
theorem H_lab {t u a b : ℕ} (z : so_lab a + so_lab b ≠ so_lab t + so_lab u) : fo_H t u a b = 0 := by
  rw [fo_H, T_lab z, T_lab (by omega)]; /-> ⊢ (if t < 16 ∧ u < 16 ∧ 16 ≤ a ∧ 16 ≤ b then if a < b then 0 else if b < a then -0 else 0 else 0) = 0 -/ simp
theorem X_lab {y t u a b : ℕ} (z : so_lab a + so_lab b ≠ so_lab t + so_lab u) : fo_X y t u a b = 0 := by simp [fo_X, T_lab z, H_lab z]
theorem X0 (t u a b : ℕ) : fo_X 0 t u a b = fo_e a * fo_T t u a b := rfl
theorem X1 (t u a b : ℕ) : fo_X 1 t u a b = fo_h t * fo_H t u a b := rfl
theorem L_lab {a p : ℕ} (z : so_lab a ≠ so_lab p) : fo_L a p = 0 := by
  simp [fo_L, fo_s, z, show a ≠ p from fun e => z (e ▸ rfl)]
theorem m_lab {a t : ℕ} (z : so_lab a ≠ so_lab t) : fo_m a t = 0 := sum_eq_zero fun j _ => X_lab (by omega)
theorem G_anti (t u a b : ℕ) : fo_G t u b a = -fo_G t u a b := by unfold fo_G; /-> ⊢ (bz_g t u b a - bz_g u t b a - bz_g t u a b + bz_g u t a b) / 2 = -((bz_g t u a b - bz_g u t a b - bz_g t u b a + bz_g u t b a) / 2) -/ ring

theorem sum4_comm {α β γ δ M : Type*} [AddCommMonoid M] (A : Finset α) (B : Finset β) (C : Finset γ) (D : Finset δ) (f : α → β → γ → δ → M) :
    ∑ a ∈ A, ∑ b ∈ B, ∑ c ∈ C, ∑ d ∈ D, f a b c d = ∑ b ∈ B, ∑ c ∈ C, ∑ d ∈ D, ∑ a ∈ A, f a b c d := by
  rw [sum_comm]; exact sum_congr rfl fun _ _ => sum_comm_cycle.symm

structure FoldOk : Prop extends BazOk where
  fold : Fold.Facts

namespace FoldOk
variable (h : FoldOk)
include h

theorem G_lab {t u a b : ℕ} (ht : t < 18) (hu : u < 18) (ha : a < so_n) (hb : b < so_n) (z : so_lab a + so_lab b ≠ so_lab t + so_lab u) : fo_G t u a b = 0 := by
  have ht := ht.trans_le h.le18
  --> ht : t < so_A
  have hu := hu.trans_le h.le18
  --> hu : u < so_A
  rw [fo_G, h.g_lab ht hu ha hb z, h.g_lab hu ht ha hb (by omega), h.g_lab ht hu hb ha (by omega), h.g_lab hu ht hb ha (by omega)]; /-> ⊢ (0 - 0 - 0 + 0) / 2 = 0 -/ simp

theorem D_eq (t u p b : ℕ) : fo_D t u p b = fo_G t u p b - ∑ a ∈ range so_n, 2 * fo_L a p * fo_X 0 t u a b - (fo_h t ^ 2 + fo_h u ^ 2) * fo_H t u p b := by
  rw [h.sum_lab (so_lab p) _ fun a _ z => by simp [L_lab z]]; /-> ⊢ fo_D t u p b = fo_G t u p b - ∑ k ∈ range (so_cnt (so_lab p)), 2 * fo_L (so_mem (so_lab p) k) p * fo_X 0 t u (so_mem (so_lab p) k) b - … -/ rfl

theorem D_lab {t u a b : ℕ} (ht : t < 18) (hu : u < 18) (ha : a < so_n) (hb : b < so_n) (z : so_lab a + so_lab b ≠ so_lab t + so_lab u) : fo_D t u a b = 0 := by
  rw [h.D_eq, h.G_lab ht hu ha hb z, H_lab z, sum_eq_zero fun c _ => ?_]; /-> ⊢ 0 - 0 - (fo_h t ^ 2 + fo_h u ^ 2) * 0 = 0 -/ simp
  --> c : ℕ;  x✝ : c ∈ range so_n  ⊢ 2 * fo_L c a * fo_X 0 t u c b = 0
  by_cases e : so_lab c = so_lab a
  --> e : so_lab c = so_lab a
  · rw [X_lab (by omega), mul_zero]
  --> e : ¬so_lab c = so_lab a
  · simp [L_lab e]

theorem D_symm {t u a b : ℕ} (ht : t < 18) (hu : u < t) (ha : a < so_n) (hb : b < so_n) (xa : so_A ≤ a) : fo_D t u a b = fo_D t u b a := by
  by_cases z : so_lab a + so_lab b = so_lab t + so_lab u
  swap; /-> z : ¬so_lab a + so_lab b = so_lab t + so_lab u -/ rw [h.D_lab ht (by omega) ha hb z, h.D_lab ht (by omega) hb ha (by omega)]
  --> z : so_lab a + so_lab b = so_lab t + so_lab u
  have z' : so_lab b + so_lab a = so_lab t + so_lab u := by omega
  have Ep {a} (ha : a < so_n) (xa : so_A ≤ a) : 0 < fo_E a := (h.fold.1.2 a ha).resolve_left (by omega)
  have e2 : 0 ≤ fo_e2 t u := by unfold fo_e2; /-> ⊢ 0 ≤ if t < 16 ∧ u < 16 then fo_h t ^ 2 + fo_h u ^ 2 else 0 -/ positivity
  have T (a b) : fo_T t u a b = fo_T0 t u a b := if_pos hu
  have D {p} (hp : p < so_n) (b) : fo_D t u p b = fo_G t u p b - 2 * (fo_E p * fo_T0 t u p b) - 2 * ∑ c ∈ range so_n, fo_s c p * fo_E c * fo_T0 t u c b -
      (if 16 ≤ p ∧ 16 ≤ b then fo_e2 t u else 0) * (if p < b then fo_T0 t u p b else if b < p then -fo_T0 t u b p else 0) := by
    have this (c) : 2 * fo_L c p * fo_X 0 t u c b = (if c = p then 2 * (fo_E c * fo_T0 t u c b) else 0) + 2 * (fo_s c p * fo_E c * fo_T0 t u c b) := by
      rw [fo_L, X0, T, fo_E]; /-> ⊢ 2 * (fo_e c * ((if c = p then 1 else 0) + fo_s c p)) * (fo_e c * fo_T0 t u c b) = (if c = p then 2 * (fo_e c ^ 2 * fo_T0 t u c b) else 0) + 2 * (fo_s c p * fo_e c ^ 2 * fo_T0 t u c b) -/ split_ifs <;> ring
    simp only [h.D_eq, this, sum_add_distrib, sum_ite_eq', mem_range, hp, if_true, ← mul_sum, sub_add_eq_sub_sub, fo_H, T, fo_e2]
    --> ⊢ (… - 2 * ∑ i ∈ range so_n, fo_s i p * fo_E i * fo_T0 t u i b - (fo_h t ^ 2 + fo_h u ^ 2) * if t < 16 ∧ u < 16 ∧ 16 ≤ p ∧ 16 ≤ b then … else 0) = fo_G t u p b - 2 * (fo_E p * fo_T0 t u p b) - 2 * ∑ i ∈ range so_n, fo_s i p * fo_E i * fo_T0 t u i b - (if 16 ≤ p ∧ 16 ≤ b then if t < 16 ∧ u < 16 then fo_h t ^ 2 + fo_h u ^ 2 else 0 else 0) * if p < b then fo_T0 t u p b else if b < p then -fo_T0 t u b p else 0
    congr 1
    --> ⊢ ((fo_h t ^ 2 + fo_h u ^ 2) * …) = …
    generalize (if p < b then fo_T0 t u p b else if b < p then -fo_T0 t u b p else 0) = w
    --> w : ℝ  ⊢ ((fo_h t ^ 2 + fo_h u ^ 2) * if t < 16 ∧ u < 16 ∧ 16 ≤ p ∧ 16 ≤ b then w else 0) = … * w
    split_ifs <;> first | omega | simp
  have sz {p} (x : so_A ≤ p) (c) : fo_s c p = 0 := if_neg (by omega)
  have l18 := h.le18
  --> l18 : 18 ≤ so_A
  have tl {a b} (z : so_lab a + so_lab b = so_lab t + so_lab u) : fo_l t u a = so_lab b := by unfold fo_l; /-> ⊢ so_lab t + so_lab u - so_lab a = so_lab b -/ omega
  rw [D ha, D hb, G_anti t u a b]
  have pa := Ep ha xa
  --> pa : 0 < fo_E a  ⊢ (long)
  by_cases xb : so_A ≤ b
  --> xb : so_A ≤ b  ⊢ (long)
  · have K {a b} (hb : b < so_n) (xa : so_A ≤ a) (xb : so_A ≤ b) (z : so_lab a + so_lab b = so_lab t + so_lab u) :
        fo_T0 t u a b = fo_G t u a b / (fo_E a + fo_E b + fo_e2 t u) := by
      simp only [fo_T0, z, xa, xb, if_true, fo_K, fo_K2, tri_ok 9 hu.le, fo_K1, tl z, hu, h.pos_lt hb, and_self, h.mem_pos hb]
    have pb := Ep hb xb
    --> pb : 0 < fo_E b  ⊢ (long)
    simp only [sz xa, sz xb, zero_mul, sum_const_zero, K hb xa xb z, K ha xb xa z', G_anti t u a b, show 16 ≤ a by omega, show 16 ≤ b by omega, and_self, if_true]
    rcases lt_trichotomy a b with l | l | l
    --> l : a < b  ⊢ (long)
    · simp only [l, l.not_gt, if_true, if_false]; field_simp; /-> ⊢ (fo_G t u a b * (fo_E a + fo_E b + fo_e2 t u - 2 * fo_E a) - 2 * (fo_E a + fo_E b + fo_e2 t u) * 0 - fo_G t u a b * fo_e2 t u) * (fo_E b + fo_E a + fo_e2 t u) = (fo_E a + fo_E b + fo_e2 t u) * (fo_G t u a b * (-(fo_E b + fo_E a + fo_e2 t u) - -(2 * fo_E b)) - 2 * 0 * (fo_E b + fo_E a + fo_e2 t u)) - -(fo_G t u a b * fo_e2 t u * (fo_E b + fo_E a + fo_e2 t u)) -/ ring
    --> l : a = b  ⊢ (long)
    · subst l; rw [show fo_G t u a a = 0 by linarith [G_anti t u a a]]; simp
    --> l : b < a  ⊢ (long)
    · simp only [l, l.not_gt, if_true, if_false]; field_simp; /-> ⊢ (fo_G t u a b * (fo_E a + fo_E b + fo_e2 t u - 2 * fo_E a) - 2 * (fo_E a + fo_E b + fo_e2 t u) * 0) * (fo_E b + fo_E a + fo_e2 t u) - fo_G t u a b * fo_e2 t u * (fo_E a + fo_E b + fo_e2 t u) = (fo_E a + fo_E b + fo_e2 t u) * (fo_G t u a b * (-(fo_E b + fo_E a + fo_e2 t u) - -(2 * fo_E b)) - 2 * 0 * (fo_E b + fo_E a + fo_e2 t u) - -(fo_G t u a b * fo_e2 t u)) -/ ring
  --> xb : ¬so_A ≤ b  ⊢ (long)
  · have l : b < a := by omega
    have V : fo_V t u a b 1 = fo_G t u a b + ∑ c ∈ range so_n, fo_s c b * fo_E c * fo_T0 t u c a := by
      simp only [fo_V, fo_V2, tri_ok 9 hu.le, fo_V1, tl z, hu, xa, h.pos_ltA (not_le.1 xb), and_self, if_true, h.mem_pos hb, fo_V0, one_ne_zero, if_false]
      --> ⊢ fo_G t u a b + ∑ x ∈ range (so_cnt (so_lab b)), fo_s (so_mem (so_lab b) x) b * fo_E (so_mem (so_lab b) x) * fo_K t u (so_mem (so_lab b) x) a = …
      rw [← h.sum_lab (so_lab b) (fun c => fo_s c b * fo_E c * fo_K t u c a) fun c _ w => by simp [fo_s, w]]
      --> ⊢ fo_G t u a b + ∑ p ∈ range so_n, fo_s p b * fo_E p * fo_K t u p a = …
      congr 1
      --> ⊢ ∑ p ∈ range so_n, fo_s p b * fo_E p * fo_K t u p a = ∑ c ∈ range so_n, fo_s c b * fo_E c * fo_T0 t u c a
      refine sum_congr rfl fun c _ => ?_
      --> c : ℕ;  x✝ : c ∈ range so_n  ⊢ fo_s c b * fo_E c * fo_K t u c a = fo_s c b * fo_E c * fo_T0 t u c a
      unfold fo_s; split_ifs with w
      --> w : so_lab c = so_lab b ∧ so_A ≤ c ∧ b < so_A
      --> ⊢ fo_s0 c (so_pos b) * fo_E c * fo_K t u c a = fo_s0 c (so_pos b) * fo_E c * fo_T0 t u c a
      · rw [fo_T0, if_pos (by omega), if_pos w.2.1, if_pos xa]
      --> w : ¬(so_lab c = so_lab b ∧ so_A ≤ c ∧ b < so_A)
      --> ⊢ 0 * fo_E c * fo_K t u c a = 0 * fo_E c * fo_T0 t u c a
      · simp
    have pb : 0 ≤ fo_E b := sq_nonneg _
    have T1 : fo_T0 t u a b = fo_KV t u a b + fo_V t u a b 0 := by simp only [fo_T0, z, xa, xb, if_true, if_false]
    have T2 : fo_T0 t u b a = -fo_KV t u a b := by simp only [fo_T0, z', xa, xb, if_true, if_false]
    have K : fo_KV t u a b * (fo_E a + fo_E b + if 16 ≤ b then fo_e2 t u else 0) = fo_V t u a b 1 - fo_E a * fo_V t u a b 0 :=
      div_mul_cancel₀ _ (by split_ifs <;> positivity)
    simp only [sz xa, zero_mul, sum_const_zero, T1, T2, l, l.not_gt, show 16 ≤ a by omega, true_and, and_true, if_true, if_false]
    --> ⊢ fo_G t u a b - 2 * (fo_E a * (fo_KV t u a b + fo_V t u a b 0)) - 2 * 0 - (if 16 ≤ b then fo_e2 t u else 0) * - -fo_KV t u a b = -fo_G t u a b - 2 * (fo_E b * -fo_KV t u a b) - 2 * ∑ c ∈ range so_n, fo_s c b * fo_E c * fo_T0 t u c a - (if 16 ≤ b then fo_e2 t u else 0) * -fo_KV t u a b
    linarith

variable {H : Type} [SeminormedAddCommGroup H] [InnerProductSpace ℝ H] (m : CAR H)

theorem lin_eq : ∑ t ∈ range 18, ∑ u ∈ range 18, ∑ a ∈ range so_n, ∑ b ∈ range so_n, bz_g t u a b * m.Γ a b t u -
    ∑ a ∈ range so_n, ∑ x ∈ PP 18, ∑ p ∈ range so_n, ∑ b ∈ range so_n, 2 * fo_L a p * fo_X 0 x.1 x.2 a b * m.Γ p b x.1 x.2 -
    ∑ t ∈ range 18, ∑ u ∈ range 18, ∑ a ∈ range so_n, ∑ b ∈ range so_n, fo_h t * fo_X 1 t u a b * m.Γ a b t u =
    m.L2 so_A fun p q r s => if r < 18 then fo_D r s p q - fo_D r s q p else 0 := by
  rw [sum4_comm (range so_n), sum_sq_PP 18 _ fun p => by simp [CAR.Γ, CAR.aa_self], sum_sq_PP 18 _ fun p => by simp [CAR.Γ, CAR.aa_self],
    ← sum_sub_distrib, ← sum_sub_distrib, CAR.L2, sum_comm]
  simp only [ite_mul, zero_mul, sum_ite_irrel, sum_const_zero, PP_pad h.le18]
  refine sum_congr rfl fun x hx => ?_
  --> x : ℕ × ℕ;  hx : x ∈ PP 18  ⊢ (long)
  obtain ⟨t, u⟩ := x
  --> t u : ℕ;  hx : (t, u) ∈ PP 18  ⊢ (long)
  obtain ⟨hu, ht⟩ := mem_PP.1 hx
  --> hu : (t, u).2 < (t, u).1;  ht : (t, u).1 < 18  ⊢ (long)
  simp only at hu ht ⊢
  --> hu : u < t;  ht : t < 18  ⊢ (long)
  trans ∑ a ∈ range so_n, ∑ b ∈ range so_n, fo_D t u a b * m.Γ a b t u
  · simp only [← sum_add_distrib, ← sum_sub_distrib]
    --> ⊢ ∑ x ∈ range so_n, ∑ x_1 ∈ range so_n, (bz_g t u x x_1 * m.Γ x x_1 t u + bz_g u t x x_1 * m.Γ x x_1 u t - ∑ x_2 ∈ range so_n, 2 * fo_L x_2 x * fo_X 0 t u x_2 x_1 * m.Γ x x_1 t u - (fo_h t * fo_X 1 t u x x_1 * m.Γ x x_1 t u + fo_h u * fo_X 1 u t x x_1 * m.Γ x x_1 u t)) = ∑ a ∈ range so_n, ∑ b ∈ range so_n, fo_D t u a b * m.Γ a b t u
    rw [sum_sq_PP so_n _ fun p => by simp [CAR.Γ, CAR.aa_self], sum_sq_PP so_n _ fun p => by simp [CAR.Γ, CAR.aa_self]]
    refine sum_congr rfl fun y _ => ?_
    --> y : ℕ × ℕ;  x✝ : y ∈ PP so_n  ⊢ (long)
    simp only [← sum_mul, h.D_eq, m.Γ_swap_left y.2 y.1, m.Γ_swap_right _ _ u t, fo_G, X1, H_anti' t u]; ring
  --> ⊢ ∑ a ∈ range so_n, ∑ b ∈ range so_n, fo_D t u a b * m.Γ a b t u = ∑ x ∈ PP so_A, (fo_D t u x.1 x.2 - fo_D t u x.2 x.1) * m.Γ x.1 x.2 t u
  rw [sum_sq_PP so_n _ fun p => by simp [CAR.Γ, CAR.aa_self], ← PP_pad h.leA]
  --> ⊢ ∑ x ∈ PP so_n, (fo_D t u x.1 x.2 * m.Γ x.1 x.2 t u + fo_D t u x.2 x.1 * m.Γ x.2 x.1 t u) = ∑ x ∈ PP so_n, if x.1 < so_A then … else 0
  refine sum_congr rfl fun y hy => ?_
  --> y : ℕ × ℕ;  hy : y ∈ PP so_n
  --> ⊢ fo_D t u y.1 y.2 * m.Γ y.1 y.2 t u + fo_D t u y.2 y.1 * m.Γ y.2 y.1 t u = if y.1 < so_A then (fo_D t u y.1 y.2 - fo_D t u y.2 y.1) * m.Γ y.1 y.2 t u else 0
  obtain ⟨y2, y1⟩ := mem_PP.1 hy
  --> y2 : y.2 < y.1;  y1 : y.1 < so_n
  rw [m.Γ_swap_left y.2 y.1]
  --> ⊢ fo_D t u y.1 y.2 * m.Γ y.1 y.2 t u + fo_D t u y.2 y.1 * -m.Γ y.1 y.2 t u = …
  split_ifs with w
  --> w : y.1 < so_A
  --> ⊢ fo_D t u y.1 y.2 * m.Γ y.1 y.2 t u + fo_D t u y.2 y.1 * -m.Γ y.1 y.2 t u = (fo_D t u y.1 y.2 - fo_D t u y.2 y.1) * m.Γ y.1 y.2 t u
  · ring
  --> w : ¬y.1 < so_A  ⊢ fo_D t u y.1 y.2 * m.Γ y.1 y.2 t u + fo_D t u y.2 y.1 * -m.Γ y.1 y.2 t u = 0
  · rw [h.D_symm ht hu y1 (by omega) (by omega)]; /-> ⊢ fo_D t u y.2 y.1 * m.Γ y.1 y.2 t u + fo_D t u y.2 y.1 * -m.Γ y.1 y.2 t u = 0 -/ ring

theorem TT_eq : ∑ a ∈ range so_n, ∑ b ∈ range so_n, nsq (∑ x ∈ PP 18, fo_X 0 x.1 x.2 a b • m.dv x) =
    m.L2 so_A fun p q r s => if p < 18 ∧ r < 18 then (if r ≤ p then fo_TT p q r s else fo_TT r s p q) else 0 := by
  have k {t u v w} (a : u < t) (b : w < v) (c : v ≤ t) : fo_TT t u v w = ∑ a ∈ range so_n, ∑ b ∈ range so_n, fo_X 0 t u a b * fo_X 0 v w a b := by
    simp only [fo_TT, a, b, c, true_and]
    --> ⊢ (if so_lab t + so_lab u = so_lab v + so_lab w then ∑ a ∈ range so_n, fo_E a * ∑ k ∈ range (so_cnt (fo_l t u a)), fo_T t u a (so_mem (fo_l t u a) k) * fo_T v w a (so_mem (fo_l t u a) k) else 0) = …
    split_ifs with z
    --> z : so_lab t + so_lab u = so_lab v + so_lab w
    --> ⊢ ∑ a ∈ range so_n, fo_E a * ∑ k ∈ range (so_cnt (fo_l t u a)), fo_T t u a (so_mem (fo_l t u a) k) * fo_T v w a (so_mem (fo_l t u a) k) = ∑ a ∈ range so_n, ∑ b ∈ range so_n, fo_X 0 t u a b * fo_X 0 v w a b
    · refine sum_congr rfl fun a _ => ?_
      --> a : ℕ;  x✝ : a ∈ range so_n
      --> ⊢ fo_E a * ∑ k ∈ range (so_cnt (fo_l t u a)), fo_T t u a (so_mem (fo_l t u a) k) * fo_T v w a (so_mem (fo_l t u a) k) = ∑ b ∈ range so_n, fo_X 0 t u a b * fo_X 0 v w a b
      rw [h.sum_lab (fo_l t u a) _ fun b _ z => by rw [X_lab (by unfold fo_l at z; omega), zero_mul], mul_sum]
      --> ⊢ ∑ i ∈ range (so_cnt (fo_l t u a)), fo_E a * (fo_T t u a (so_mem (fo_l t u a) i) * fo_T v w a (so_mem (fo_l t u a) i)) = ∑ k ∈ range (so_cnt (fo_l t u a)), fo_X 0 t u a (so_mem (fo_l t u a) k) * fo_X 0 v w a (so_mem (fo_l t u a) k)
      exact sum_congr rfl fun _ _ => by rw [X0, X0, fo_E]; /-> x✝ : x✝¹ ∈ range (so_cnt (fo_l t u a))  ⊢ fo_e a ^ 2 * (fo_T t u a (so_mem (fo_l t u a) x✝¹) * fo_T v w a (so_mem (fo_l t u a) x✝¹)) = fo_e a * fo_T t u a (so_mem (fo_l t u a) x✝¹) * (fo_e a * fo_T v w a (so_mem (fo_l t u a) x✝¹)) -/ ring
    --> z : ¬so_lab t + so_lab u = so_lab v + so_lab w
    --> ⊢ 0 = ∑ a ∈ range so_n, ∑ b ∈ range so_n, fo_X 0 t u a b * fo_X 0 v w a b
    · refine (sum_eq_zero fun a _ => sum_eq_zero fun b _ => ?_).symm
      --> a : ℕ;  x✝¹ : a ∈ range so_n;  b : ℕ;  x✝ : b ∈ range so_n  ⊢ fo_X 0 t u a b * fo_X 0 v w a b = 0
      by_cases e : so_lab a + so_lab b = so_lab t + so_lab u
      --> e : so_lab a + so_lab b = so_lab t + so_lab u
      · rw [X_lab (t := v) (u := w) (by omega), mul_zero]
      --> e : ¬so_lab a + so_lab b = so_lab t + so_lab u
      · rw [X_lab e, zero_mul]
  rw [m.L2_pad _ _ h.le18, ← sum_product', gram_rows]
  --> ⊢ ∑ x ∈ PP 18, ∑ y ∈ PP 18, (∑ r ∈ range so_n ×ˢ range so_n, fo_X 0 x.1 x.2 r.1 r.2 * fo_X 0 y.1 y.2 r.1 r.2) * ⟪m.dv x, m.dv y⟫ = m.L2 18 fun p q r s => …
  refine sum_congr rfl fun x hx => sum_congr rfl fun y hy => congrArg₂ _ ?_ rfl
  --> x : ℕ × ℕ;  hx : x ∈ PP 18;  y : ℕ × ℕ;  hy : y ∈ PP 18
  --> ⊢ ∑ r ∈ range so_n ×ˢ range so_n, … = (fun p q r s => …) x.1 x.2 y.1 y.2
  rw [sum_product]; beta_reduce
  --> ⊢ ∑ x_1 ∈ range so_n, ∑ y_1 ∈ range so_n, fo_X 0 x.1 x.2 (x_1, y_1).1 (x_1, y_1).2 * fo_X 0 y.1 y.2 (x_1, y_1).1 (x_1, y_1).2 = if y.1 ≤ x.1 then fo_TT x.1 x.2 y.1 y.2 else fo_TT y.1 y.2 x.1 x.2
  split_ifs with l
  --> l : y.1 ≤ x.1  ⊢ … = fo_TT x.1 x.2 y.1 y.2
  · rw [k (mem_PP.1 hx).1 (mem_PP.1 hy).1 l]
  --> l : ¬y.1 ≤ x.1  ⊢ … = fo_TT y.1 y.2 x.1 x.2
  · rw [k (mem_PP.1 hy).1 (mem_PP.1 hx).1 (by omega)]; /-> ⊢ … = ∑ a ∈ range so_n, ∑ b ∈ range so_n, fo_X 0 y.1 y.2 a b * fo_X 0 x.1 x.2 a b -/ simp only [mul_comm]

theorem ZZ_eq : ∑ t ∈ range 18, ∑ u ∈ range 18, nsq (∑ x ∈ PP so_A, fo_X 1 t u x.1 x.2 • m.dv x) = m.L2 so_A fo_ZZ := by
  rw [← sum_product', gram_rows]
  --> ⊢ ∑ x ∈ PP so_A, ∑ y ∈ PP so_A, (∑ r ∈ range 18 ×ˢ range 18, fo_X 1 r.1 r.2 x.1 x.2 * fo_X 1 r.1 r.2 y.1 y.2) * ⟪m.dv x, m.dv y⟫ = m.L2 so_A fo_ZZ
  refine sum_congr rfl fun x _ => sum_congr rfl fun y _ => congrArg₂ _ ?_ rfl
  --> x : ℕ × ℕ;  x✝¹ : x ∈ PP so_A;  y : ℕ × ℕ;  x✝ : y ∈ PP so_A
  --> ⊢ ∑ r ∈ range 18 ×ˢ range 18, fo_X 1 r.1 r.2 x.1 x.2 * fo_X 1 r.1 r.2 y.1 y.2 = fo_ZZ x.1 x.2 y.1 y.2
  rw [sum_product, fo_ZZ]
  --> ⊢ ∑ x_1 ∈ range 18, ∑ y_1 ∈ range 18, fo_X 1 (x_1, y_1).1 (x_1, y_1).2 x.1 x.2 * fo_X 1 (x_1, y_1).1 (x_1, y_1).2 y.1 y.2 = if so_lab x.1 + so_lab x.2 = so_lab y.1 + so_lab y.2 then ∑ t ∈ range 18, ∑ k ∈ range (min (fo_nx (fo_l x.1 x.2 t)) (so_cnt (fo_l x.1 x.2 t))), fo_Z x.1 x.2 t k * fo_Z y.1 y.2 t k else 0
  have big {t u a b} (z : 16 ≤ u) : fo_X 1 t u a b = 0 := by rw [X1, fo_H, if_neg (by omega), mul_zero]
  split_ifs with z
  --> z : so_lab x.1 + so_lab x.2 = so_lab y.1 + so_lab y.2
  --> ⊢ ∑ x_1 ∈ range 18, ∑ y_1 ∈ range 18, fo_X 1 (x_1, y_1).1 (x_1, y_1).2 x.1 x.2 * fo_X 1 (x_1, y_1).1 (x_1, y_1).2 y.1 y.2 = ∑ t ∈ range 18, ∑ k ∈ range (min (fo_nx (fo_l x.1 x.2 t)) (so_cnt (fo_l x.1 x.2 t))), fo_Z x.1 x.2 t k * fo_Z y.1 y.2 t k
  · refine sum_congr rfl fun t _ => ?_
    --> t : ℕ;  x✝ : t ∈ range 18
    --> ⊢ ∑ y_1 ∈ range 18, fo_X 1 (t, y_1).1 (t, y_1).2 x.1 x.2 * fo_X 1 (t, y_1).1 (t, y_1).2 y.1 y.2 = …
    simp only [fo_Z, show fo_l y.1 y.2 t = fo_l x.1 x.2 t by unfold fo_l; /-> ⊢ so_lab y.1 + so_lab y.2 - so_lab t = so_lab x.1 + so_lab x.2 - so_lab t -/ omega]
    --> ⊢ ∑ x_1 ∈ range 18, fo_X 1 t x_1 x.1 x.2 * fo_X 1 t x_1 y.1 y.2 = ∑ k ∈ …, fo_X 1 t (so_mem (fo_l x.1 x.2 t) k) x.1 x.2 * fo_X 1 t (so_mem (fo_l x.1 x.2 t) k) y.1 y.2
    rw [sum_subset (range_mono (h.le18.trans h.leA)) fun u _ nu => by rw [big (by simp at nu; omega), zero_mul],
      h.sum_lab (fo_l x.1 x.2 t) _ fun u _ z => by rw [X_lab (by unfold fo_l at z; omega), zero_mul]]
    --> ⊢ ∑ k ∈ range (so_cnt (fo_l x.1 x.2 t)), … = ∑ k ∈ range (min (fo_nx (fo_l x.1 x.2 t)) (so_cnt (fo_l x.1 x.2 t))), fo_X 1 t (so_mem (fo_l x.1 x.2 t) k) x.1 x.2 * fo_X 1 t (so_mem (fo_l x.1 x.2 t) k) y.1 y.2
    refine (sum_subset (range_mono (min_le_right _ _)) fun k hk nk => ?_).symm
    --> k : ℕ;  hk : k ∈ range (so_cnt (fo_l x.1 x.2 t))
    --> nk : k ∉ range (min (fo_nx (fo_l x.1 x.2 t)) (so_cnt (fo_l x.1 x.2 t)))
    --> ⊢ fo_X 1 t (so_mem (fo_l x.1 x.2 t) k) x.1 x.2 * fo_X 1 t (so_mem (fo_l x.1 x.2 t) k) y.1 y.2 = 0
    obtain ⟨-, a, b⟩ := h.mem_ok (mem_range.1 hk)
    --> a : so_lab (so_mem (fo_l x.1 x.2 t) k) = fo_l x.1 x.2 t;  b : so_pos (so_mem (fo_l x.1 x.2 t) k) = k
    rw [big, zero_mul]
    --> ⊢ 16 ≤ so_mem (fo_l x.1 x.2 t) k
    by_contra! c
    --> c : so_mem (fo_l x.1 x.2 t) k < 16  ⊢ False
    have := h.fold.2.1 _ c
    --> this : so_pos (so_mem (fo_l x.1 x.2 t) k) < fo_nx (so_lab (so_mem (fo_l x.1 x.2 t) k))
    rw [a, b] at this
    --> this : k < fo_nx (fo_l x.1 x.2 t)
    simp only [mem_range] at hk nk; /-> hk : k < so_cnt (fo_l x.1 x.2 t);  nk : ¬k < min (fo_nx (fo_l x.1 x.2 t)) (so_cnt (fo_l x.1 x.2 t)) -/ omega
  --> z : ¬so_lab x.1 + so_lab x.2 = so_lab y.1 + so_lab y.2
  --> ⊢ ∑ x_1 ∈ range 18, ∑ y_1 ∈ range 18, fo_X 1 (x_1, y_1).1 (x_1, y_1).2 x.1 x.2 * fo_X 1 (x_1, y_1).1 (x_1, y_1).2 y.1 y.2 = 0
  · refine sum_eq_zero fun t _ => sum_eq_zero fun u _ => ?_
    --> t : ℕ;  x✝¹ : t ∈ range 18;  u : ℕ;  x✝ : u ∈ range 18
    --> ⊢ fo_X 1 (t, u).1 (t, u).2 x.1 x.2 * fo_X 1 (t, u).1 (t, u).2 y.1 y.2 = 0
    by_cases e : so_lab x.1 + so_lab x.2 = so_lab t + so_lab u
    --> e : so_lab x.1 + so_lab x.2 = so_lab t + so_lab u
    · simp only; /-> ⊢ fo_X 1 t u x.1 x.2 * fo_X 1 t u y.1 y.2 = 0 -/ rw [X_lab (a := y.1) (b := y.2) (by omega), mul_zero]
    --> e : ¬so_lab x.1 + so_lab x.2 = so_lab t + so_lab u
    · simp only; rw [X_lab e, zero_mul]

theorem GA_eq : ∑ a ∈ range so_n, ∑ t ∈ range 18, nsq (∑ x ∈ range so_A ×ˢ range so_A, (if x.2 < 18 then fo_X 0 t x.2 a x.1 else 0) • m.ev x - fo_m a t • m.Ψ) +
    ∑ t ∈ range 18, ∑ a ∈ range so_n, nsq (∑ x ∈ range so_A ×ˢ range so_A, (if x.2 < 18 then fo_X 1 t x.2 a x.1 else 0) • m.ev x - (0 : ℝ) • m.Ψ) =
    m.GG so_A fo_GA fo_g1 fo_g0 := by
  have := m.GG_rows (range 2 ×ˢ range 18 ×ˢ range so_n) so_A (fun r b u => if u < 18 then fo_X r.1 r.2.1 u r.2.2 b else 0) fun r => if r.1 = 0 then fo_m r.2.2 r.2.1 else 0
  refine Eq.trans ?_ (this.trans ?_)
  --> ⊢ … = ∑ r ∈ range 2 ×ˢ range 18 ×ˢ range so_n, nsq (∑ x ∈ range so_A ×ˢ range so_A, (if x.2 < 18 then fo_X r.1 r.2.1 x.2 r.2.2 x.1 else 0) • m.ev x - (if r.1 = 0 then fo_m r.2.2 r.2.1 else 0) • m.Ψ)
  · rw [sum_comm, sum_product (range 2), sum_range_succ _ 1, sum_range_one, sum_product (range 18), sum_product (range 18)]; rfl
  unfold CAR.GG
  refine congrArg₂ _ (congrArg₂ _ (sum_congr rfl fun x _ => sum_congr rfl fun y _ => congrArg₂ _ ?_ rfl) (congrArg _ (congrArg _ (funext₂ fun b u => ?_)))) ?_
  --> x : ℕ × ℕ;  x✝¹ : x ∈ range so_A ×ˢ range so_A;  y : ℕ × ℕ;  x✝ : y ∈ range so_A ×ˢ range so_A
  --> ⊢ (fun b u c v => ∑ r ∈ range 2 ×ˢ range 18 ×ˢ range so_n, (if u < 18 then fo_X r.1 r.2.1 u r.2.2 b else 0) * if v < 18 then fo_X r.1 r.2.1 v r.2.2 c else 0) x.1 x.2 y.1 y.2 = fo_GA x.1 x.2 y.1 y.2
  · have k {b u c v} (l : c ≤ b) : fo_G2 b u c v = ∑ y ∈ range 2, ∑ t ∈ range 18, ∑ a ∈ range so_n, fo_X y t u a b * fo_X y t v a c := by
      simp only [fo_G2, l, true_and]
      --> ⊢ (if so_lab b + so_lab v = so_lab c + so_lab u then ∑ y ∈ range 2, ∑ t ∈ range 18, ∑ k ∈ range (so_cnt (fo_l t u b)), fo_R b u y t k * fo_R c v y t k else 0) = …
      split_ifs with z
      --> z : so_lab b + so_lab v = so_lab c + so_lab u
      --> ⊢ ∑ y ∈ range 2, ∑ t ∈ range 18, ∑ k ∈ range (so_cnt (fo_l t u b)), fo_R b u y t k * fo_R c v y t k = ∑ y ∈ range 2, ∑ t ∈ range 18, ∑ a ∈ range so_n, fo_X y t u a b * fo_X y t v a c
      · refine sum_congr rfl fun y _ => sum_congr rfl fun t _ => ?_
        --> x✝² : y✝ ∈ range so_A ×ˢ range so_A;  y : ℕ;  x✝¹ : y ∈ range 2;  t : ℕ;  x✝ : t ∈ range 18
        --> ⊢ ∑ k ∈ range (so_cnt (fo_l t u b)), fo_R b u y t k * fo_R c v y t k = ∑ a ∈ range so_n, fo_X y t u a b * fo_X y t v a c
        rw [h.sum_lab (fo_l t u b) _ fun a _ z => by rw [X_lab (by unfold fo_l at z; omega), zero_mul]]
        --> ⊢ … = ∑ k ∈ range (so_cnt (fo_l t u b)), fo_X y t u (so_mem (fo_l t u b) k) b * fo_X y t v (so_mem (fo_l t u b) k) c
        exact sum_congr rfl fun k hk => by simp only [fo_R, show fo_l t v c = fo_l t u b by unfold fo_l; omega, mem_range.1 hk, if_true]
      --> z : ¬so_lab b + so_lab v = so_lab c + so_lab u
      --> ⊢ 0 = ∑ y ∈ range 2, ∑ t ∈ range 18, ∑ a ∈ range so_n, fo_X y t u a b * fo_X y t v a c
      · refine (sum_eq_zero fun y _ => sum_eq_zero fun t _ => sum_eq_zero fun a _ => ?_).symm
        --> x✝³ : y✝ ∈ range so_A ×ˢ range so_A;  y : ℕ;  x✝² : y ∈ range 2;  t : ℕ;  x✝¹ : t ∈ range 18;  a : ℕ
        --> x✝ : a ∈ range so_n  ⊢ fo_X y t u a b * fo_X y t v a c = 0
        by_cases e : so_lab a + so_lab b = so_lab t + so_lab u
        --> e : so_lab a + so_lab b = so_lab t + so_lab u
        · rw [X_lab (u := v) (b := c) (by omega), mul_zero]
        --> e : ¬so_lab a + so_lab b = so_lab t + so_lab u
        · rw [X_lab e, zero_mul]
    simp only [ite_zero_mul_ite_zero, sum_ite_irrel, sum_const_zero, fo_GA, sum_product]
    --> ⊢ (if x.2 < 18 ∧ y.2 < 18 then ∑ x_1 ∈ range 2, ∑ x_2 ∈ range 18, ∑ x_3 ∈ range so_n, fo_X x_1 x_2 x.2 x_3 x.1 * fo_X x_1 x_2 y.2 x_3 y.1 else 0) = if x.2 < 18 ∧ y.2 < 18 then if y.1 ≤ x.1 then fo_G2 x.1 x.2 y.1 y.2 else fo_G2 y.1 y.2 x.1 x.2 else 0
    refine if_congr Iff.rfl ?_ rfl
    --> ⊢ ∑ x_1 ∈ range 2, ∑ x_2 ∈ range 18, ∑ x_3 ∈ range so_n, fo_X x_1 x_2 x.2 x_3 x.1 * fo_X x_1 x_2 y.2 x_3 y.1 = if y.1 ≤ x.1 then fo_G2 x.1 x.2 y.1 y.2 else fo_G2 y.1 y.2 x.1 x.2
    split_ifs with l
    --> l : y.1 ≤ x.1  ⊢ … = fo_G2 x.1 x.2 y.1 y.2
    · rw [k l]
    --> l : ¬y.1 ≤ x.1  ⊢ … = fo_G2 y.1 y.2 x.1 x.2
    · rw [k (by omega)]; /-> ⊢ … = ∑ y_1 ∈ range 2, ∑ t ∈ range 18, ∑ a ∈ range so_n, fo_X y_1 t y.2 a y.1 * fo_X y_1 t x.2 a x.1 -/ simp only [mul_comm]
  --> b u : ℕ
  --> ⊢ (-∑ r ∈ range 2 ×ˢ range 18 ×ˢ range so_n, (if u < 18 then fo_X r.1 r.2.1 u r.2.2 b else 0) * if r.1 = 0 then fo_m r.2.2 r.2.1 else 0) = fo_g1 b u
  · simp only [sum_product, fo_g1]
    --> ⊢ (-∑ x ∈ range 2, ∑ x_1 ∈ range 18, ∑ x_2 ∈ range so_n, (if u < 18 then fo_X x x_1 u x_2 b else 0) * if x = 0 then fo_m x_2 x_1 else 0) = if u < 18 then -∑ t ∈ range 18, ∑ a ∈ range so_n, fo_X 0 t u a b * fo_m a t else 0
    rw [sum_range_succ _ 1, sum_range_one]
    --> ⊢ -((∑ x ∈ range 18, ∑ x_1 ∈ range so_n, (if u < 18 then fo_X 0 x u x_1 b else 0) * if 0 = 0 then fo_m x_1 x else 0) + ∑ x ∈ range 18, ∑ x_1 ∈ range so_n, (if u < 18 then fo_X 1 x u x_1 b else 0) * if 1 = 0 then fo_m x_1 x else 0) = …
    by_cases z : u < 18 <;> simp [z]
  --> ⊢ ∑ r ∈ range 2 ×ˢ range 18 ×ˢ range so_n, (if r.1 = 0 then fo_m r.2.2 r.2.1 else 0) ^ 2 = fo_g0
  · simp only [sum_product, fo_g0]
    --> ⊢ ∑ x ∈ range 2, ∑ x_1 ∈ range 18, ∑ x_2 ∈ range so_n, (if x = 0 then fo_m x_2 x_1 else 0) ^ 2 = ∑ t ∈ range 18, ∑ a ∈ range so_n, fo_m a t ^ 2
    rw [sum_range_succ _ 1, sum_range_one]; /-> ⊢ ∑ x ∈ range 18, ∑ x_1 ∈ range so_n, (if 0 = 0 then fo_m x_1 x else 0) ^ 2 + ∑ x ∈ range 18, ∑ x_1 ∈ range so_n, (if 1 = 0 then fo_m x_1 x else 0) ^ 2 = … -/ simp

theorem N_eq (y t b : ℕ) : ∑ a ∈ range so_n, ∑ u ∈ range 18, fo_X y t u a b ^ 2 = fo_N y t b := by
  rw [sum_comm]
  --> ⊢ ∑ y_1 ∈ range 18, ∑ x ∈ range so_n, fo_X y t y_1 x b ^ 2 = fo_N y t b
  exact sum_congr rfl fun u _ => h.sum_lab (fo_l t u b) _ fun a _ z => by rw [X_lab (by unfold fo_l at z; omega)]; /-> u : ℕ;  x✝¹ : u ∈ range 18;  a : ℕ;  x✝ : a < so_n;  z : so_lab a ≠ fo_l t u b  ⊢ 0 ^ 2 = 0 -/ simp

theorem B_eq (p q : ℕ) : fo_B p q = ∑ a ∈ range so_n, (fo_L a p * (fo_L a q - 2 * (if q < 18 then fo_m a q else 0)) +
    (if q < 16 then (if p < 16 then -1 else -2) * ∑ x ∈ PP 18, fo_X 0 x.1 x.2 a p * fo_X 0 x.1 x.2 a q else 0)) +
    (if p = q then (1 + 1 / fo_xi) * ∑ t ∈ range 18, fo_S t * fo_w t p - (if p < 18 then fo_h p ^ 2 else 0) else 0) := by
  rw [sum_add_distrib, h.sum_lab (so_lab p) _ fun a _ z => by rw [L_lab z, zero_mul], sum_ite_irrel, sum_const_zero, ← mul_sum, sum_comm, sum_PP, fo_B]
  refine congrArg₂ _ (congrArg₂ _ rfl (if_congr Iff.rfl (congrArg₂ _ rfl (sum_congr rfl fun t _ => sum_congr rfl fun u _ => ?_)) rfl)) rfl
  --> t : ℕ;  x✝¹ : t ∈ range 18;  u : ℕ;  x✝ : u ∈ range t
  --> ⊢ ∑ k ∈ range (so_cnt (fo_l t u p)), fo_X 0 t u (so_mem (fo_l t u p) k) p * fo_X 0 t u (so_mem (fo_l t u p) k) q = ∑ x ∈ range so_n, fo_X 0 (t, u).1 (t, u).2 x p * fo_X 0 (t, u).1 (t, u).2 x q
  rw [h.sum_lab (fo_l t u p) _ fun a _ z => by rw [X_lab (by unfold fo_l at z; simp only; omega), zero_mul]]

theorem folded : m.L2 so_A fo_C - m.L1 so_n fo_B - fo_c - (1 + fo_xi) * m.GG so_A fo_GA fo_g1 fo_g0 ≤
    ∑ t ∈ range 18, ∑ u ∈ range 18, ∑ a ∈ range so_n, ∑ b ∈ range so_n, bz_g t u a b * m.Γ a b t u := by
  have hw (t b) : 0 < fo_w t b := lt_max_of_lt_right (by norm_num)
  have P := sum_nonneg (s := range so_n) fun a _ => m.leg h.leA h.le18 h.fold.1.1 hw (fun t u b => fo_X 0 t u a b)
    (fun t u b => by simp only [X0, T_anti t u, mul_neg]) (fo_L a) (fo_m a)
  have Q := sum_nonneg (s := range 18) fun t _ => m.hole h.leA h.le18 h.fold.1.1 (hw t) t (fo_h t) (fun a b u => fo_X 1 t u a b)
    (fun a b u => by simp only [X1, H_anti t u a b, mul_neg]) fun a b u z => by
      --> t : ℕ;  x✝ : t ∈ range 18;  a b u : ℕ;  z : fo_X 1 t u a b ≠ 0  ⊢ t < 16 ∧ u < 16 ∧ 16 ≤ a ∧ 16 ≤ b
      by_contra c; /-> c : ¬(t < 16 ∧ u < 16 ∧ 16 ≤ a ∧ 16 ≤ b)  ⊢ False -/ exact z (by simp only [X1, fo_H, if_neg c, mul_zero])
  simp only [sum_add_distrib, ← mul_sum] at P Q
  have e1 := h.lin_eq m
  --> e1 : ∑ t ∈ range 18, ∑ u ∈ range 18, ∑ a ∈ range so_n, ∑ b ∈ range so_n, bz_g t u a b * m.Γ a b t u - ∑ a ∈ range so_n, ∑ x ∈ PP 18, ∑ p ∈ range so_n, ∑ b ∈ range so_n, 2 * fo_L a p * fo_X 0 x.1 x.2 a b * m.Γ p b x.1 x.2 - ∑ t ∈ range 18, ∑ u ∈ range 18, ∑ a ∈ range so_n, ∑ b ∈ range so_n, fo_h t * fo_X 1 t u a b * m.Γ a b t u = m.L2 so_A fun p q r s => if r < 18 then fo_D r s p q - fo_D r s q p else 0
  have cr (y t) : ∑ a ∈ range so_n, (∑ b ∈ range so_n, (if b < so_A then 0 else ∑ u ∈ range 18, fo_X y t u a b ^ 2) / fo_w t b) * m.Nw so_n (fo_w t) =
      (∑ b ∈ range so_n, (if b < so_A then 0 else fo_N y t b) / fo_w t b) * m.Nw so_n (fo_w t) := by
    rw [← sum_mul, sum_comm]; /-> ⊢ (∑ y_1 ∈ range so_n, ∑ x ∈ range so_n, (if y_1 < so_A then 0 else ∑ u ∈ range 18, fo_X y t u x y_1 ^ 2) / fo_w t y_1) * m.Nw so_n (fo_w t) = … -/ simp only [← sum_div, sum_ite_irrel, sum_const_zero, h.N_eq]
  have e2 : ∑ a ∈ range so_n, ∑ t ∈ range 18, (∑ b ∈ range so_n, (if b < so_A then 0 else ∑ u ∈ range 18, fo_X 0 t u a b ^ 2) / fo_w t b) * m.Nw so_n (fo_w t) +
      2 * ∑ t ∈ range 18, ∑ a ∈ range so_n, (∑ b ∈ range so_n, (if b < so_A then 0 else ∑ u ∈ range 18, fo_X 1 t u a b ^ 2) / fo_w t b) * m.Nw so_n (fo_w t) =
      ∑ p ∈ range so_n, (∑ t ∈ range 18, fo_S t * fo_w t p) * m.γ p p := by
    rw [sum_comm]; simp only [cr]
    --> ⊢ ∑ x ∈ range 18, (∑ b ∈ range so_n, (if b < so_A then 0 else fo_N 0 x b) / fo_w x b) * m.Nw so_n (fo_w x) + 2 * ∑ x ∈ range 18, (∑ b ∈ range so_n, (if b < so_A then 0 else fo_N 1 x b) / fo_w x b) * m.Nw so_n (fo_w x) = …
    rw [mul_sum, ← sum_add_distrib]
    --> ⊢ ∑ x ∈ range 18, (… + 2 * (… * m.Nw so_n (fo_w x))) = …
    trans ∑ t ∈ range 18, fo_S t * m.Nw so_n (fo_w t)
    --> ⊢ … = ∑ t ∈ range 18, fo_S t * m.Nw so_n (fo_w t)
    · refine sum_congr rfl fun t _ => ?_
      --> t : ℕ;  x✝ : t ∈ range 18
      --> ⊢ (∑ b ∈ range so_n, (if b < so_A then 0 else fo_N 0 t b) / fo_w t b) * m.Nw so_n (fo_w t) + 2 * ((∑ b ∈ range so_n, (if b < so_A then 0 else fo_N 1 t b) / fo_w t b) * m.Nw so_n (fo_w t)) = fo_S t * m.Nw so_n (fo_w t)
      rw [← mul_assoc, ← add_mul, mul_sum, ← sum_add_distrib]
      --> ⊢ (∑ x ∈ range so_n, ((if x < so_A then 0 else fo_N 0 t x) / fo_w t x + 2 * ((if x < so_A then 0 else fo_N 1 t x) / fo_w t x))) * m.Nw so_n (fo_w t) = fo_S t * m.Nw so_n (fo_w t)
      exact congrArg₂ _ (sum_congr rfl fun b _ => by split_ifs <;> ring) rfl
    --> ⊢ ∑ t ∈ range 18, fo_S t * m.Nw so_n (fo_w t) = ∑ p ∈ range so_n, (∑ t ∈ range 18, fo_S t * fo_w t p) * m.γ p p
    · simp only [CAR.Nw, mul_sum, sum_mul, mul_assoc]; /-> ⊢ ∑ t ∈ range 18, ∑ i ∈ range so_n, fo_S t * (fo_w t i * m.γ i i) = ∑ x ∈ range so_n, ∑ x_1 ∈ range 18, fo_S x_1 * (fo_w x_1 x * m.γ x x) -/ exact sum_comm
  have e3 : m.L1 so_n fo_B = ∑ a ∈ range so_n, ∑ p ∈ range so_n, ∑ q ∈ range so_n, (fo_L a p * (fo_L a q - 2 * (if q < 18 then fo_m a q else 0)) +
      (if q < 16 then (if p < 16 then -1 else -2) * ∑ x ∈ PP 18, fo_X 0 x.1 x.2 a p * fo_X 0 x.1 x.2 a q else 0)) * m.γ p q +
      ((1 + 1 / fo_xi) * ∑ p ∈ range so_n, (∑ t ∈ range 18, fo_S t * fo_w t p) * m.γ p p - ∑ t ∈ range 18, fo_h t ^ 2 * m.γ t t) := by
    rw [funext₂ h.B_eq, m.L1_add, m.L1_diag]
    --> ⊢ (m.L1 so_n fun a b => ∑ a_1 ∈ range so_n, (fo_L a_1 a * (fo_L a_1 b - 2 * if b < 18 then fo_m a_1 b else 0) + if b < 16 then (if a < 16 then -1 else -2) * ∑ x ∈ PP 18, fo_X 0 x.1 x.2 a_1 a * fo_X 0 x.1 x.2 a_1 b else 0)) + ∑ p ∈ range so_n, ((1 + 1 / fo_xi) * ∑ t ∈ range 18, fo_S t * fo_w t p - if p < 18 then fo_h p ^ 2 else 0) * m.γ p p = …
    congr 1
    · simp only [CAR.L1, sum_mul]; /-> ⊢ ∑ x ∈ range so_n, ∑ x_1 ∈ range so_n, ∑ i ∈ range so_n, (fo_L i x * (fo_L i x_1 - 2 * if x_1 < 18 then fo_m i x_1 else 0) + if x_1 < 16 then (if x < 16 then -1 else -2) * ∑ x_2 ∈ PP 18, fo_X 0 x_2.1 x_2.2 i x * fo_X 0 x_2.1 x_2.2 i x_1 else 0) * m.γ x x_1 = … -/ exact sum_comm_cycle
    --> ⊢ ∑ p ∈ range so_n, ((1 + 1 / fo_xi) * ∑ t ∈ range 18, fo_S t * fo_w t p - if p < 18 then fo_h p ^ 2 else 0) * m.γ p p = (1 + 1 / fo_xi) * ∑ p ∈ range so_n, (∑ t ∈ range 18, fo_S t * fo_w t p) * m.γ p p - ∑ t ∈ range 18, fo_h t ^ 2 * m.γ t t
    · rw [← sum_pad (h.le18.trans h.leA) fun t => fo_h t ^ 2 * m.γ t t, mul_sum, ← sum_sub_distrib]
      --> ⊢ … = ∑ x ∈ range so_n, ((1 + 1 / fo_xi) * ((∑ t ∈ range 18, fo_S t * fo_w t x) * m.γ x x) - if x < 18 then fo_h x ^ 2 * m.γ x x else 0)
      exact sum_congr rfl fun p _ => by split_ifs <;> ring
  have e4 : fo_c = ∑ t ∈ range 18, fo_h t ^ 2 * (1 - m.γ t t) + ∑ t ∈ range 18, fo_h t ^ 2 * m.γ t t +
      ∑ t ∈ range 18, (∑ u ∈ range 18, ∑ a ∈ range so_n, ∑ b ∈ range so_n, fo_X 1 t u a b ^ 2) / 2 := by
    rw [← sum_add_distrib, ← sum_add_distrib]
    --> ⊢ fo_c = ∑ x ∈ range 18, (fo_h x ^ 2 * (1 - m.γ x x) + fo_h x ^ 2 * m.γ x x + (∑ u ∈ range 18, ∑ a ∈ range so_n, ∑ b ∈ range so_n, fo_X 1 x u a b ^ 2) / 2)
    refine sum_congr rfl fun t _ => ?_
    --> t : ℕ;  x✝ : t ∈ range 18
    --> ⊢ fo_h t ^ 2 + (∑ b ∈ range so_n, fo_N 1 t b) / 2 = fo_h t ^ 2 * (1 - m.γ t t) + fo_h t ^ 2 * m.γ t t + (∑ u ∈ range 18, ∑ a ∈ range so_n, ∑ b ∈ range so_n, fo_X 1 t u a b ^ 2) / 2
    rw [← sum_comm_cycle, sum_comm]; simp only [h.N_eq]; /-> ⊢ … = … + (∑ b ∈ range so_n, fo_N 1 t b) / 2 -/ ring
  unfold fo_C
  --> ⊢ (m.L2 so_A fun p q r s => ((if r < 18 then fo_D r s p q - fo_D r s q p else 0) - if p < 18 ∧ r < 18 then if r ≤ p then fo_TT p q r s else fo_TT r s p q else 0) - (1 + fo_xi) * fo_ZZ p q r s) - m.L1 so_n fo_B - fo_c - … ≤ …
  rw [m.L2_sub, m.L2_sub, m.L2_mul, ← e1, ← h.TT_eq m, ← h.ZZ_eq m, ← h.GA_eq m, e3, e4, ← e2]
  linarith

theorem C_lab {p q r s : ℕ} (hp : p < so_A) (hq : q < p) (hs : s < r) (z : so_lab p + so_lab q ≠ so_lab r + so_lab s) : fo_C p q r s = 0 := by
  have := h.leA
  --> this : so_A ≤ so_n
  simp only [fo_C, fo_TT, fo_ZZ, z, z.symm, and_false, if_false, ite_self, mul_zero, sub_zero]
  --> ⊢ (if r < 18 then fo_D r s p q - fo_D r s q p else 0) = 0
  split_ifs with hr
  --> hr : r < 18  ⊢ fo_D r s p q - fo_D r s q p = 0
  · rw [h.D_lab hr (by omega) (by omega) (by omega) z, h.D_lab hr (by omega) (by omega) (by omega) (by omega), sub_self]
  --> hr : ¬r < 18  ⊢ 0 = 0
  · rfl

omit h in
theorem GA_lab {b u c v : ℕ} (z : so_lab b + so_lab v ≠ so_lab c + so_lab u) : fo_GA b u c v = 0 := by
  simp [fo_GA, fo_G2, z, z.symm]

omit h in
theorem g1_lab {b u : ℕ} (z : so_lab b ≠ so_lab u) : fo_g1 b u = 0 := by
  rw [fo_g1, sum_eq_zero fun t _ => sum_eq_zero fun a _ => ?_]; /-> ⊢ (if u < 18 then -0 else 0) = 0 -/ simp
  --> t : ℕ;  x✝¹ : t ∈ range 18;  a : ℕ;  x✝ : a ∈ range so_n  ⊢ fo_X 0 t u a b * fo_m a t = 0
  by_cases e : so_lab a = so_lab t
  --> e : so_lab a = so_lab t
  · rw [X_lab (by omega), zero_mul]
  --> e : ¬so_lab a = so_lab t
  · rw [m_lab e, mul_zero]

theorem B_lab {p q : ℕ} (z : so_lab p ≠ so_lab q) : fo_B p q = 0 := by
  rw [h.B_eq, if_neg (fun e : p = q => z (e ▸ rfl)), add_zero]
  --> ⊢ ∑ a ∈ range so_n, (fo_L a p * (fo_L a q - 2 * if q < 18 then fo_m a q else 0) + if q < 16 then (if p < 16 then -1 else -2) * ∑ x ∈ PP 18, fo_X 0 x.1 x.2 a p * fo_X 0 x.1 x.2 a q else 0) = 0
  refine sum_eq_zero fun a _ => ?_
  --> a : ℕ;  x✝ : a ∈ range so_n
  rw [sum_eq_zero fun x _ => ?_]
  --> ⊢ (… + if q < 16 then (if p < 16 then -1 else -2) * 0 else 0) = 0
  · by_cases e : so_lab a = so_lab p
    --> e : so_lab a = so_lab p
    · simp [L_lab (e ▸ z), m_lab (e ▸ z)]
    --> e : ¬so_lab a = so_lab p
    · simp [L_lab e]
  --> x : ℕ × ℕ;  x✝ : x ∈ PP 18  ⊢ fo_X 0 x.1 x.2 a p * fo_X 0 x.1 x.2 a q = 0
  by_cases e : so_lab a + so_lab p = so_lab x.1 + so_lab x.2
  --> e : so_lab a + so_lab p = so_lab x.1 + so_lab x.2
  · rw [X_lab (b := q) (by omega), mul_zero]
  --> e : ¬so_lab a + so_lab p = so_lab x.1 + so_lab x.2
  · rw [X_lab e, zero_mul]

end FoldOk
end AX
end
end

-- Module Sos
def Sos.Facts : Prop :=
  (((Numerics.«sq_r» (0 : ℕ) (0 : ℕ)) = (0 : ℕ)) ∧ (((Numerics.«sq_r» (1 : ℕ) (0 : ℕ)) = (0 : ℕ)) ∧ (∀ «p» : ℕ, «p» < (Numerics.«so_A») → (∀ «q» : ℕ, «q» < (Numerics.«so_A») → ((((Numerics.«sq_b» (0 : ℕ) «p» «q») = (0 : ℕ)) ∨ (((Numerics.«sq_b» (0 : ℕ) «p» «q») + … (the rest restates the numerics in Lean)
section
noncomputable section
namespace AX
open QM Finset Numerics
open scoped RealInnerProductSpace

theorem sq_Z_eq (y p q r s : ℕ) : sq_Z y p q r s = if sq_b y p q = sq_b y r s then ∑ k ∈ range (sq_r y (sq_b y p q)), sq_L y p q k * sq_L y r s k else 0 := by
  unfold sq_Z; split_ifs with z
  swap; /-> z : ¬sq_b y p q = sq_b y r s  ⊢ 0 = 0 -/ rfl
  --> z : sq_b y p q = sq_b y r s
  --> ⊢ sq_s y p q * sq_s y r s * (↑(sq_dot (sq_r y (sq_b y p q)) (sq_o y p q) (sq_o y r s)) - ↑(32896 * (sq_t y p q + sq_t y r s))) = …
  simp only [sq_dot, sq_t, ← z, sq_L]
  --> ⊢ sq_s y p q * sq_s y r s * (↑(∑ k ∈ range (sq_r y (sq_b y p q)), sq_q (sq_o y p q + k) * sq_q (sq_o y r s + k) + sq_r y (sq_b y p q) * 1082146816) - ↑(32896 * (∑ k ∈ range (sq_r y (sq_b y p q)), sq_q (sq_o y p q + k) + ∑ x ∈ range (sq_r y (sq_b y p q)), sq_q (sq_o y r s + x)))) = ∑ k ∈ range (sq_r y (sq_b y p q)), sq_s y p q * (↑(sq_q (sq_o y p q + k)) - 32896) * (sq_s y r s * (↑(sq_q (sq_o y r s + k)) - 32896))
  induction sq_r y (sq_b y p q) with
  --> ⊢ sq_s y p q * sq_s y r s * (↑(∑ k ∈ range 0, … + 0 * 1082146816) - ↑(32896 * (∑ k ∈ range 0, sq_q (sq_o y p q + k) + ∑ x ∈ range 0, sq_q (sq_o y r s + x)))) = ∑ k ∈ range 0, …
  | zero => simp
  --> n : ℕ
  --> ih : sq_s y p q * sq_s y r s * (↑(∑ k ∈ range n, sq_q (sq_o y p q + k) * sq_q (sq_o y r s + k) + n * 1082146816) - ↑(32896 * (∑ k ∈ range n, sq_q (sq_o y p q + k) + ∑ x ∈ range n, sq_q (sq_o y r s + x)))) = ∑ k ∈ range n, sq_s y p q * (↑(sq_q (sq_o y p q + k)) - 32896) * (sq_s y r s * (↑(sq_q (sq_o y r s + k)) - 32896))
  --> ⊢ sq_s y p q * sq_s y r s * (↑(∑ k ∈ range (n + 1), … + (n + 1) * 1082146816) - ↑(32896 * (∑ k ∈ range (n + 1), sq_q (sq_o y p q + k) + ∑ x ∈ range (n + 1), sq_q (sq_o y r s + x)))) = ∑ k ∈ range (n + 1), …
  | succ n ih => simp only [sum_range_succ, ← ih]; push_cast; ring

def bandP (l j k : ℕ) : Prim := ⟨l - 16, 16 - l, if 0 < src_a (am l) j k then src_a (am l) j k else 1, pz 2 (am l) j, by split_ifs <;> simp [*]⟩
def cfn (l j : ℕ) : Orb := ∑ k ∈ range (kn 7), src_A (am l) j k • pr (bandP l j k)
def ssrc (l k : ℕ) : Orb := ∑ j ∈ range (dr_r l), src_C (am l) k j • pr (prim 2 l j)
def sfn (l k : ℕ) : Orb := ∑ j ∈ range (dr_r l), src_C (am l) k j • cfn l j
def flat {M : Type} [Zero M] (f : ℕ → ℕ → M) (b : ℕ) : M := if b % 32 < dr_r (b / 32) then f (b / 32) (b % 32) else 0
def scf (l k : ℕ) : ℝ := if l = 16 then src_c k else 0
def V1 : Space → ℝ := vone (21 * 32) (flat sfn) (flat scf)
def Fo (b : ℕ) : Orb := ∑ u ∈ range so_A, ∑ k ∈ range (dr_r (dr_l b u)), dr_A b u k • omul (ocj (sfn (dr_l b u) k)) (phi0 u)

structure SosOk : Prop extends FoldOk where
  pt : Pt.Facts
  sos : Sos.Facts

theorem asym_add (C C' : ℕ → ℕ → ℕ → ℕ → ℝ) : (asym fun p q r s => C p q r s + C' p q r s) = fun p q r s => asym C p q r s + asym C' p q r s := by
  ext; simp only [asym]; /-> x✝³ x✝² x✝¹ x✝ : ℕ  ⊢ C x✝³ x✝² x✝¹ x✝ + C' x✝³ x✝² x✝¹ x✝ - (C x✝² x✝³ x✝¹ x✝ + C' x✝² x✝³ x✝¹ x✝) - (C x✝³ x✝² x✝ x✝¹ + C' x✝³ x✝² x✝ x✝¹) + (C x✝² x✝³ x✝ x✝¹ + C' x✝² x✝³ x✝ x✝¹) = C x✝³ x✝² x✝¹ x✝ - C x✝² x✝³ x✝¹ x✝ - C x✝³ x✝² x✝ x✝¹ + C x✝² x✝³ x✝ x✝¹ + (C' x✝³ x✝² x✝¹ x✝ - C' x✝² x✝³ x✝¹ x✝ - C' x✝³ x✝² x✝ x✝¹ + C' x✝² x✝³ x✝ x✝¹) -/ ring
theorem asym_sub (C C' : ℕ → ℕ → ℕ → ℕ → ℝ) : (asym fun p q r s => C p q r s - C' p q r s) = fun p q r s => asym C p q r s - asym C' p q r s := by
  ext; simp only [asym]; /-> x✝³ x✝² x✝¹ x✝ : ℕ  ⊢ C x✝³ x✝² x✝¹ x✝ - C' x✝³ x✝² x✝¹ x✝ - (C x✝² x✝³ x✝¹ x✝ - C' x✝² x✝³ x✝¹ x✝) - (C x✝³ x✝² x✝ x✝¹ - C' x✝³ x✝² x✝ x✝¹) + (C x✝² x✝³ x✝ x✝¹ - C' x✝² x✝³ x✝ x✝¹) = C x✝³ x✝² x✝¹ x✝ - C x✝² x✝³ x✝¹ x✝ - C x✝³ x✝² x✝ x✝¹ + C x✝² x✝³ x✝ x✝¹ - (C' x✝³ x✝² x✝¹ x✝ - C' x✝² x✝³ x✝¹ x✝ - C' x✝³ x✝² x✝ x✝¹ + C' x✝² x✝³ x✝ x✝¹) -/ ring
theorem asym_mul (c : ℝ) (C : ℕ → ℕ → ℕ → ℕ → ℝ) : (asym fun p q r s => c * C p q r s) = fun p q r s => c * asym C p q r s := by
  ext; simp only [asym]; /-> x✝³ x✝² x✝¹ x✝ : ℕ  ⊢ c * C x✝³ x✝² x✝¹ x✝ - c * C x✝² x✝³ x✝¹ x✝ - c * C x✝³ x✝² x✝ x✝¹ + c * C x✝² x✝³ x✝ x✝¹ = c * (C x✝³ x✝² x✝¹ x✝ - C x✝² x✝³ x✝¹ x✝ - C x✝³ x✝² x✝ x✝¹ + C x✝² x✝³ x✝ x✝¹) -/ ring

namespace SosOk
variable (h : SosOk)
include h

theorem kl {k : ℕ} (hk : k < kn 7) : 0 ≤ kc 7 k ∧ 0 < kg 7 k := h.pt.2.2.2.2.2.1 k hk
theorem band_a (l j : ℕ) {k : ℕ} (hk : k ∈ range (kn 7)) : (bandP l j k).a = src_a (am l) j k := if_pos (by
  --> ⊢ 0 < src_a (am l) j k
  have := (h.kl (mem_range.1 hk)).2; have := pa_pos 2 (am l) j; unfold src_a; /-> this✝ : 0 < kg 7 k;  this : 0 < pa 2 (am l) j  ⊢ 0 < pa 2 (am l) j * kg 7 k / (pa 2 (am l) j + kg 7 k) -/ positivity)

theorem conv_cfn (l j : ℕ) : Conv (KK 7) (pr (prim 2 l j)) (cfn l j) := fun x => by
  --> ⊢ ∫ (y : Space), ↑((KK 7).f ‖x - y‖) * fn (pr (prim 2 l j)) y = fn (cfn l j) x
  simp only [Ker.f, Complex.ofReal_sum, sum_mul, fn_pr, Complex.ofReal_mul, mul_assoc ((KK 7).c _ : ℂ), cfn, map_sum, Finset.sum_apply]
  --> ⊢ ∫ (y : Space), ∑ x_1 ∈ range (KK 7).n, ↑((KK 7).c x_1) * (↑(Real.exp (-(KK 7).g x_1 * ‖x - y‖ ^ 2)) * (prim 2 l j).fn y) = ∑ c ∈ range (kn 7), fn (src_A (am l) j c • pr (bandP l j c)) x
  rw [integral_finsetSum _ fun k _ => (Integrable.bdd_mul (c := 1) (Prim.ct _).integrable (by fun_prop)
    (.of_forall fun y => by rw [Complex.norm_real]; exact gauss_abs ((KK 7).nn k) _)).const_mul _]
  --> ⊢ ∑ i ∈ range (KK 7).n, ∫ (a : Space), ↑((KK 7).c i) * (↑(Real.exp (-(KK 7).g i * ‖x - a‖ ^ 2)) * (prim 2 l j).fn a) = …
  refine sum_congr rfl fun k hk => ?_
  --> k : ℕ;  hk : k ∈ range (kn 7)
  --> ⊢ ∫ (a : Space), ↑((KK 7).c k) * (↑(Real.exp (-(KK 7).g k * ‖x - a‖ ^ 2)) * (prim 2 l j).fn a) = fn (src_A (am l) j k • pr (bandP l j k)) x
  rw [integral_const_mul, Prim.fn, gs_conv0 _ _ (by simp only [prim]; omega) (Prim.pos _) ((KK 7).nn k), map_smul, fn_pr, Prim.fn, h.band_a l j hk,
    ← mul_assoc, ← Complex.ofReal_mul]
  --> ⊢ ↑((KK 7).c k * (ax_pi32 / (((prim 2 l j).a + (KK 7).g k) * √((prim 2 l j).a + (KK 7).g k)) * ((KK 7).g k / ((prim 2 l j).a + (KK 7).g k)) ^ ((prim 2 l j).i + (prim 2 l j).j))) * gs (prim 2 l j).i (prim 2 l j).j ((prim 2 l j).a * (KK 7).g k / ((prim 2 l j).a + (KK 7).g k)) (prim 2 l j).z x = (src_A (am l) j k • gs (bandP l j k).i (bandP l j k).j (src_a (am l) j k) (bandP l j k).z) x
  rfl

theorem ov_src (l l' a b : ℕ) : ov (ssrc l a) (sfn l' b) = if l = l' then dr_K l a b else 0 := by
  have e (i j) {k} (hk : k ∈ range (kn 7)) : pov (prim 2 l i) (bandP l' j k) =
      if l = l' then ax_ov (am l) (pa 2 (am l) i) (pz 2 (am l) i) (src_a (am l) j k) (pz 2 (am l) j) else 0 := by
    rw [pov, h.band_a l' j hk]
    --> ⊢ (if (prim 2 l i).j + (bandP l' j k).i = (prim 2 l i).i + (bandP l' j k).j then ax_ov ((prim 2 l i).j + (bandP l' j k).i) (prim 2 l i).a (prim 2 l i).z (src_a (am l') j k) (bandP l' j k).z else 0) = …
    by_cases z : l = l'
    --> z : l = l'
    · subst z; simp only [prim, bandP, if_true, add_comm (16 - l)]; /-> ⊢ ax_ov (l - 16 + (16 - l)) (pa 2 (am l) i) (pz 2 (am l) i) (src_a (am l) j k) (pz 2 (am l) j) = … -/ rfl
    --> z : ¬l = l'
    · rw [if_neg (by simp only [prim, bandP]; omega), if_neg z]
  simp only [sfn, cfn, map_sum, map_smul]
  --> ⊢ ∑ x ∈ range (dr_r l'), src_C (am l') b x • ∑ x_1 ∈ range (kn 7), src_A (am l') x x_1 • (ov (ssrc l a)) (pr (bandP l' x x_1)) = if l = l' then dr_K l a b else 0
  simp +contextual only [ssrc, map_sum, map_smul, LinearMap.sum_apply, LinearMap.smul_apply, ov_pr, e, smul_eq_mul]
  --> ⊢ (∑ x ∈ range (dr_r l'), src_C (am l') b x * ∑ x_1 ∈ range (kn 7), src_A (am l') x x_1 * ∑ x_2 ∈ range (dr_r l), src_C (am l) a x_2 * if l = l' then ax_ov (am l') (pa 2 (am l') x_2) (pz 2 (am l') x_2) (src_a (am l') x x_1) (pz 2 (am l') x) else 0) = if l = l' then dr_K l' a b else 0
  split_ifs with z
  --> z : l = l'
  --> ⊢ ∑ x ∈ range (dr_r l'), src_C (am l') b x * ∑ x_1 ∈ range (kn 7), src_A (am l') x x_1 * ∑ x_2 ∈ range (dr_r l), src_C (am l) a x_2 * … = dr_K l' a b
  · subst z; /-> e : ∀ (i j : ℕ) {k : ℕ}, k ∈ range (kn 7) → pov (prim 2 l i) (bandP l j k) = if l = l then … else 0  ⊢ ∑ x ∈ range (dr_r l), src_C (am l) b x * ∑ x_1 ∈ range (kn 7), src_A (am l) x x_1 * ∑ x_2 ∈ range (dr_r l), src_C (am l) a x_2 * ax_ov (am l) (pa 2 (am l) x_2) (pz 2 (am l) x_2) (src_a (am l) x x_1) (pz 2 (am l) x) = dr_K l a b -/ rfl
  --> z : ¬l = l'
  --> ⊢ ∑ x ∈ range (dr_r l'), src_C (am l') b x * ∑ x_1 ∈ range (kn 7), src_A (am l') x x_1 * ∑ x ∈ range (dr_r l), src_C (am l) a x * 0 = 0
  · simp

theorem sum_flat (f : ℕ → ℕ → ℝ) : ∑ b ∈ range (21 * 32), flat f b = ∑ l ∈ range 21, ∑ k ∈ range (dr_r l), f l k :=
  (sum_range_div_mod 21 32 fun l k => if k < dr_r l then f l k else 0).trans (sum_congr rfl fun l hl => sum_pad (h.sos.2.1 l (mem_range.1 hl)) _)

omit h in
theorem dr_lt {l k : ℕ} (hk : k < dr_r l) : 13 ≤ l ∧ l ≤ 19 := by unfold dr_r at hk; /-> hk : k < if 13 ≤ l ∧ l ≤ 19 then pn 2 (am l) else 0 -/ split_ifs at hk <;> omega

theorem dr_bar {b u l : ℕ} (hb : b < so_A) (hu : u < so_A) (hl : 13 ≤ l ∧ l ≤ 19) : dr_l (so_bar u) (so_bar b) = l ↔ dr_l b u = l := by
  have a := cnA_lt (h.pos_ltA hb)
  --> a : so_lab b < 128 ∧ 12 ≤ so_lab b % 64 ∧ so_lab b % 64 ≤ 20 ∧ so_pos b < ac_n 0 1 (am (so_lab b % 64))
  have c := cnA_lt (h.pos_ltA hu)
  --> c : so_lab u < 128 ∧ 12 ≤ so_lab u % 64 ∧ so_lab u % 64 ≤ 20 ∧ so_pos u < ac_n 0 1 (am (so_lab u % 64))
  rw [dr_l, dr_l, (h.bar_ok hb).2.1, (h.bar_ok hu).2.1]
  --> ⊢ min (so_lab b / 64 * 64 + (32 - so_lab b % 64) + 16 - (so_lab u / 64 * 64 + (32 - so_lab u % 64))) 20 = l ↔ min (so_lab u + 16 - so_lab b) 20 = l
  obtain x | x : so_lab b / 64 = 0 ∨ so_lab b / 64 = 1 := by omega
  all_goals obtain y | y : so_lab u / 64 = 0 ∨ so_lab u / 64 = 1 := by omega
  --> y : so_lab u / 64 = 0
  all_goals (rw [x, y]; omega)

variable {ψ : Config 16 → ℝ} (g : Good ψ)

theorem dress {l k : ℕ} (hk : k < dr_r l) (f : Orb) (c : ℝ) :
    ⟪Fv ψ f - c • vec ψ, ∑ x ∈ range so_A ×ˢ range so_A, (if dr_l x.1 x.2 = l then dr_A x.1 x.2 k else 0) • (h.car g).ev x⟫ =
      ∑ x ∈ range so_A ×ˢ range so_A, (if dr_l x.1 x.2 = l then dr_A x.1 x.2 k else 0) *
        ⟪a1 ψ (so_lab x.1 / 64) (omul (ocj f) (phi0 x.2)), a1 ψ (so_lab x.1 / 64) (phi0 x.1)⟫ := by
  rw [← sub_eq_zero, inner_sum, ← sum_sub_distrib]
  --> ⊢ ∑ x ∈ range so_A ×ˢ range so_A, (⟪Fv ψ f - c • vec ψ, …⟫ - …) = 0
  simp only [real_inner_smul_right, ← mul_sub]
  --> ⊢ ∑ x ∈ range so_A ×ˢ range so_A, … * (⟪Fv ψ f - c • vec ψ, (⋯.car g).ev x⟫ - …) = 0
  apply CharZero.eq_neg_self_iff.1
  --> ⊢ … = -∑ x ∈ range so_A ×ˢ range so_A, (if dr_l x.1 x.2 = l then dr_A x.1 x.2 k else 0) * (⟪Fv ψ f - c • vec ψ, (⋯.car g).ev x⟫ - ⟪(a1 ψ (so_lab x.1 / 64)) ((omul (ocj f)) (phi0 x.2)), (a1 ψ (so_lab x.1 / 64)) (phi0 x.1)⟫)
  rw [← sum_neg_distrib]
  --> ⊢ … = ∑ x ∈ range so_A ×ˢ range so_A, -(… * …)
  have m (x : ℕ × ℕ) (hx : x ∈ range so_A ×ˢ range so_A) : x.1 < so_A ∧ x.2 < so_A := by simpa using hx
  have m1 (x : ℕ × ℕ) (hx : x ∈ range so_A ×ˢ range so_A) : (so_bar x.2, so_bar x.1) ∈ range so_A ×ˢ range so_A := by
    simp [(h.bar_ok (m x hx).1).1, (h.bar_ok (m x hx).2).1]
  have m2 (x : ℕ × ℕ) (hx : x ∈ range so_A ×ˢ range so_A) : (so_bar (so_bar x.1), so_bar (so_bar x.2)) = x := by rw [h.bar_bar (m x hx).1, h.bar_bar (m x hx).2]
  refine sum_nbij' (fun x => (so_bar x.2, so_bar x.1)) (fun x => (so_bar x.2, so_bar x.1)) m1 m1 m2 m2 fun x hx => ?_
  --> x : ℕ × ℕ;  hx : x ∈ range so_A ×ˢ range so_A
  --> ⊢ … = -((if dr_l (so_bar x.2, so_bar x.1).1 (so_bar x.2, so_bar x.1).2 = l then dr_A (so_bar x.2, so_bar x.1).1 (so_bar x.2, so_bar x.1).2 k else 0) * (⟪Fv ψ f - c • vec ψ, (⋯.car g).ev (so_bar x.2, so_bar x.1)⟫ - ⟪(a1 ψ (so_lab (so_bar x.2, so_bar x.1).1 / 64)) ((omul (ocj f)) (phi0 (so_bar x.2, so_bar x.1).2)), (a1 ψ (so_lab (so_bar x.2, so_bar x.1).1 / 64)) (phi0 (so_bar x.2, so_bar x.1).1)⟫))
  obtain ⟨b, u⟩ := x
  --> b u : ℕ;  hx : (b, u) ∈ range so_A ×ˢ range so_A  ⊢ (long)
  obtain ⟨hb, hu⟩ := m _ hx
  --> hb : (b, u).1 < so_A;  hu : (b, u).2 < so_A  ⊢ (long)
  simp only at hb hu ⊢
  --> hb : b < so_A;  hu : u < so_A  ⊢ (long)
  simp only [h.dr_bar hb hu (dr_lt hk)]
  --> ⊢ (if dr_l b u = l then dr_A b u k else 0) * (⟪Fv ψ f - c • vec ψ, (⋯.car g).ev (b, u)⟫ - ⟪(a1 ψ (so_lab b / 64)) ((omul (ocj f)) (phi0 u)), (a1 ψ (so_lab b / 64)) (phi0 b)⟫) = -((if dr_l b u = l then dr_A (so_bar u) (so_bar b) k else 0) * (⟪Fv ψ f - c • vec ψ, (⋯.car g).ev (so_bar u, so_bar b)⟫ - ⟪(a1 ψ (so_lab (so_bar u) / 64)) ((omul (ocj f)) (phi0 (so_bar b))), (a1 ψ (so_lab (so_bar u) / 64)) (phi0 (so_bar u))⟫))
  split_ifs with z
  swap; /-> z : ¬dr_l b u = l  ⊢ 0 * … = -(0 * …) -/ simp
  --> z : dr_l b u = l  ⊢ dr_A b u k * … = -(dr_A (so_bar u) (so_bar b) k * …)
  have r := dr_lt hk
  --> r : 13 ≤ l ∧ l ≤ 19
  have lb := cnA_lt (h.pos_ltA hb)
  --> lb : so_lab b < 128 ∧ 12 ≤ so_lab b % 64 ∧ so_lab b % 64 ≤ 20 ∧ so_pos b < ac_n 0 1 (am (so_lab b % 64))
  have lu := cnA_lt (h.pos_ltA hu)
  --> lu : so_lab u < 128 ∧ 12 ≤ so_lab u % 64 ∧ so_lab u % 64 ≤ 20 ∧ so_pos u < ac_n 0 1 (am (so_lab u % 64))
  obtain ⟨b1, b2, -⟩ := h.bar_ok hb
  --> b1 : so_bar b < so_A;  b2 : so_lab (so_bar b) = so_lab b / 64 * 64 + (32 - so_lab b % 64)
  obtain ⟨u1, u2, -⟩ := h.bar_ok hu
  --> u1 : so_bar u < so_A;  u2 : so_lab (so_bar u) = so_lab u / 64 * 64 + (32 - so_lab u % 64)
  unfold dr_l at z
  --> z : min (so_lab u + 16 - so_lab b) 20 = l
  have s0 : so_lab u / 64 = so_lab b / 64 := by omega
  have s1 : so_lab (so_bar u) / 64 = so_lab b / 64 := by omega
  have s2 : so_lab (so_bar b) / 64 = so_lab b / 64 := by omega
  have cm := Fv_comm (ψ := ψ) (s := so_lab b / 64) (by omega) f (phi0 u) (phi0 b)
  --> cm : ⟪Fv ψ f, (cr (so_lab b / 64) (phi0 u)) (((an (so_lab b / 64)) (phi0 b)) (vec ψ))⟫ - ⟪Fv ψ f, (cr (so_lab b / 64) (ocj (phi0 b))) (((an (so_lab b / 64)) (ocj (phi0 u))) (vec ψ))⟫ = ⟪(a1 ψ (so_lab b / 64)) ((omul (ocj f)) (phi0 u)), (a1 ψ (so_lab b / 64)) (phi0 b)⟫ - ⟪(a1 ψ (so_lab b / 64)) ((omul (ocj f)) (ocj (phi0 b))), (a1 ψ (so_lab b / 64)) (ocj (phi0 u))⟫
  have cj := a1_cj (ψ := ψ) (so_lab b / 64) (phi0 u) (phi0 b)
  --> cj : ⟪(a1 ψ (so_lab b / 64)) (ocj (phi0 u)), (a1 ψ (so_lab b / 64)) (ocj (phi0 b))⟫ = ⟪(a1 ψ (so_lab b / 64)) (phi0 u), (a1 ψ (so_lab b / 64)) (phi0 b)⟫
  have ad (f g) : ⟪vec ψ, cr (so_lab b / 64) f (an (so_lab b / 64) g (vec ψ))⟫ = ⟪a1 ψ (so_lab b / 64) g, a1 ψ (so_lab b / 64) f⟫ := by
    rw [real_inner_comm, cr_adj]; /-> ⊢ ⟪((an (so_lab b / 64)) g) (vec ψ), ((an (so_lab b / 64)) f) (vec ψ)⟫ = … -/ rfl
  have an := h.leA
  --> an : so_A ≤ so_n
  simp only [CAR.ev, h.car_a g (hb.trans_le an), h.car_c g (hu.trans_le an), h.car_a g (u1.trans_le an), h.car_c g (b1.trans_le an), LabOk.car_Ψ,
    s0, s1, s2, h.phi_bar hb, h.phi_bar hu, inner_sub_left, real_inner_smul_left, ad, cj, dr_A, h.bar_bar hb, h.bar_bar hu,
    real_inner_comm (a1 ψ (so_lab b / 64) (phi0 b)) (a1 ψ (so_lab b / 64) (phi0 u))]
  linear_combination (dr_X b u k - dr_X (so_bar u) (so_bar b) k) * cm

theorem energy1 : nuc_E + 120 * kw0 - 8 * ∑ k ∈ range (kn 7), kc 7 k - (∑ k ∈ range (pn 2 0), src_c k ^ 2) / 2 + One ψ 0 V1 + One ψ 1 V1 +
    (h.car g).L2 so_A (asym bz_W) / 2 + ∑ t ∈ range 18, ∑ u ∈ range 18, ∑ a ∈ range so_n, ∑ b ∈ range so_n, bz_g t u a b * (h.car g).Γ a b t u +
    ∑ b ∈ range so_A, ⟪a1 ψ (so_lab b / 64) (Fo b), a1 ψ (so_lab b / 64) (phi0 b)⟫ - (h.car g).GG so_A dr_AA (fun _ _ => 0) 0 / 2 ≤ (molecule 16 11 nuclei).energy ψ := by
  have hK (r) (hr : 0 ≤ r) : 0.000001 ≤ (KK 6).f r := (pt_all h.pt hr).elim fun _ a => a.1.1
  have E := g.energy_ge (K := KK 6) (L := KK 7) (w0 := kw0) (by norm_num) hK (fun r hr => (pt_all h.pt hr.le).elim fun _ a => a.1.2.trans (a.2 hr))
    (fun k hk => (h.kl hk).1) (n := 21 * 32) (s := flat ssrc) (f := flat sfn) (fun b => by
      --> b : ℕ  ⊢ Conv (KK 7) (flat ssrc b) (flat sfn b)
      unfold flat; split_ifs
      --> h✝ : b % 32 < dr_r (b / 32)  ⊢ Conv (KK 7) (ssrc (b / 32) (b % 32)) (sfn (b / 32) (b % 32))
      · exact Conv.sum _ _ fun j _ => h.conv_cfn _ j
      --> h✝ : ¬b % 32 < dr_r (b / 32)  ⊢ Conv (KK 7) 0 0
      · intro x; simp) (psd_congr h.sos.2.2.1 fun a _ b _ => by
      --> a : ℕ;  x✝¹ : a < 21 * 32;  b : ℕ;  x✝ : b < 21 * 32
      --> ⊢ ((if a = b then 1 else 0) - if a % 32 < dr_r (a / 32) ∧ b % 32 < dr_r (b / 32) ∧ a / 32 = b / 32 then dr_K (a / 32) (a % 32) (b % 32) else 0) = dl a b - (ov (flat ssrc a)) (flat sfn b)
      refine congrArg₂ _ rfl ?_
      --> ⊢ (if … then dr_K (a / 32) (a % 32) (b % 32) else 0) = (ov (flat ssrc a)) (flat sfn b)
      by_cases x : a % 32 < dr_r (a / 32) <;> by_cases y : b % 32 < dr_r (b / 32) <;> simp [flat, x, y, h.ov_src]) (flat scf)
  --> E : nuclearRepulsion nuclei + 120 * kw0 - 8 * (KK 7).f 0 + One ψ 0 (vone (21 * 32) (flat sfn) (flat scf)) + One ψ 1 (vone (21 * 32) (flat sfn) (flat scf)) + (∑ s ∈ range 2, ∑ t ∈ range 2, Two ψ (KK 6) s t) / 2 + (∑ b ∈ range (21 * 32), (⟪Fv ψ (flat sfn b) - flat scf b • vec ψ, Fv ψ (flat sfn b) - flat scf b • vec ψ⟫ - flat scf b ^ 2)) / 2 ≤ (molecule 16 11 nuclei).energy ψ
  have T := h.two_ge g (by norm_num) hK
  --> T : (⋯.car g).L2 so_A (asym bz_W) + 2 * ∑ t ∈ range 18, ∑ u ∈ range 18, ∑ a ∈ range so_n, ∑ b ∈ range so_n, bz_g t u a b * (⋯.car g).Γ a b t u ≤ ∑ s ∈ range 2, ∑ t ∈ range 2, Two ψ (KK 6) s t
  rw [nuc_rep, show (KK 7).f 0 = ∑ k ∈ range (kn 7), kc 7 k by simp [Ker.f, KK], sum_sub_distrib, ← V1] at E
  --> E : nuc_E + 120 * kw0 - 8 * ∑ k ∈ range (kn 7), kc 7 k + One ψ 0 V1 + One ψ 1 V1 + … + (∑ x ∈ range (21 * 32), ⟪Fv ψ (flat sfn x) - flat scf x • vec ψ, Fv ψ (flat sfn x) - flat scf x • vec ψ⟫ - ∑ x ∈ range (21 * 32), flat scf x ^ 2) / 2 ≤ (molecule 16 11 nuclei).energy ψ
  have e1 : ∑ b ∈ range (21 * 32), flat scf b ^ 2 = ∑ k ∈ range (pn 2 0), src_c k ^ 2 := by
    refine Eq.trans (sum_congr rfl fun b _ => by simp [flat]) ((h.sum_flat fun l k => scf l k ^ 2).trans ?_)
    --> ⊢ ∑ l ∈ range 21, ∑ k ∈ range (dr_r l), scf l k ^ 2 = ∑ k ∈ range (pn 2 0), src_c k ^ 2
    rw [sum_eq_single_of_mem 16 (by simp) fun l _ z => by simp [scf, z]]; /-> ⊢ ∑ k ∈ range (dr_r 16), scf 16 k ^ 2 = ∑ k ∈ range (pn 2 0), src_c k ^ 2 -/ simp [scf, dr_r, am]
  have e2 : ∑ l ∈ range 21, ∑ k ∈ range (dr_r l), nsq (Fv ψ (sfn l k) - scf l k • vec ψ) ≤
      ∑ b ∈ range (21 * 32), ⟪Fv ψ (flat sfn b) - flat scf b • vec ψ, Fv ψ (flat sfn b) - flat scf b • vec ψ⟫ := by
    rw [← h.sum_flat]
    --> ⊢ ∑ b ∈ range (21 * 32), flat (fun l k => …) b ≤ …
    refine sum_le_sum fun b _ => ?_
    --> b : ℕ;  x✝ : b ∈ range (21 * 32)
    --> ⊢ flat (fun l k => nsq (Fv ψ (sfn l k) - scf l k • vec ψ)) b ≤ ⟪Fv ψ (flat sfn b) - flat scf b • vec ψ, Fv ψ (flat sfn b) - flat scf b • vec ψ⟫
    unfold flat; split_ifs
    --> h✝ : b % 32 < dr_r (b / 32)
    --> ⊢ … (b / 32) (b % 32) ≤ ⟪Fv ψ (sfn (b / 32) (b % 32)) - scf (b / 32) (b % 32) • vec ψ, Fv ψ (sfn (b / 32) (b % 32)) - scf (b / 32) (b % 32) • vec ψ⟫
    exacts [le_rfl, real_inner_self_nonneg]
  have bl (b u) : dr_l b u ∈ range 21 := by unfold dr_l; /-> ⊢ min (so_lab u + 16 - so_lab b) 20 ∈ range 21 -/ simp
  have e3 : (h.car g).GG so_A dr_AA (fun _ _ => 0) 0 = _ := Eq.trans (by simp [CAR.GG, CAR.L1, dr_AA])
    (gram_blk_eq (range so_A ×ˢ range so_A) (range 21) (fun x => dr_l x.1 x.2) (fun x _ => bl _ _) dr_r (fun x => dr_A x.1 x.2) (h.car g).ev)
  --> e3 : (⋯.car g).GG so_A dr_AA (fun x x_1 => 0) 0 = ∑ b ∈ range 21, ∑ k ∈ range (dr_r b), nsq (∑ x ∈ range so_A ×ˢ range so_A, (if dr_l x.1 x.2 = b then dr_A x.1 x.2 k else 0) • (⋯.car g).ev x)
  have e4 := sum_nonneg (s := range 21) fun l _ => sum_nonneg (s := range (dr_r l)) fun k _ => nsq_nonneg
    (Fv ψ (sfn l k) - scf l k • vec ψ - ∑ x ∈ range so_A ×ˢ range so_A, (if dr_l x.1 x.2 = l then dr_A x.1 x.2 k else 0) • (h.car g).ev x)
  --> e4 : 0 ≤ ∑ i ∈ range 21, ∑ i_1 ∈ range (dr_r i), nsq (Fv ψ (sfn i i_1) - scf i i_1 • vec ψ - ∑ x ∈ range so_A ×ˢ range so_A, (if dr_l x.1 x.2 = i then dr_A x.1 x.2 i_1 else 0) • (⋯.car g).ev x)
  simp only [nsq_sub (Fv _ _ - _), sum_add_distrib, sum_sub_distrib, ← mul_sum] at e4
  --> e4 : 0 ≤ ∑ x ∈ range 21, ∑ x_1 ∈ range (dr_r x), nsq (Fv ψ (sfn x x_1) - scf x x_1 • vec ψ) - 2 * ∑ i ∈ range 21, ∑ i_1 ∈ range (dr_r i), ⟪…, …⟫ + ∑ x ∈ range 21, ∑ x_1 ∈ range (dr_r x), nsq (∑ x_2 ∈ range so_A ×ˢ range so_A, (if dr_l x_2.1 x_2.2 = x then dr_A x_2.1 x_2.2 x_1 else 0) • (⋯.car g).ev x_2)
  have e5 : ∑ l ∈ range 21, ∑ k ∈ range (dr_r l), ⟪Fv ψ (sfn l k) - scf l k • vec ψ,
      ∑ x ∈ range so_A ×ˢ range so_A, (if dr_l x.1 x.2 = l then dr_A x.1 x.2 k else 0) • (h.car g).ev x⟫ =
      ∑ b ∈ range so_A, ⟪a1 ψ (so_lab b / 64) (Fo b), a1 ψ (so_lab b / 64) (phi0 b)⟫ := by
    rw [sum_congr rfl fun l _ => (sum_congr rfl fun k hk => h.dress g (mem_range.1 hk) _ _).trans sum_comm, sum_comm, sum_product]
    --> ⊢ ∑ x ∈ range so_A, ∑ y ∈ range so_A, ∑ x_1 ∈ range 21, ∑ x_2 ∈ range (dr_r x_1), (if dr_l (x, y).1 (x, y).2 = x_1 then dr_A (x, y).1 (x, y).2 x_2 else 0) * ⟪(a1 ψ (so_lab (x, y).1 / 64)) ((omul (ocj (sfn x_1 x_2))) (phi0 (x, y).2)), (a1 ψ (so_lab (x, y).1 / 64)) (phi0 (x, y).1)⟫ = …
    refine sum_congr rfl fun b _ => ?_
    --> b : ℕ;  x✝ : b ∈ range so_A
    --> ⊢ ∑ y ∈ range so_A, ∑ x ∈ range 21, ∑ x_1 ∈ range (dr_r x), (if dr_l (b, y).1 (b, y).2 = x then dr_A (b, y).1 (b, y).2 x_1 else 0) * ⟪(a1 ψ (so_lab (b, y).1 / 64)) ((omul (ocj (sfn x x_1))) (phi0 (b, y).2)), (a1 ψ (so_lab (b, y).1 / 64)) (phi0 (b, y).1)⟫ = …
    simp only [Fo, map_sum, map_smul, sum_inner, real_inner_smul_left]
    --> ⊢ ∑ x ∈ range so_A, ∑ x_1 ∈ range 21, ∑ x_2 ∈ range (dr_r x_1), (if dr_l b x = x_1 then dr_A b x x_2 else 0) * ⟪(a1 ψ (so_lab b / 64)) ((omul (ocj (sfn x_1 x_2))) (phi0 x)), (a1 ψ (so_lab b / 64)) (phi0 b)⟫ = ∑ x ∈ range so_A, ∑ x_1 ∈ range (dr_r (dr_l b x)), dr_A b x x_1 * ⟪(a1 ψ (so_lab b / 64)) ((omul (ocj (sfn (dr_l b x) x_1))) (phi0 x)), (a1 ψ (so_lab b / 64)) (phi0 b)⟫
    refine sum_congr rfl fun u _ => ?_
    --> u : ℕ;  x✝ : u ∈ range so_A
    --> ⊢ ∑ x ∈ range 21, ∑ x_1 ∈ range (dr_r x), (if dr_l b u = x then dr_A b u x_1 else 0) * ⟪(a1 ψ (so_lab b / 64)) ((omul (ocj (sfn x x_1))) (phi0 u)), (a1 ψ (so_lab b / 64)) (phi0 b)⟫ = ∑ x ∈ range (dr_r (dr_l b u)), dr_A b u x * ⟪(a1 ψ (so_lab b / 64)) ((omul (ocj (sfn (dr_l b u) x))) (phi0 u)), (a1 ψ (so_lab b / 64)) (phi0 b)⟫
    rw [sum_eq_single_of_mem _ (bl b u) fun l _ z => by simp [z.symm]]; /-> ⊢ ∑ x ∈ range (dr_r (dr_l b u)), (if dr_l b u = dr_l b u then dr_A b u x else 0) * … = ∑ x ∈ range (dr_r (dr_l b u)), dr_A b u x * ⟪(a1 ψ (so_lab b / 64)) ((omul (ocj (sfn (dr_l b u) x))) (phi0 u)), (a1 ψ (so_lab b / 64)) (phi0 b)⟫ -/ simp only [if_true]
  linarith

theorem Z0_lab {b u c v : ℕ} (hb : b < so_A) (hu : u < so_A) (hc : c < so_A) (hv : v < so_A) (z : so_lab b + so_lab v ≠ so_lab c + so_lab u) : sq_G b u c v = 0 := by
  have e1 : sq_Z 0 b u c v = 0 := by
    rw [sq_Z_eq]; split_ifs with e
    --> e : sq_b 0 b u = sq_b 0 c v  ⊢ ∑ k ∈ range (sq_r 0 (sq_b 0 b u)), sq_L 0 b u k * sq_L 0 c v k = 0
    · rw [show sq_b 0 b u = 0 by have := (h.sos.1.2.2 b hb u hu).1; have := (h.sos.1.2.2 c hc v hv).1; omega, h.sos.1.1]; /-> ⊢ ∑ k ∈ range 0, sq_L 0 b u k * sq_L 0 c v k = 0 -/ rfl
    --> e : ¬sq_b 0 b u = sq_b 0 c v  ⊢ 0 = 0
    · rfl
  have e2 : dr_AA b u c v = 0 := by
    unfold dr_AA; split_ifs with e
    --> e : dr_l b u = dr_l c v  ⊢ ∑ k ∈ range (dr_r (dr_l b u)), dr_A b u k * dr_A c v k = 0
    · exact sum_eq_zero fun k hk => by have := dr_lt (mem_range.1 hk); unfold dr_l at *; /-> e : min (so_lab u + 16 - so_lab b) 20 = min (so_lab v + 16 - so_lab c) 20;  k : ℕ;  hk : k ∈ range (dr_r (min (so_lab u + 16 - so_lab b) 20));  this : 13 ≤ min (so_lab u + 16 - so_lab b) 20 ∧ min (so_lab u + 16 - so_lab b) 20 ≤ 19 -/ omega
    --> e : ¬dr_l b u = dr_l c v  ⊢ 0 = 0
    · rfl
  rw [sq_G, e1, e2, FoldOk.GA_lab z]; /-> ⊢ 0 + 0.5 * 0 + (1 + fo_xi) * 0 = 0 -/ simp

theorem Z1_lab {p q r s : ℕ} (hp : p < so_A) (hq : q < so_A) (hr : r < so_A) (hs : s < so_A) (z : so_lab p + so_lab q ≠ so_lab r + so_lab s) : sq_Z 1 p q r s = 0 := by
  rw [sq_Z_eq]; split_ifs with e
  --> e : sq_b 1 p q = sq_b 1 r s  ⊢ ∑ k ∈ range (sq_r 1 (sq_b 1 p q)), sq_L 1 p q k * sq_L 1 r s k = 0
  · rw [show sq_b 1 p q = 0 by have := (h.sos.1.2.2 p hp q hq).2; have := (h.sos.1.2.2 r hr s hs).2; omega, h.sos.1.2.1]; /-> ⊢ ∑ k ∈ range 0, sq_L 1 p q k * sq_L 1 r s k = 0 -/ rfl
  --> e : ¬sq_b 1 p q = sq_b 1 r s  ⊢ 0 = 0
  · rfl

theorem sqC_lab {p q r s : ℕ} (hp : p < so_A) (hq : q < so_A) (hr : r < so_A) (hs : s < so_A) (z : so_lab p + so_lab q ≠ so_lab r + so_lab s) : sq_C p q r s = 0 := by
  rw [sq_C, h.Z0_lab hp hs hr hq z, h.Z1_lab hp hq hr hs z, bz_W, if_neg (by omega)]
  --> ⊢ (0.5 * 0 + 0 - 0 + if q = s then ∑ y ∈ range 2, if so_lab q / 64 = y then sq_S y p r - sq_S (2 + y) p r else 0 else 0) = 0
  by_cases e : q = s
  --> e : q = s
  · subst e; /-> hs : q < so_A;  z : so_lab p + so_lab q ≠ so_lab r + so_lab q  ⊢ (0.5 * 0 + 0 - 0 + if q = q then … else 0) = 0 -/ simp [sq_S, show so_lab p ≠ so_lab r by omega]
  --> e : ¬q = s
  · simp [e]

theorem sqB_lab {p q : ℕ} (z : so_lab p ≠ so_lab q) : sq_B p q = 0 := by
  rw [sq_B, h.B_lab z, zero_add, if_neg (c := p = q) fun e => z (e ▸ rfl), sub_zero]
  --> ⊢ (if p < so_A ∧ q < so_A then sq_B1 p q else 0) = 0
  split_ifs with w
  swap; /-> w : ¬(p < so_A ∧ q < so_A)  ⊢ 0 = 0 -/ rfl
  --> w : p < so_A ∧ q < so_A  ⊢ sq_B1 p q = 0
  obtain ⟨hp, hq⟩ := w
  --> hp : p < so_A;  hq : q < so_A
  rw [sq_B1, sum_eq_zero fun u hu => h.Z0_lab hp (mem_range.1 hu) hq (mem_range.1 hu) (by omega), sum_eq_zero (s := range so_A) fun r hr => ?_, sq_g,
    if_neg (by have := (h.sos.1.2.2 p hp q hq).1; omega), FoldOk.g1_lab z]
  --> ⊢ 0 + 2 * (0 + (1 + fo_xi) * 0) - 0 - sq_S 4 p q + ∑ y ∈ range 2, ((sq_N y - if so_lab q / 64 = y then 1 else 0) * (sq_S y p q - sq_S (2 + y) p q) - if p = q then sq_tr (2 + y) * if so_lab p / 64 = y then 1 else 0 else 0) = 0
  · simp [sq_S, z, show p ≠ q from fun e => z (e ▸ rfl)]
  --> r : ℕ;  hr : r ∈ range so_A  ⊢ sq_Z 1 p r q r - sq_Z 1 r p q r - sq_Z 1 p r r q + sq_Z 1 r p r q = 0
  · have hr := mem_range.1 hr
    --> hr : r < so_A
    rw [h.Z1_lab hp hr hq hr (by omega), h.Z1_lab hr hp hq hr (by omega), h.Z1_lab hp hr hr hq (by omega), h.Z1_lab hr hp hr hq (by omega)]; /-> ⊢ 0 - 0 - 0 + 0 = 0 -/ simp

section
variable {H : Type} [SeminormedAddCommGroup H] [InnerProductSpace ℝ H] (m : CAR H)

theorem D_nonneg : 0 ≤ m.L2 so_A sq_D := by
  let w (l i : ℕ) : H := ∑ x ∈ PP so_A, (if so_lab x.1 + so_lab x.2 = l then if dd_p x.1 x.2 = i then 1 else 0 else 0 : ℝ) • m.dv x
  refine (sum_nonneg (s := range 256) fun l hl => psd_trace (B := fun i j => ⟪w l i, w l j⟫) (h.sos.2.2.2.2.1 l (mem_range.1 hl))
    (fun x => (real_inner_self_nonneg.trans_eq (inner_ss (range (dd_n l)) (range (dd_n l)) x x (w l) (w l))).trans_eq
      (sum_congr rfl fun _ _ => sum_congr rfl fun _ _ => by ring)) fun _ _ _ _ => real_inner_comm _ _).trans_eq ?_
  --> ⊢ ∑ i ∈ range 256, ∑ i_1 ∈ range (dd_n i), ∑ j ∈ range (dd_n i), sq_D (dd_m i i_1 0) (dd_m i i_1 1) (dd_m i j 0) (dd_m i j 1) * ⟪w i i_1, w i j⟫ = m.L2 so_A sq_D
  simp only [w, inner_ss, mul_sum]
  --> ⊢ ∑ x ∈ range 256, ∑ x_1 ∈ range (dd_n x), ∑ x_2 ∈ range (dd_n x), ∑ x_3 ∈ PP so_A, ∑ i ∈ PP so_A, sq_D (dd_m x x_1 0) (dd_m x x_1 1) (dd_m x x_2 0) (dd_m x x_2 1) * (((if so_lab x_3.1 + so_lab x_3.2 = x then if dd_p x_3.1 x_3.2 = x_1 then 1 else 0 else 0) * if so_lab i.1 + so_lab i.2 = x then if dd_p i.1 i.2 = x_2 then 1 else 0 else 0) * ⟪m.dv x_3, m.dv i⟫) = m.L2 so_A sq_D
  simp only [sum_comm (s := range _) (t := PP so_A)]
  --> ⊢ ∑ x ∈ PP so_A, ∑ y ∈ PP so_A, ∑ x_1 ∈ range 256, ∑ x_2 ∈ range (dd_n x_1), ∑ x_3 ∈ range (dd_n x_1), sq_D (dd_m x_1 x_2 0) (dd_m x_1 x_2 1) (dd_m x_1 x_3 0) (dd_m x_1 x_3 1) * (((if so_lab x.1 + so_lab x.2 = x_1 then if dd_p x.1 x.2 = x_2 then 1 else 0 else 0) * if so_lab y.1 + so_lab y.2 = x_1 then if dd_p y.1 y.2 = x_3 then 1 else 0 else 0) * ⟪m.dv x, m.dv y⟫) = m.L2 so_A sq_D
  refine sum_congr rfl fun x hx => ?_
  --> x : ℕ × ℕ;  hx : x ∈ PP so_A  ⊢ … = ∑ y ∈ PP so_A, sq_D x.1 x.2 y.1 y.2 * m.Γ x.1 x.2 y.1 y.2
  refine sum_congr rfl fun y hy => ?_
  --> y : ℕ × ℕ;  hy : y ∈ PP so_A
  --> ⊢ ∑ x_1 ∈ range 256, ∑ x_2 ∈ range (dd_n x_1), ∑ x_3 ∈ range (dd_n x_1), sq_D (dd_m x_1 x_2 0) (dd_m x_1 x_2 1) (dd_m x_1 x_3 0) (dd_m x_1 x_3 1) * (((if so_lab x.1 + so_lab x.2 = x_1 then if dd_p x.1 x.2 = x_2 then 1 else 0 else 0) * if so_lab y.1 + so_lab y.2 = x_1 then if dd_p y.1 y.2 = x_3 then 1 else 0 else 0) * ⟪m.dv x, m.dv y⟫) = sq_D x.1 x.2 y.1 y.2 * m.Γ x.1 x.2 y.1 y.2
  obtain ⟨x2, x1⟩ := mem_PP.1 hx
  --> x2 : x.2 < x.1;  x1 : x.1 < so_A
  obtain ⟨y2, y1⟩ := mem_PP.1 hy
  --> y2 : y.2 < y.1;  y1 : y.1 < so_A
  have cx := h.sos.2.2.2.1 _ x1 _ x2
  --> cx : dd_p x.1 x.2 < dd_n (so_lab x.1 + so_lab x.2) ∧ dd_m (so_lab x.1 + so_lab x.2) (dd_p x.1 x.2) 0 = x.1 ∧ dd_m (so_lab x.1 + so_lab x.2) (dd_p x.1 x.2) 1 = x.2
  have cy := h.sos.2.2.2.1 _ y1 _ y2
  --> cy : dd_p y.1 y.2 < dd_n (so_lab y.1 + so_lab y.2) ∧ dd_m (so_lab y.1 + so_lab y.2) (dd_p y.1 y.2) 0 = y.1 ∧ dd_m (so_lab y.1 + so_lab y.2) (dd_p y.1 y.2) 1 = y.2
  rw [sum_eq_single_of_mem (so_lab x.1 + so_lab x.2) (by
    --> ⊢ so_lab x.1 + so_lab x.2 ∈ range 256
    have := (cnA_lt (h.pos_ltA x1)).1; have := (cnA_lt (h.pos_ltA (x2.trans x1))).1; simp; omega) fun l _ z => by simp [z.symm]]
  by_cases z : so_lab y.1 + so_lab y.2 = so_lab x.1 + so_lab x.2
  --> z : so_lab y.1 + so_lab y.2 = so_lab x.1 + so_lab x.2  ⊢ (long)
  · rw [z] at cy
    --> cy : dd_p y.1 y.2 < dd_n (so_lab x.1 + so_lab x.2) ∧ dd_m (so_lab x.1 + so_lab x.2) (dd_p y.1 y.2) 0 = y.1 ∧ dd_m (so_lab x.1 + so_lab x.2) (dd_p y.1 y.2) 1 = y.2
    --> ⊢ (long)
    simp [z, cx, cy, CAR.Γ, CAR.dv]
  --> z : ¬so_lab y.1 + so_lab y.2 = so_lab x.1 + so_lab x.2  ⊢ (long)
  · have a := x2.trans x1
    --> a : x.2 < so_A  ⊢ (long)
    have b := y2.trans y1
    --> b : y.2 < so_A  ⊢ (long)
    rw [sq_D.eq_1 x.1, h.C_lab x1 x2 y2 (by omega), h.sqC_lab x1 a y1 b (by omega), h.sqC_lab a x1 y1 b (by omega), h.sqC_lab x1 a b y1 (by omega), h.sqC_lab a x1 b y1 (by omega)]
    simp [z]

omit h in
theorem count_eq (y : ℕ) (T : m.Counts (fun p => dl (so_lab p / 64) y) (sq_N y)) :
    0 ≤ sq_tr (2 + y) * sq_N y + m.L1 so_A (fun p q => (sq_N y - (if so_lab q / 64 = y then 1 else 0)) * (sq_S y p q - sq_S (2 + y) p q) -
      (if p = q then sq_tr (2 + y) * (if so_lab p / 64 = y then 1 else 0) else 0)) -
      m.L2 so_A (asym fun p q r s => if q = s then dl (so_lab q / 64) y * (sq_S y p r - sq_S (2 + y) p r) else 0) := by
  have a : 0 ≤ ∑ p ∈ range so_A, ∑ q ∈ range so_A, sq_S y p q * _ := blk_nonneg (range so_A) so_lab so_cnA (sq_l y) _ (T.cp so_A)
  --> a : 0 ≤ ∑ p ∈ range so_A, ∑ q ∈ range so_A, sq_S y p q * m.Cp so_A (fun p => dl (so_lab p / 64) y) (sq_N y) p q
  have b : 0 ≤ ∑ p ∈ range so_A, ∑ q ∈ range so_A, sq_S (2 + y) p q * _ := blk_nonneg (range so_A) so_lab so_cnA (sq_l (2 + y)) _ (T.ch so_A)
  --> b : 0 ≤ ∑ p ∈ range so_A, ∑ q ∈ range so_A, sq_S (2 + y) p q * (dl p q * (sq_N y - ∑ r ∈ range so_A, dl (so_lab r / 64) y * m.γ r r) - m.Cp so_A (fun p => dl (so_lab p / 64) y) (sq_N y) p q)
  have c := m.Cp_eq so_A (fun p => dl (so_lab p / 64) y) (sq_N y) fun p q => sq_S y p q - sq_S (2 + y) p q
  --> c : ∑ p ∈ range so_A, ∑ q ∈ range so_A, (sq_S y p q - sq_S (2 + y) p q) * m.Cp so_A (fun p => dl (so_lab p / 64) y) (sq_N y) p q = (m.L1 so_A fun p q => (sq_N y - dl (so_lab q / 64) y) * (sq_S y p q - sq_S (2 + y) p q)) - m.L2 so_A (asym fun p q r s => if q = s then dl (so_lab q / 64) y * (sq_S y p r - sq_S (2 + y) p r) else 0)
  simp only [mul_sub (sq_S _ _ _), sum_sub_distrib, mul_left_comm (sq_S _ _ _) (dl _ _), sub_mul _ _ (m.Cp _ _ _ _ _)] at b c
  --> b : 0 ≤ ∑ x ∈ range so_A, ∑ x_1 ∈ range so_A, dl x x_1 * (sq_S (2 + y) x x_1 * sq_N y - sq_S (2 + y) x x_1 * …) - ∑ x ∈ range so_A, ∑ x_1 ∈ range so_A, sq_S (2 + y) x x_1 * m.Cp so_A (fun p => dl (so_lab p / 64) y) (sq_N y) x x_1
  --> c : ∑ x ∈ range so_A, ∑ x_1 ∈ range so_A, sq_S y x x_1 * m.Cp so_A (fun p => dl (so_lab p / 64) y) (sq_N y) x x_1 - ∑ x ∈ range so_A, ∑ x_1 ∈ range so_A, sq_S (2 + y) x x_1 * m.Cp so_A (fun p => dl (so_lab p / 64) y) (sq_N y) x x_1 = …
  rw [sum_congr rfl fun p hp => sum_dl hp _, sum_sub_distrib, ← sum_mul, ← sum_mul, ← sq_tr] at b
  --> b : 0 ≤ sq_tr (2 + y) * sq_N y - sq_tr (2 + y) * … - …
  rw [m.L1_sub, m.L1_diag]
  --> ⊢ 0 ≤ sq_tr (2 + y) * sq_N y + ((m.L1 so_A fun p q => …) - ∑ p ∈ range so_A, (sq_tr (2 + y) * if so_lab p / 64 = y then 1 else 0) * m.γ p p) - …
  simp only [mul_assoc (sq_tr _), ← mul_sum, dl] at a b c ⊢
  --> a : 0 ≤ ∑ p ∈ range so_A, ∑ q ∈ range so_A, sq_S y p q * m.Cp so_A (fun p => if so_lab p / 64 = y then 1 else 0) (sq_N y) p q
  --> b : 0 ≤ sq_tr (2 + y) * sq_N y - sq_tr (2 + y) * ∑ r ∈ range so_A, (if so_lab r / 64 = y then 1 else 0) * m.γ r r - ∑ x ∈ range so_A, ∑ x_1 ∈ range so_A, sq_S (2 + y) x x_1 * m.Cp so_A (fun p => if so_lab p / 64 = y then 1 else 0) (sq_N y) x x_1
  --> ⊢ 0 ≤ sq_tr (2 + y) * sq_N y + (… - sq_tr (2 + y) * ∑ i ∈ range so_A, (if so_lab i / 64 = y then 1 else 0) * m.γ i i) - m.L2 so_A (asym fun p q r s => if q = s then (if so_lab q / 64 = y then 1 else 0) * (sq_S y p r - sq_S (2 + y) p r) else 0)
  linarith

theorem sos' (T : ∀ y < 2, Nonempty (m.Counts (fun p => dl (so_lab p / 64) y) (sq_N y))) : -sq_c - m.L1 so_n sq_B ≤ m.L2 so_A (asym bz_W) / 2 +
    ∑ t ∈ range 18, ∑ u ∈ range 18, ∑ a ∈ range so_n, ∑ b ∈ range so_n, bz_g t u a b * m.Γ a b t u - m.GG so_A dr_AA (fun _ _ => 0) 0 / 2 := by
  have F := h.folded m
  --> F : m.L2 so_A fo_C - m.L1 so_n fo_B - fo_c - (1 + fo_xi) * m.GG so_A fo_GA fo_g1 fo_g0 ≤ ∑ t ∈ range 18, ∑ u ∈ range 18, ∑ a ∈ range so_n, ∑ b ∈ range so_n, bz_g t u a b * m.Γ a b t u
  have D := h.D_nonneg m
  --> D : 0 ≤ m.L2 so_A sq_D
  have G := m.GG_nonneg so_A (sq_b 0) 128 (sq_r 0) (sq_L 0) sq_0
  --> G : 0 ≤ m.GG so_A (fun b u c v => if sq_b 0 b u = sq_b 0 c v then ∑ k ∈ range (sq_r 0 (sq_b 0 b u)), sq_L 0 b u k * sq_L 0 c v k else 0) (fun b u => if sq_b 0 b u = 128 then ∑ k ∈ range (sq_r 0 128), sq_L 0 b u k * sq_0 k else 0) (∑ k ∈ range (sq_r 0 128), sq_0 k * sq_0 k)
  have Q := gram_blk (range so_A ×ˢ range so_A) (fun x => sq_b 1 x.1 x.2) (sq_r 1) (fun x => sq_L 1 x.1 x.2) fun x => m.c x.1 (m.c x.2 m.Ψ)
  --> Q : 0 ≤ ∑ x ∈ range so_A ×ˢ range so_A, ∑ y ∈ range so_A ×ˢ range so_A, (if sq_b 1 x.1 x.2 = sq_b 1 y.1 y.2 then ∑ k ∈ range (sq_r 1 (sq_b 1 x.1 x.2)), sq_L 1 x.1 x.2 k * sq_L 1 y.1 y.2 k else 0) * ⟪(m.c x.1) ((m.c x.2) m.Ψ), (m.c y.1) ((m.c y.2) m.Ψ)⟫
  simp only [← sq_Z_eq] at G Q
  --> G : 0 ≤ m.GG so_A (fun b u c v => sq_Z 0 b u c v) … …
  --> Q : 0 ≤ ∑ x ∈ range so_A ×ˢ range so_A, ∑ x_1 ∈ range so_A ×ˢ range so_A, sq_Z 1 x.1 x.2 x_1.1 x_1.2 * ⟪(m.c x.1) ((m.c x.2) m.Ψ), (m.c x_1.1) ((m.c x_1.2) m.Ψ)⟫
  rw [m.Q_eq so_A (sq_Z 1)] at Q
  --> Q : 0 ≤ (∑ p ∈ range so_A, ∑ q ∈ range so_A, (sq_Z 1 p q p q - sq_Z 1 p q q p) - m.L1 so_A fun p q => ∑ r ∈ range so_A, asym (sq_Z 1) p r q r) + m.L2 so_A (asym (sq_Z 1))
  have c0 := count_eq m 0 (T 0 (by norm_num)).some
  --> c0 : 0 ≤ (sq_tr (2 + 0) * sq_N 0 + m.L1 so_A fun p q => (sq_N 0 - if so_lab q / 64 = 0 then 1 else 0) * (sq_S 0 p q - sq_S (2 + 0) p q) - if p = q then sq_tr (2 + 0) * if so_lab p / 64 = 0 then 1 else 0 else 0) - m.L2 so_A (asym fun p q r s => if q = s then dl (so_lab q / 64) 0 * (sq_S 0 p r - sq_S (2 + 0) p r) else 0)
  have c1 := count_eq m 1 (T 1 (by norm_num)).some
  --> c1 : 0 ≤ (sq_tr (2 + 1) * sq_N 1 + m.L1 so_A fun p q => (sq_N 1 - if so_lab q / 64 = 1 then 1 else 0) * (sq_S 1 p q - sq_S (2 + 1) p q) - if p = q then sq_tr (2 + 1) * if so_lab p / 64 = 1 then 1 else 0 else 0) - m.L2 so_A (asym fun p q r s => if q = s then dl (so_lab q / 64) 1 * (sq_S 1 p r - sq_S (2 + 1) p r) else 0)
  have o : 0 ≤ ∑ p ∈ range so_A, ∑ q ∈ range so_A, sq_S 4 p q * _ := gram_blk (range so_A) so_lab so_cnA (sq_l 4) fun p => m.c p m.Ψ
  --> o : 0 ≤ ∑ p ∈ range so_A, ∑ q ∈ range so_A, sq_S 4 p q * ⟪(m.c p) m.Ψ, (m.c q) m.Ψ⟫
  simp only [m.inner_c, m.normal, mul_sub, sum_sub_distrib, mul_left_comm (sq_S _ _ _) (dl _ _)] at o
  --> o : 0 ≤ ∑ x ∈ range so_A, ∑ x_1 ∈ range so_A, dl x x_1 * (sq_S 4 x x_1 * 1) - ∑ x ∈ range so_A, ∑ x_1 ∈ range so_A, sq_S 4 x x_1 * ⟪(m.a x_1) m.Ψ, (m.a x) m.Ψ⟫
  rw [sum_congr rfl fun p hp => (sum_dl hp _).trans (mul_one _)] at o
  --> o : 0 ≤ ∑ p ∈ range so_A, sq_S 4 p p - …
  replace o : 0 ≤ sq_tr 4 - m.L1 so_A (sq_S 4) :=
    o.trans_eq (congrArg₂ _ rfl (sum_congr rfl fun _ _ => sum_congr rfl fun _ _ => congrArg _ (real_inner_comm _ _)))
  have eG : m.GG so_A sq_G sq_g (∑ k ∈ range (sq_r 0 128), sq_0 k * sq_0 k + (1 + fo_xi) * fo_g0) =
      m.GG so_A (fun b u c v => sq_Z 0 b u c v) (fun b u => if sq_b 0 b u = 128 then ∑ k ∈ range (sq_r 0 128), sq_L 0 b u k * sq_0 k else 0)
        (∑ k ∈ range (sq_r 0 128), sq_0 k * sq_0 k) + 0.5 * m.GG so_A dr_AA (fun _ _ => 0) 0 + (1 + fo_xi) * m.GG so_A fo_GA fo_g1 fo_g0 := by
    simp only [CAR.GG, CAR.L1, sq_G, sq_g]
    generalize 1 + fo_xi = t
    --> t : ℝ  ⊢ (long)
    simp only [add_mul, sum_add_distrib, mul_assoc t, mul_assoc (0.5 : ℝ), ← mul_sum _ _ t, ← mul_sum _ _ (0.5 : ℝ), zero_mul, sum_const_zero]
    ring
  --> eG : m.GG so_A sq_G sq_g (∑ k ∈ range (sq_r 0 128), sq_0 k * sq_0 k + (1 + fo_xi) * fo_g0) = m.GG so_A (fun b u c v => sq_Z 0 b u c v) (fun b u => if sq_b 0 b u = 128 then ∑ k ∈ range (sq_r 0 128), sq_L 0 b u k * sq_0 k else 0) (∑ k ∈ range (sq_r 0 128), sq_0 k * sq_0 k) + 0.5 * m.GG so_A dr_AA (fun x x_1 => 0) 0 + (1 + fo_xi) * m.GG so_A fo_GA fo_g1 fo_g0
  rw [m.GG_eq so_A sq_G] at eG
  --> eG : (… + (1 + fo_xi) * fo_g0 + m.L1 so_A fun p q => ∑ u ∈ range so_A, sq_G p u q u + 2 * sq_g p q) - m.L2 so_A (asym fun p q r s => sq_G p s r q) = …
  have eC : sq_C = fun p q r s => 0.5 * bz_W p q r s + sq_G p s r q - sq_Z 1 p q r s +
      ((if q = s then dl (so_lab q / 64) 0 * (sq_S 0 p r - sq_S (2 + 0) p r) else 0) + if q = s then dl (so_lab q / 64) 1 * (sq_S 1 p r - sq_S (2 + 1) p r) else 0) := by
    ext p q r s; rw [sq_C]; congr 1
    --> p q r s : ℕ
    --> ⊢ (if q = s then ∑ y ∈ range 2, if so_lab q / 64 = y then sq_S y p r - sq_S (2 + y) p r else 0 else 0) = … + …
    by_cases z : q = s <;> simp only [z, if_true, if_false, sum_range_succ, sum_range_zero, zero_add, dl, ite_mul, one_mul, zero_mul]
  change 0 ≤ m.L2 so_A fun p q r s => asym sq_C p q r s + fo_C p q r s at D
  rw [m.L2_add] at D
  --> D : 0 ≤ m.L2 so_A (asym sq_C) + m.L2 so_A fo_C
  change 0 ≤ m.L2 so_A (asym sq_C) + m.L2 so_A fo_C at D
  rw [eC, asym_add, m.L2_add, asym_sub, m.L2_sub, asym_add, m.L2_add, asym_add, m.L2_add, asym_mul, m.L2_mul] at D
  --> D : 0 ≤ 0.5 * m.L2 so_A (asym bz_W) + m.L2 so_A (asym fun p q r s => sq_G p s r q) - m.L2 so_A (asym (sq_Z 1)) + (m.L2 so_A (asym fun p q r s => if q = s then dl (so_lab q / 64) 0 * (sq_S 0 p r - sq_S (2 + 0) p r) else 0) + m.L2 so_A (asym fun p q r s => if q = s then dl (so_lab q / 64) 1 * (sq_S 1 p r - sq_S (2 + 1) p r) else 0)) + m.L2 so_A fo_C
  unfold sq_B
  --> ⊢ (-sq_c - m.L1 so_n fun p q => (fo_B p q + if p < so_A ∧ q < so_A then sq_B1 p q else 0) - if p = q then sq_v ^ 2 * if so_lab p / 64 = 1 then 1 else 0 else 0) ≤ …
  rw [m.L1_sub, m.L1_diag, m.L1_add, m.L1_pad _ _ h.leA]
  --> ⊢ -sq_c - (m.L1 so_n fo_B + m.L1 so_A sq_B1 - ∑ p ∈ range so_n, (sq_v ^ 2 * if so_lab p / 64 = 1 then 1 else 0) * m.γ p p) ≤ …
  have nu : ∑ p ∈ range so_n, sq_v ^ 2 * (if so_lab p / 64 = 1 then 1 else 0) * m.γ p p ≤ sq_v ^ 2 * sq_N 1 := by
    obtain ⟨T⟩ := T 1 (by norm_num)
    --> T : m.Counts (fun p => dl (so_lab p / 64) 1) (sq_N 1)
    have := T.le_total so_n m.Ψ
    --> this : ∑ p ∈ range so_n, dl (so_lab p / 64) 1 * ⟪(m.a p) m.Ψ, (m.a p) m.Ψ⟫ ≤ ⟪m.Ψ, T.total m.Ψ⟫
    rw [T.total_Ψ, real_inner_smul_right, m.normal, mul_one] at this
    --> this : ∑ p ∈ range so_n, dl (so_lab p / 64) 1 * ⟪(m.a p) m.Ψ, (m.a p) m.Ψ⟫ ≤ sq_N 1
    simp only [mul_assoc (sq_v ^ 2), ← mul_sum]
    --> ⊢ sq_v ^ 2 * ∑ i ∈ range so_n, (if so_lab i / 64 = 1 then 1 else 0) * m.γ i i ≤ sq_v ^ 2 * sq_N 1
    exact mul_le_mul_of_nonneg_left this (sq_nonneg _)
  unfold sq_B1 sq_c
  simp only [sum_range_succ _ 1, sum_range_one]
  rw [m.L1_add, m.L1_sub, m.L1_sub, m.L1_add _ _ fun p q => (sq_N 1 - _) * _ - _]
  rw [show (fun p q => ∑ r ∈ range so_A, asym (sq_Z 1) p r q r) = fun p q => ∑ r ∈ range so_A, (sq_Z 1 p r q r - sq_Z 1 r p q r - sq_Z 1 p r r q + sq_Z 1 r p r q) from rfl] at Q
  --> Q : 0 ≤ (… - m.L1 so_A fun p q => ∑ r ∈ range so_A, (sq_Z 1 p r q r - sq_Z 1 r p q r - sq_Z 1 p r r q + sq_Z 1 r p r q)) + m.L2 so_A (asym (sq_Z 1))
  --> ⊢ (long)
  linarith
end

theorem energy2 : sq_E + One ψ 0 V1 + One ψ 1 V1 + ∑ b ∈ range so_A, ⟪a1 ψ (so_lab b / 64) (Fo b), a1 ψ (so_lab b / 64) (phi0 b)⟫ -
    (h.car g).L1 so_n sq_B ≤ (molecule 16 11 nuclei).energy ψ := by
  have a := h.energy1 g
  have b := h.sos' (h.car g) fun y hy => by
    --> y : ℕ;  hy : y < 2  ⊢ Nonempty ((⋯.car g).Counts (fun p => dl (so_lab p / 64) y) (sq_N y))
    rw [show sq_N y = spinCount 16 11 y by interval_cases y <;> simp [sq_N, spinCount]]; /-> ⊢ Nonempty ((⋯.car g).Counts (fun p => dl (so_lab p / 64) y) ↑(spinCount 16 11 y)) -/ exact ⟨h.counts g y⟩
  --> b : -sq_c - (⋯.car g).L1 so_n sq_B ≤ (⋯.car g).L2 so_A (asym bz_W) / 2 + ∑ t ∈ range 18, ∑ u ∈ range 18, ∑ a ∈ range so_n, ∑ b ∈ range so_n, bz_g t u a b * (⋯.car g).Γ a b t u - (⋯.car g).GG so_A dr_AA (fun x x_1 => 0) 0 / 2
  rw [sq_E]; /-> ⊢ nuc_E + 120 * kw0 - 8 * ∑ k ∈ range (kn 7), kc 7 k - (∑ k ∈ range (pn 2 0), src_c k ^ 2) / 2 - sq_c + One ψ 0 V1 + One ψ 1 V1 + … - (⋯.car g).L1 so_n sq_B ≤ (molecule 16 11 nuclei).energy ψ -/ linarith

end SosOk
end AX
end
end

-- Module Bx
def Bx.Facts : Prop :=
  (∀ «j» : ℕ, «j» < (Numerics.«bx_n» (1 : ℕ)) → (((0 : ℝ) ≤ (Numerics.«bx_a» «j» (0 : ℕ))) ∧ (((0 : ℝ) ≤ (Numerics.«bx_a» «j» (1 : ℕ))) ∧ (∀ «d» : ℕ, «d» < (3 : ℕ) → (((-(256 : ℝ)) ≤ (Numerics.«bx_a» «j» «d»)) ∧ (((Numerics.«bx_a» «j» «d») < (Numerics.«bx_b» «j» «d»)) ∧ … (the rest restates the numerics in Lean)
section
noncomputable section
namespace AX
open QM Finset Numerics

def ind (a b t : ℝ) : ℝ := if a ≤ t ∧ t < b then 1 else 0
def par (a b : ℝ) (p : ℕ) (t : ℝ) : ℝ := ind a b t + (-1) ^ p * ind (-b) (-a) t
def p3 (f g h : ℝ → ℝ) (x : Space) : ℝ := f (x 0) * g (x 1) * h (x 2)

@[fun_prop] theorem rapid_ind (a b : ℝ) : Rapid (ind a b) :=
  ⟨Measurable.ite (measurableSet_Ico (a := a) (b := b)) measurable_const measurable_const, fun n => ⟨(1 + max |a| |b|) ^ n, fun t => by
    --> ⊢ (1 + ‖t‖) ^ n * |ind a b t| ≤ (1 + max |a| |b|) ^ n
    unfold ind; split_ifs with h
    --> h : a ≤ t ∧ t < b  ⊢ (1 + ‖t‖) ^ n * |1| ≤ (1 + max |a| |b|) ^ n
    · rw [abs_one, mul_one]; gcongr; /-> ⊢ ‖t‖ ≤ max |a| |b| -/ exact abs_le_max_abs_abs h.1 h.2.le
    --> h : ¬(a ≤ t ∧ t < b)  ⊢ (1 + ‖t‖) ^ n * |0| ≤ (1 + max |a| |b|) ^ n
    · rw [abs_zero, mul_zero]; /-> ⊢ 0 ≤ (1 + max |a| |b|) ^ n -/ positivity⟩⟩
@[fun_prop] theorem rapid_par (a b : ℝ) (p : ℕ) : Rapid (par a b p) := (rapid_ind ..).add ((rapid_ind ..).const_mul _)

theorem rapid_p3 {f g h : ℝ → ℝ} (hf : Rapid f) (hg : Rapid g) (hh : Rapid h) : Rapid (p3 f g h) := …  -- left out, as it's proved elsewhere

theorem int_p3 (f g h : ℝ → ℝ) : ∫ x, p3 f g h x = (∫ t, f t) * (∫ t, g t) * ∫ t, h t := by
  have := integral_fintype_prod_volume_eq_prod (E := fun _ : Fin 3 => ℝ) ![f, g, h]
  simp only [Fin.prod_univ_three] at this
  rw [← (PiLp.volume_preserving_toLp (Fin 3)).integral_comp (MeasurableEquiv.toLp 2 _).measurableEmbedding]
  exact this

theorem int_p3p3 (f g h f' g' h' : ℝ → ℝ) :
    ∫ x, p3 f g h x * p3 f' g' h' x = (∫ t, f t * f' t) * (∫ t, g t * g' t) * ∫ t, h t * h' t := by
  rw [← int_p3]; congr 1; ext x; simp only [p3]; ring

def cv1 (g : ℝ) (f : ℝ → ℝ) (x : ℝ) : ℝ := ∫ t, f t * Real.exp (-g * (x - t) ^ 2)

theorem cv_p3 (k : ℝ) (f g h : ℝ → ℝ) : cv k (p3 f g h) = p3 (cv1 k f) (cv1 k g) (cv1 k h) := by
  ext x
  --> x : Space  ⊢ cv k (p3 f g h) x = p3 (cv1 k f) (cv1 k g) (cv1 k h) x
  refine Eq.trans ?_ (int_p3 _ _ _)
  --> ⊢ cv k (p3 f g h) x = ∫ (x_1 : Space), p3 (fun t => f t * Real.exp (-k * (x.ofLp 0 - t) ^ 2)) (fun t => g t * Real.exp (-k * (x.ofLp 1 - t) ^ 2)) (fun t => h t * Real.exp (-k * (x.ofLp 2 - t) ^ 2)) x_1
  unfold cv; congr 1; ext y
  --> y : Space  ⊢ Real.exp (-k * ‖x - y‖ ^ 2) * p3 f g h y = p3 … … … y
  simp only [p3, EuclideanSpace.real_norm_sq_eq, Fin.sum_univ_three, mul_add, Real.exp_add, PiLp.sub_apply]; /-> ⊢ Real.exp (-k * (x.ofLp 0 - y.ofLp 0) ^ 2) * Real.exp (-k * (x.ofLp 1 - y.ofLp 1) ^ 2) * Real.exp (-k * (x.ofLp 2 - y.ofLp 2) ^ 2) * (f (y.ofLp 0) * g (y.ofLp 1) * h (y.ofLp 2)) = f (y.ofLp 0) * Real.exp (-k * (x.ofLp 0 - y.ofLp 0) ^ 2) * (g (y.ofLp 1) * Real.exp (-k * (x.ofLp 1 - y.ofLp 1) ^ 2)) * (h (y.ofLp 2) * Real.exp (-k * (x.ofLp 2 - y.ofLp 2) ^ 2)) -/ ring

theorem int_ind {a b : ℝ} (h : a ≤ b) (f : ℝ → ℝ) : ∫ t, ind a b t * f t = ∫ t in a..b, f t := by
  rw [intervalIntegral.integral_of_le h, ← integral_Ico_eq_integral_Ioc, ← integral_indicator measurableSet_Ico]
  congr 1; ext t; simp [ind, Set.indicator]

theorem ind_integrable (a b : ℝ) {f : ℝ → ℝ} (hf : Continuous f) : Integrable fun t => ind a b t * f t := by
  refine ((integrable_indicator_iff measurableSet_Ico).2 ((hf.integrableOn_Icc (μ := volume) (a := a) (b := b)).mono_set Set.Ico_subset_Icc_self)).congr (.of_forall fun t => ?_)
  simp [ind, Set.indicator]

theorem int_par {a b : ℝ} (h : a ≤ b) (p : ℕ) {f : ℝ → ℝ} (hf : Continuous f) :
    ∫ t, par a b p t * f t = (∫ t in a..b, f t) + (-1) ^ p * ∫ t in -b..-a, f t := by
  simp only [par, add_mul, mul_assoc]
  --> ⊢ ∫ (t : ℝ), ind a b t * f t + (-1) ^ p * (ind (-b) (-a) t * f t) = …
  rw [integral_add (ind_integrable _ _ hf) ((ind_integrable _ _ hf).const_mul _), integral_const_mul, int_ind h, int_ind (by linarith)]

theorem int_par_sym {a b : ℝ} (h : a ≤ b) (p q : ℕ) {f : ℝ → ℝ} (hf : Continuous f) (hs : ∀ t, f (-t) = (-1) ^ q * f t) :
    ∫ t, par a b p t * f t = (1 + (-1) ^ (p + q)) * ∫ t in a..b, f t := by
  rw [int_par h p hf, ← intervalIntegral.integral_comp_neg]
  --> ⊢ (∫ (t : ℝ) in a..b, f t) + (-1) ^ p * ∫ (x : ℝ) in a..b, f (-x) = …
  simp only [hs, intervalIntegral.integral_const_mul]; /-> ⊢ (∫ (t : ℝ) in a..b, f t) + (-1) ^ p * ((-1) ^ q * ∫ (t : ℝ) in a..b, f t) = … -/ ring

theorem bx_A_der {a : ℝ} (ha : 0 < a) (k : ℕ) (t : ℝ) : HasDerivAt (bx_A k a) (t ^ k * Real.exp (-a * t ^ 2)) t := …  -- left out, as it's proved elsewhere

theorem bx_A_int {a : ℝ} (ha : 0 < a) (k : ℕ) (u v : ℝ) : ∫ t in u..v, t ^ k * Real.exp (-a * t ^ 2) = bx_A k a v - bx_A k a u :=
  intervalIntegral.integral_eq_sub_of_hasDerivAt (fun t _ => bx_A_der ha k t) (Continuous.intervalIntegrable (by fun_prop) _ _)

def cvI (g c d x : ℝ) : ℝ := ∫ t in c..d, Real.exp (-g * (x - t) ^ 2)

theorem cvI_eq {g : ℝ} (hg : 0 < g) (c d x : ℝ) : cvI g c d x = bx_A 0 g (x - c) - bx_A 0 g (x - d) := by
  rw [cvI, intervalIntegral.integral_comp_sub_left (fun t => Real.exp (-g * t ^ 2)), ← bx_A_int hg]; /-> ⊢ ∫ (x : ℝ) in x - d..x - c, Real.exp (-g * x ^ 2) = ∫ (t : ℝ) in x - d..x - c, t ^ 0 * Real.exp (-g * t ^ 2) -/ simp

theorem cvI_cont {g : ℝ} (hg : 0 < g) (c d : ℝ) : Continuous (cvI g c d) := by
  have : Continuous (bx_A 0 g) := continuous_iff_continuousAt.2 fun t => (bx_A_der hg 0 t).continuousAt
  rw [funext (cvI_eq hg c d)]; /-> ⊢ Continuous fun x => bx_A 0 g (x - c) - bx_A 0 g (x - d) -/ fun_prop

theorem cvI_neg (g c d x : ℝ) : cvI g c d (-x) = cvI g (-d) (-c) x := by
  rw [cvI, cvI, ← intervalIntegral.integral_comp_neg]; congr 1; ext t; congr 1; /-> t : ℝ  ⊢ -g * (-x - t) ^ 2 = -g * (x - -t) ^ 2 -/ ring

theorem cvI_int {g : ℝ} (hg : 0 < g) (a b c d : ℝ) : ∫ x in a..b, cvI g c d x = bx_D g a b c d := by
  have h (t) : HasDerivAt (bx_F g) (bx_A 0 g t) t :=
    (((hasDerivAt_id' t).mul (bx_A_der hg 0 t)).sub (bx_A_der hg 1 t)).congr_deriv (by ring)
  exact intervalIntegral.integral_eq_sub_of_hasDerivAt (f := fun x => bx_F g (x - c) - bx_F g (x - d))
    (fun x _ => cvI_eq hg c d x ▸ ((h _).comp_sub_const x c).sub ((h _).comp_sub_const x d)) ((cvI_cont hg c d).intervalIntegrable _ _)

theorem gram_ind {g a b c d : ℝ} (hg : 0 < g) (h : a ≤ b) (h' : c ≤ d) : ∫ t, ind a b t * cv1 g (ind c d) t = bx_D g a b c d := by
  rw [int_ind h, ← cvI_int hg]; /-> ⊢ ∫ (t : ℝ) in a..b, cv1 g (ind c d) t = ∫ (x : ℝ) in a..b, cvI g c d x -/ simp only [cv1, int_ind h', cvI]

theorem gram_par {g a b c d : ℝ} (hg : 0 < g) (h : a ≤ b) (h' : c ≤ d) (p q : ℕ) :
    ∫ t, par a b p t * cv1 g (par c d q) t = (1 + (-1) ^ (p + q)) * (bx_D g a b c d + (-1) ^ q * bx_D g a b (-d) (-c)) := by
  have e (x) : cv1 g (par c d q) x = cvI g c d x + (-1) ^ q * cvI g (-d) (-c) x := int_par h' q (by fun_prop)
  have c1 := cvI_cont hg c d
  --> c1 : Continuous (cvI g c d)
  have c2 := cvI_cont hg (-d) (-c)
  --> c2 : Continuous (cvI g (-d) (-c))
  simp only [e]
  --> ⊢ ∫ (t : ℝ), par a b p t * (cvI g c d t + (-1) ^ q * cvI g (-d) (-c) t) = …
  rw [int_par_sym h p q (by fun_prop) fun t => by
    --> t : ℝ
    --> ⊢ cvI g c d (-t) + (-1) ^ q * cvI g (-d) (-c) (-t) = (-1) ^ q * (cvI g c d t + (-1) ^ q * cvI g (-d) (-c) t)
    rw [cvI_neg, cvI_neg, neg_neg, neg_neg, mul_add, ← mul_assoc, ← mul_pow]; /-> ⊢ cvI g (-d) (-c) t + (-1) ^ q * cvI g c d t = (-1) ^ q * cvI g c d t + (-1 * -1) ^ q * cvI g (-d) (-c) t -/ simp [add_comm],
    intervalIntegral.integral_add (c1.intervalIntegrable _ _) ((c2.intervalIntegrable _ _).const_mul _), intervalIntegral.integral_const_mul, cvI_int hg, cvI_int hg]

theorem par_sign {p q : ℕ} : (1 + (-1) ^ (p + q) : ℝ) = if p % 2 = q % 2 then 2 else 0 := by
  rw [neg_one_pow_eq_pow_mod_two]
  --> ⊢ 1 + (-1) ^ ((p + q) % 2) = if p % 2 = q % 2 then 2 else 0
  split_ifs with h
  --> h : p % 2 = q % 2  ⊢ 1 + (-1) ^ ((p + q) % 2) = 2
  · rw [show (p + q) % 2 = 0 by omega]; /-> ⊢ 1 + (-1) ^ 0 = 2 -/ norm_num
  --> h : ¬p % 2 = q % 2  ⊢ 1 + (-1) ^ ((p + q) % 2) = 0
  · rw [show (p + q) % 2 = 1 by omega]; /-> ⊢ 1 + (-1) ^ 1 = 0 -/ norm_num

theorem par_mul {a b : ℝ} (ha : 0 ≤ a) (p q : ℕ) (t : ℝ) : par a b p t * par a b q t = par a b (p + q) t := by
  simp only [par, ind]; /-> ⊢ ((if a ≤ t ∧ t < b then 1 else 0) + (-1) ^ p * if -b ≤ t ∧ t < -a then 1 else 0) * ((if a ≤ t ∧ t < b then 1 else 0) + (-1) ^ q * if -b ≤ t ∧ t < -a then 1 else 0) = (if a ≤ t ∧ t < b then 1 else 0) + (-1) ^ (p + q) * if -b ≤ t ∧ t < -a then 1 else 0 -/ split_ifs <;> first | linarith | ring

theorem par_int {a b : ℝ} (h : a ≤ b) (p : ℕ) : ∫ t, par a b p t = (1 + (-1) ^ p) * (b - a) := by
  simpa using int_par_sym h p 0 (f := fun _ => 1) continuous_const (by simp)

theorem ind_int {a b : ℝ} (h : a ≤ b) : ∫ t, ind a b t = b - a := by simpa using int_ind h fun _ => 1

theorem par_disj {a b c d : ℝ} (ha : 0 ≤ a) (h : b ≤ c) (p q : ℕ) (t : ℝ) : par a b p t = 0 ∨ par c d q t = 0 := by
  simp only [par, ind]; /-> ⊢ ((if a ≤ t ∧ t < b then 1 else 0) + (-1) ^ p * if -b ≤ t ∧ t < -a then 1 else 0) = 0 ∨ ((if c ≤ t ∧ t < d then 1 else 0) + (-1) ^ q * if -d ≤ t ∧ t < -c then 1 else 0) = 0 -/ split_ifs <;> first | (exfalso; linarith) | simp

theorem ind_disj {a b c d : ℝ} (h : b ≤ c) (t : ℝ) : ind a b t = 0 ∨ ind c d t = 0 := by
  simp only [ind]; /-> ⊢ (if a ≤ t ∧ t < b then 1 else 0) = 0 ∨ (if c ≤ t ∧ t < d then 1 else 0) = 0 -/ split_ifs <;> first | (exfalso; linarith) | simp

theorem par_cases {a b : ℝ} (ha : 0 ≤ a) (t : ℝ) : par a b 0 t = 0 ∨ par a b 0 t = 1 ∧ -b ≤ t ∧ t < b ∧ a ^ 2 ≤ t ^ 2 ∧ t ^ 2 ≤ b ^ 2 := by
  simp only [par, ind]; split_ifs with h h' h'
  --> h : a ≤ t ∧ t < b;  h' : -b ≤ t ∧ t < -a
  --> ⊢ 1 + (-1) ^ 0 * 1 = 0 ∨ 1 + (-1) ^ 0 * 1 = 1 ∧ -b ≤ t ∧ t < b ∧ a ^ 2 ≤ t ^ 2 ∧ t ^ 2 ≤ b ^ 2
  · exfalso; /-> ⊢ False -/ linarith
  --> h : a ≤ t ∧ t < b;  h' : ¬(-b ≤ t ∧ t < -a)
  --> ⊢ 1 + (-1) ^ 0 * 0 = 0 ∨ 1 + (-1) ^ 0 * 0 = 1 ∧ -b ≤ t ∧ t < b ∧ a ^ 2 ≤ t ^ 2 ∧ t ^ 2 ≤ b ^ 2
  · exact .inr ⟨by simp, by linarith, by linarith, by nlinarith, by nlinarith⟩
  --> h : ¬(a ≤ t ∧ t < b);  h' : -b ≤ t ∧ t < -a
  --> ⊢ 0 + (-1) ^ 0 * 1 = 0 ∨ 0 + (-1) ^ 0 * 1 = 1 ∧ -b ≤ t ∧ t < b ∧ a ^ 2 ≤ t ^ 2 ∧ t ^ 2 ≤ b ^ 2
  · exact .inr ⟨by simp, by linarith, by linarith, by nlinarith, by nlinarith⟩
  --> h : ¬(a ≤ t ∧ t < b);  h' : ¬(-b ≤ t ∧ t < -a)
  --> ⊢ 0 + (-1) ^ 0 * 0 = 0 ∨ 0 + (-1) ^ 0 * 0 = 1 ∧ -b ≤ t ∧ t < b ∧ a ^ 2 ≤ t ^ 2 ∧ t ^ 2 ≤ b ^ 2
  · simp

def bf (c j : ℕ) : Space → ℝ := p3 (par (bx_a j 0) (bx_b j 0) (c / 2)) (par (bx_a j 1) (bx_b j 1) (c % 2)) (ind (bx_a j 2) (bx_b j 2))
theorem rapid_bf (c j : ℕ) : Rapid (bf c j) := rapid_p3 (rapid_par ..) (rapid_par ..) (rapid_ind ..)
def Wt (x : Space) : ℝ := bx_c - ∑ g ∈ range 5, gv g x
theorem tempered_Wt : Tempered Wt := by unfold Wt; /-> ⊢ Tempered fun x => bx_c - ∑ g ∈ range 5, gv g x -/ fun_prop
def big : Space → ℝ := p3 (ind (-256) 256) (ind (-256) 256) (ind (-256) 256)

section
variable (h : Bx.Facts)
include h

theorem bx_le {j : ℕ} (hj : j < bx_n 1) (d : ℕ) (hd : d < 3 := by norm_num) : bx_a j d ≤ bx_b j d := ((h.1 j hj).2.2 d hd).2.1.le

theorem bf_disj {i j : ℕ} (hi : i < bx_n 1) (hj : j < bx_n 1) (hij : i ≠ j) (c c' : ℕ) (x : Space) : bf c i x * bf c' j x = 0 := by
  wlog l : j < i
  --> this : Bx.Facts → ∀ {i j : ℕ}, i < bx_n 1 → j < bx_n 1 → i ≠ j → ∀ (c c' : ℕ) (x : Space), j < i → bf c i x * bf c' j x = 0
  --> l : ¬j < i
  · rw [mul_comm]; /-> ⊢ bf c' j x * bf c i x = 0 -/ exact this h hj hi hij.symm c' c x (by omega)
  --> l : j < i
  obtain ⟨a0, a1, -⟩ := h.1 i hi
  --> a0 : 0 ≤ bx_a i 0;  a1 : 0 ≤ bx_a i 1
  obtain ⟨b0, b1, -⟩ := h.1 j hj
  --> b0 : 0 ≤ bx_a j 0;  b1 : 0 ≤ bx_a j 1
  simp only [bf, p3, mul_eq_zero]
  --> ⊢ ((par (bx_a i 0) (bx_b i 0) (c / 2) (x.ofLp 0) = 0 ∨ par (bx_a i 1) (bx_b i 1) (c % 2) (x.ofLp 1) = 0) ∨ ind (bx_a i 2) (bx_b i 2) (x.ofLp 2) = 0) ∨ (par (bx_a j 0) (bx_b j 0) (c' / 2) (x.ofLp 0) = 0 ∨ par (bx_a j 1) (bx_b j 1) (c' % 2) (x.ofLp 1) = 0) ∨ ind (bx_a j 2) (bx_b j 2) (x.ofLp 2) = 0
  rcases h.2.1 i hi j l with z | z | z | z | z | z
  --> z : bx_b i 0 ≤ bx_a j 0
  · have := par_disj (d := bx_b j 0) a0 z (c / 2) (c' / 2) (x 0); /-> this : par (bx_a i 0) (bx_b i 0) (c / 2) (x.ofLp 0) = 0 ∨ par (bx_a j 0) (bx_b j 0) (c' / 2) (x.ofLp 0) = 0 -/ tauto
  --> z : bx_b j 0 ≤ bx_a i 0
  · have := par_disj (d := bx_b i 0) b0 z (c' / 2) (c / 2) (x 0); /-> this : par (bx_a j 0) (bx_b j 0) (c' / 2) (x.ofLp 0) = 0 ∨ par (bx_a i 0) (bx_b i 0) (c / 2) (x.ofLp 0) = 0 -/ tauto
  --> z : bx_b i 1 ≤ bx_a j 1
  · have := par_disj (d := bx_b j 1) a1 z (c % 2) (c' % 2) (x 1); /-> this : par (bx_a i 1) (bx_b i 1) (c % 2) (x.ofLp 1) = 0 ∨ par (bx_a j 1) (bx_b j 1) (c' % 2) (x.ofLp 1) = 0 -/ tauto
  --> z : bx_b j 1 ≤ bx_a i 1
  · have := par_disj (d := bx_b i 1) b1 z (c' % 2) (c % 2) (x 1); /-> this : par (bx_a j 1) (bx_b j 1) (c' % 2) (x.ofLp 1) = 0 ∨ par (bx_a i 1) (bx_b i 1) (c % 2) (x.ofLp 1) = 0 -/ tauto
  --> z : bx_b i 2 ≤ bx_a j 2
  · have := ind_disj (a := bx_a i 2) (d := bx_b j 2) z (x 2); /-> this : ind (bx_a i 2) (bx_b i 2) (x.ofLp 2) = 0 ∨ ind (bx_a j 2) (bx_b j 2) (x.ofLp 2) = 0 -/ tauto
  --> z : bx_b j 2 ≤ bx_a i 2
  · have := ind_disj (a := bx_a j 2) (d := bx_b i 2) z (x 2); /-> this : ind (bx_a j 2) (bx_b j 2) (x.ofLp 2) = 0 ∨ ind (bx_a i 2) (bx_b i 2) (x.ofLp 2) = 0 -/ tauto

theorem bf_cases {j : ℕ} (hj : j < bx_n 1) (x : Space) : bf 0 j x = 0 ∨ bf 0 j x = 1 ∧ big x = 1 ∧ Wt x ≤ if j < bx_n 0 then bx_W j else 0 := by
  obtain ⟨a0, a1, r⟩ := h.1 j hj
  --> a0 : 0 ≤ bx_a j 0;  a1 : 0 ≤ bx_a j 1
  --> r : ∀ d < 3, -256 ≤ bx_a j d ∧ bx_a j d < bx_b j d ∧ bx_b j d ≤ 256
  simp only [bf, p3, Nat.zero_div, Nat.zero_mod]
  --> ⊢ par (bx_a j 0) (bx_b j 0) 0 (x.ofLp 0) * par (bx_a j 1) (bx_b j 1) 0 (x.ofLp 1) * ind (bx_a j 2) (bx_b j 2) (x.ofLp 2) = 0 ∨ par (bx_a j 0) (bx_b j 0) 0 (x.ofLp 0) * par (bx_a j 1) (bx_b j 1) 0 (x.ofLp 1) * ind (bx_a j 2) (bx_b j 2) (x.ofLp 2) = 1 ∧ …
  rcases par_cases (b := bx_b j 0) a0 (x 0) with z | ⟨e0, p0⟩
  --> z : par (bx_a j 0) (bx_b j 0) 0 (x.ofLp 0) = 0
  · simp [z]
  --> e0 : par (bx_a j 0) (bx_b j 0) 0 (x.ofLp 0) = 1
  --> p0 : -bx_b j 0 ≤ x.ofLp 0 ∧ x.ofLp 0 < bx_b j 0 ∧ bx_a j 0 ^ 2 ≤ x.ofLp 0 ^ 2 ∧ x.ofLp 0 ^ 2 ≤ bx_b j 0 ^ 2
  rcases par_cases (b := bx_b j 1) a1 (x 1) with z | ⟨e1, p1⟩
  --> z : par (bx_a j 1) (bx_b j 1) 0 (x.ofLp 1) = 0
  · simp [z]
  --> e1 : par (bx_a j 1) (bx_b j 1) 0 (x.ofLp 1) = 1
  --> p1 : -bx_b j 1 ≤ x.ofLp 1 ∧ x.ofLp 1 < bx_b j 1 ∧ bx_a j 1 ^ 2 ≤ x.ofLp 1 ^ 2 ∧ x.ofLp 1 ^ 2 ≤ bx_b j 1 ^ 2
  by_cases p2 : bx_a j 2 ≤ x 2 ∧ x 2 < bx_b j 2
  swap; /-> p2 : ¬(bx_a j 2 ≤ x.ofLp 2 ∧ x.ofLp 2 < bx_b j 2) -/ simp only [ind, if_neg p2, mul_zero, true_or]
  --> p2 : bx_a j 2 ≤ x.ofLp 2 ∧ x.ofLp 2 < bx_b j 2
  have r0 := r 0 (by norm_num)
  --> r0 : -256 ≤ bx_a j 0 ∧ bx_a j 0 < bx_b j 0 ∧ bx_b j 0 ≤ 256
  have r1 := r 1 (by norm_num)
  --> r1 : -256 ≤ bx_a j 1 ∧ bx_a j 1 < bx_b j 1 ∧ bx_b j 1 ≤ 256
  have r2 := r 2 (by norm_num)
  --> r2 : -256 ≤ bx_a j 2 ∧ bx_a j 2 < bx_b j 2 ∧ bx_b j 2 ≤ 256
  refine .inr ⟨by simp [e0, e1, ind, p2], ?_, ?_⟩
  --> ⊢ big x = 1
  · simp only [big, p3, ind]
    --> ⊢ (((if -256 ≤ x.ofLp 0 ∧ x.ofLp 0 < 256 then 1 else 0) * if -256 ≤ x.ofLp 1 ∧ x.ofLp 1 < 256 then 1 else 0) * if -256 ≤ x.ofLp 2 ∧ x.ofLp 2 < 256 then 1 else 0) = 1
    rw [if_pos ⟨by linarith, by linarith⟩, if_pos ⟨by linarith, by linarith⟩, if_pos ⟨by linarith, by linarith⟩]; /-> ⊢ 1 * 1 * 1 = 1 -/ norm_num
  --> ⊢ Wt x ≤ if j < bx_n 0 then bx_W j else 0
  obtain ⟨n1, n3, c0, c1, c2, c3, w⟩ := h.2.2.2.2.2.1 j hj
  --> n1 : 0 < bx_r j 1;  n3 : 0 < bx_r j 3;  c0 : bx_g 0 (bx_r j 0) ≤ bx_a j 0 ^ 2 + bx_a j 1 ^ 2
  --> c1 : bx_b j 0 ^ 2 + bx_b j 1 ^ 2 ≤ bx_g 0 (bx_r j 0 + bx_r j 1);  c2 : bx_g 1 (bx_r j 2) ≤ bx_a j 2
  --> c3 : bx_b j 2 ≤ bx_g 1 (bx_r j 2 + bx_r j 3)
  --> w : ∀ i < bx_r j 1, ∀ l < bx_r j 3, bx_Wg (bx_r j 0 + i) (bx_r j 2 + l) ≤ if j < bx_n 0 then bx_W j else 0
  obtain ⟨i, hi, i0, i1⟩ := exists_mesh_cell (fun i => bx_g 0 (bx_r j 0 + i)) (x := x 0 ^ 2 + x 1 ^ 2) n1 ⟨by simp only [add_zero]; linarith, by linarith⟩
  --> i : ℕ;  hi : i < bx_r j 1;  i0 : bx_g 0 (bx_r j 0 + i) ≤ x.ofLp 0 ^ 2 + x.ofLp 1 ^ 2
  --> i1 : x.ofLp 0 ^ 2 + x.ofLp 1 ^ 2 ≤ bx_g 0 (bx_r j 0 + (i + 1))
  obtain ⟨l, hl, l0, l1⟩ := exists_mesh_cell (fun i => bx_g 1 (bx_r j 2 + i)) (x := x 2) n3 ⟨by simp only [add_zero]; linarith, by linarith⟩
  --> l : ℕ;  hl : l < bx_r j 3;  l0 : bx_g 1 (bx_r j 2 + l) ≤ x.ofLp 2
  --> l1 : x.ofLp 2 ≤ bx_g 1 (bx_r j 2 + (l + 1))
  simp only [← add_assoc] at i0 i1 l0 l1
  --> i1 : x.ofLp 0 ^ 2 + x.ofLp 1 ^ 2 ≤ bx_g 0 (bx_r j 0 + i + 1)
  --> l1 : x.ofLp 2 ≤ bx_g 1 (bx_r j 2 + l + 1)
  refine le_trans (sub_le_sub_left (sum_le_sum fun g _ => sum_le_sum fun k _ => ?_) _) (w i hi l hl)
  --> g : ℕ;  x✝¹ : g ∈ range 5;  k : ℕ;  x✝ : k ∈ range (gp_n g)
  --> ⊢ bx_Er (bx_r j 0 + i) g k * bx_Ez (bx_r j 2 + l) g k ≤ gp_c g k * env (gp_a g k) (gp_z g k) x
  rw [bx_Er, bx_Ez, env, norm_ctr, norm_zeta, mul_assoc, ← Real.exp_add, ← mul_add]
  --> ⊢ gp_c g k * Real.exp (-gp_a g k * ((if gp_c g k < 0 then bx_g 0 (bx_r j 0 + i) else bx_g 0 (bx_r j 0 + i + 1)) + (if gp_c g k < 0 then max 0 (max (bx_g 1 (bx_r j 2 + l) - gp_z g k) (gp_z g k - bx_g 1 (bx_r j 2 + l + 1))) else max (bx_g 1 (bx_r j 2 + l + 1) - gp_z g k) (gp_z g k - bx_g 1 (bx_r j 2 + l))) ^ 2)) ≤ gp_c g k * Real.exp (-gp_a g k * (x.ofLp 0 ^ 2 + x.ofLp 1 ^ 2 + (x.ofLp 2 - gp_z g k) ^ 2))
  have ga := neg_nonpos.2 (gp_a_nn g k)
  --> ga : -gp_a g k ≤ 0
  split_ifs with s
  --> s : gp_c g k < 0  ⊢ gp_c g k * Real.exp (-gp_a g k * (bx_g 0 (bx_r j 0 + i) + … ^ 2)) ≤ …
  · refine mul_le_mul_of_nonpos_left (Real.exp_le_exp.2 (mul_le_mul_of_nonpos_left (add_le_add i0 ?_) ga)) s.le
    --> ⊢ … ≤ (x.ofLp 2 - gp_z g k) ^ 2
    rw [← sq_abs (x 2 - _)]
    --> ⊢ … ≤ |x.ofLp 2 - gp_z g k| ^ 2
    exact pow_le_pow_left₀ (le_max_left _ _) (max_le (abs_nonneg _) (max_le (by linarith [le_abs_self (x 2 - gp_z g k)]) (by linarith [neg_le_abs (x 2 - gp_z g k)]))) 2
  --> s : ¬gp_c g k < 0  ⊢ gp_c g k * Real.exp (-gp_a g k * (bx_g 0 (bx_r j 0 + i + 1) + … ^ 2)) ≤ …
  · refine mul_le_mul_of_nonneg_left (Real.exp_le_exp.2 (mul_le_mul_of_nonpos_left (add_le_add i1 ?_) ga)) (not_lt.1 s)
    --> ⊢ (x.ofLp 2 - gp_z g k) ^ 2 ≤ max (bx_g 1 (bx_r j 2 + l + 1) - gp_z g k) (gp_z g k - bx_g 1 (bx_r j 2 + l)) ^ 2
    exact sq_le_sq' (neg_le.1 (le_max_of_le_right (by linarith))) (le_max_of_le_left (by linarith))

theorem Wt_le : ∀ᵐ x, Wt x ≤ ∑ j ∈ range (bx_n 0), bx_W j * bf 0 j x ∧ ∑ j ∈ range (bx_n 0), bf 0 j x ≤ 1 := by
  have hn := h.2.2.2.1.1
  --> hn : bx_n 0 ≤ bx_n 1
  have two (x) : (∀ j < bx_n 1, bf 0 j x = 0) ∨ ∃ j < bx_n 1, (∀ i < bx_n 1, bf 0 i x = if i = j then 1 else 0) ∧ big x = 1 ∧ Wt x ≤ if j < bx_n 0 then bx_W j else 0 := by
    by_cases! z : ∀ j < bx_n 1, bf 0 j x = 0
    --> z : ∀ j < bx_n 1, bf 0 j x = 0
    · exact .inl z
    --> z : ∃ j < bx_n 1, bf 0 j x ≠ 0
    obtain ⟨j, hj, z⟩ := z
    --> j : ℕ;  hj : j < bx_n 1;  z : bf 0 j x ≠ 0
    obtain ⟨e, b⟩ := (bf_cases h hj x).resolve_left z
    --> e : bf 0 j x = 1;  b : big x = 1 ∧ Wt x ≤ if j < bx_n 0 then bx_W j else 0
    refine .inr ⟨j, hj, fun i hi => ?_, b⟩
    --> i : ℕ;  hi : i < bx_n 1  ⊢ bf 0 i x = if i = j then 1 else 0
    split_ifs with q
    --> q : i = j  ⊢ bf 0 i x = 1
    · rw [q, e]
    --> q : ¬i = j  ⊢ bf 0 i x = 0
    · simpa [e] using bf_disj h hi hj q 0 0 x
  have cover : (fun x => ∑ j ∈ range (bx_n 1), bf 0 j x) =ᵐ[volume] big := by
    refine (integral_eq_iff_of_ae_le (Rapid.sum _ fun j _ => rapid_bf 0 j).integrable
      (rapid_p3 (rapid_ind ..) (rapid_ind ..) (rapid_ind ..)).integrable (.of_forall fun x => ?_)).1 ?_
    --> x : Space
    --> ⊢ (fun x => ∑ i ∈ range (bx_n 1), bf 0 i x) x ≤ p3 (ind (-256) 256) (ind (-256) 256) (ind (-256) 256) x
    · change ∑ j ∈ range (bx_n 1), bf 0 j x ≤ big x
      rcases two x with z | ⟨j, hj, z, b, -⟩
      --> z : ∀ j < bx_n 1, bf 0 j x = 0
      · rw [sum_eq_zero fun j hj => z j (mem_range.1 hj)]; simp only [big, p3, ind]; /-> ⊢ 0 ≤ ((if -256 ≤ x.ofLp 0 ∧ x.ofLp 0 < 256 then 1 else 0) * if -256 ≤ x.ofLp 1 ∧ x.ofLp 1 < 256 then 1 else 0) * if -256 ≤ x.ofLp 2 ∧ x.ofLp 2 < 256 then 1 else 0 -/ positivity
      --> j : ℕ;  hj : j < bx_n 1;  z : ∀ i < bx_n 1, bf 0 i x = if i = j then 1 else 0;  b : big x = 1
      · rw [sum_congr rfl fun i hi => z i (mem_range.1 hi), b]; /-> ⊢ (∑ i ∈ range (bx_n 1), if i = j then 1 else 0) ≤ 1 -/ simp [hj]
    --> ⊢ ∫ (a : Space), ∑ i ∈ range (bx_n 1), bf 0 i a = ∫ (a : Space), p3 (ind (-256) 256) (ind (-256) 256) (ind (-256) 256) a
    · rw [integral_finsetSum _ fun j _ => (rapid_bf 0 j).integrable, int_p3, ind_int (by norm_num)]
      --> ⊢ ∑ i ∈ range (bx_n 1), ∫ (a : Space), bf 0 i a = (256 - -256) * (256 - -256) * (256 - -256)
      refine Eq.trans (sum_congr rfl fun j hj => ?_) (h.2.2.1.trans (by norm_num))
      --> j : ℕ;  hj : j ∈ range (bx_n 1)  ⊢ ∫ (a : Space), bf 0 j a = bx_V j
      have hj := mem_range.1 hj
      --> hj : j < bx_n 1
      rw [bf, int_p3, par_int (bx_le h hj 0), par_int (bx_le h hj 1), ind_int (bx_le h hj 2), bx_V]; norm_num; /-> ⊢ 2 * (bx_b j 0 - bx_a j 0) * (2 * (bx_b j 1 - bx_a j 1)) * (bx_b j 2 - bx_a j 2) = 4 * ((bx_b j 0 - bx_a j 0) * (bx_b j 1 - bx_a j 1) * (bx_b j 2 - bx_a j 2)) -/ ring
  filter_upwards [cover] with x hx
  --> x : Space;  hx : ∑ j ∈ range (bx_n 1), bf 0 j x = big x
  rcases two x with z | ⟨j, hj, z, -, w⟩
  --> z : ∀ j < bx_n 1, bf 0 j x = 0
  · have z' (j) (hj : j ∈ range (bx_n 0)) := z j ((mem_range.1 hj).trans_le hn)
    --> z' : ∀ j ∈ range (bx_n 0), bf 0 j x = 0
    rw [sum_eq_zero z', sum_eq_zero fun j hj => by rw [z' j hj, mul_zero]]
    --> ⊢ Wt x ≤ 0 ∧ 0 ≤ 1
    rw [sum_eq_zero fun j hj => z j (mem_range.1 hj)] at hx
    --> hx : 0 = big x
    obtain ⟨f1, f2⟩ := h.2.2.2.2.2.2.1
    --> f1 : ∀ g < 5, ∀ k < gp_n g, |gp_z g k| ≤ 16
    --> f2 : bx_c ≤ ∑ g ∈ range 5, ∑ k ∈ range (gp_n g), min 0 (gp_c g k * Real.exp (-gp_a g k * 57600))
    refine ⟨sub_nonpos.2 (f2.trans (sum_le_sum fun g hg => sum_le_sum fun k hk => Mesh.min_le _ (Real.exp_pos _).le
      (Real.exp_le_exp.2 (mul_le_mul_of_nonpos_left ?_ (neg_nonpos.2 (gp_a_nn g k)))))), zero_le_one⟩
    --> g : ℕ;  hg : g ∈ range 5;  k : ℕ;  hk : k ∈ range (gp_n g)  ⊢ 57600 ≤ ‖x - ctr (gp_z g k)‖ ^ 2
    have b := abs_le.1 (f1 g (mem_range.1 hg) k (mem_range.1 hk))
    --> b : -16 ≤ gp_z g k ∧ gp_z g k ≤ 16
    rw [norm_ctr, norm_zeta]
    --> ⊢ 57600 ≤ x.ofLp 0 ^ 2 + x.ofLp 1 ^ 2 + (x.ofLp 2 - gp_z g k) ^ 2
    by_contra! c
    --> c : x.ofLp 0 ^ 2 + x.ofLp 1 ^ 2 + (x.ofLp 2 - gp_z g k) ^ 2 < 57600  ⊢ False
    have s0 := sq_nonneg (x 0)
    --> s0 : 0 ≤ x.ofLp 0 ^ 2
    have s1 := sq_nonneg (x 1)
    --> s1 : 0 ≤ x.ofLp 1 ^ 2
    have s2 := sq_nonneg (x 2 - gp_z g k)
    --> s2 : 0 ≤ (x.ofLp 2 - gp_z g k) ^ 2
    have b0 := abs_lt_of_sq_lt_sq' (a := x 0) (b := 240) (by linarith) (by norm_num)
    --> b0 : -240 < x.ofLp 0 ∧ x.ofLp 0 < 240
    have b1 := abs_lt_of_sq_lt_sq' (a := x 1) (b := 240) (by linarith) (by norm_num)
    --> b1 : -240 < x.ofLp 1 ∧ x.ofLp 1 < 240
    have b2 := abs_lt_of_sq_lt_sq' (a := x 2 - gp_z g k) (b := 240) (by linarith) (by norm_num)
    --> b2 : -240 < x.ofLp 2 - gp_z g k ∧ x.ofLp 2 - gp_z g k < 240
    simp only [big, p3, ind] at hx
    --> hx : 0 = ((if -256 ≤ x.ofLp 0 ∧ x.ofLp 0 < 256 then 1 else 0) * if -256 ≤ x.ofLp 1 ∧ x.ofLp 1 < 256 then 1 else 0) * if -256 ≤ x.ofLp 2 ∧ x.ofLp 2 < 256 then 1 else 0
    rw [if_pos ⟨by linarith, by linarith⟩, if_pos ⟨by linarith, by linarith⟩, if_pos ⟨by linarith, by linarith⟩] at hx
    --> hx : 0 = 1 * 1 * 1
    norm_num at hx
  --> j : ℕ;  hj : j < bx_n 1;  z : ∀ i < bx_n 1, bf 0 i x = if i = j then 1 else 0
  --> w : Wt x ≤ if j < bx_n 0 then bx_W j else 0
  · have z' (i) (hi : i ∈ range (bx_n 0)) := z i ((mem_range.1 hi).trans_le hn)
    --> z' : ∀ i ∈ range (bx_n 0), bf 0 i x = if i = j then 1 else 0
    rw [sum_congr rfl z', sum_congr rfl fun i hi => by rw [z' i hi]]
    --> ⊢ (Wt x ≤ ∑ i ∈ range (bx_n 0), bx_W i * if i = j then 1 else 0) ∧ (∑ x ∈ range (bx_n 0), if x = j then 1 else 0) ≤ 1
    exact ⟨by simpa using w, by simp; /-> ⊢ (if j < bx_n 0 then 1 else 0) ≤ 1 -/ split_ifs <;> norm_num⟩

omit h in
theorem box_one {u : Space → ℝ} (hu : Test u) (a b : Fin 3 → ℝ) (hab : ∀ k, a k < b k) {E : ℝ} (hE : ∀ k, E ≤ (Real.pi / (b k - a k)) ^ 2) :
    E * (∫ x, p3 (ind (a 0) (b 0)) (ind (a 1) (b 1)) (ind (a 2) (b 2)) x * u x ^ 2) -
      E / ((b 0 - a 0) * (b 1 - a 1) * (b 2 - a 2)) * (∫ x, p3 (ind (a 0) (b 0)) (ind (a 1) (b 1)) (ind (a 2) (b 2)) x * u x) ^ 2 ≤
      ∫ x, p3 (ind (a 0) (b 0)) (ind (a 1) (b 1)) (ind (a 2) (b 2)) x * gradSq u x := by
  have e (f : Space → ℝ) : ∫ x, p3 (ind (a 0) (b 0)) (ind (a 1) (b 1)) (ind (a 2) (b 2)) x * f x = ∫ x in cuboid a b, f x := by
    rw [← integral_indicator measurableSet_cuboid]
    --> ⊢ … = ∫ (x : Space), (cuboid a b).indicator f x ∂volume
    congr 1; ext x
    --> x : Space
    --> ⊢ p3 (ind (a 0) (b 0)) (ind (a 1) (b 1)) (ind (a 2) (b 2)) x * f x = (cuboid a b).indicator f x
    by_cases z : x ∈ cuboid a b
    --> z : x ∈ cuboid a b
    · rw [Set.indicator_of_mem z]; simp only [p3, ind]; rw [if_pos (Set.mem_Ico.1 (z 0)), if_pos (Set.mem_Ico.1 (z 1)), if_pos (Set.mem_Ico.1 (z 2))]; /-> ⊢ 1 * 1 * 1 * f x = f x -/ ring
    --> z : x ∉ cuboid a b
    · rw [Set.indicator_of_notMem z]; simp only [p3, ind]
      --> ⊢ (((if a 0 ≤ x.ofLp 0 ∧ x.ofLp 0 < b 0 then 1 else 0) * if a 1 ≤ x.ofLp 1 ∧ x.ofLp 1 < b 1 then 1 else 0) * if a 2 ≤ x.ofLp 2 ∧ x.ofLp 2 < b 2 then 1 else 0) * f x = 0
      split_ifs with h0 h1 h2 <;> simp
      --> h0 : a 0 ≤ x.ofLp 0 ∧ x.ofLp 0 < b 0;  h1 : a 1 ≤ x.ofLp 1 ∧ x.ofLp 1 < b 1
      --> h2 : a 2 ≤ x.ofLp 2 ∧ x.ofLp 2 < b 2  ⊢ f x = 0
      exact (z fun k => by fin_cases k <;> assumption).elim
  have := (expands_cosine_box hab hu).le (E := E) {0} fun m hm => by
    --> m : Fin 3 → ℕ;  hm : m ∉ {0}  ⊢ E ≤ ∑ k, (↑(m k) * Real.pi / (b k - a k)) ^ 2
    obtain ⟨k, hk⟩ : ∃ k, m k ≠ 0 := by simpa [funext_iff] using hm
    refine le_trans ((hE k).trans ?_) (single_le_sum (f := fun k => (m k * Real.pi / (b k - a k)) ^ 2) (fun _ _ => sq_nonneg _) (mem_univ k))
    --> ⊢ (Real.pi / (b k - a k)) ^ 2 ≤ (↑(m k) * Real.pi / (b k - a k)) ^ 2
    have := sub_pos.2 (hab k)
    --> this : 0 < b k - a k
    have : (1 : ℝ) ≤ m k := by exact_mod_cast Nat.one_le_iff_ne_zero.2 hk
    gcongr; /-> ⊢ Real.pi ≤ ↑(m k) * Real.pi -/ nlinarith [Real.pi_pos]
  --> this : (E * ∫ (x : Space) in cuboid a b, u x ^ 2) - ∑ m ∈ {0}, (E - ∑ k, (↑(m k) * Real.pi / (b k - a k)) ^ 2) * (∫ (x : Space) in cuboid a b, (∏ k, cosineMode (a k) (b k) (m k) (x.ofLp k)) * u x) ^ 2 ≤ ∫ (x : Space) in cuboid a b, gradSq u x
  simp only [e]
  --> ⊢ (E * ∫ (x : Space) in cuboid a b, u x ^ 2) - … * (∫ (x : Space) in cuboid a b, u x) ^ 2 ≤ ∫ (x : Space) in cuboid a b, gradSq u x
  refine le_of_eq_of_le ?_ this
  --> ⊢ … = (E * ∫ (x : Space) in cuboid a b, u x ^ 2) - ∑ m ∈ {0}, (E - ∑ k, (↑(m k) * Real.pi / (b k - a k)) ^ 2) * (∫ (x : Space) in cuboid a b, (∏ k, cosineMode (a k) (b k) (m k) (x.ofLp k)) * u x) ^ 2
  simp [cosineMode, integral_const_mul, mul_pow, Fin.prod_univ_three, Real.sq_sqrt (sub_pos.2 (hab _)).le]
  --> ⊢ … = E * ((b 0 - a 0)⁻¹ * (b 1 - a 1)⁻¹ * (b 2 - a 2)⁻¹ * (∫ (x : Space) in cuboid a b, u x) ^ 2)
  have h0 := sub_pos.2 (hab 0)
  --> h0 : 0 < b 0 - a 0
  have h1 := sub_pos.2 (hab 1)
  --> h1 : 0 < b 1 - a 1
  have h2 := sub_pos.2 (hab 2)
  --> h2 : 0 < b 2 - a 2
  field_simp

theorem box_four {u : Space → ℝ} (hu : Test u) {j : ℕ} (hj : j < bx_n 0) :
    bx_W j * (∫ x, bf 0 j x * u x ^ 2) ≤ bx_f 0 / 2 * (∫ x, bf 0 j x * gradSq u x) + ∑ c ∈ range 4, bx_W j / bx_V j * (∫ x, bf c j x * u x) ^ 2 := by
  obtain ⟨hn, f0, -⟩ := h.2.2.2.1
  --> hn : bx_n 0 ≤ bx_n 1;  f0 : 0 < bx_f 0
  obtain ⟨w, hE⟩ := h.2.2.2.2.1 j hj
  --> w : 0 < bx_W j;  hE : ∀ d < 3, 2 * bx_W j / bx_f 0 ≤ (Real.pi / (bx_b j d - bx_a j d)) ^ 2
  have l (d hd) := ((h.1 j (hj.trans_le hn)).2.2 d hd).2.1
  --> l : ∀ d < 3, bx_a j d < bx_b j d
  have l0 := l 0 (by norm_num)
  --> l0 : bx_a j 0 < bx_b j 0
  have l1 := l 1 (by norm_num)
  --> l1 : bx_a j 1 < bx_b j 1
  have l2 := l 2 (by norm_num)
  --> l2 : bx_a j 2 < bx_b j 2
  let q (a b c d : ℝ) := p3 (ind a b) (ind c d) (ind (bx_a j 2) (bx_b j 2))
  have one (a b c d) (h0 : b - a = bx_b j 0 - bx_a j 0) (h1 : d - c = bx_b j 1 - bx_a j 1) :
      bx_W j * (∫ x, q a b c d x * u x ^ 2) - 4 * (bx_W j / bx_V j) * (∫ x, q a b c d x * u x) ^ 2 ≤ bx_f 0 / 2 * ∫ x, q a b c d x * gradSq u x := by
    have := box_one hu ![a, c, bx_a j 2] ![b, d, bx_b j 2] (fun k => by fin_cases k <;> simp <;> linarith) (E := 2 * bx_W j / bx_f 0)
      (fun k => by fin_cases k <;> simp [h0, h1] <;> exact hE _ (by norm_num))
    simp only [Matrix.cons_val, h0, h1] at this
    --> this : (2 * bx_W j / bx_f 0 * ∫ (x : Space), p3 (ind a b) (ind c d) (ind (bx_a j 2) (bx_b j 2)) x * u x ^ 2) - 2 * bx_W j / bx_f 0 / ((bx_b j 0 - bx_a j 0) * (bx_b j 1 - bx_a j 1) * (bx_b j 2 - bx_a j 2)) * (∫ (x : Space), p3 (ind a b) (ind c d) (ind (bx_a j 2) (bx_b j 2)) x * u x) ^ 2 ≤ ∫ (x : Space), p3 (ind a b) (ind c d) (ind (bx_a j 2) (bx_b j 2)) x * gradSq u x
    refine le_of_eq_of_le ?_ (mul_le_mul_of_nonneg_left this (by positivity))
    --> ⊢ … = bx_f 0 / 2 * ((2 * bx_W j / bx_f 0 * ∫ (x : Space), p3 (ind a b) (ind c d) (ind (bx_a j 2) (bx_b j 2)) x * u x ^ 2) - 2 * bx_W j / bx_f 0 / ((bx_b j 0 - bx_a j 0) * (bx_b j 1 - bx_a j 1) * (bx_b j 2 - bx_a j 2)) * (∫ (x : Space), p3 (ind a b) (ind c d) (ind (bx_a j 2) (bx_b j 2)) x * u x) ^ 2)
    rw [bx_V]; simp only [q]; /-> ⊢ (bx_W j * …) - 4 * (bx_W j / (4 * …)) * … = bx_f 0 / 2 * ((2 * bx_W j / bx_f 0 * ∫ (x : Space), p3 (ind a b) (ind c d) (ind (bx_a j 2) (bx_b j 2)) x * u x ^ 2) - 2 * bx_W j / bx_f 0 / ((bx_b j 0 - bx_a j 0) * (bx_b j 1 - bx_a j 1) * (bx_b j 2 - bx_a j 2)) * (∫ (x : Space), p3 (ind a b) (ind c d) (ind (bx_a j 2) (bx_b j 2)) x * u x) ^ 2) -/ field_simp
  have e (c) {f : Space → ℝ} (hf : Slow f) : ∫ x, bf c j x * f x = (∫ x, q (bx_a j 0) (bx_b j 0) (bx_a j 1) (bx_b j 1) x * f x) +
      (-1) ^ (c / 2) * (∫ x, q (-bx_b j 0) (-bx_a j 0) (bx_a j 1) (bx_b j 1) x * f x) + (-1) ^ (c % 2) * (∫ x, q (bx_a j 0) (bx_b j 0) (-bx_b j 1) (-bx_a j 1) x * f x) +
      (-1) ^ (c / 2) * (-1) ^ (c % 2) * ∫ x, q (-bx_b j 0) (-bx_a j 0) (-bx_b j 1) (-bx_a j 1) x * f x := by
    have i (a b c d) : Integrable fun x => q a b c d x * f x := ((rapid_p3 (rapid_ind ..) (rapid_ind ..) (rapid_ind ..)).mul_slow hf).integrable
    simp only [← integral_const_mul]
    --> ⊢ ∫ (x : Space), bf c j x * f x = ((… + ∫ (a : Space), (-1) ^ (c / 2) * (q (-bx_b j 0) (-bx_a j 0) (bx_a j 1) (bx_b j 1) a * f a)) + ∫ (a : Space), (-1) ^ (c % 2) * (q (bx_a j 0) (bx_b j 0) (-bx_b j 1) (-bx_a j 1) a * f a)) + ∫ (a : Space), (-1) ^ (c / 2) * (-1) ^ (c % 2) * (q (-bx_b j 0) (-bx_a j 0) (-bx_b j 1) (-bx_a j 1) a * f a)
    rw [← integral_add' (i ..) ((i ..).const_mul _), ← integral_add' ((i ..).add ((i ..).const_mul _)) ((i ..).const_mul _),
      ← integral_add' (((i ..).add ((i ..).const_mul _)).add ((i ..).const_mul _)) ((i ..).const_mul _)]
    --> ⊢ ∫ (x : Space), bf c j x * f x = ∫ (a : Space), ((((fun x => …) + fun x => (-1) ^ (c / 2) * (q (-bx_b j 0) (-bx_a j 0) (bx_a j 1) (bx_b j 1) x * f x)) + fun x => (-1) ^ (c % 2) * (q (bx_a j 0) (bx_b j 0) (-bx_b j 1) (-bx_a j 1) x * f x)) + fun x => (-1) ^ (c / 2) * (-1) ^ (c % 2) * (q (-bx_b j 0) (-bx_a j 0) (-bx_b j 1) (-bx_a j 1) x * f x)) a
    congr 1; ext x; simp only [Pi.add_apply, bf, q, p3, par]; ring
  simp only [e _ hu.slow, e _ (hu.pow 2).slow, e _ hu.gradSq.slow, sum_range_succ, sum_range_zero]
  norm_num
  linarith [one (bx_a j 0) (bx_b j 0) (bx_a j 1) (bx_b j 1) rfl rfl, one (-bx_b j 0) (-bx_a j 0) (bx_a j 1) (bx_b j 1) (by ring) rfl,
    one (bx_a j 0) (bx_b j 0) (-bx_b j 1) (-bx_a j 1) rfl (by ring), one (-bx_b j 0) (-bx_a j 0) (-bx_b j 1) (-bx_a j 1) (by ring) (by ring)]

theorem box_all (hk : 0 < ob_k) {u : Space → ℝ} (hu : Trial u) :
    ∫ x, Wt x * u x ^ 2 ≤ bx_f 0 * TK u u + ∑ j ∈ range (bx_n 0), ∑ c ∈ range 4, bx_W j / bx_V j * (∫ x, bf c j x * u x) ^ 2 := by
  obtain ⟨F, hF⟩ := hu.exists_approximates
  --> F : ℕ → Space → ℝ;  hF : Approximates F u
  refine le_of_tendsto_of_tendsto' (hF.value.sq.integral_mul tempered_Wt.weight) (((hF.tendsto_form₁ hF (.const ob_k)).const_mul _).add
    (tendsto_finsetSum _ fun j _ => tendsto_finsetSum _ fun c _ => ((hF.value.integral_mul (rapid_bf c j).weight).pow 2).const_mul _)) fun n => ?_
  --> n : ℕ
  --> ⊢ ∫ (x : Space), Wt x * F n x ^ 2 ≤ bx_f 0 * form₁ (fun x => ob_k) (F n) (F n) + ∑ c ∈ range (bx_n 0), ∑ c_1 ∈ range 4, bx_W c / bx_V c * (∫ (x : Space), bf c_1 c x * F n x) ^ 2
  have t := hF.test n
  --> t : Test (F n)
  generalize F n = w at *
  --> w : Space → ℝ;  t : Test w
  --> ⊢ ∫ (x : Space), Wt x * w x ^ 2 ≤ bx_f 0 * form₁ (fun x => ob_k) w w + ∑ c ∈ range (bx_n 0), ∑ c_1 ∈ range 4, bx_W c / bx_V c * (∫ (x : Space), bf c_1 c x * w x) ^ 2
  have s := sum_le_sum fun j hj => box_four h t (mem_range.1 hj)
  --> s : ∑ i ∈ range (bx_n 0), bx_W i * ∫ (x : Space), bf 0 i x * w x ^ 2 ≤ ∑ i ∈ range (bx_n 0), ((bx_f 0 / 2 * ∫ (x : Space), bf 0 i x * gradSq w x) + ∑ c ∈ range 4, bx_W i / bx_V i * (∫ (x : Space), bf c i x * w x) ^ 2)
  rw [sum_add_distrib, ← mul_sum, ← int_sum _ _ (rapid_bf 0) (t.pow 2).rapid] at s
  --> s : ∫ (x : Space), (∑ i ∈ range (bx_n 0), bx_W i * bf 0 i x) * w x ^ 2 ≤ (bx_f 0 / 2 * ∑ i ∈ range (bx_n 0), …) + ∑ x ∈ range (bx_n 0), ∑ c ∈ range 4, bx_W x / bx_V x * (∫ (x_1 : Space), bf c x x_1 * w x_1) ^ 2
  have a : ∫ x, Wt x * w x ^ 2 ≤ ∫ x, (∑ j ∈ range (bx_n 0), bx_W j * bf 0 j x) * w x ^ 2 :=
    integral_mono_ae ((t.pow 2).rapid.slow_mul tempered_Wt.slow).integrable ((Rapid.sum _ fun j _ => (rapid_bf 0 j).const_mul _).mul_slow (t.pow 2).slow).integrable
      ((Wt_le h).mono fun x hx => mul_le_mul_of_nonneg_right hx.1 (sq_nonneg _))
  have b : ∑ j ∈ range (bx_n 0), ∫ x, bf 0 j x * gradSq w x ≤ ∫ x, gradSq w x := by
    have i (j) := ((rapid_bf 0 j).mul_slow t.gradSq.slow).integrable
    --> i : ∀ (j : ℕ), Integrable (fun x => bf 0 j x * gradSq w x) volume
    rw [← integral_finsetSum _ fun j _ => i j]
    --> ⊢ ∫ (a : Space), ∑ i ∈ range (bx_n 0), bf 0 i a * gradSq w a ≤ ∫ (x : Space), gradSq w x
    exact integral_mono_ae (integrable_finsetSum _ fun j _ => i j) t.gradSq.integrable ((Wt_le h).mono fun x hx => by
      --> x : Space;  hx : Wt x ≤ ∑ j ∈ range (bx_n 0), bx_W j * bf 0 j x ∧ ∑ j ∈ range (bx_n 0), bf 0 j x ≤ 1
      --> ⊢ (fun a => ∑ i ∈ range (bx_n 0), bf 0 i a * gradSq w a) x ≤ gradSq w x
      simp only [← sum_mul]; /-> ⊢ (∑ i ∈ range (bx_n 0), bf 0 i x) * gradSq w x ≤ gradSq w x -/ exact mul_le_of_le_one_left (sum_nonneg fun _ _ => sq_nonneg _) hx.2)
  have c : 0 ≤ ∫ x, ob_k * w x ^ 2 := integral_nonneg fun x => by positivity
  have f0 := h.2.2.2.1.2.1
  --> f0 : 0 < bx_f 0
  rw [form₁_self (.const _) t.trial]
  --> ⊢ ∫ (x : Space), Wt x * w x ^ 2 ≤ bx_f 0 * ((∫ (x : Space), gradSq w x) / 2 + ∫ (x : Space), ob_k * w x ^ 2) + …
  nlinarith

theorem bf_N (hF : Fam.Facts) {c c' i j : ℕ} (hc : c < 4) (hc' : c' < 4) (hi : i < bx_n 1) (hj : j < bx_n 1) :
    (NK hF 2 (by norm_num)).f (bf c i) (bf c' j) = if c = c' then bx_N c i j else 0 := by
  have e0 : ∫ x, bf c i x * bf c' j x = if c = c' then (if i = j then bx_V i else 0) else 0 := by
    by_cases z : i = j
    --> z : i = j
    · subst z
      --> hj : i < bx_n 1
      --> ⊢ ∫ (x : Space), bf c i x * bf c' i x = if c = c' then if i = i then bx_V i else 0 else 0
      have ii (a b t) : ind a b t * ind a b t = ind a b t := by unfold ind; /-> ⊢ ((if a ≤ t ∧ t < b then 1 else 0) * if a ≤ t ∧ t < b then 1 else 0) = if a ≤ t ∧ t < b then 1 else 0 -/ split_ifs <;> simp
      simp only [bf, int_p3p3, par_mul (h.1 i hi).1, par_mul (h.1 i hi).2.1, ii, par_int (bx_le h hi 0), par_int (bx_le h hi 1), ind_int (bx_le h hi 2), par_sign, if_true, bx_V]
      --> ⊢ (if c / 2 % 2 = c' / 2 % 2 then 2 else 0) * (bx_b i 0 - bx_a i 0) * ((if c % 2 % 2 = c' % 2 % 2 then 2 else 0) * (bx_b i 1 - bx_a i 1)) * (bx_b i 2 - bx_a i 2) = if c = c' then 4 * ((bx_b i 0 - bx_a i 0) * (bx_b i 1 - bx_a i 1) * (bx_b i 2 - bx_a i 2)) else 0
      split_ifs <;> first | omega | ring
    --> z : ¬i = j
    · simp [bf_disj h hi hj z, z]
  simp only [NKer.f, NK, e0]
  --> ⊢ (|nk_c 2| * if c = c' then if i = j then bx_V i else 0 else 0) + ∑ t ∈ range (nk_n 2), nk_d 2 t * (cN (nk_g 2 t) * ∫ (x : Space), bf c i x * cv (nk_g 2 t) (bf c' j) x) = if c = c' then bx_N c i j else 0
  simp only [bf, cv_p3, int_p3p3, gram_par (nk_g_pos ..) (bx_le h hi 0) (bx_le h hj 0), gram_par (nk_g_pos ..) (bx_le h hi 1) (bx_le h hj 1),
    gram_ind (nk_g_pos ..) (bx_le h hi 2) (bx_le h hj 2), par_sign]
  by_cases z : c = c'
  --> z : c = c'  ⊢ (long)
  · subst z
    --> hc' : c < 4
    --> e0 : ∫ (x : Space), bf c i x * bf c j x = if c = c then if i = j then bx_V i else 0 else 0  ⊢ (long)
    simp only [if_true, bx_N, bx_Gx, bx_Gz, bx_a, bx_b, cN, Nat.reduceDiv]
    congr 1; exact sum_congr rfl fun _ _ => by ring
  --> z : ¬c = c'  ⊢ (long)
  · rcases (by omega : c / 2 % 2 ≠ c' / 2 % 2 ∨ c % 2 % 2 ≠ c' % 2 % 2) with y | y <;> simp only [z, y, if_false, mul_zero, zero_mul, sum_const_zero, add_zero]

omit h in
theorem Yc_eq (e : ℕ) (x : Space) : Yc e (zeta x) = ∑ k ∈ range (em e + 1), bx_y e k * (x 0 ^ (em e - k) * x 1 ^ k) := by
  have : zeta x = Complex.I * (x 1 : ℝ) + (x 0 : ℝ) := by simp [zeta, Complex.ext_iff]
  rw [Yc, this, add_pow, mul_sum, Complex.re_sum]
  --> ⊢ ∑ i ∈ range (em e + 1), (we e * ((Complex.I * ↑(x.ofLp 1)) ^ i * ↑(x.ofLp 0) ^ (em e - i) * ↑((em e).choose i))).re = …
  refine sum_congr rfl fun k _ => ?_
  --> k : ℕ;  x✝ : k ∈ range (em e + 1)
  --> ⊢ (we e * ((Complex.I * ↑(x.ofLp 1)) ^ k * ↑(x.ofLp 0) ^ (em e - k) * ↑((em e).choose k))).re = …
  have a : we e * ((Complex.I * (x 1 : ℝ)) ^ k * ((x 0 : ℝ) : ℂ) ^ (em e - k) * ((em e).choose k : ℂ)) =
      we e * Complex.I ^ (k % 2) * (((-1) ^ (k / 2) * (em e).choose k * (x 0 ^ (em e - k) * x 1 ^ k) : ℝ) : ℂ) := by
    have : Complex.I ^ k = Complex.I ^ (k % 2) * (-1) ^ (k / 2) := by rw [← Complex.I_sq, ← pow_mul, ← pow_add, Nat.mod_add_div]
    rw [mul_pow, this]; push_cast; /-> ⊢ we e * (Complex.I ^ (k % 2) * (-1) ^ (k / 2) * ↑(x.ofLp 1) ^ k * ↑(x.ofLp 0) ^ (em e - k) * ↑((em e).choose k)) = we e * Complex.I ^ (k % 2) * ((-1) ^ (k / 2) * ↑((em e).choose k) * (↑(x.ofLp 0) ^ (em e - k) * ↑(x.ofLp 1) ^ k)) -/ ring
  have b : (we e * Complex.I ^ (k % 2)).re = if (k + e) % 2 = 1 then 0 else if e = 0 then 1 else √2 := by
    rcases Nat.mod_two_eq_zero_or_one k with z | z <;> rw [z, we] <;> split_ifs <;> first | omega | simp
  rw [a, Complex.re_mul_ofReal, b, bx_y, em]
  --> ⊢ (if (k + e) % 2 = 1 then 0 else if e = 0 then 1 else √2) * ((-1) ^ (k / 2) * ↑(((e + 1) / 2).choose k) * (x.ofLp 0 ^ ((e + 1) / 2 - k) * x.ofLp 1 ^ k)) = (↑(((e + 1) / 2).choose k) * if (k + e) % 2 = 1 then 0 else (if e = 0 then 1 else √2) * (-1) ^ (k / 2)) * (x.ofLp 0 ^ ((e + 1) / 2 - k) * x.ofLp 1 ^ k)
  split_ifs <;> ring

theorem bf_bs {c j e a : ℕ} (hc : c < 4) (hj : j < bx_n 1) (ha : a < pn 1 (em e)) :
    ∫ x, bf c j x * bs 1 e a x = if c = bx_cl e then bx_O e j a else 0 := by
  have p := pa_pos 1 (em e) a
  --> p : 0 < pa 1 (em e) a
  have e1 : ∫ x, bf c j x * bs 1 e a x = bx_O0 e j a (c / 2) (c % 2) := by
    let g (k : ℕ) (t : ℝ) := t ^ k * Real.exp (-pa 1 (em e) a * t ^ 2)
    have tg (k) : Trial (g k) := by simpa [g] using (Trial.gaussian (Proper.id (E := ℝ)) p).tempered_mul (Tempered.id.pow k)
    have x1 (x) : bs 1 e a x = ∑ k ∈ range (em e + 1), bx_y e k * p3 (g (em e - k)) (g k) (fun t => g 0 (t - pz 1 (em e) a)) x := by
      simp only [bs, rg, Yc_eq, sum_mul, env, norm_ctr, norm_zeta, mul_add, Real.exp_add, p3, g]
      exact sum_congr rfl fun _ _ => by ring
    simp only [mul_comm (bf c j _), x1]
    --> ⊢ ∫ (x : Space), (∑ k ∈ range (em e + 1), bx_y e k * p3 (g (em e - k)) (g k) (fun t => g 0 (t - pz 1 (em e) a)) x) * bf c j x = bx_O0 e j a (c / 2) (c % 2)
    rw [int_sum _ _ (fun k => rapid_p3 (tg _).rapid (tg _).rapid ((tg 0).comp (Proper.id.sub_const _)).rapid) (rapid_bf c j)]
    --> ⊢ ∑ i ∈ range (em e + 1), bx_y e i * ∫ (x : Space), p3 (g (em e - i)) (g i) (fun x => g 0 (x - pz 1 (em e) a)) x * bf c j x = bx_O0 e j a (c / 2) (c % 2)
    refine sum_congr rfl fun k hk => ?_
    --> k : ℕ;  hk : k ∈ range ((e + 1) / 2 + 1)
    --> ⊢ bx_y e k * ∫ (x : Space), p3 (g (em e - k)) (g k) (fun x => g 0 (x - pz 1 (em e) a)) x * bf c j x = bx_y e k * (bx_Mx ((e + 1) / 2) a ((e + 1) / 2 - k) (bx_i j 0) (c / 2) * bx_Mx ((e + 1) / 2) a k (bx_i j 1) (c % 2) * bx_Mz ((e + 1) / 2) a (bx_i j 2))
    have hk := Nat.lt_succ_iff.1 (mem_range.1 hk)
    --> hk : k ≤ (e + 1) / 2
    have m (d) (hd : d < 3) (q k) := int_par_sym (bx_le h hj d hd) q k (tg k).continuous fun t => by simp only [g, neg_sq, neg_pow t k]; /-> hk✝ : k✝ ∈ range ((e + 1) / 2 + 1);  hk : k✝ ≤ (e + 1) / 2;  d : ℕ;  hd : d < 3;  q : ℕ;  t : ℝ  ⊢ (-1) ^ k * t ^ k * Real.exp (-pa 1 (em e) a * t ^ 2) = (-1) ^ k * (t ^ k * Real.exp (-pa 1 (em e) a * t ^ 2)) -/ ring
    --> m : ∀ d < 3, ∀ (q k : ℕ), ∫ (t : ℝ), par (bx_a j d) (bx_b j d) q t * g k t = (1 + (-1) ^ (q + k)) * ∫ (t : ℝ) in bx_a j d..bx_b j d, g k t
    simp only [mul_comm _ (bf c j _)]
    --> ⊢ bx_y e k * ∫ (x : Space), bf c j x * … = …
    rw [bf, int_p3p3, m 0 (by norm_num), m 1 (by norm_num), int_ind (bx_le h hj 2), intervalIntegral.integral_comp_sub_right (g 0)]
    --> ⊢ bx_y e k * (((1 + (-1) ^ (c / 2 + (em e - k))) * ∫ (t : ℝ) in bx_a j 0..bx_b j 0, g (em e - k) t) * ((1 + (-1) ^ (c % 2 + k)) * ∫ (t : ℝ) in bx_a j 1..bx_b j 1, g k t) * ∫ (x : ℝ) in bx_a j 2 - pz 1 (em e) a..bx_b j 2 - pz 1 (em e) a, g 0 x) = …
    simp only [g, bx_A_int p]
    --> ⊢ bx_y e k * ((1 + (-1) ^ (c / 2 + (em e - k))) * (bx_A (em e - k) (pa 1 (em e) a) (bx_b j 0) - bx_A (em e - k) (pa 1 (em e) a) (bx_a j 0)) * ((1 + (-1) ^ (c % 2 + k)) * (bx_A k (pa 1 (em e) a) (bx_b j 1) - bx_A k (pa 1 (em e) a) (bx_a j 1))) * (bx_A 0 (pa 1 (em e) a) (bx_b j 2 - pz 1 (em e) a) - bx_A 0 (pa 1 (em e) a) (bx_a j 2 - pz 1 (em e) a))) = …
    rw [bx_Mx, bx_Mx, bx_Mz, if_pos ⟨ha, Nat.sub_le _ _⟩, if_pos ⟨ha, hk⟩, if_pos (by exact ha)]; rfl
  rw [e1]
  --> ⊢ bx_O0 e j a (c / 2) (c % 2) = if c = bx_cl e then bx_O e j a else 0
  split_ifs with z
  --> z : c = bx_cl e  ⊢ bx_O0 e j a (c / 2) (c % 2) = bx_O e j a
  · rw [z, bx_O]
  --> z : ¬c = bx_cl e  ⊢ bx_O0 e j a (c / 2) (c % 2) = 0
  refine sum_eq_zero fun k hk => ?_
  --> k : ℕ;  hk : k ∈ range ((e + 1) / 2 + 1)
  --> ⊢ bx_y e k * (bx_Mx ((e + 1) / 2) a ((e + 1) / 2 - k) (bx_i j 0) (c / 2) * bx_Mx ((e + 1) / 2) a k (bx_i j 1) (c % 2) * bx_Mz ((e + 1) / 2) a (bx_i j 2)) = 0
  have hk := Nat.lt_succ_iff.1 (mem_range.1 hk)
  --> hk : k ≤ (e + 1) / 2
  simp only [bx_Mx, par_sign, bx_y]
  unfold bx_cl at z
  --> z : ¬c = 2 * (((e + 1) / 2 + e) % 2) + e % 2  ⊢ (long)
  unfold em at hk
  have cs : (k + e) % 2 = 1 ∨ c / 2 % 2 ≠ ((e + 1) / 2 - k) % 2 ∨ c % 2 % 2 ≠ k % 2 := by
    obtain ⟨d, hd⟩ := Nat.exists_eq_add_of_le hk
    --> d : ℕ;  hd : (e + 1) / 2 = k + d
    rw [hd] at z ⊢
    --> z : ¬c = 2 * ((k + d + e) % 2) + e % 2
    --> ⊢ (k + e) % 2 = 1 ∨ c / 2 % 2 ≠ (k + d - k) % 2 ∨ c % 2 % 2 ≠ k % 2
    rw [Nat.add_sub_cancel_left]
    --> ⊢ (k + e) % 2 = 1 ∨ c / 2 % 2 ≠ d % 2 ∨ c % 2 % 2 ≠ k % 2
    clear * - z hc
    interval_cases c <;> omega
  rcases cs with y | y | y <;>
    simp only [y, if_true, if_false, mul_zero, zero_mul, ite_self]

theorem crude (hF : Fam.Facts) {w : Space → ℝ} (hw : Perp w) : ∫ x, Wt x * w x ^ 2 ≤ (bx_f 0 + bx_f 1) * TK w w := by
  have b := box_all h hF.1.1 hw.trial
  --> b : ∫ (x : Space), Wt x * w x ^ 2 ≤ bx_f 0 * TK w w + ∑ j ∈ range (bx_n 0), ∑ c ∈ range 4, bx_W j / bx_V j * (∫ (x : Space), bf c j x * w x) ^ 2
  obtain ⟨hn, -, f1⟩ := h.2.2.2.1
  --> hn : bx_n 0 ≤ bx_n 1;  f1 : 0 < bx_f 1
  obtain ⟨hP, hM, -⟩ := h.2.2.2.2.2.2.2
  --> hP : ∀ m < ob_M, psd (pn 1 m) fun i j => (if i = j then 1 else 0) - ∑ a ∈ range (pn 1 m), ob_P m i a * bx_PT m j a
  --> hM : ∀ c < 4, psd (bx_n 0) fun i j => (if i = j then bx_f 1 * bx_V i / bx_W i else 0) - bx_N c i j + ∑ e ∈ range (2 * ob_M - 1), if bx_cl e = c then ∑ k ∈ range (pn 1 ((e + 1) / 2)), bx_B e i k * bx_B e j k else 0
  let z (c j : ℕ) := bx_W j / (bx_f 1 * bx_V j) * ∫ x, bf c j x * w x
  let I := range 4 ×ˢ range (bx_n 0)
  let o (e i : ℕ) := ∑ j ∈ range (bx_n 0), bx_B e j i * z (bx_cl e) j
  let c (e a : ℕ) := ∑ i ∈ range (pn 1 (em e)), o e i * ob_P (em e) i a
  have cl (e) : bx_cl e ∈ range 4 := by unfold bx_cl; simp; /-> ⊢ 2 * (((e + 1) / 2 + e) % 2) + e % 2 < 4 -/ omega
  have rz : Rapid fun x => ∑ i ∈ I, z i.1 i.2 * bf i.1 i.2 x := Rapid.sum _ fun i _ => (rapid_bf ..).const_mul _
  have tt := (trial_span1 c).add hw.trial
  --> tt : Trial fun x => span1 c x + w x
  have main := (NK hF 2 (by norm_num)).le hF.1.1 rz tt
  --> main : 2 * ∫ (x : Space), (∑ i ∈ I, z i.1 i.2 * bf i.1 i.2 x) * (span1 c x + w x) ≤ ((NK hF 2 ⋯).f (fun x => ∑ i ∈ I, z i.1 i.2 * bf i.1 i.2 x) fun x => ∑ i ∈ I, z i.1 i.2 * bf i.1 i.2 x) + form₁ (fun x => ob_k) (fun x => span1 c x + w x) fun x => span1 c x + w x
  rw [← TK, hw.split c, int_sum I _ (fun i => rapid_bf i.1 i.2) tt.rapid] at main
  --> main : 2 * ∑ i ∈ I, z i.1 i.2 * ∫ (x : Space), bf i.1 i.2 x * (span1 c x + w x) ≤ … + (∑ e ∈ range EE, quad (pn 1 (em e)) (ob_T (em e)) (c e) + TK w w)
  have e1 : (NK hF 2 (by norm_num)).f (fun x => ∑ i ∈ I, z i.1 i.2 * bf i.1 i.2 x) (fun x => ∑ i ∈ I, z i.1 i.2 * bf i.1 i.2 x) =
      ∑ c ∈ range 4, quad (bx_n 0) (bx_N c) (z c) := by
    rw [NKer.sum_left _ I _ (fun i => rapid_bf i.1 i.2) rz, sum_product]
    --> ⊢ (∑ x ∈ range 4, ∑ y ∈ range (bx_n 0), z (x, y).1 (x, y).2 * (NK hF 2 ⋯).f (bf (x, y).1 (x, y).2) …) = …
    refine sum_congr rfl fun c hc => sum_congr rfl fun i hi => ?_
    --> tt : Trial fun x => span1 c✝ x + w x
    --> main : 2 * ∑ i ∈ I, z i.1 i.2 * ∫ (x : Space), bf i.1 i.2 x * (span1 c✝ x + w x) ≤ … + (∑ e ∈ range EE, quad (pn 1 (em e)) (ob_T (em e)) (c✝ e) + TK w w)
    --> c : ℕ;  hc : c ∈ range 4;  i : ℕ;  hi : i ∈ range (bx_n 0)
    --> ⊢ (z (c, i).1 (c, i).2 * (NK hF 2 ⋯).f (bf (c, i).1 (c, i).2) …) = ∑ j ∈ range (bx_n 0), z c i * bx_N c i j * z c j
    rw [NKer.sum_right _ I _ (fun i => rapid_bf i.1 i.2) (rapid_bf ..), sum_product, sum_comm, mul_sum]
    --> ⊢ ∑ i_1 ∈ range (bx_n 0), z (c, i).1 (c, i).2 * ∑ x ∈ range 4, z (x, i_1).1 (x, i_1).2 * (NK hF 2 ⋯).f (bf (c, i).1 (c, i).2) (bf (x, i_1).1 (x, i_1).2) = …
    refine sum_congr rfl fun j hj => ?_
    --> j : ℕ;  hj : j ∈ range (bx_n 0)
    --> ⊢ z (c, i).1 (c, i).2 * ∑ x ∈ range 4, z (x, j).1 (x, j).2 * (NK hF 2 ⋯).f (bf (c, i).1 (c, i).2) (bf (x, j).1 (x, j).2) = z c i * bx_N c i j * z c j
    rw [sum_congr rfl fun c' hc' => by rw [bf_N h hF (mem_range.1 hc) (mem_range.1 hc') ((mem_range.1 hi).trans_le hn) ((mem_range.1 hj).trans_le hn)]]
    --> ⊢ (z (c, i).1 (c, i).2 * ∑ c' ∈ range 4, z (c', j).1 (c', j).2 * if c = c' then bx_N c i j else 0) = z c i * bx_N c i j * z c j
    simp only [mul_ite, mul_zero, sum_ite_eq, hc, if_true]; /-> ⊢ z c i * (z c j * bx_N c i j) = z c i * bx_N c i j * z c j -/ ring
  have e2 : ∑ i ∈ I, z i.1 i.2 * ∫ x, bf i.1 i.2 x * span1 c x = ∑ e ∈ range EE, ∑ i ∈ range (pn 1 (em e)), o e i ^ 2 := by
    simp only [int_span1 c (rapid_bf ..), mul_sum]
    --> ⊢ ∑ x ∈ I, ∑ x_1 ∈ range EE, ∑ i ∈ range (pn 1 (em x_1)), z x.1 x.2 * (c x_1 i * ∫ (x_2 : Space), bf x.1 x.2 x_2 * bs 1 x_1 i x_2) = …
    rw [sum_comm]
    --> ⊢ ∑ y ∈ range EE, ∑ x ∈ I, ∑ i ∈ range (pn 1 (em y)), z x.1 x.2 * (c y i * ∫ (x_1 : Space), bf x.1 x.2 x_1 * bs 1 y i x_1) = …
    refine sum_congr rfl fun e _ => ?_
    --> e : ℕ;  x✝ : e ∈ range EE
    --> ⊢ ∑ x ∈ I, ∑ i ∈ range (pn 1 (em e)), z x.1 x.2 * (c e i * ∫ (x_1 : Space), bf x.1 x.2 x_1 * bs 1 e i x_1) = …
    rw [sum_product, sum_congr rfl fun k hk => sum_congr rfl fun j hj => sum_congr rfl fun a ha => by
      --> k : ℕ;  hk : k ∈ range 4;  j : ℕ;  hj : j ∈ range (bx_n 0);  a : ℕ;  ha : a ∈ range (pn 1 (em e))
      --> ⊢ z (k, j).1 (k, j).2 * (c e a * ∫ (x : Space), bf (k, j).1 (k, j).2 x * bs 1 e a x) = ?m.642 k j a
      rw [bf_bs h (mem_range.1 hk) ((mem_range.1 hj).trans_le hn) (mem_range.1 ha)],
      sum_eq_single_of_mem _ (cl e) fun k _ y => by simp [y]]
    --> ⊢ ∑ j ∈ range (bx_n 0), ∑ a ∈ range (pn 1 (em e)), z (bx_cl e, j).1 (bx_cl e, j).2 * (c e a * if bx_cl e = bx_cl e then bx_O e j a else 0) = …
    have x (i) : o e i ^ 2 = o e i * ∑ j ∈ range (bx_n 0), (∑ a ∈ range (pn 1 (em e)), ob_P (em e) i a * bx_O e j a) * z (bx_cl e) j := sq _
    simp only [if_true, x, c, sum_mul, mul_sum]
    --> ⊢ ∑ x ∈ range (bx_n 0), ∑ x_1 ∈ range (pn 1 (em e)), ∑ i ∈ range (pn 1 (em e)), z (bx_cl e) x * (o e i * ob_P (em e) i x_1 * bx_O e x x_1) = ∑ x ∈ range (pn 1 (em e)), ∑ x_1 ∈ range (bx_n 0), ∑ i ∈ range (pn 1 (em e)), o e x * (ob_P (em e) x i * bx_O e x_1 i * z (bx_cl e) x_1)
    rw [sum_comm_cycle]
    --> ⊢ ∑ z_1 ∈ range (pn 1 (em e)), ∑ x ∈ range (bx_n 0), ∑ y ∈ range (pn 1 (em e)), z (bx_cl e) x * (o e z_1 * ob_P (em e) z_1 y * bx_O e x y) = …
    exact sum_congr rfl fun _ _ => sum_congr rfl fun _ _ => sum_congr rfl fun _ _ => by ring
  have e3 : ∑ e ∈ range EE, quad (pn 1 (em e)) (ob_T (em e)) (c e) ≤ ∑ e ∈ range EE, ∑ i ∈ range (pn 1 (em e)), o e i ^ 2 := by
    refine sum_le_sum fun e he => ?_
    --> e : ℕ;  he : e ∈ range EE
    --> ⊢ quad (pn 1 (em e)) (ob_T (em e)) (c e) ≤ ∑ i ∈ range (pn 1 (em e)), o e i ^ 2
    have := quad_le (hP _ (em_lt (mem_range.1 he))) (o e)
    --> this : quad (pn 1 (em e)) (fun i j => ∑ a ∈ range (pn 1 (em e)), ob_P (em e) i a * bx_PT (em e) j a) (o e) ≤ quad (pn 1 (em e)) (fun i j => if i = j then 1 else 0) (o e)
    rw [quad_diagonal] at this
    --> this : … ≤ ∑ i ∈ range (pn 1 (em e)), 1 * o e i ^ 2
    rw [quad_conj]
    --> ⊢ ∑ a ∈ range (pn 1 (em e)), ∑ b ∈ range (pn 1 (em e)), (o e a * ∑ i ∈ range (pn 1 (em e)), ∑ j ∈ range (pn 1 (em e)), ob_P (em e) a i * ob_T (em e) i j * ob_P (em e) b j) * o e b ≤ …
    simpa only [quad, bx_PT, one_mul, mul_sum, mul_assoc] using this
  have e4 := sum_nonneg (s := range 4) fun c hc => quad_nonneg (hM c (mem_range.1 hc)) (z c)
  --> e4 : 0 ≤ ∑ i ∈ range 4, quad (bx_n 0) (fun i_1 j => (if i_1 = j then bx_f 1 * bx_V i_1 / bx_W i_1 else 0) - bx_N i i_1 j + ∑ e ∈ range (2 * ob_M - 1), if bx_cl e = i then ∑ k ∈ range (pn 1 ((e + 1) / 2)), bx_B e i_1 k * bx_B e j k else 0) (z i)
  simp only [quad_add, quad_sub, quad_diagonal, quad_sum, sum_add_distrib, sum_sub_distrib] at e4
  --> e4 : 0 ≤ ∑ x ∈ range 4, ∑ i ∈ range (bx_n 0), bx_f 1 * bx_V i / bx_W i * z x i ^ 2 - ∑ x ∈ range 4, quad (bx_n 0) (bx_N x) (z x) + ∑ x ∈ range 4, ∑ a ∈ range (2 * ob_M - 1), quad (bx_n 0) (fun i j => if bx_cl a = x then ∑ k ∈ range (pn 1 ((a + 1) / 2)), bx_B a i k * bx_B a j k else 0) (z x)
  have e5 : ∑ c ∈ range 4, ∑ e ∈ range (2 * ob_M - 1), quad (bx_n 0) (fun i j => if bx_cl e = c then ∑ k ∈ range (pn 1 ((e + 1) / 2)), bx_B e i k * bx_B e j k else 0) (z c) =
      ∑ e ∈ range EE, ∑ i ∈ range (pn 1 (em e)), o e i ^ 2 := by
    rw [sum_comm]
    --> ⊢ ∑ y ∈ range (2 * ob_M - 1), ∑ x ∈ range 4, quad (bx_n 0) (fun i j => if bx_cl y = x then ∑ k ∈ range (pn 1 ((y + 1) / 2)), bx_B y i k * bx_B y j k else 0) (z x) = …
    refine sum_congr rfl fun e _ => ?_
    --> e : ℕ;  x✝ : e ∈ range EE
    --> ⊢ ∑ x ∈ range 4, quad (bx_n 0) (fun i j => if bx_cl e = x then ∑ k ∈ range (pn 1 ((e + 1) / 2)), bx_B e i k * bx_B e j k else 0) (z x) = …
    rw [sum_eq_single_of_mem _ (cl e) fun k _ y => by simp [y.symm, quad]]
    --> ⊢ quad (bx_n 0) (fun i j => if bx_cl e = bx_cl e then … else 0) (z (bx_cl e)) = …
    simp only [if_true, quad_sum, quad_outer, sq]; /-> ⊢ ∑ x ∈ range (pn 1 ((e + 1) / 2)), (∑ i ∈ range (bx_n 0), bx_B e i x * z (bx_cl e) i) * ∑ i ∈ range (bx_n 0), bx_B e i x * z (bx_cl e) i = ∑ x ∈ range (pn 1 (em e)), o e x * o e x -/ rfl
  have pos (j) (hj : j ∈ range (bx_n 0)) : 0 < bx_W j ∧ 0 < bx_V j := by
    have l (d hd) := sub_pos.2 ((h.1 j ((mem_range.1 hj).trans_le hn)).2.2 d hd).2.1
    --> l : ∀ d < 3, 0 < bx_b j d - bx_a j d
    exact ⟨(h.2.2.2.2.1 j (mem_range.1 hj)).1, mul_pos (by norm_num) (mul_pos (mul_pos (l 0 (by norm_num)) (l 1 (by norm_num))) (l 2 (by norm_num)))⟩
  have e6 : ∑ c ∈ range 4, ∑ i ∈ range (bx_n 0), bx_f 1 * bx_V i / bx_W i * z c i ^ 2 = ∑ i ∈ I, z i.1 i.2 * ∫ x, bf i.1 i.2 x * w x := by
    rw [sum_product]
    --> ⊢ … = ∑ x ∈ range 4, ∑ y ∈ range (bx_n 0), z (x, y).1 (x, y).2 * ∫ (x_1 : Space), bf (x, y).1 (x, y).2 x_1 * w x_1
    exact sum_congr rfl fun c _ => sum_congr rfl fun j hj => by obtain ⟨a, b⟩ := pos j hj; simp only [z]; field_simp
  have e7 : ∑ j ∈ range (bx_n 0), ∑ c ∈ range 4, bx_W j / bx_V j * (∫ x, bf c j x * w x) ^ 2 = bx_f 1 * ∑ i ∈ I, z i.1 i.2 * ∫ x, bf i.1 i.2 x * w x := by
    rw [sum_comm, mul_sum, sum_product]
    --> ⊢ ∑ y ∈ range 4, ∑ x ∈ range (bx_n 0), bx_W x / bx_V x * (∫ (x_1 : Space), bf y x x_1 * w x_1) ^ 2 = ∑ x ∈ range 4, ∑ y ∈ range (bx_n 0), bx_f 1 * (z (x, y).1 (x, y).2 * ∫ (x_1 : Space), bf (x, y).1 (x, y).2 x_1 * w x_1)
    exact sum_congr rfl fun c _ => sum_congr rfl fun j hj => by obtain ⟨a, b⟩ := pos j hj; simp only [z]; field_simp
  simp only [mul_add, fun k j => integral_add ((rapid_bf k j).mul_slow (trial_span1 c).slow).integrable ((rapid_bf k j).mul_slow hw.trial.slow).integrable,
    sum_add_distrib, e1, e2] at main
  --> main : 2 * ∑ e ∈ range EE, ∑ i ∈ range (pn 1 (em e)), o e i ^ 2 + 2 * ∑ x ∈ I, z x.1 x.2 * ∫ (a : Space), bf x.1 x.2 a * w a ≤ ∑ c ∈ range 4, quad (bx_n 0) (bx_N c) (z c) + …
  rw [e5, e6] at e4
  --> e4 : 0 ≤ (∑ i ∈ I, z i.1 i.2 * ∫ (x : Space), bf i.1 i.2 x * w x) - … + ∑ e ∈ range EE, ∑ i ∈ range (pn 1 (em e)), o e i ^ 2
  rw [e7] at b
  --> b : ∫ (x : Space), Wt x * w x ^ 2 ≤ bx_f 0 * TK w w + bx_f 1 * ∑ i ∈ I, z i.1 i.2 * ∫ (x : Space), bf i.1 i.2 x * w x
  have : ∑ i ∈ I, z i.1 i.2 * ∫ x, bf i.1 i.2 x * w x ≤ TK w w := by linarith
  linarith [mul_le_mul_of_nonneg_left this f1.le]
end

end AX
end
end

-- Module Low
def Low.Facts : Prop :=
  (∀ «l» : ℕ, «l» < (21 : ℕ) → (∀ «u» : ℕ, «u» < (21 : ℕ) → (∀ «j» : ℕ, «j» < (Numerics.«dr_r» ((«u» + (16 : ℕ)) - «l»)) → (∀ «p» : ℕ, «p» < (Numerics.«ac_n» (0 : ℕ) (0 : ℕ) (Numerics.«am» «u»)) → ((((Numerics.«ff_i» «l» «u» «j» «p») < (Numerics.«ff_n» «l»)) ∧ … (the rest restates the numerics in Lean)
section
noncomputable section
namespace AX
open QM Finset Numerics
open scoped RealInnerProductSpace

def pf (u : Space → ℝ) (e : ℕ) : Orb →ₗ[ℝ] ℝ := lin fun P => ∫ y, rg e (min P.i P.j) P.a P.z y * u y
def TyO (l : ℕ) : Submodule ℝ Orb := Submodule.span ℝ {f | ∃ P : Prim, P.i + 16 = P.j + l ∧ f = pr P}

theorem ll_pf {u : Space → ℝ} (hu : Rapid u) {l : ℕ} {f g : Orb} (hf : f ∈ TyO l) (hg : g ∈ TyO l) :
    ll u f g = (pf u (2 * am l) f * pf u (2 * am l) g + pf u (2 * am l - 1) f * pf u (2 * am l - 1) g) / 2 := by
  have key {f : Orb} (hf : f ∈ TyO l) {e : ℕ} (he : em e = am l) :
      pf u e f = (we e).re * (∫ y, fr f y * u y) - (if 16 ≤ l then 1 else -1) * (we e).im * ∫ y, fi f y * u y := by
    induction hf using Submodule.span_induction with
    | mem f hf =>
      --> hf✝ : f✝¹ ∈ TyO l;  hf : f ∈ {f | ∃ P, P.i + 16 = P.j + l ∧ f = pr P}
      obtain ⟨P, z, rfl⟩ := hf
      --> hf : f✝ ∈ TyO l;  P : Prim;  z : P.i + 16 = P.j + l
      --> ⊢ (pf u e) (pr P) = ((we e).re * ∫ (y : Space), fr (pr P) y * u y) - … * ∫ (y : Space), fi (pr P) y * u y
      rw [pf, lin_pr, ← integral_const_mul, ← integral_const_mul, ← integral_sub (by fun_prop) (by fun_prop)]
      --> ⊢ ∫ (y : Space), rg e (min P.i P.j) P.a P.z y * u y = ∫ (a : Space), (we e).re * (fr (pr P) a * u a) - … * (fi (pr P) a * u a)
      congr 1; ext y
      --> y : Space
      --> ⊢ rg e (min P.i P.j) P.a P.z y * u y = (we e).re * (fr (pr P) y * u y) - … * (fi (pr P) y * u y)
      unfold am at he
      --> he : em e = l - 16 + (16 - l)
      split_ifs with w
      --> w : 16 ≤ l
      --> ⊢ rg e (min P.i P.j) P.a P.z y * u y = (we e).re * (fr (pr P) y * u y) - 1 * (we e).im * (fi (pr P) y * u y)
      · rw [rg_eq, show em e + min P.i P.j = P.i by omega, show min P.i P.j = P.j by omega]; simp [fr, fi, Prim.fn]; /-> ⊢ ((we e).re * (gs P.i P.j P.a P.z y).re - (we e).im * (gs P.i P.j P.a P.z y).im) * u y = (we e).re * ((gs P.i P.j P.a P.z y).re * u y) - (we e).im * ((gs P.i P.j P.a P.z y).im * u y) -/ ring
      --> w : ¬16 ≤ l
      --> ⊢ rg e (min P.i P.j) P.a P.z y * u y = (we e).re * (fr (pr P) y * u y) - -1 * (we e).im * (fi (pr P) y * u y)
      · rw [rg_eq, show em e + min P.i P.j = P.j by omega, show min P.i P.j = P.i by omega, ← gs_conj]; simp [fr, fi, Prim.fn]; /-> ⊢ ((we e).re * (gs P.i P.j P.a P.z y).re + (we e).im * (gs P.i P.j P.a P.z y).im) * u y = (we e).re * ((gs P.i P.j P.a P.z y).re * u y) + (we e).im * ((gs P.i P.j P.a P.z y).im * u y) -/ ring
    --> hf : f✝ ∈ TyO l
    --> ⊢ (pf u e) 0 = ((we e).re * ∫ (y : Space), fr 0 y * u y) - … * ∫ (y : Space), fi 0 y * u y
    | zero => simp [fr, fi]
    | add f g _ _ a b =>
      --> hf : f✝¹ ∈ TyO l;  hg : g✝ ∈ TyO l
      --> hx✝ : f ∈ Submodule.span ℝ {f | ∃ P, P.i + 16 = P.j + l ∧ f = pr P}
      --> hy✝ : g ∈ Submodule.span ℝ {f | ∃ P, P.i + 16 = P.j + l ∧ f = pr P}
      --> a : (pf u e) f = ((we e).re * ∫ (y : Space), fr f y * u y) - (if 16 ≤ l then 1 else -1) * (we e).im * ∫ (y : Space), fi f y * u y
      --> b : (pf u e) g = ((we e).re * ∫ (y : Space), fr g y * u y) - (if 16 ≤ l then 1 else -1) * (we e).im * ∫ (y : Space), fi g y * u y
      --> ⊢ (pf u e) (f + g) = ((we e).re * ∫ (y : Space), fr (f + g) y * u y) - … * ∫ (y : Space), fi (f + g) y * u y
      have r := fr_lin 1 1 f g
      --> r : fr (1 • f + 1 • g) = fun y => 1 * fr f y + 1 * fr g y
      have i := fi_lin 1 1 f g
      --> i : fi (1 • f + 1 • g) = fun y => 1 * fi f y + 1 * fi g y
      simp only [one_smul, one_mul] at r i
      --> r : fr (f + g) = fun y => fr f y + fr g y;  i : fi (f + g) = fun y => fi f y + fi g y
      simp (disch := fun_prop) only [map_add, a, b, r, i, add_mul, integral_add]; /-> ⊢ (((we e).re * ∫ (y : Space), fr f y * u y) - … * ∫ (y : Space), fi f y * u y) + (((we e).re * ∫ (y : Space), fr g y * u y) - (if 16 ≤ l then 1 else -1) * (we e).im * ∫ (y : Space), fi g y * u y) = (we e).re * ((∫ (y : Space), fr f y * u y) + ∫ (y : Space), fr g y * u y) - (if 16 ≤ l then 1 else -1) * (we e).im * ((∫ (y : Space), fi f y * u y) + ∫ (y : Space), fi g y * u y) -/ ring
    | smul c f _ a =>
      --> hf : f✝¹ ∈ TyO l;  c : ℝ;  hx✝ : f ∈ Submodule.span ℝ {f | ∃ P, P.i + 16 = P.j + l ∧ f = pr P}
      --> a : (pf u e) f = ((we e).re * ∫ (y : Space), fr f y * u y) - (if 16 ≤ l then 1 else -1) * (we e).im * ∫ (y : Space), fi f y * u y
      --> ⊢ (pf u e) (c • f) = ((we e).re * ∫ (y : Space), fr (c • f) y * u y) - … * ∫ (y : Space), fi (c • f) y * u y
      have r := fr_lin c 0 f f
      --> r : fr (c • f + 0 • f) = fun y => c * fr f y + 0 * fr f y
      have i := fi_lin c 0 f f
      --> i : fi (c • f + 0 • f) = fun y => c * fi f y + 0 * fi f y
      simp only [zero_smul, zero_mul, add_zero] at r i
      --> r : fr (c • f) = fun y => c * fr f y;  i : fi (c • f) = fun y => c * fi f y
      simp only [map_smul, a, r, i, mul_assoc c, integral_const_mul, smul_eq_mul]; /-> ⊢ c * (((we e).re * ∫ (y : Space), fr f y * u y) - … * ∫ (y : Space), fi f y * u y) = (we e).re * (c * ∫ (a : Space), fr f a * u a) - (if 16 ≤ l then 1 else -1) * (we e).im * (c * ∫ (a : Space), fi f a * u a) -/ ring
  rw [key hf (by unfold em; omega), key hf (e := 2 * am l - 1) (by unfold em; omega), key hg (by unfold em; omega), key hg (e := 2 * am l - 1) (by unfold em; omega), ll]
  by_cases z : am l = 0
  --> z : am l = 0  ⊢ (long)
  · have : fi f = 0 := by
      induction hf using Submodule.span_induction with
      | mem f hf =>
        --> hf : f ∈ {f | ∃ P, P.i + 16 = P.j + l ∧ f = pr P}
        obtain ⟨P, w, rfl⟩ := hf
        --> P : Prim;  w : P.i + 16 = P.j + l  ⊢ fi (pr P) = 0
        ext y; simp only [fi, fn_pr, Prim.fn, show P.i = P.j by unfold am at z; /-> z : l - 16 + (16 - l) = 0;  y : Space -/ omega]
        --> y : Space  ⊢ (gs P.j P.j P.a P.z y).im = 0 y
        exact Complex.conj_eq_iff_im.1 (gs_conj ..)
      --> ⊢ fi 0 = 0
      | zero => ext; /-> x✝ : Space  ⊢ fi 0 x✝ = 0 x✝ -/ simp [fi]
      --> hg : g✝ ∈ TyO l;  hx✝ : f ∈ Submodule.span ℝ {f | ∃ P, P.i + 16 = P.j + l ∧ f = pr P}
      --> hy✝ : g ∈ Submodule.span ℝ {f | ∃ P, P.i + 16 = P.j + l ∧ f = pr P};  a : fi f = 0;  b : fi g = 0
      --> ⊢ fi (f + g) = 0
      | add f g _ _ a b => simpa [a, b, Pi.zero_def] using fi_lin 1 1 f g
      --> c : ℝ;  hx✝ : f ∈ Submodule.span ℝ {f | ∃ P, P.i + 16 = P.j + l ∧ f = pr P};  a : fi f = 0
      --> ⊢ fi (c • f) = 0
      | smul c f _ a => simpa [a, Pi.zero_def] using fi_lin c 0 f f
    simp [z, we, this]
  --> z : ¬am l = 0  ⊢ (long)
  · have s2 : √2 * √2 = 2 := by simp
    simp only [we, show 2 * am l ≠ 0 by omega, show 2 * am l - 1 ≠ 0 by omega, show 2 * am l % 2 = 0 by omega, show (2 * am l - 1) % 2 ≠ 0 by omega, if_true, if_false]
    split_ifs <;> (simp; grind)

theorem ty_orb (l i : ℕ) : orb 0 l i ∈ TyO l :=
  sum_mem fun _ _ => Submodule.smul_mem _ _ (Submodule.subset_span ⟨_, by simp only [prim]; omega, rfl⟩)

theorem pf_orb (u : Space → ℝ) {e l : ℕ} (he : am l = em e) (i : ℕ) :
    pf u e (orb 0 l i) = ∑ p ∈ range (pn 0 (em e)), or_U 0 (em e) i p * ∫ y, fam 6 e p y * u y := by
  simp [orb, pf, prim, he, fam_eq, gv, gp_n, gp_c, gp_a, env, bs, fm_s, show min (l - 16) (16 - l) = 0 by omega]

def bfn (e l d : ℕ) (y : Space) : ℝ := ∑ k ∈ range (kn 7), ff_v l d k 0 * rg e (ff_k l d) (ff_v l d k 1) (ff_v l d k 2) y
def Ff (e b : ℕ) (y : Space) : ℝ := ∑ d ∈ range (ff_n (so_lab b % 64)), ff_c b d * bfn e (so_lab b % 64) d y

theorem ff_pos (l d k : ℕ) : 0 < ff_v l d k 1 := by
  have h (m j k) : 0 ≤ src_a m j k := by have := pa_pos 2 m j; have := kg_nn 7 k; unfold src_a; positivity
  unfold ff_v; split_ifs
  --> h✝ : d < ff_n l
  --> ⊢ 0 < ff_v0 (am (ff_d l d 0 + 16 - l)) (ff_d l d 1) k (am (ff_d l d 0)) (ff_d l d 2) 1
  · exact add_pos_of_nonneg_of_pos (h _ _ _) (pa_pos _ _ _)
  --> h✝ : ¬d < ff_n l  ⊢ 0 < 1
  · norm_num

theorem rapid_bfn (e l d : ℕ) : Rapid (bfn e l d) := Rapid.sum _ fun k _ => (trial_rg _ _ (ff_pos l d k) _).rapid.const_mul _
theorem rapid_Ff (e b : ℕ) : Rapid (Ff e b) := Rapid.sum _ fun _ _ => (rapid_bfn ..).const_mul _

theorem bfn_int (e l d : ℕ) {u : Space → ℝ} (hu : Rapid u) :
    ∫ y, bfn e l d y * u y = ∑ k ∈ range (kn 7), ff_v l d k 0 * ∫ y, rg e (ff_k l d) (ff_v l d k 1) (ff_v l d k 2) y * u y :=
  int_sum _ _ (fun k => (trial_rg _ _ (ff_pos l d k) _).rapid) hu

theorem Ff_int (e b : ℕ) {u : Space → ℝ} (hu : Rapid u) :
    ∫ y, Ff e b y * u y = ∑ d ∈ range (ff_n (so_lab b % 64)), ff_c b d * ∫ y, bfn e (so_lab b % 64) d y * u y := int_sum _ _ (rapid_bfn e _) hu

theorem int_comm (f g : Space → ℝ) : ∫ y, f y * g y = ∫ y, g y * f y := by simp only [mul_comm]

theorem Ff_zero {e e' : ℕ} (z : e ≠ e') (b n : ℕ) {p : ℝ} (hp : 0 < p) (c A B : ℝ) : ∫ y, Ff e b y * qg e' n p c A B y = 0 := by
  have t := (trial_qg e' n hp c A B).rapid
  --> t : Rapid (qg e' n p c A B)
  simp [Ff_int _ _ t, bfn_int _ _ _ t, rg_qg, qg_ov _ _ _ _ (ff_pos ..) hp, z]

theorem bfn_rg {e l : ℕ} (he : am l = em e) (d n : ℕ) {q : ℝ} (hq : 0 < q) (w : ℝ) : ∫ y, bfn e l d y * rg e n q w y = ff_ov l d n q w := by
  simp only [bfn_int _ _ _ (trial_rg e n hq w).rapid, rg_ov _ _ _ _ (ff_pos ..) hq, if_true, ff_ov, he]

structure LowOk : Prop extends SosOk where
  fam : Fam.Facts
  bx : Bx.Facts
  low : Low.Facts

def Ro (p : ℕ) : Orb := ∑ k ∈ range (so_cnt (so_lab p)), sq_B p (so_mem (so_lab p) k) • orb 0 (so_lab p % 64) k - if p < so_A then Fo p else 0
def Xl (u : Space → ℝ) (l e : ℕ) : ℝ := ∑ i ∈ range (so_cnt l), pf u e (Ro (so_mem l i)) * pf u e (orb 0 (l % 64) i)

namespace LowOk
variable (h : LowOk)
include h

theorem Fo_eq (b : ℕ) : Fo b = ∑ u ∈ range so_A, ∑ x ∈ range (dr_r (dr_l b u)) ×ˢ range (ac_n 0 0 (am (so_lab u % 64))),
    ((∑ k ∈ range (dr_r (dr_l b u)), dr_A b u k * src_C (am (dr_l b u)) k x.1) * or_U 0 (am (so_lab u % 64)) (so_pos u) x.2) •
      omul (ocj (cfn (dr_l b u) x.1)) (pr (prim 0 (so_lab u % 64) x.2)) := by
  refine sum_congr rfl fun u hu => ?_
  --> u : ℕ;  hu : u ∈ range so_A
  --> ⊢ ∑ k ∈ range (dr_r (dr_l b u)), dr_A b u k • (omul (ocj (sfn (dr_l b u) k))) (phi0 u) = …
  simp only [sfn, map_sum, map_smul, LinearMap.sum_apply, LinearMap.smul_apply]
  --> ⊢ ∑ x ∈ range (dr_r (dr_l b u)), dr_A b u x • ∑ x_1 ∈ range (dr_r (dr_l b u)), src_C (am (dr_l b u)) x x_1 • (omul (ocj (cfn (dr_l b u) x_1))) (phi0 u) = …
  simp only [phi0, orb_act h.bas (by norm_num) (cnA_lt (h.pos_ltA (mem_range.1 hu))).2.2.2, map_sum, map_smul, smul_sum, smul_smul, sum_product, sum_mul, sum_smul, mul_assoc, mul_zero]
  exact sum_comm_cycle.symm

theorem ty_Ro (p : ℕ) : Ro p ∈ TyO (so_lab p % 64) := by
  refine sub_mem (sum_mem fun _ _ => Submodule.smul_mem _ _ (ty_orb _ _)) ?_
  --> ⊢ (if p < so_A then Fo p else 0) ∈ TyO (so_lab p % 64)
  split_ifs with hp
  swap; /-> hp : ¬p < so_A  ⊢ 0 ∈ TyO (so_lab p % 64) -/ exact zero_mem _
  --> hp : p < so_A  ⊢ Fo p ∈ TyO (so_lab p % 64)
  rw [h.Fo_eq]
  --> ⊢ ∑ u ∈ range so_A, ∑ x ∈ range (dr_r (dr_l p u)) ×ˢ range (ac_n 0 0 (am (so_lab u % 64))), ((∑ k ∈ range (dr_r (dr_l p u)), dr_A p u k * src_C (am (dr_l p u)) k x.1) * or_U 0 (am (so_lab u % 64)) (so_pos u) x.2) • (omul (ocj (cfn (dr_l p u) x.1))) (pr (prim 0 (so_lab u % 64) x.2)) ∈ TyO (so_lab p % 64)
  refine sum_mem fun u hu => sum_mem fun x hx => Submodule.smul_mem _ _ ?_
  --> u : ℕ;  hu : u ∈ range so_A;  x : ℕ × ℕ
  --> hx : x ∈ range (dr_r (dr_l p u)) ×ˢ range (ac_n 0 0 (am (so_lab u % 64)))
  --> ⊢ (omul (ocj (cfn (dr_l p u) x.1))) (pr (prim 0 (so_lab u % 64) x.2)) ∈ TyO (so_lab p % 64)
  simp only [cfn, map_sum, map_smul, LinearMap.sum_apply, LinearMap.smul_apply, ocj_pr, omul_pr]
  --> ⊢ ∑ x_1 ∈ range (kn 7), src_A (am (dr_l p u)) x.1 x_1 • amp (bandP (dr_l p u) x.1 x_1).cj (prim 0 (so_lab u % 64) x.2) • pr ((bandP (dr_l p u) x.1 x_1).cj.mul (prim 0 (so_lab u % 64) x.2)) ∈ TyO (so_lab p % 64)
  refine sum_mem fun _ _ => Submodule.smul_mem _ _ (Submodule.smul_mem _ _ (Submodule.subset_span ⟨_, ?_, rfl⟩))
  --> x✝ : x✝¹ ∈ range (kn 7)
  --> ⊢ ((bandP (dr_l p u) x.1 x✝¹).cj.mul (prim 0 (so_lab u % 64) x.2)).i + 16 = ((bandP (dr_l p u) x.1 x✝¹).cj.mul (prim 0 (so_lab u % 64) x.2)).j + so_lab p % 64
  have a := cnA_lt (h.pos_ltA hp)
  --> a : so_lab p < 128 ∧ 12 ≤ so_lab p % 64 ∧ so_lab p % 64 ≤ 20 ∧ so_pos p < ac_n 0 1 (am (so_lab p % 64))
  have b := cnA_lt (h.pos_ltA (mem_range.1 hu))
  --> b : so_lab u < 128 ∧ 12 ≤ so_lab u % 64 ∧ so_lab u % 64 ≤ 20 ∧ so_pos u < ac_n 0 1 (am (so_lab u % 64))
  have c := SosOk.dr_lt (mem_range.1 (mem_product.1 hx).1)
  --> c : 13 ≤ dr_l p u ∧ dr_l p u ≤ 19
  simp only [Prim.mul, Prim.cj, bandP, prim, dr_l] at c ⊢; /-> c : 13 ≤ min (so_lab u + 16 - so_lab p) 20 ∧ min (so_lab u + 16 - so_lab p) 20 ≤ 19  ⊢ 16 - min (so_lab u + 16 - so_lab p) 20 + (so_lab u % 64 - 16) + 16 = min (so_lab u + 16 - so_lab p) 20 - 16 + (16 - so_lab u % 64) + so_lab p % 64 -/ omega

theorem pf_Fo {w : Space → ℝ} (hw : Rapid w) (e : ℕ) {b : ℕ} (hb : b < so_A) : pf w e (Fo b) = ∫ y, Ff e b y * w y := by
  obtain ⟨-, b1, b2, b3⟩ := cnA_lt (h.pos_ltA hb)
  --> b1 : 12 ≤ so_lab b % 64;  b2 : so_lab b % 64 ≤ 20;  b3 : so_pos b < ac_n 0 1 (am (so_lab b % 64))
  rw [Ff_int _ _ hw, h.Fo_eq, map_sum]
  --> ⊢ ∑ x ∈ range so_A, (pf w e) (∑ x_1 ∈ range (dr_r (dr_l b x)) ×ˢ range (ac_n 0 0 (am (so_lab x % 64))), ((∑ k ∈ range (dr_r (dr_l b x)), dr_A b x k * src_C (am (dr_l b x)) k x_1.1) * or_U 0 (am (so_lab x % 64)) (so_pos x) x_1.2) • (omul (ocj (cfn (dr_l b x) x_1.1))) (pr (prim 0 (so_lab x % 64) x_1.2))) = ∑ d ∈ range (ff_n (so_lab b % 64)), ff_c b d * ∫ (y : Space), bfn e (so_lab b % 64) d y * w y
  simp only [ff_c, sum_mul (range so_A)]
  --> ⊢ … = ∑ d ∈ range (ff_n (so_lab b % 64)), ∑ i ∈ range so_A, (if so_lab i + so_lab b % 64 = so_lab b + ff_d (so_lab b % 64) d 0 then (∑ k ∈ range (dr_r (dr_l b i)), dr_A b i k * src_C (am (dr_l b i)) k (ff_d (so_lab b % 64) d 1)) * or_U 0 (am (so_lab i % 64)) (so_pos i) (ff_d (so_lab b % 64) d 2) else 0) * …
  rw [sum_comm]
  --> ⊢ … = ∑ y ∈ range so_A, ∑ x ∈ range (ff_n (so_lab b % 64)), (if so_lab y + so_lab b % 64 = so_lab b + ff_d (so_lab b % 64) x 0 then (∑ k ∈ range (dr_r (dr_l b y)), dr_A b y k * src_C (am (dr_l b y)) k (ff_d (so_lab b % 64) x 1)) * or_U 0 (am (so_lab y % 64)) (so_pos y) (ff_d (so_lab b % 64) x 2) else 0) * ∫ (y : Space), bfn e (so_lab b % 64) x y * w y
  refine sum_congr rfl fun u hu => ?_
  --> u : ℕ;  hu : u ∈ range so_A  ⊢ (long)
  obtain ⟨-, u1, u2, -⟩ := cnA_lt (h.pos_ltA (mem_range.1 hu))
  --> u1 : 12 ≤ so_lab u % 64;  u2 : so_lab u % 64 ≤ 20  ⊢ (long)
  simp only [ite_mul, zero_mul, ← sum_filter, map_sum, map_smul, smul_eq_mul]
  have fw (x : ℕ × ℕ) (hx : x ∈ range (dr_r (dr_l b u)) ×ˢ range (ac_n 0 0 (am (so_lab u % 64)))) :
      so_lab u % 64 + 16 - so_lab b % 64 = dr_l b u ∧ so_lab u + so_lab b % 64 = so_lab b + so_lab u % 64 := by
    have c := SosOk.dr_lt (mem_range.1 (mem_product.1 hx).1)
    --> c : 13 ≤ dr_l b u ∧ dr_l b u ≤ 19
    unfold dr_l at *; /-> hx : x ∈ range (dr_r (min (so_lab u + 16 - so_lab b) 20)) ×ˢ range (ac_n 0 0 (am (so_lab u % 64)));  c : 13 ≤ min (so_lab u + 16 - so_lab b) 20 ∧ min (so_lab u + 16 - so_lab b) 20 ≤ 19  ⊢ so_lab u % 64 + 16 - so_lab b % 64 = min (so_lab u + 16 - so_lab b) 20 ∧ … -/ omega
  have f (x hx) := (h.low.1 (so_lab b % 64) (by omega) (so_lab u % 64) (by omega) x.1 ((fw x hx).1 ▸ mem_range.1 (mem_product.1 hx).1) x.2
    (mem_range.1 (mem_product.1 hx).2)).resolve_right (by omega)
  --> f : ∀ x ∈ range (dr_r (dr_l b u)) ×ˢ range (ac_n 0 0 (am (so_lab u % 64))), ff_i (so_lab b % 64) (so_lab u % 64) x.1 x.2 < ff_n (so_lab b % 64) ∧ ff_d (so_lab b % 64) (ff_i (so_lab b % 64) (so_lab u % 64) x.1 x.2) 0 = so_lab u % 64 ∧ ff_d (so_lab b % 64) (ff_i (so_lab b % 64) (so_lab u % 64) x.1 x.2) 1 = x.1 ∧ ff_d (so_lab b % 64) (ff_i (so_lab b % 64) (so_lab u % 64) x.1 x.2) 2 = x.2
  --> ⊢ (long)
  have bw (d) (hd : d ∈ {d ∈ range (ff_n (so_lab b % 64)) | so_lab u + so_lab b % 64 = so_lab b + ff_d (so_lab b % 64) d 0}) :
      ff_d (so_lab b % 64) d 1 < dr_r (dr_l b u) ∧ ff_d (so_lab b % 64) d 2 < ac_n 0 0 (am (so_lab u % 64)) ∧
      ff_i (so_lab b % 64) (so_lab u % 64) (ff_d (so_lab b % 64) d 1) (ff_d (so_lab b % 64) d 2) = d := by
    obtain ⟨hd, z⟩ := mem_filter.1 hd
    --> hd : d ∈ range (ff_n (so_lab b % 64))
    --> z : so_lab u + so_lab b % 64 = so_lab b + ff_d (so_lab b % 64) d 0
    have := h.low.2.1 (so_lab b % 64) (by omega) d (mem_range.1 hd)
    --> this : ff_d (so_lab b % 64) d 1 < dr_r (ff_d (so_lab b % 64) d 0 + 16 - so_lab b % 64) ∧ ff_d (so_lab b % 64) d 2 < ac_n 0 0 (am (ff_d (so_lab b % 64) d 0)) ∧ ff_i (so_lab b % 64) (ff_d (so_lab b % 64) d 0) (ff_d (so_lab b % 64) d 1) (ff_d (so_lab b % 64) d 2) = d
    have c := SosOk.dr_lt this.1
    --> c : 13 ≤ ff_d (so_lab b % 64) d 0 + 16 - so_lab b % 64 ∧ ff_d (so_lab b % 64) d 0 + 16 - so_lab b % 64 ≤ 19
    have c' := ac_lab this.2.1
    --> c' : 12 ≤ ff_d (so_lab b % 64) d 0 ∧ ff_d (so_lab b % 64) d 0 < 21
    rwa [show ff_d (so_lab b % 64) d 0 + 16 - so_lab b % 64 = dr_l b u by unfold dr_l; omega, show ff_d (so_lab b % 64) d 0 = so_lab u % 64 by omega] at this
  refine sum_nbij' (fun x => ff_i (so_lab b % 64) (so_lab u % 64) x.1 x.2) (fun d => (ff_d (so_lab b % 64) d 1, ff_d (so_lab b % 64) d 2))
    (fun x hx => by simp only [mem_filter, mem_range, f x hx, (fw x hx).2, and_self]) (fun d hd => by simp [bw d hd]) (fun x hx => by simp only [f x hx])
    (fun d hd => (bw d hd).2.2) fun x hx => ?_
  --> x : ℕ × ℕ;  hx : x ∈ range (dr_r (dr_l b u)) ×ˢ range (ac_n 0 0 (am (so_lab u % 64)))  ⊢ (long)
  simp only [bfn_int _ _ _ hw, ff_v, ff_k, f x hx, (fw x hx).1, if_true, cfn, map_sum, map_smul, LinearMap.sum_apply, LinearMap.smul_apply, ocj_pr, omul_pr, pf, lin_pr, smul_eq_mul]
  refine congrArg _ (sum_congr rfl fun k hk => ?_)
  --> k : ℕ;  hk : k ∈ range (kn 7)  ⊢ (long)
  have c := (fw x hx).1
  --> c : so_lab u % 64 + 16 - so_lab b % 64 = dr_l b u  ⊢ (long)
  have c' := SosOk.dr_lt (mem_range.1 (mem_product.1 hx).1)
  --> c' : 13 ≤ dr_l b u ∧ dr_l b u ≤ 19  ⊢ (long)
  rw [← mul_assoc, show min ((bandP (dr_l b u) x.1 k).cj.mul (prim 0 (so_lab u % 64) x.2)).i ((bandP (dr_l b u) x.1 k).cj.mul (prim 0 (so_lab u % 64) x.2)).j =
    (am (dr_l b u) + am (so_lab u % 64) - am (so_lab b % 64)) / 2 by simp only [Prim.mul, Prim.cj, bandP, prim, am]; clear * - c c'; /-> ⊢ min (16 - dr_l b u + (so_lab u % 64 - 16)) (dr_l b u - 16 + (16 - so_lab u % 64)) = (dr_l b u - 16 + (16 - dr_l b u) + (so_lab u % 64 - 16 + (16 - so_lab u % 64)) - (so_lab b % 64 - 16 + (16 - so_lab b % 64))) / 2 -/ omega]
  simp only [amp, Prim.mul, Prim.cj, h.band_a _ _ hk]; rfl

theorem Ff_bs {e b : ℕ} (hb : b < so_A) (he : am (so_lab b % 64) = em e) (e' a : ℕ) : ∫ y, Ff e b y * bs 1 e' a y = if e = e' then ff_O b 0 a else 0 := by
  split_ifs with z
  swap; /-> z : ¬e = e'  ⊢ ∫ (y : Space), Ff e b y * bs 1 e' a y = 0 -/ rw [bs, rg_qg, Ff_zero z _ _ (pa_pos ..)]
  --> z : e = e'  ⊢ ∫ (y : Space), Ff e b y * bs 1 e' a y = ff_O b 0 a
  subst z
  --> ⊢ ∫ (y : Space), Ff e b y * bs 1 e a y = ff_O b 0 a
  rw [Ff_int _ _ (trial_bs ..).rapid]
  --> ⊢ ∑ d ∈ range (ff_n (so_lab b % 64)), ff_c b d * ∫ (y : Space), bfn e (so_lab b % 64) d y * bs 1 e a y = ff_O b 0 a
  refine sum_congr rfl fun d hd => ?_
  --> d : ℕ;  hd : d ∈ range (ff_n (so_lab b % 64))
  --> ⊢ ff_c b d * ∫ (y : Space), bfn e (so_lab b % 64) d y * bs 1 e a y = ff_c b d * ff_O0 (so_lab b % 64 - 12) a 0 d
  rw [bs, bfn_rg he _ _ (pa_pos ..), ff_O0, Nat.sub_add_cancel (cnA_lt (h.pos_ltA hb)).2.1, if_pos (mem_range.1 hd), if_pos rfl, he]

theorem F_tail {w : Space → ℝ} (hw : Perp w) (l : ℕ → ℕ) (hl : ∀ m < ob_M, am (l m % 64) = m) (x : ℕ → ℕ → ℝ) :
    ∑ e ∈ range EE, (2 * ∑ a ∈ range (so_cnA (l (em e))), x e a * (∫ y, Ff e (so_mem (l (em e)) a) y * w y) -
      quad (so_cnA (l (em e))) (fun a b => ff_G (so_mem (l (em e)) a) (so_mem (l (em e)) b) / ob_k) (x e)) ≤ TK w w := by
  have hk := h.fam.1.1
  --> hk : 0 < ob_k
  let K : NKer ob_k := ⟨0, 0, 1, 1 / ob_k, by positivity, fun _ => le_rfl, fun _ => one_pos, fun s hs => by simp; rw [← div_eq_mul_inv, le_div_iff₀ hk]; /-> s : ℝ;  hs : s ≥ 0  ⊢ 1 * ob_k ≤ s + ob_k -/ linarith⟩
  have Kf (f g) : K.f f g = (∫ x, f x * g x) / ob_k := by simp [NKer.f, K]; /-> ⊢ ob_k⁻¹ * ∫ (x : Space), f x * g x = (∫ (x : Space), f x * g x) / ob_k -/ ring
  refine tail_le hk K hw (fun m => so_cnA (l m)) (fun e a => Ff e (so_mem (l (em e)) a)) (fun _ _ => rapid_Ff ..) (fun m a => ff_C (so_mem (l m) a))
    (fun m a b => ff_G (so_mem (l m) a) (so_mem (l m) b) / ob_k) (fun e e' z a b => ?_) (fun e e' z a b => ?_) (fun e e' z a b => ?_) (fun e he a ha b hb => ?_) x
  --> e e' : ℕ;  z : e ≠ e';  a b : ℕ
  --> ⊢ K.f (Ff e (so_mem (l (em e)) a)) (Ff e' (so_mem (l (em e')) b)) = 0
  · rw [Kf, Ff_int _ _ (rapid_Ff ..)]
    --> ⊢ (∑ d ∈ range (ff_n (so_lab (so_mem (l (em e)) a) % 64)), ff_c (so_mem (l (em e)) a) d * ∫ (y : Space), bfn e (so_lab (so_mem (l (em e)) a) % 64) d y * Ff e' (so_mem (l (em e')) b) y) / ob_k = 0
    simp [bfn_int _ _ _ (rapid_Ff ..), int_comm (qg _ _ _ _ _ _), rg_qg, Ff_zero z.symm _ _ (ff_pos ..)]
  --> e e' : ℕ;  z : e ≠ e';  a b : ℕ  ⊢ K.f (bt e a) (Ff e' (so_mem (l (em e')) b)) = 0
  · rw [Kf, int_comm, bt, tg, Ff_zero z.symm _ _ (pa_pos ..), zero_div]
  --> e e' : ℕ;  z : e ≠ e';  a b : ℕ  ⊢ K.f (bt e a) (bt e' b) = 0
  · rw [Kf, bt, bt, tg_tg _ _ _ (pa_pos ..) (pa_pos ..), if_neg z, zero_div]
  --> e : ℕ;  he : e < EE;  a : ℕ;  ha : a < so_cnA (l (em e));  b : ℕ;  hb : b < so_cnA (l (em e))
  --> ⊢ … = K.f (Ff e (so_mem (l (em e)) a)) (Ff e (so_mem (l (em e)) b)) + ∑ c ∈ range (pn 1 (em e)), ff_C (so_mem (l (em e)) a) c * (∑ d ∈ range (pn 1 (em e)), ff_C (so_mem (l (em e)) b) d * K.f (bt e c) (bt e d) - 2 * K.f (bt e c) (Ff e (so_mem (l (em e)) b)))
  obtain ⟨a1, a2, -⟩ := h.mem_okA ha
  --> a1 : so_mem (l (em e)) a < so_A;  a2 : so_lab (so_mem (l (em e)) a) = l (em e)
  obtain ⟨b1, b2, -⟩ := h.mem_okA hb
  --> b1 : so_mem (l (em e)) b < so_A;  b2 : so_lab (so_mem (l (em e)) b) = l (em e)
  have m := hl _ (em_lt he)
  --> m : am (l (em e) % 64) = em e
  have l12 := Nat.sub_add_cancel (cnA_lt ha).2.1
  --> l12 : l (em e) % 64 - 12 + 12 = l (em e) % 64
  generalize so_mem (l (em e)) a = p at *
  --> p : ℕ;  a1 : p < so_A;  a2 : so_lab p = l (em e)
  --> ⊢ ff_G p (so_mem (l (em e)) b) / ob_k = K.f (Ff e p) (Ff e (so_mem (l (em e)) b)) + ∑ c ∈ range (pn 1 (em e)), ff_C p c * …
  generalize so_mem (l (em e)) b = q at *
  --> q : ℕ;  b1 : q < so_A;  b2 : so_lab q = l (em e)
  --> ⊢ ff_G p q / ob_k = K.f (Ff e p) (Ff e q) + ∑ c ∈ range (pn 1 (em e)), ff_C p c * (∑ d ∈ range (pn 1 (em e)), ff_C q d * K.f (bt e c) (bt e d) - 2 * K.f (bt e c) (Ff e q))
  generalize l (em e) = L at *
  --> L : ℕ;  ha : a < so_cnA L;  hb : b < so_cnA L;  m : am (L % 64) = em e
  --> l12 : L % 64 - 12 + 12 = L % 64;  a2 : so_lab p = L;  b2 : so_lab q = L
  have S {d d'} (hd : d < ff_n (L % 64)) (le : d' ≤ d) : ff_S (L % 64 - 12) d d' = ∫ y, bfn e (L % 64) d' y * bfn e (L % 64) d y := by
    rw [ff_S, l12, if_pos ⟨hd, le⟩, bfn_int _ _ _ (rapid_bfn ..)]
    --> ⊢ ∑ k ∈ range (kn 7), ff_v (L % 64) d' k 0 * ff_ov (L % 64) d (ff_k (L % 64) d') (ff_v (L % 64) d' k 1) (ff_v (L % 64) d' k 2) = ∑ k ∈ range (kn 7), ff_v (L % 64) d' k 0 * ∫ (y : Space), rg e (ff_k (L % 64) d') (ff_v (L % 64) d' k 1) (ff_v (L % 64) d' k 2) y * bfn e (L % 64) d y
    simp only [int_comm (rg _ _ _ _), bfn_rg m _ _ (ff_pos ..)]
  have e1 : ∫ y, Ff e p y * Ff e q y = ∑ d ∈ range (ff_n (L % 64)), ff_c p d * ff_H q d := by
    rw [Ff_int _ _ (rapid_Ff ..), a2]
    --> ⊢ ∑ d ∈ range (ff_n (L % 64)), ff_c p d * ∫ (y : Space), bfn e (L % 64) d y * Ff e q y = …
    refine sum_congr rfl fun d hd => congrArg _ ?_
    --> d : ℕ;  hd : d ∈ range (ff_n (L % 64))  ⊢ ∫ (y : Space), bfn e (L % 64) d y * Ff e q y = ff_H q d
    rw [int_comm, Ff_int _ _ (rapid_bfn ..), ff_H, b2]
    --> ⊢ ∑ d_1 ∈ range (ff_n (L % 64)), ff_c q d_1 * ∫ (y : Space), bfn e (L % 64) d_1 y * bfn e (L % 64) d y = ∑ e ∈ range (ff_n (L % 64)), ff_c q e * ff_S (L % 64 - 12) (max d e) (min d e)
    refine sum_congr rfl fun d' hd' => congrArg _ ?_
    --> d' : ℕ;  hd' : d' ∈ range (ff_n (L % 64))
    --> ⊢ ∫ (y : Space), bfn e (L % 64) d' y * bfn e (L % 64) d y = ff_S (L % 64 - 12) (max d d') (min d d')
    rcases le_total d' d with z | z
    --> z : d' ≤ d
    · rw [max_eq_left z, min_eq_right z, S (mem_range.1 hd) z]
    --> z : d ≤ d'
    · rw [max_eq_right z, min_eq_left z, S (mem_range.1 hd') z, int_comm]
  have e2 (c) : ∫ y, bt e c y * Ff e q y = ff_O q 1 c := by
    rw [int_comm, Ff_int _ _ (trial_bt ..).rapid, ff_O, b2]
    --> ⊢ ∑ d ∈ range (ff_n (L % 64)), ff_c q d * ∫ (y : Space), bfn e (L % 64) d y * bt e c y = ∑ d ∈ range (ff_n (L % 64)), ff_c q d * ff_O0 (L % 64 - 12) c 1 d
    refine sum_congr rfl fun d hd => congrArg _ ?_
    --> d : ℕ;  hd : d ∈ range (ff_n (L % 64))
    --> ⊢ ∫ (y : Space), bfn e (L % 64) d y * bt e c y = ff_O0 (L % 64 - 12) c 1 d
    rw [bfn_int _ _ _ (trial_bt ..).rapid, ff_O0, l12, if_pos (mem_range.1 hd), if_neg one_ne_zero, m]
    --> ⊢ ∑ k ∈ range (kn 7), ff_v (L % 64) d k 0 * ∫ (y : Space), rg e (ff_k (L % 64) d) (ff_v (L % 64) d k 1) (ff_v (L % 64) d k 2) y * bt e c y = ∑ k ∈ range (kn 7), ff_v (L % 64) d k 0 * rg_k1 ob_k (em e) (ff_k (L % 64) d) (pa 1 (em e) c) (pz 1 (em e) c) (ff_v (L % 64) d k 1) (ff_v (L % 64) d k 2)
    simp only [int_comm (rg _ _ _ _), bt, tg_rg _ _ _ _ (pa_pos ..) (ff_pos ..), if_true]
  simp only [Kf, e1, e2, ff_G, ff_D, a2, b2, m]
  simp only [bt, tg_tg _ _ _ (pa_pos ..) (pa_pos ..), if_true, ← mul_div_assoc, ← sum_div, ← sub_div, ← add_div]

theorem pot_le {u : Space → ℝ} (hu : Test u) (s : ℕ) :
    ob_mu s * (∫ y, u y ^ 2) + (ob_th * TK u u + ∑ g ∈ range 6, lo_c s g * ∫ y, gv g y * u y ^ 2) ≤ form₁ V1 u u := by
  obtain ⟨-, -, -, sr, k8, -⟩ := h.fam
  --> sr : src_n ≤ pn 2 0 ∧ ∀ j < pn 2 0, j < src_n ∨ src_r j = 0;  k8 : ∀ a < 4, 8 ≤ kn a
  have e0 (y) : ∑ b ∈ range (21 * 32), flat scf b * fr (flat sfn b) y = ∑ j ∈ range src_n, ∑ k ∈ range (kn 7), src_r j * src_A 0 j k * env (src_a 0 j k) (pz 2 0 j) y := by
    refine Eq.trans (sum_congr rfl fun b _ => by unfold flat; split_ifs <;> simp) ((h.sum_flat fun l k => scf l k * fr (sfn l k) y).trans ?_)
    --> ⊢ ∑ l ∈ range 21, ∑ k ∈ range (dr_r l), scf l k * fr (sfn l k) y = …
    rw [sum_eq_single_of_mem 16 (by simp) fun l _ z => by simp [scf, z], sum_subset (range_mono sr.1) fun j hj nj => by
      --> j : ℕ;  hj : j ∈ range (pn 2 0);  nj : j ∉ range src_n
      --> ⊢ ∑ k ∈ range (kn 7), src_r j * src_A 0 j k * env (src_a 0 j k) (pz 2 0 j) y = 0
      simp [(sr.2 j (mem_range.1 hj)).resolve_left (by simpa using nj)]]
    --> ⊢ ∑ k ∈ range (dr_r 16), scf 16 k * fr (sfn 16 k) y = ∑ x ∈ range (pn 2 0), ∑ k ∈ range (kn 7), src_r x * src_A 0 x k * env (src_a 0 x k) (pz 2 0 x) y
    simp only [fr, sfn, cfn, scf, if_true, map_sum, map_smul, Finset.sum_apply, Pi.smul_apply, Complex.re_sum, Complex.smul_re, fn_pr, smul_eq_mul, mul_sum,
      show dr_r 16 = pn 2 0 from rfl, show am 16 = 0 from rfl, src_r, sum_mul]
    --> ⊢ ∑ x ∈ range (pn 2 0), ∑ x_1 ∈ range (pn 2 0), ∑ i ∈ range (kn 7), src_c x * (src_C 0 x x_1 * (src_A 0 x_1 i * ((bandP 16 x_1 i).fn y).re)) = ∑ x ∈ range (pn 2 0), ∑ x_1 ∈ range (kn 7), ∑ i ∈ range (pn 2 0), src_c i * src_C 0 i x * src_A 0 x x_1 * env (src_a 0 x x_1) (pz 2 0 x) y
    rw [← sum_comm_cycle]
    --> ⊢ ∑ x ∈ range (pn 2 0), ∑ y_1 ∈ range (kn 7), ∑ z ∈ range (pn 2 0), src_c z * (src_C 0 z x * (src_A 0 x y_1 * ((bandP 16 x y_1).fn y).re)) = …
    refine sum_congr rfl fun j _ => sum_congr rfl fun k hk => sum_congr rfl fun b _ => ?_
    --> j : ℕ;  x✝¹ : j ∈ range (pn 2 0);  k : ℕ;  hk : k ∈ range (kn 7);  b : ℕ;  x✝ : b ∈ range (pn 2 0)
    --> ⊢ src_c b * (src_C 0 b j * (src_A 0 j k * ((bandP 16 j k).fn y).re)) = src_c b * src_C 0 b j * src_A 0 j k * env (src_a 0 j k) (pz 2 0 j) y
    rw [Prim.fn, h.band_a _ _ hk]; simp [bandP, gs, am]; /-> ⊢ src_c b * (src_C 0 b j * (src_A 0 j k * env (src_a 0 j k) (pz 2 0 j) y)) = … -/ ring
  have e1 (y) : ∑ g ∈ range 5, gv g y = ∑ b ∈ range (21 * 32), flat scf b * fr (flat sfn b) y - ∑ a ∈ range 4, nuc_Z a * (KK a).f ‖y - ctr (nuc_R a)‖ := by
    have g4 : gv 4 y = ∑ a ∈ range 4, ∑ k ∈ range 8, -nuc_Z a * kc a k * env (kg a k) (nuc_R a) y +
        ∑ j ∈ range src_n, ∑ k ∈ range (kn 7), src_r j * src_A 0 j k * env (src_a 0 j k) (pz 2 0 j) y := by
      have n : gp_n 4 = 4 * 8 + src_n * kn 7 := rfl
      rw [gv, n, sum_range_add, ← sum_range_div_mod, ← sum_range_div_mod]
      --> ⊢ ∑ x ∈ range (4 * 8), gp_c 4 x * env (gp_a 4 x) (gp_z 4 x) y + ∑ x ∈ range (src_n * kn 7), gp_c 4 (4 * 8 + x) * env (gp_a 4 (4 * 8 + x)) (gp_z 4 (4 * 8 + x)) y = ∑ p ∈ range (4 * 8), -nuc_Z (p / 8) * kc (p / 8) (p % 8) * env (kg (p / 8) (p % 8)) (nuc_R (p / 8)) y + ∑ p ∈ range (src_n * kn 7), src_r (p / kn 7) * src_A 0 (p / kn 7) (p % kn 7) * env (src_a 0 (p / kn 7) (p % kn 7)) (pz 2 0 (p / kn 7)) y
      refine congrArg₂ _ (sum_congr rfl fun k hk => ?_) (sum_congr rfl fun k hk => ?_) <;> have hk := mem_range.1 hk
      --> k : ℕ;  hk✝ : k ∈ range (4 * 8);  hk : k < 4 * 8
      --> ⊢ gp_c 4 k * env (gp_a 4 k) (gp_z 4 k) y = -nuc_Z (k / 8) * kc (k / 8) (k % 8) * env (kg (k / 8) (k % 8)) (nuc_R (k / 8)) y
      · simp only [gp_c, gp_a, gp_z, n, show ¬4 * 8 + src_n * kn 7 ≤ k by omega, hk, lt_irrefl, if_true, if_false]
      --> k : ℕ;  hk✝ : k ∈ range (src_n * kn 7);  hk : k < src_n * kn 7
      --> ⊢ gp_c 4 (4 * 8 + k) * env (gp_a 4 (4 * 8 + k)) (gp_z 4 (4 * 8 + k)) y = src_r (k / kn 7) * src_A 0 (k / kn 7) (k % kn 7) * env (src_a 0 (k / kn 7) (k % kn 7)) (pz 2 0 (k / kn 7)) y
      · simp only [gp_c, gp_a, gp_z, n, show ¬4 * 8 + src_n * kn 7 ≤ 4 * 8 + k by omega, show ¬4 * 8 + k < 4 * 8 by omega, lt_irrefl, if_true, if_false, Nat.add_sub_cancel_left]
    rw [sum_range_succ, g4, e0, ← add_assoc, ← sum_add_distrib, sub_eq_neg_add, ← sum_neg_distrib]
    --> ⊢ ∑ x ∈ range 4, (gv x y + ∑ k ∈ range 8, -nuc_Z x * kc x k * env (kg x k) (nuc_R x) y) + ∑ j ∈ range src_n, ∑ k ∈ range (kn 7), src_r j * src_A 0 j k * env (src_a 0 j k) (pz 2 0 j) y = ∑ x ∈ range 4, -(nuc_Z x * (KK x).f ‖y - ctr (nuc_R x)‖) + ∑ j ∈ range src_n, ∑ k ∈ range (kn 7), src_r j * src_A 0 j k * env (src_a 0 j k) (pz 2 0 j) y
    refine congrArg₂ _ (sum_congr rfl fun a ha => ?_) rfl
    --> a : ℕ;  ha : a ∈ range 4
    --> ⊢ gv a y + ∑ k ∈ range 8, -nuc_Z a * kc a k * env (kg a k) (nuc_R a) y = -(nuc_Z a * (KK a).f ‖y - ctr (nuc_R a)‖)
    have ha := mem_range.1 ha
    --> ha : a < 4
    have n : gp_n a = kn a - 8 := if_pos ha
    rw [Ker.f, show (KK a).n = 8 + gp_n a by have := k8 a ha; simp only [KK]; omega, mul_sum, ← sum_neg_distrib, sum_range_add, add_comm, gv]
    --> ⊢ … + ∑ k ∈ range (gp_n a), gp_c a k * env (gp_a a k) (gp_z a k) y = ∑ x ∈ range 8, -(nuc_Z a * ((KK a).c x * Real.exp (-(KK a).g x * ‖y - ctr (nuc_R a)‖ ^ 2))) + ∑ x ∈ range (gp_n a), -(nuc_Z a * ((KK a).c (8 + x) * Real.exp (-(KK a).g (8 + x) * ‖y - ctr (nuc_R a)‖ ^ 2)))
    refine congrArg₂ _ (sum_congr rfl fun k _ => by simp only [env, KK]; ring) (sum_congr rfl fun k hk => ?_)
    --> k : ℕ;  hk : k ∈ range (gp_n a)
    --> ⊢ … = -(nuc_Z a * ((KK a).c (8 + k) * Real.exp (-(KK a).g (8 + k) * ‖y - ctr (nuc_R a)‖ ^ 2)))
    simp only [gp_c, gp_a, gp_z, not_le.2 (mem_range.1 hk), ha, if_true, if_false, env, KK]; /-> ⊢ -nuc_Z a * kc a (8 + k) * Real.exp (-kg a (8 + k) * ‖y - ctr (nuc_R a)‖ ^ 2) = -(nuc_Z a * (kc a (8 + k) * Real.exp (-kg a (8 + k) * ‖y - ctr (nuc_R a)‖ ^ 2))) -/ ring
  have R := hu.rapid.pow 2
  --> R : Rapid fun x => u x ^ 2
  have i1 (g) := (R.slow_mul (tempered_gv g).slow).integrable
  --> i1 : ∀ (g : ℕ), Integrable (fun x => gv g x * u x ^ 2) volume
  have i2 (a) : Integrable fun y => nuc_Z a * ky a * (1 / ‖y - ctr (nuc_R a)‖ ^ 2 * u y ^ 2) := by fun_prop
  have i3 := ((weight_vone (21 * 32) (flat sfn) (flat scf)).mul_rapid R).integrable
  --> i3 : Integrable (fun x => vone (21 * 32) (flat sfn) (flat scf) x * u x ^ 2) volume
  have a := integral_mono_ae (integrable_finsetSum (range 5) fun g _ => i1 g) (i3.add (integrable_finsetSum (range 4) fun a _ => i2 a)) (by
    --> ⊢ (fun a => ∑ i ∈ range 5, gv i a * u a ^ 2) ≤ᵐ[volume] (fun x => vone (21 * 32) (flat sfn) (flat scf) x * u x ^ 2) + fun a => ∑ i ∈ range 4, nuc_Z i * ky i * (1 / ‖a - ctr (nuc_R i)‖ ^ 2 * u a ^ 2)
    filter_upwards [ae_all_iff.2 fun a : ℕ => volume.ae_ne (ctr (nuc_R a))] with y hy
    --> y : Space;  hy : ∀ (i : ℕ), y ≠ ctr (nuc_R i)  ⊢ ∑ i ∈ range 5, gv i y * u y ^ 2 ≤ (… + …) y
    simp only [Pi.add_apply, ← mul_assoc _ _ (u y ^ 2), ← sum_mul, ← add_mul, e1, vone, vnuc, nuc_sum]
    --> ⊢ (∑ b ∈ range (21 * 32), flat scf b * fr (flat sfn b) y - ∑ a ∈ range 4, nuc_Z a * (KK a).f ‖y - ctr (nuc_R a)‖) * u y ^ 2 ≤ (∑ b ∈ range (21 * 32), flat scf b * fr (flat sfn b) y - ∑ a ∈ range 4, nuc_Z a * (1 / ‖y - ctr (nuc_R a)‖) + ∑ i ∈ range 4, nuc_Z i * ky i * (1 / ‖y - ctr (nuc_R i)‖ ^ 2)) * u y ^ 2
    refine mul_le_mul_of_nonneg_right ?_ (sq_nonneg _)
    --> ⊢ ∑ b ∈ range (21 * 32), flat scf b * fr (flat sfn b) y - ∑ a ∈ range 4, nuc_Z a * (KK a).f ‖y - ctr (nuc_R a)‖ ≤ ∑ b ∈ range (21 * 32), flat scf b * fr (flat sfn b) y - ∑ a ∈ range 4, nuc_Z a * (1 / ‖y - ctr (nuc_R a)‖) + ∑ i ∈ range 4, nuc_Z i * ky i * (1 / ‖y - ctr (nuc_R i)‖ ^ 2)
    have := sum_le_sum (s := range 4) fun a ha => mul_le_mul_of_nonneg_left (pt_above h.pt (j := a) (by simp at ha; omega) (by simp at ha; /-> a : ℕ;  ha : a < 4  ⊢ a ≠ 4 -/ omega)
      (norm_pos_iff.2 (sub_ne_zero.2 (hy a)))) (nuc_Z_nn a)
    --> this : ∑ i ∈ range 4, nuc_Z i * (1 / ‖y - ctr (nuc_R i)‖) ≤ ∑ i ∈ range 4, nuc_Z i * ((KK i).f ‖y - ctr (nuc_R i)‖ + ky i * (1 / ‖y - ctr (nuc_R i)‖ ^ 2))
    simp only [mul_add, sum_add_distrib, ← mul_assoc] at this
    --> this : … ≤ ∑ x ∈ range 4, nuc_Z x * (KK x).f ‖y - ctr (nuc_R x)‖ + ∑ x ∈ range 4, nuc_Z x * ky x * (1 / ‖y - ctr (nuc_R x)‖ ^ 2)
    linarith)
  --> a : ∫ (x : Space), ∑ i ∈ range 5, gv i x * u x ^ 2 ≤ ∫ (x : Space), ((fun x => vone (21 * 32) (flat sfn) (flat scf) x * u x ^ 2) + fun a => ∑ i ∈ range 4, nuc_Z i * ky i * (1 / ‖a - ctr (nuc_R i)‖ ^ 2 * u a ^ 2)) x
  rw [integral_finsetSum _ fun g _ => i1 g, integral_add' i3 (integrable_finsetSum (range 4) fun a _ => i2 a), integral_finsetSum _ fun a _ => i2 a] at a
  --> a : ∑ i ∈ range 5, ∫ (a : Space), gv i a * u a ^ 2 ≤ (∫ (a : Space), vone (21 * 32) (flat sfn) (flat scf) a * u a ^ 2) + ∑ i ∈ range 4, ∫ (a : Space), …
  have b := sum_le_sum (s := range 4) fun a ha => mul_le_mul_of_nonneg_left (hardy hu (ctr (nuc_R a)))
    (mul_nonneg (nuc_Z_nn a) (ky_pos h.pt (j := a) (by simp at ha; omega) (by simp at ha; omega)).le)
  --> b : ∑ i ∈ range 4, nuc_Z i * ky i * ∫ (x : Space), 1 / ‖x - ctr (nuc_R i)‖ ^ 2 * u x ^ 2 ≤ ∑ i ∈ range 4, nuc_Z i * ky i * (4 * ∫ (x : Space), gradSq u x)
  simp only [integral_const_mul] at a
  --> a : … ≤ … + ∑ x ∈ range 4, nuc_Z x * ky x * ∫ (a : Space), 1 / ‖a - ctr (nuc_R x)‖ ^ 2 * u a ^ 2
  rw [← sum_mul] at b
  --> b : … ≤ (∑ i ∈ range 4, nuc_Z i * ky i) * (4 * ∫ (x : Space), gradSq u x)
  rw [TK, V1, form₁_self (.const _) hu.trial, form₁_self (weight_vone ..) hu.trial, sum_range_succ, ob_th,
    sum_congr (s₁ := range 5) rfl fun g hg => by rw [lo_c, if_neg (by simp at hg; omega), one_mul]]
  --> ⊢ (ob_mu s * ∫ (y : Space), u y ^ 2) + ((1 - 8 * ∑ a ∈ range 4, nuc_Z a * ky a) * ((∫ (x : Space), gradSq u x) / 2 + ∫ (x : Space), ob_k * u x ^ 2) + ((∑ g ∈ range 5, ∫ (y : Space), gv g y * u y ^ 2) + lo_c s 5 * ∫ (y : Space), gv 5 y * u y ^ 2)) ≤ (∫ (x : Space), gradSq u x) / 2 + ∫ (x : Space), vone (21 * 32) (flat sfn) (flat scf) x * u x ^ 2
  have g5 (y) : gv 5 y = 1 := by simp [gv, gp_n, gp_c, gp_a, env]
  simp only [g5, lo_c, if_true, one_mul, integral_const_mul, ob_th]
  --> ⊢ (ob_mu s * ∫ (y : Space), u y ^ 2) + (… * ((∫ (x : Space), gradSq u x) / 2 + ob_k * ∫ (y : Space), u y ^ 2) + (… + -(ob_mu s + (1 - 8 * ∑ a ∈ range 4, nuc_Z a * ky a) * ob_k) * ∫ (y : Space), u y ^ 2)) ≤ …
  linarith

theorem lo_ok {s : ℕ} (hs : s < 2) (z : ℕ) {m : ℕ} (hm : m < ob_M) : am (lo_l s z m % 64) = m ∧ so_cnt (lo_l s z m) = pn 0 m := by
  obtain ⟨-, -, -, a, b⟩ := h.lab.1
  --> a : ob_M ≤ 12;  b : ∀ m < 12, m < 8 ∨ pn 0 m = 0
  have e : am (lo_l s z m % 64) = m := by unfold am lo_l; /-> ⊢ (64 * s + if z = 0 then 16 + m else 16 - m) % 64 - 16 + (16 - (64 * s + if z = 0 then 16 + m else 16 - m) % 64) = m -/ split_ifs <;> omega
  have l : lo_l s z m < 128 := by unfold lo_l; /-> ⊢ (64 * s + if z = 0 then 16 + m else 16 - m) < 128 -/ split_ifs <;> omega
  refine ⟨e, ?_⟩
  --> ⊢ so_cnt (lo_l s z m) = pn 0 m
  have := b m (by omega)
  --> this : m < 8 ∨ pn 0 m = 0
  rw [so_cnt, e]; /-> ⊢ (if lo_l s z m < 128 ∧ m < 8 then pn 0 m else 0) = pn 0 m -/ split_ifs <;> omega

theorem block {s z m : ℕ} (hs : s < 2) (hz : z < 2) (hm : m < ob_M) (c y L : ℕ → ℝ) (hL : ∀ i, L i = ∑ a ∈ range (pn 1 m), lo_O m i a * c a + y i) :
    quad (pn 0 m) (fun i j => sq_B (so_mem (lo_l s z m) i) (so_mem (lo_l s z m) j)) L +
      quad (so_cnA (lo_l s z m)) (fun i j => ff_G (so_mem (lo_l s z m) i) (so_mem (lo_l s z m) j) / ob_k) L / (4 * lo_e 7) -
      ∑ i ∈ range (so_cnA (lo_l s z m)), L i * ∑ a ∈ range (pn 1 m), ff_O (so_mem (lo_l s z m) i) 0 a * c a ≤
      quad (pn 1 m) (lo_H s m) c + quad (pn 0 m) (lo_YY m) y := by
  have le : so_cnA (lo_l s z m) ≤ pn 0 m := (h.lo_ok hs z hm).2 ▸ le_of_forall_lt fun k => h.cnA_le
  have := h.low.2.2.2.1 m hm s hs z hz fun i => if i < pn 1 m then c i else y (i - pn 1 m)
  --> this : 0 ≤ ∑ i ∈ range (pn 1 m + pn 0 m), ∑ j ∈ range (pn 1 m + pn 0 m), (if i < pn 1 m then c i else y (i - pn 1 m)) * (fun i j => lo_Q s z m i j) i j * if j < pn 1 m then c j else y (j - pn 1 m)
  simp only [lo_Q, sum_range_add] at this
  simp +contextual only [show ∀ i, i ∈ range (pn 1 m) → (i < pn 1 m) = True by simp, if_true, add_lt_iff_neg_left, not_lt_zero, if_false, Nat.add_sub_cancel_left] at this
  --> this : 0 ≤ ∑ x ∈ range (pn 1 m), (∑ x_1 ∈ range (pn 1 m), c x * (lo_H s m x x_1 - ∑ r ∈ range (pn 0 m), lo_O m r x * lo_W s z m r x_1) * c x_1 + ∑ x_1 ∈ range (pn 0 m), (c x * -∑ x_2 ∈ range (pn 0 m), lo_O m x_2 x * lo_B s z m x_2 x_1) * y x_1) + ∑ x ∈ range (pn 0 m), (∑ x_1 ∈ range (pn 1 m), y x * -lo_W s z m x x_1 * c x_1 + ∑ x_1 ∈ range (pn 0 m), y x * (lo_YY m x x_1 - lo_B s z m x x_1) * y x_1)
  have e : quad (pn 0 m) (fun i j => sq_B (so_mem (lo_l s z m) i) (so_mem (lo_l s z m) j)) L +
      quad (so_cnA (lo_l s z m)) (fun i j => ff_G (so_mem (lo_l s z m) i) (so_mem (lo_l s z m) j) / ob_k) L / (4 * lo_e 7) -
      ∑ i ∈ range (so_cnA (lo_l s z m)), L i * ∑ a ∈ range (pn 1 m), ff_O (so_mem (lo_l s z m) i) 0 a * c a =
      ∑ r ∈ range (pn 0 m), L r * (∑ a ∈ range (pn 1 m), lo_W s z m r a * c a + ∑ j ∈ range (pn 0 m), lo_B s z m r j * y j) := by
    rw [quad, quad, sum_div, ← sum_pad le, ← sum_pad le fun i => L i * _, ← sum_add_distrib, ← sum_sub_distrib]
    --> ⊢ ∑ x ∈ range (pn 0 m), ((∑ j ∈ range (pn 0 m), L x * sq_B (so_mem (lo_l s z m) x) (so_mem (lo_l s z m) j) * L j + if x < so_cnA (lo_l s z m) then (∑ j ∈ range (so_cnA (lo_l s z m)), L x * (ff_G (so_mem (lo_l s z m) x) (so_mem (lo_l s z m) j) / ob_k) * L j) / (4 * lo_e 7) else 0) - if x < so_cnA (lo_l s z m) then L x * ∑ a ∈ range (pn 1 m), ff_O (so_mem (lo_l s z m) x) 0 a * c a else 0) = …
    refine sum_congr rfl fun r hr => ?_
    --> r : ℕ;  hr : r ∈ range (pn 0 m)
    --> ⊢ ((∑ j ∈ range (pn 0 m), L r * sq_B (so_mem (lo_l s z m) r) (so_mem (lo_l s z m) j) * L j + if r < so_cnA (lo_l s z m) then (∑ j ∈ range (so_cnA (lo_l s z m)), L r * (ff_G (so_mem (lo_l s z m) r) (so_mem (lo_l s z m) j) / ob_k) * L j) / (4 * lo_e 7) else 0) - if r < so_cnA (lo_l s z m) then L r * ∑ a ∈ range (pn 1 m), ff_O (so_mem (lo_l s z m) r) 0 a * c a else 0) = …
    have k : ∑ a ∈ range (pn 1 m), lo_W s z m r a * c a + ∑ j ∈ range (pn 0 m), lo_B s z m r j * y j = ∑ j ∈ range (pn 0 m), lo_B s z m r j * L j -
        if r < so_cnA (lo_l s z m) then ∑ a ∈ range (pn 1 m), ff_O (so_mem (lo_l s z m) r) 0 a * c a else 0 := by
      simp only [lo_W, sub_mul, sum_sub_distrib, ite_mul, zero_mul, sum_ite_irrel, sum_const_zero, hL, mul_add, sum_add_distrib, mul_sum, sum_mul, mul_assoc]
      --> ⊢ (∑ x ∈ range (pn 1 m), ∑ x_1 ∈ range (pn 0 m), lo_B s z m r x_1 * (lo_O m x_1 x * c x) - if r < so_cnA (lo_l s z m) then ∑ x ∈ range (pn 1 m), ff_O (so_mem (lo_l s z m) r) 0 x * c x else 0) + … = ∑ x ∈ range (pn 0 m), ∑ i ∈ range (pn 1 m), lo_B s z m r x * (lo_O m x i * c i) + ∑ j ∈ range (pn 0 m), lo_B s z m r j * y j - …
      rw [sum_comm]; /-> ⊢ (∑ y ∈ range (pn 0 m), ∑ x ∈ range (pn 1 m), lo_B s z m r y * (lo_O m y x * c x) - …) + … = … -/ ring
    rw [k, mul_sub, mul_ite, mul_zero, mul_sum (range (pn 0 m))]
    --> ⊢ … = ∑ i ∈ range (pn 0 m), L r * (lo_B s z m r i * L i) - if r < so_cnA (lo_l s z m) then L r * ∑ a ∈ range (pn 1 m), ff_O (so_mem (lo_l s z m) r) 0 a * c a else 0
    congr 1
    --> ⊢ (∑ j ∈ range (pn 0 m), L r * sq_B (so_mem (lo_l s z m) r) (so_mem (lo_l s z m) j) * L j + if r < so_cnA (lo_l s z m) then (∑ j ∈ range (so_cnA (lo_l s z m)), L r * (ff_G (so_mem (lo_l s z m) r) (so_mem (lo_l s z m) j) / ob_k) * L j) / (4 * lo_e 7) else 0) = ∑ i ∈ range (pn 0 m), L r * (lo_B s z m r i * L i)
    simp +contextual only [lo_B, mem_range.1 hr, show ∀ i, i ∈ range (pn 0 m) → (i < pn 0 m) = True by simp, and_self, if_true]
    --> ⊢ … = ∑ x ∈ range (pn 0 m), L r * ((sq_B (so_mem (lo_l s z m) r) (so_mem (lo_l s z m) x) + if r < so_cnA (lo_l s z m) ∧ x < so_cnA (lo_l s z m) then ff_G (so_mem (lo_l s z m) r) (so_mem (lo_l s z m) x) / ob_k / (4 * lo_e 7) else 0) * L x)
    split_ifs with w
    --> w : r < so_cnA (lo_l s z m)  ⊢ (long)
    · rw [sum_div, ← sum_pad le, ← sum_add_distrib]
      --> ⊢ ∑ x ∈ range (pn 0 m), (L r * … * L x + if x < so_cnA (lo_l s z m) then L r * (… / ob_k) * L x / (4 * lo_e 7) else 0) = ∑ x ∈ range (pn 0 m), L r * ((sq_B (so_mem (lo_l s z m) r) (so_mem (lo_l s z m) x) + if r < so_cnA (lo_l s z m) ∧ x < so_cnA (lo_l s z m) then ff_G (so_mem (lo_l s z m) r) (so_mem (lo_l s z m) x) / ob_k / (4 * lo_e 7) else 0) * L x)
      exact sum_congr rfl fun j _ => by simp only [w, true_and]; /-> j : ℕ;  x✝ : j ∈ range (pn 0 m)  ⊢ (L r * sq_B (so_mem (lo_l s z m) r) (so_mem (lo_l s z m) j) * L j + if j < so_cnA (lo_l s z m) then L r * (ff_G (so_mem (lo_l s z m) r) (so_mem (lo_l s z m) j) / ob_k) * L j / (4 * lo_e 7) else 0) = L r * ((sq_B (so_mem (lo_l s z m) r) (so_mem (lo_l s z m) j) + if j < so_cnA (lo_l s z m) then ff_G (so_mem (lo_l s z m) r) (so_mem (lo_l s z m) j) / ob_k / (4 * lo_e 7) else 0) * L j) -/ split_ifs <;> ring
    --> w : ¬r < so_cnA (lo_l s z m)
    --> ⊢ ∑ j ∈ range (pn 0 m), L r * sq_B (so_mem (lo_l s z m) r) (so_mem (lo_l s z m) j) * L j + 0 = ∑ x ∈ range (pn 0 m), L r * ((sq_B (so_mem (lo_l s z m) r) (so_mem (lo_l s z m) x) + if r < so_cnA (lo_l s z m) ∧ x < so_cnA (lo_l s z m) then ff_G (so_mem (lo_l s z m) r) (so_mem (lo_l s z m) x) / ob_k / (4 * lo_e 7) else 0) * L x)
    · simp [w, mul_assoc]
  rw [e, ← sub_nonneg]
  --> ⊢ 0 ≤ … - ∑ r ∈ range (pn 0 m), L r * (∑ a ∈ range (pn 1 m), lo_W s z m r a * c a + ∑ j ∈ range (pn 0 m), lo_B s z m r j * y j)
  refine this.trans_eq ?_
  --> ⊢ ∑ x ∈ range (pn 1 m), (∑ x_1 ∈ range (pn 1 m), c x * (lo_H s m x x_1 - ∑ r ∈ range (pn 0 m), lo_O m r x * lo_W s z m r x_1) * c x_1 + ∑ x_1 ∈ range (pn 0 m), (c x * -∑ x_2 ∈ range (pn 0 m), lo_O m x_2 x * lo_B s z m x_2 x_1) * y x_1) + ∑ x ∈ range (pn 0 m), (∑ x_1 ∈ range (pn 1 m), y x * -lo_W s z m x x_1 * c x_1 + ∑ x_1 ∈ range (pn 0 m), y x * (lo_YY m x x_1 - lo_B s z m x x_1) * y x_1) = …
  simp only [quad, hL, add_mul, mul_add, sum_add_distrib, mul_sub, sub_mul, sum_sub_distrib, mul_neg, neg_mul, sum_neg_distrib]
  have k (n) (W : ℕ → ℕ → ℝ) (x : ℕ → ℝ) : ∑ r ∈ range (pn 0 m), (∑ a ∈ range (pn 1 m), lo_O m r a * c a) * ∑ j ∈ range n, W r j * x j =
      ∑ a ∈ range (pn 1 m), ∑ j ∈ range n, c a * (∑ r ∈ range (pn 0 m), lo_O m r a * W r j) * x j := by
    simp only [sum_mul_sum]; simp only [mul_sum, sum_mul]
    --> ⊢ ∑ x_1 ∈ range (pn 0 m), ∑ i ∈ range (pn 1 m), ∑ j ∈ range n, lo_O m x_1 i * c i * (W x_1 j * x j) = ∑ x_1 ∈ range (pn 1 m), ∑ x_2 ∈ range n, ∑ i ∈ range (pn 0 m), c x_1 * (lo_O m i x_1 * W i x_2) * x x_2
    rw [← sum_comm_cycle]
    --> ⊢ ∑ x_1 ∈ range (pn 1 m), ∑ y ∈ range n, ∑ z ∈ range (pn 0 m), lo_O m z x_1 * c x_1 * (W z y * x y) = …
    exact sum_congr rfl fun _ _ => sum_congr rfl fun _ _ => sum_congr rfl fun _ _ => by ring
  rw [k, k]
  simp only [mul_sum _ _ (y _), mul_assoc]; ring

theorem one_body {u : Space → ℝ} (hu : Test u) {s z : ℕ} (hs : s < 2) (hz : z < 2) :
    ob_mu s * (∫ y, u y ^ 2) + ∑ e ∈ range EE, Xl u (lo_l s z (em e)) e ≤ form₁ V1 u u := by
  refine le_trans (add_le_add le_rfl ?_) (h.pot_le hu s)
  --> ⊢ … ≤ ob_th * TK u u + ∑ g ∈ range 6, lo_c s g * ∫ (y : Space), gv g y * u y ^ 2
  have ru := hu.rapid
  --> ru : Rapid u
  obtain ⟨c, w, hw, eu⟩ := exists_perp h.fam.1.1 hu.trial
  --> c : ℕ → ℕ → ℝ;  w : Space → ℝ;  hw : Perp w;  eu : u = fun x => span1 c x + w x
  have rw' := hw.trial.rapid
  --> rw' : Rapid w
  have rs := (trial_span1 c).rapid
  --> rs : Rapid (span1 c)
  obtain ⟨ep, es⟩ := h.low.2.2.1
  --> ep : ∀ g < 8, 0 < lo_e g;  es : ∑ g ∈ range 8, lo_e g + (bx_f 0 + bx_f 1) ≤ ob_th
  have spl {f : Space → ℝ} (hf : Rapid f) : ∫ y, f y * u y = (∫ y, f y * span1 c y) + ∫ y, f y * w y := by
    simp (disch := fun_prop) only [eu, mul_add, integral_add]
  have fo (g) {e} (he : e ∈ range EE) {a} (ha : a ∈ range (pn (fm_s g) (em e))) : ∫ y, AX.fam g e a y * span1 c y = ∑ b ∈ range (pn 1 (em e)), fm_O g (em e) a b * c e b := by
    rw [int_span1' c (rapid_fam g e a) he (fun b => fm_ov g (em e) a (pa 1 (em e) b) (pz 1 (em e) b)) fun e' b => by
      --> e' b : ℕ
      --> ⊢ ∫ (x : Space), AX.fam g e a x * bs 1 e' b x = if e = e' then fm_ov g (em e) a (pa 1 (em e) b) (pz 1 (em e) b) else 0
      rw [bs, fam_rg _ _ _ _ (pa_pos ..)]; /-> ⊢ (if e = e' then fm_ov g (em e) a (pa 1 (em e') b) (pz 1 (em e') b) else 0) = … -/ split_ifs with q <;> simp [q]]
    --> ⊢ ∑ a_1 ∈ range (pn 1 (em e)), fm_ov g (em e) a (pa 1 (em e) a_1) (pz 1 (em e) a_1) * c e a_1 = …
    exact sum_congr rfl fun b hb => by rw [fm_O, if_pos ⟨mem_range.1 ha, mem_range.1 hb⟩]
  have qs (n A) (t : ℝ) (x : ℕ → ℝ) : quad n A (fun i => t * x i) = t ^ 2 * quad n A x := by
    simp only [quad, mul_sum]; /-> ⊢ ∑ x_1 ∈ range n, ∑ x_2 ∈ range n, t * x x_1 * A x_1 x_2 * (t * x x_2) = ∑ x_1 ∈ range n, ∑ i ∈ range n, t ^ 2 * (x x_1 * A x_1 i * x i) -/ exact sum_congr rfl fun _ _ => sum_congr rfl fun _ _ => by ring
  have G (g) (hg : g ∈ range 6) : ∑ e ∈ range EE, quad (pn 1 (em e)) (fun a b => lo_c s g * fm_O g (em e) a b - lo_c s g ^ 2 / lo_e g * fm_G g (em e) a b) (c e) -
      lo_e g * TK w w + lo_c s g * (∫ y, gv g y * w y ^ 2) ≤ lo_c s g * ∫ y, gv g y * u y ^ 2 := by
    have s1 : fm_s g = 1 := if_neg (by simp at hg; /-> hg : g < 6  ⊢ ¬g = 6 -/ omega)
    have p := ep g (by simp at hg; /-> hg : g < 6  ⊢ g < 8 -/ omega)
    --> p : 0 < lo_e g
    have t := mul_le_mul_of_nonneg_left (fam_tail h.fam hw g fun e a => -(lo_c s g / lo_e g) * c e a) p.le
    --> t : lo_e g * ∑ e ∈ range EE, ((2 * ∑ a ∈ range (pn (fm_s g) (em e)), -(lo_c s g / lo_e g) * c e a * ∫ (y : Space), AX.fam g e a y * w y) - quad (pn (fm_s g) (em e)) (fm_G g (em e)) fun a => -(lo_c s g / lo_e g) * c e a) ≤ lo_e g * TK w w
    have k {f : Space → ℝ} (hf : Rapid f) : ∫ y, gv g y * f y * span1 c y = ∑ e ∈ range EE, ∑ a ∈ range (pn 1 (em e)), c e a * ∫ y, AX.fam g e a y * f y := by
      rw [int_span1 c (hf.slow_mul (tempered_gv g).slow)]; /-> ⊢ ∑ e ∈ range EE, ∑ a ∈ range (pn 1 (em e)), c e a * ∫ (x : Space), gv g x * f x * bs 1 e a x = … -/ simp only [fam_eq, s1, mul_right_comm]
    have e : ∫ y, gv g y * u y ^ 2 = (∫ y, gv g y * span1 c y * span1 c y) + 2 * (∫ y, gv g y * w y * span1 c y) + ∫ y, gv g y * w y ^ 2 := by
      have := (tempered_gv g).slow
      --> this : Slow (gv g)
      rw [← integral_const_mul, ← integral_add (by fun_prop) (by fun_prop), ← integral_add (by fun_prop) (by fun_prop), eu]
      --> ⊢ ∫ (y : Space), gv g y * (fun x => span1 c x + w x) y ^ 2 = ∫ (a : Space), gv g a * span1 c a * span1 c a + 2 * (gv g a * w a * span1 c a) + gv g a * w a ^ 2
      congr 1; ext y; /-> y : Space  ⊢ … = gv g y * span1 c y * span1 c y + 2 * (gv g y * w y * span1 c y) + gv g y * w y ^ 2 -/ ring
    have e' : ∫ y, gv g y * span1 c y * span1 c y = ∑ e ∈ range EE, quad (pn 1 (em e)) (fm_O g (em e)) (c e) := by
      rw [k rs]
      --> ⊢ ∑ e ∈ range EE, ∑ a ∈ range (pn 1 (em e)), c e a * ∫ (y : Space), AX.fam g e a y * span1 c y = …
      exact sum_congr rfl fun e he => sum_congr rfl fun a ha => by rw [fo g he (s1 ▸ ha), mul_sum]; /-> e : ℕ;  he : e ∈ range EE;  a : ℕ;  ha : a ∈ range (pn 1 (em e))  ⊢ ∑ i ∈ range (pn 1 (em e)), c e a * (fm_O g (em e) a i * c e i) = ∑ j ∈ range (pn 1 (em e)), c e a * fm_O g (em e) a j * c e j -/ simp only [mul_assoc]
    rw [e, e', k rw']
    --> ⊢ … ≤ lo_c s g * ((∑ e ∈ range EE, quad (pn 1 (em e)) (fm_O g (em e)) (c e) + 2 * ∑ e ∈ range EE, ∑ a ∈ range (pn 1 (em e)), c e a * ∫ (y : Space), AX.fam g e a y * w y) + ∫ (y : Space), gv g y * w y ^ 2)
    simp only [quad_sub, quad_mul, s1, qs, mul_assoc (-(lo_c s g / lo_e g)), sum_sub_distrib, ← mul_sum] at t ⊢
    --> t : lo_e g * (2 * (-(lo_c s g / lo_e g) * ∑ i ∈ range EE, ∑ i_1 ∈ range (pn 1 (em i)), c i i_1 * ∫ (y : Space), AX.fam g i i_1 y * w y) - (-(lo_c s g / lo_e g)) ^ 2 * ∑ i ∈ range EE, quad (pn 1 (em i)) (fm_G g (em i)) (c i)) ≤ lo_e g * TK w w
    --> ⊢ lo_c s g * ∑ i ∈ range EE, quad (pn 1 (em i)) (fm_O g (em i)) (c i) - lo_c s g ^ 2 / lo_e g * ∑ i ∈ range EE, quad (pn 1 (em i)) (fm_G g (em i)) (c i) - lo_e g * TK w w + … ≤ lo_c s g * ((∑ i ∈ range EE, quad (pn 1 (em i)) (fm_O g (em i)) (c i) + …) + ∫ (y : Space), gv g y * w y ^ 2)
    have i (a b : ℝ) : lo_e g * (2 * (-(lo_c s g / lo_e g) * a) - (-(lo_c s g / lo_e g)) ^ 2 * b) = -2 * lo_c s g * a - lo_c s g ^ 2 / lo_e g * b := by field_simp
    rw [i] at t; /-> t : (-2 * lo_c s g * …) - lo_c s g ^ 2 / lo_e g * … ≤ lo_e g * TK w w -/ linarith
  have G' := sum_le_sum G
  --> G' : ∑ i ∈ range 6, (∑ e ∈ range EE, quad (pn 1 (em e)) (fun a b => lo_c s i * fm_O i (em e) a b - lo_c s i ^ 2 / lo_e i * fm_G i (em e) a b) (c e) - lo_e i * TK w w + lo_c s i * ∫ (y : Space), gv i y * w y ^ 2) ≤ ∑ i ∈ range 6, lo_c s i * ∫ (y : Space), gv i y * u y ^ 2
  rw [sum_add_distrib, sum_sub_distrib, ← sum_mul, sum_comm] at G'
  --> G' : ∑ y ∈ range EE, ∑ x ∈ range 6, quad (pn 1 (em y)) (fun a b => lo_c s x * fm_O x (em y) a b - lo_c s x ^ 2 / lo_e x * fm_G x (em y) a b) (c y) - (∑ i ∈ range 6, lo_e i) * TK w w + ∑ x ∈ range 6, lo_c s x * ∫ (y : Space), gv x y * w y ^ 2 ≤ …
  have cr : -((bx_f 0 + bx_f 1) * TK w w) ≤ ∑ g ∈ range 6, lo_c s g * ∫ y, gv g y * w y ^ 2 := by
    refine (neg_le_neg (crude h.bx h.fam hw)).trans ?_
    --> ⊢ -∫ (x : Space), Wt x * w x ^ 2 ≤ ∑ g ∈ range 6, lo_c s g * ∫ (y : Space), gv g y * w y ^ 2
    have i (g) := (((rw'.pow 2).slow_mul (tempered_gv g).slow).integrable).const_mul (lo_c s g)
    --> i : ∀ (g : ℕ), Integrable (fun x => lo_c s g * (gv g x * w x ^ 2)) volume
    simp only [← integral_const_mul]
    --> ⊢ -∫ (x : Space), Wt x * w x ^ 2 ≤ ∑ x ∈ range 6, ∫ (a : Space), lo_c s x * (gv x a * w a ^ 2)
    rw [← integral_neg, ← integral_finsetSum _ fun g _ => i g]
    --> ⊢ ∫ (a : Space), -(Wt a * w a ^ 2) ≤ ∫ (a : Space), ∑ i ∈ range 6, lo_c s i * (gv i a * w a ^ 2)
    refine integral_mono ((rw'.pow 2).slow_mul tempered_Wt.slow).integrable.neg (integrable_finsetSum _ fun g _ => i g) fun y => ?_
    --> y : Space  ⊢ -(Wt y * w y ^ 2) ≤ ∑ i ∈ range 6, lo_c s i * (gv i y * w y ^ 2)
    have g5 : gv 5 y = 1 := by simp [gv, gp_n, gp_c, gp_a, env]
    have : ob_mu s ≤ ob_mu 0 := by interval_cases s; exacts [le_rfl, h.fam.1.2]
    simp [sum_range_succ, lo_c, g5, Wt, bx_c]
    --> ⊢ -((ob_mu 0 + ob_th * ob_k - (gv 0 y + gv 1 y + gv 2 y + gv 3 y + gv 4 y)) * w y ^ 2) ≤ gv 0 y * w y ^ 2 + gv 1 y * w y ^ 2 + gv 2 y * w y ^ 2 + gv 3 y * w y ^ 2 + gv 4 y * w y ^ 2 + (-(ob_th * ob_k) + -ob_mu s) * w y ^ 2
    nlinarith [mul_le_mul_of_nonneg_right this (sq_nonneg (w y))]
  let y (e i : ℕ) := ∑ p ∈ range (pn 0 (em e)), or_U 0 (em e) i p * ∫ x, AX.fam 6 e p x * w x
  let L (e i : ℕ) := pf u e (orb 0 (lo_l s z (em e) % 64) i)
  have Y : ∑ e ∈ range EE, quad (pn 0 (em e)) (lo_YY (em e)) (y e) ≤ lo_e 6 * TK w w := by
    refine le_of_eq_of_le ?_ (mul_le_mul_of_nonneg_left (fam_tail h.fam hw 6 fun e p => ∑ j ∈ range (pn 0 (em e)), y e j * lo_YU (em e) j p) (ep 6 (by norm_num)).le)
    --> ⊢ … = lo_e 6 * ∑ e ∈ range EE, ((2 * ∑ a ∈ range (pn (fm_s 6) (em e)), (∑ j ∈ range (pn 0 (em e)), y e j * lo_YU (em e) j a) * ∫ (y : Space), AX.fam 6 e a y * w y) - quad (pn (fm_s 6) (em e)) (fm_G 6 (em e)) fun p => ∑ j ∈ range (pn 0 (em e)), y e j * lo_YU (em e) j p)
    rw [mul_sum]
    --> ⊢ … = ∑ i ∈ range EE, lo_e 6 * ((2 * ∑ a ∈ range (pn (fm_s 6) (em i)), (∑ j ∈ range (pn 0 (em i)), y i j * lo_YU (em i) j a) * ∫ (y : Space), AX.fam 6 i a y * w y) - quad (pn (fm_s 6) (em i)) (fm_G 6 (em i)) fun p => ∑ j ∈ range (pn 0 (em i)), y i j * lo_YU (em i) j p)
    refine sum_congr rfl fun e _ => ?_
    --> e : ℕ;  x✝ : e ∈ range EE
    --> ⊢ … = lo_e 6 * ((2 * ∑ a ∈ range (pn (fm_s 6) (em e)), (∑ j ∈ range (pn 0 (em e)), y e j * lo_YU (em e) j a) * ∫ (y : Space), AX.fam 6 e a y * w y) - quad (pn (fm_s 6) (em e)) (fm_G 6 (em e)) fun p => ∑ j ∈ range (pn 0 (em e)), y e j * lo_YU (em e) j p)
    unfold lo_YY
    --> ⊢ quad (pn 0 (em e)) (fun i j => lo_e 6 * (2 * lo_Y (em e) i j - ∑ p ∈ range (pn 0 (em e)), lo_YU (em e) i p * lo_GY (em e) j p)) (y e) = …
    rw [quad_mul, quad_sub, quad_mul, show fm_s 6 = 0 from rfl, quad_conj]
    --> ⊢ lo_e 6 * (2 * quad (pn 0 (em e)) (lo_Y (em e)) (y e) - quad (pn 0 (em e)) (fun i j => …) (y e)) = lo_e 6 * ((2 * ∑ a ∈ range (pn 0 (em e)), …) - ∑ a ∈ range (pn 0 (em e)), ∑ b ∈ range (pn 0 (em e)), (y e a * ∑ i ∈ range (pn 0 (em e)), ∑ j ∈ range (pn 0 (em e)), lo_YU (em e) a i * fm_G 6 (em e) i j * lo_YU (em e) b j) * y e b)
    congr 2
    --> ⊢ 2 * quad (pn 0 (em e)) (lo_Y (em e)) (y e) = 2 * ∑ a ∈ range (pn 0 (em e)), (∑ j ∈ range (pn 0 (em e)), y e j * lo_YU (em e) j a) * ∫ (y : Space), AX.fam 6 e a y * w y
    · congr 1
      --> ⊢ quad (pn 0 (em e)) (lo_Y (em e)) (y e) = ∑ a ∈ range (pn 0 (em e)), (∑ j ∈ range (pn 0 (em e)), y e j * lo_YU (em e) j a) * ∫ (y : Space), AX.fam 6 e a y * w y
      simp only [sum_mul]; rw [sum_comm]
      --> ⊢ … = ∑ y_1 ∈ range (pn 0 (em e)), ∑ x ∈ range (pn 0 (em e)), y e y_1 * lo_YU (em e) y_1 x * ∫ (y : Space), AX.fam 6 e x y * w y
      refine sum_congr rfl fun j _ => ?_
      --> j : ℕ;  x✝ : j ∈ range (pn 0 (em e))
      --> ⊢ ∑ j_1 ∈ range (pn 0 (em e)), y e j * lo_Y (em e) j j_1 * y e j_1 = ∑ x ∈ range (pn 0 (em e)), y e j * lo_YU (em e) j x * ∫ (y : Space), AX.fam 6 e x y * w y
      simp only [mul_assoc (y e j), ← mul_sum]
      --> ⊢ y e j * ∑ i ∈ range (pn 0 (em e)), lo_Y (em e) j i * y e i = y e j * ∑ i ∈ range (pn 0 (em e)), lo_YU (em e) j i * ∫ (y : Space), AX.fam 6 e i y * w y
      congr 1
      --> ⊢ ∑ i ∈ range (pn 0 (em e)), lo_Y (em e) j i * y e i = ∑ i ∈ range (pn 0 (em e)), lo_YU (em e) j i * ∫ (y : Space), AX.fam 6 e i y * w y
      simp only [y, lo_YU, mul_sum, sum_mul, mul_assoc]; /-> ⊢ ∑ x ∈ range (pn 0 (em e)), ∑ i ∈ range (pn 0 (em e)), lo_Y (em e) j x * (or_U 0 (em e) x i * ∫ (x : Space), AX.fam 6 e i x * w x) = ∑ i ∈ range (pn 0 (em e)), ∑ x ∈ range (pn 0 (em e)), lo_Y (em e) j x * (or_U 0 (em e) x i * ∫ (y : Space), AX.fam 6 e i y * w y) -/ exact sum_comm
    --> ⊢ quad (pn 0 (em e)) (fun i j => ∑ p ∈ range (pn 0 (em e)), lo_YU (em e) i p * lo_GY (em e) j p) (y e) = ∑ a ∈ range (pn 0 (em e)), ∑ b ∈ range (pn 0 (em e)), (y e a * ∑ i ∈ range (pn 0 (em e)), ∑ j ∈ range (pn 0 (em e)), lo_YU (em e) a i * fm_G 6 (em e) i j * lo_YU (em e) b j) * y e b
    · simp only [quad, lo_GY, mul_sum _ _ (lo_YU _ _ _), mul_assoc (lo_YU _ _ _)]
  have p7 := ep 7 (by norm_num)
  --> p7 : 0 < lo_e 7
  have F := mul_le_mul_of_nonneg_left (h.F_tail hw (lo_l s z) (fun m hm => (h.lo_ok hs z hm).1) fun e i => -(1 / (2 * lo_e 7)) * L e i) p7.le
  --> F : lo_e 7 * ∑ e ∈ range EE, ((2 * ∑ a ∈ range (so_cnA (lo_l s z (em e))), -(1 / (2 * lo_e 7)) * L e a * ∫ (y : Space), Ff e (so_mem (lo_l s z (em e)) a) y * w y) - quad (so_cnA (lo_l s z (em e))) (fun a b => ff_G (so_mem (lo_l s z (em e)) a) (so_mem (lo_l s z (em e)) b) / ob_k) fun i => -(1 / (2 * lo_e 7)) * L e i) ≤ lo_e 7 * TK w w
  rw [mul_sum] at F
  --> F : ∑ i ∈ range EE, lo_e 7 * ((2 * ∑ a ∈ range (so_cnA (lo_l s z (em i))), -(1 / (2 * lo_e 7)) * L i a * ∫ (y : Space), Ff i (so_mem (lo_l s z (em i)) a) y * w y) - quad (so_cnA (lo_l s z (em i))) (fun a b => ff_G (so_mem (lo_l s z (em i)) a) (so_mem (lo_l s z (em i)) b) / ob_k) fun i_1 => -(1 / (2 * lo_e 7)) * L i i_1) ≤ lo_e 7 * TK w w
  have B (e) (he : e ∈ range EE) : Xl u (lo_l s z (em e)) e ≤ quad (pn 1 (em e)) (lo_H s (em e)) (c e) + quad (pn 0 (em e)) (lo_YY (em e)) (y e) +
      lo_e 7 * (2 * ∑ a ∈ range (so_cnA (lo_l s z (em e))), -(1 / (2 * lo_e 7)) * L e a * (∫ y, Ff e (so_mem (lo_l s z (em e)) a) y * w y) -
        quad (so_cnA (lo_l s z (em e))) (fun a b => ff_G (so_mem (lo_l s z (em e)) a) (so_mem (lo_l s z (em e)) b) / ob_k) fun i => -(1 / (2 * lo_e 7)) * L e i) := by
    have hm := em_lt (mem_range.1 he)
    --> hm : em e < ob_M
    obtain ⟨o1, o2⟩ := h.lo_ok hs z hm
    --> o1 : am (lo_l s z (em e) % 64) = em e;  o2 : so_cnt (lo_l s z (em e)) = pn 0 (em e)
    have b := h.block hs hz hm (c e) (y e) (L e) fun i => by
      --> i : ℕ  ⊢ L e i = ∑ a ∈ range (pn 1 (em e)), lo_O (em e) i a * c e a + y e i
      simp only [L, y, pf_orb u o1, spl (rapid_fam ..), mul_add, sum_add_distrib]
      --> ⊢ (∑ x ∈ range (pn 0 (em e)), or_U 0 (em e) i x * ∫ (y : Space), AX.fam 6 e x y * span1 c y) + ∑ x ∈ range (pn 0 (em e)), or_U 0 (em e) i x * ∫ (y : Space), AX.fam 6 e x y * w y = … + ∑ x ∈ range (pn 0 (em e)), or_U 0 (em e) i x * ∫ (y : Space), AX.fam 6 e x y * w y
      congr 1
      --> ⊢ ∑ x ∈ range (pn 0 (em e)), … = …
      rw [sum_congr rfl fun p hp => by rw [fo 6 he hp]]
      --> ⊢ ∑ p ∈ range (pn 0 (em e)), or_U 0 (em e) i p * ∑ b ∈ range (pn 1 (em e)), fm_O 6 (em e) p b * c e b = …
      simp only [lo_O, mul_sum, sum_mul, mul_assoc]; /-> ⊢ ∑ x ∈ range (pn 0 (em e)), ∑ i_1 ∈ range (pn 1 (em e)), or_U 0 (em e) i x * (fm_O 6 (em e) x i_1 * c e i_1) = ∑ a ∈ range (pn 1 (em e)), ∑ x ∈ range (pn 0 (em e)), or_U 0 (em e) i x * (fm_O 6 (em e) x a * c e a) -/ exact sum_comm
    have le : so_cnA (lo_l s z (em e)) ≤ so_cnt (lo_l s z (em e)) := le_of_forall_lt fun k => h.cnA_le
    have x : Xl u (lo_l s z (em e)) e = quad (pn 0 (em e)) (fun i j => sq_B (so_mem (lo_l s z (em e)) i) (so_mem (lo_l s z (em e)) j)) (L e) -
        ∑ i ∈ range (so_cnA (lo_l s z (em e))), (L e i * ∑ a ∈ range (pn 1 (em e)), ff_O (so_mem (lo_l s z (em e)) i) 0 a * c e a +
          L e i * ∫ y, Ff e (so_mem (lo_l s z (em e)) i) y * w y) := by
      rw [← sum_pad le, ← o2, quad, ← sum_sub_distrib]
      --> ⊢ Xl u (lo_l s z (em e)) e = ∑ x ∈ range (so_cnt (lo_l s z (em e))), (∑ j ∈ range (so_cnt (lo_l s z (em e))), L e x * sq_B (so_mem (lo_l s z (em e)) x) (so_mem (lo_l s z (em e)) j) * L e j - if x < so_cnA (lo_l s z (em e)) then L e x * ∑ a ∈ range (pn 1 (em e)), ff_O (so_mem (lo_l s z (em e)) x) 0 a * c e a + L e x * ∫ (y : Space), Ff e (so_mem (lo_l s z (em e)) x) y * w y else 0)
      refine sum_congr rfl fun i hi => ?_
      --> i : ℕ;  hi : i ∈ range (so_cnt (lo_l s z (em e)))
      --> ⊢ (pf u e) (Ro (so_mem (lo_l s z (em e)) i)) * (pf u e) (orb 0 (lo_l s z (em e) % 64) i) = ∑ j ∈ range (so_cnt (lo_l s z (em e))), L e i * sq_B (so_mem (lo_l s z (em e)) i) (so_mem (lo_l s z (em e)) j) * L e j - if i < so_cnA (lo_l s z (em e)) then L e i * ∑ a ∈ range (pn 1 (em e)), ff_O (so_mem (lo_l s z (em e)) i) 0 a * c e a + L e i * ∫ (y : Space), Ff e (so_mem (lo_l s z (em e)) i) y * w y else 0
      obtain ⟨m1, m2, m3⟩ := h.mem_ok (mem_range.1 hi)
      --> m1 : so_mem (lo_l s z (em e)) i < so_n;  m2 : so_lab (so_mem (lo_l s z (em e)) i) = lo_l s z (em e)
      --> m3 : so_pos (so_mem (lo_l s z (em e)) i) = i
      have ac := h.act_iff m1
      --> ac : so_mem (lo_l s z (em e)) i < so_A ↔ so_pos (so_mem (lo_l s z (em e)) i) < so_cnA (so_lab (so_mem (lo_l s z (em e)) i))
      rw [m2, m3] at ac
      --> ac : so_mem (lo_l s z (em e)) i < so_A ↔ i < so_cnA (lo_l s z (em e))
      rw [Ro, m2, map_sub, sub_mul, map_sum, sum_mul]
      --> ⊢ ∑ i_1 ∈ range (so_cnt (lo_l s z (em e))), (pf u e) (sq_B (so_mem (lo_l s z (em e)) i) (so_mem (lo_l s z (em e)) i_1) • orb 0 (lo_l s z (em e) % 64) i_1) * … - (pf u e) (if so_mem (lo_l s z (em e)) i < so_A then Fo (so_mem (lo_l s z (em e)) i) else 0) * (pf u e) (orb 0 (lo_l s z (em e) % 64) i) = …
      refine congrArg₂ _ (sum_congr rfl fun j _ => by simp only [map_smul, L, smul_eq_mul]; ring) ?_
      --> ⊢ (pf u e) (if so_mem (lo_l s z (em e)) i < so_A then Fo (so_mem (lo_l s z (em e)) i) else 0) * (pf u e) (orb 0 (lo_l s z (em e) % 64) i) = if i < so_cnA (lo_l s z (em e)) then L e i * ∑ a ∈ range (pn 1 (em e)), ff_O (so_mem (lo_l s z (em e)) i) 0 a * c e a + L e i * ∫ (y : Space), Ff e (so_mem (lo_l s z (em e)) i) y * w y else 0
      by_cases q : so_mem (lo_l s z (em e)) i < so_A
      --> q : so_mem (lo_l s z (em e)) i < so_A
      · rw [if_pos q, if_pos (ac.1 q), h.pf_Fo ru e q, spl (rapid_Ff ..), int_span1' c (rapid_Ff ..) he _ (h.Ff_bs q (by rw [m2, o1]))]; /-> ⊢ (… + …) * (pf u e) (orb 0 (lo_l s z (em e) % 64) i) = L e i * ∑ a ∈ range (pn 1 (em e)), ff_O (so_mem (lo_l s z (em e)) i) 0 a * c e a + L e i * ∫ (y : Space), Ff e (so_mem (lo_l s z (em e)) i) y * w y -/ ring
      --> q : ¬so_mem (lo_l s z (em e)) i < so_A
      · rw [if_neg q, if_neg (by rwa [← ac])]; /-> ⊢ (pf u e) 0 * (pf u e) (orb 0 (lo_l s z (em e) % 64) i) = 0 -/ simp
    have i (a b : ℝ) : lo_e 7 * (2 * (-(1 / (2 * lo_e 7)) * a) - (-(1 / (2 * lo_e 7))) ^ 2 * b) = -a - b / (4 * lo_e 7) := by field_simp; /-> ⊢ (-(lo_e 7 * 2 ^ 2 * a) - b) * 4 = 2 ^ 2 * (-(lo_e 7 * a * 4) - b) -/ ring
    simp only [x, qs, mul_assoc (-(1 / (2 * lo_e 7))), ← mul_sum, i, sum_add_distrib]
    linarith
  have B' := sum_le_sum B
  unfold lo_H at B'
  simp only [sum_add_distrib, quad_add, quad_mul, quad_sum, ← mul_sum _ _ ob_th] at B'
  rw [sum_range_succ, sum_range_succ] at es
  --> es : ∑ x ∈ range 6, lo_e x + lo_e 6 + lo_e 7 + (bx_f 0 + bx_f 1) ≤ ob_th
  have t := mul_le_mul_of_nonneg_right es (TK_nonneg h.fam.1.1 w)
  --> t : (∑ x ∈ range 6, lo_e x + lo_e 6 + lo_e 7 + (bx_f 0 + bx_f 1)) * TK w w ≤ ob_th * TK w w
  rw [show TK u u = _ from eu ▸ hw.split c]
  --> ⊢ … ≤ ob_th * (∑ e ∈ range EE, quad (pn 1 (em e)) (ob_T (em e)) (c e) + TK w w) + …
  linarith

theorem energy {ψ : Config 16 → ℝ} (g : Good ψ) : lo_E ≤ (molecule 16 11 nuclei).energy ψ := by
  have E := h.energy2 g
  --> E : sq_E + One ψ 0 V1 + One ψ 1 V1 + ∑ b ∈ range so_A, ⟪(a1 ψ (so_lab b / 64)) (Fo b), (a1 ψ (so_lab b / 64)) (phi0 b)⟫ - (⋯.car g).L1 so_n sq_B ≤ (molecule 16 11 nuclei).energy ψ
  have O {s} (hs : s < 2) := g.one_le s (weight_vone (21 * 32) (flat sfn) (flat scf)) ((range 64).sigma fun l => range (so_cnt (64 * s + l)))
    (fun x => Ro (so_mem (64 * s + x.1) x.2)) (fun x => orb 0 x.1 x.2) (ob_mu s) fun u hu => by
      --> s : ℕ;  hs : s < 2;  u : Space → ℝ;  hu : Test u
      --> ⊢ (ob_mu s * ∫ (y : Space), u y ^ 2) + ∑ k ∈ (range 64).sigma fun l => range (so_cnt (64 * s + l)), ll u (Ro (so_mem (64 * s + k.fst) k.snd)) (orb 0 k.fst k.snd) ≤ form₁ (vone (21 * 32) (flat sfn) (flat scf)) u u
      have a := h.one_body hu hs (z := 0) (by norm_num)
      --> a : (ob_mu s * ∫ (y : Space), u y ^ 2) + ∑ e ∈ range EE, Xl u (lo_l s 0 (em e)) e ≤ form₁ V1 u u
      have b := h.one_body hu hs (z := 1) (by norm_num)
      --> b : (ob_mu s * ∫ (y : Space), u y ^ 2) + ∑ e ∈ range EE, Xl u (lo_l s 1 (em e)) e ≤ form₁ V1 u u
      have zero {l} (e) (z : l % 64 < 9 ∨ 23 < l % 64) : Xl u l e = 0 := sum_eq_zero fun i hi => by have := cnt_lt (mem_range.1 hi); /-> l e : ℕ;  z : l % 64 < 9 ∨ 23 < l % 64;  i : ℕ;  hi : i ∈ range (so_cnt l);  this : l < 128 ∧ 9 ≤ l % 64 ∧ l % 64 ≤ 23 ∧ i < pn 0 (am (l % 64))  ⊢ (pf u e) (Ro (so_mem l i)) * (pf u e) (orb 0 (l % 64) i) = 0 -/ omega
      obtain ⟨-, -, m8, m12, -⟩ := h.lab.1
      --> m8 : 8 ≤ ob_M;  m12 : ob_M ≤ 12
      have cut (z) : ∑ e ∈ range EE, Xl u (lo_l s z (em e)) e = ∑ e ∈ range 15, Xl u (lo_l s z (em e)) e :=
        (sum_subset (range_mono (by unfold EE; omega)) fun e he ne => zero e (by
          --> z e : ℕ;  he : e ∈ range EE;  ne : e ∉ range 15
          --> ⊢ lo_l s z (em e) % 64 < 9 ∨ 23 < lo_l s z (em e) % 64
          simp only [mem_range, EE] at he ne; unfold lo_l em; split_ifs <;> omega)).symm
      rw [cut] at a b
      --> a : (ob_mu s * ∫ (y : Space), u y ^ 2) + ∑ e ∈ range 15, Xl u (lo_l s 0 (em e)) e ≤ form₁ V1 u u
      --> b : (ob_mu s * ∫ (y : Space), u y ^ 2) + ∑ e ∈ range 15, Xl u (lo_l s 1 (em e)) e ≤ form₁ V1 u u
      have e : ∑ x ∈ (range 64).sigma fun l => range (so_cnt (64 * s + l)), ll u (Ro (so_mem (64 * s + x.1) x.2)) (orb 0 x.1 x.2) =
          ∑ l ∈ Ico 9 24, (Xl u (64 * s + l) (2 * am l) + Xl u (64 * s + l) (2 * am l - 1)) / 2 := by
        rw [sum_sigma, sum_subset (s₁ := Ico 9 24) (s₂ := range 64) (fun l => by simp; omega) fun l hl nl => by
          --> l : ℕ;  hl : l ∈ range 64;  nl : l ∉ Ico 9 24
          --> ⊢ (Xl u (64 * s + l) (2 * am l) + Xl u (64 * s + l) (2 * am l - 1)) / 2 = 0
          simp only [mem_range, mem_Ico] at hl nl; rw [zero _ (by omega), zero _ (by omega)]; /-> hl : l < 64;  nl : ¬(9 ≤ l ∧ l < 24)  ⊢ (0 + 0) / 2 = 0 -/ simp]
        --> ⊢ ∑ a ∈ range 64, ∑ s_1 ∈ range (so_cnt (64 * s + a)), ll u (Ro (so_mem (64 * s + ⟨a, s_1⟩.fst) ⟨a, s_1⟩.snd)) (orb 0 ⟨a, s_1⟩.fst ⟨a, s_1⟩.snd) = ∑ x ∈ range 64, (Xl u (64 * s + x) (2 * am x) + Xl u (64 * s + x) (2 * am x - 1)) / 2
        refine sum_congr rfl fun l hl => ?_
        --> l : ℕ;  hl : l ∈ range 64
        --> ⊢ ∑ s_1 ∈ range (so_cnt (64 * s + l)), ll u (Ro (so_mem (64 * s + ⟨l, s_1⟩.fst) ⟨l, s_1⟩.snd)) (orb 0 ⟨l, s_1⟩.fst ⟨l, s_1⟩.snd) = (Xl u (64 * s + l) (2 * am l) + Xl u (64 * s + l) (2 * am l - 1)) / 2
        have m : (64 * s + l) % 64 = l := by have := mem_range.1 hl; /-> this : l < 64 -/ omega
        simp only [Xl, ← sum_add_distrib, sum_div, m]
        --> ⊢ ∑ x ∈ range (so_cnt (64 * s + l)), ll u (Ro (so_mem (64 * s + l) x)) (orb 0 l x) = ∑ i ∈ range (so_cnt (64 * s + l)), ((pf u (2 * am l)) (Ro (so_mem (64 * s + l) i)) * (pf u (2 * am l)) (orb 0 l i) + (pf u (2 * am l - 1)) (Ro (so_mem (64 * s + l) i)) * (pf u (2 * am l - 1)) (orb 0 l i)) / 2
        refine sum_congr rfl fun i hi => ll_pf hu.rapid ?_ (ty_orb l i)
        --> i : ℕ;  hi : i ∈ range (so_cnt (64 * s + l))  ⊢ Ro (so_mem (64 * s + l) i) ∈ TyO l
        have := h.ty_Ro (so_mem (64 * s + l) i)
        --> this : Ro (so_mem (64 * s + l) i) ∈ TyO (so_lab (so_mem (64 * s + l) i) % 64)
        rwa [(h.mem_ok (mem_range.1 hi)).2.1, m] at this
      rw [e, sum_Ico_eq_sum_range, ← V1]
      --> ⊢ (ob_mu s * ∫ (y : Space), u y ^ 2) + ∑ k ∈ range (24 - 9), (Xl u (64 * s + (9 + k)) (2 * am (9 + k)) + Xl u (64 * s + (9 + k)) (2 * am (9 + k) - 1)) / 2 ≤ form₁ V1 u u
      simp [sum_range_succ, lo_l, em, am] at a b ⊢
      --> a : (ob_mu s * ∫ (y : Space), u y ^ 2) + (Xl u (64 * s + 16) 0 + Xl u (64 * s + 17) 1 + Xl u (64 * s + 17) 2 + Xl u (64 * s + 18) 3 + Xl u (64 * s + 18) 4 + Xl u (64 * s + 19) 5 + Xl u (64 * s + 19) 6 + Xl u (64 * s + 20) 7 + Xl u (64 * s + 20) 8 + Xl u (64 * s + 21) 9 + Xl u (64 * s + 21) 10 + Xl u (64 * s + 22) 11 + Xl u (64 * s + 22) 12 + Xl u (64 * s + 23) 13 + Xl u (64 * s + 23) 14) ≤ form₁ V1 u u
      --> b : (ob_mu s * ∫ (y : Space), u y ^ 2) + (Xl u (64 * s + 16) 0 + Xl u (64 * s + 15) 1 + Xl u (64 * s + 15) 2 + Xl u (64 * s + 14) 3 + Xl u (64 * s + 14) 4 + Xl u (64 * s + 13) 5 + Xl u (64 * s + 13) 6 + Xl u (64 * s + 12) 7 + Xl u (64 * s + 12) 8 + Xl u (64 * s + 11) 9 + Xl u (64 * s + 11) 10 + Xl u (64 * s + 10) 11 + Xl u (64 * s + 10) 12 + Xl u (64 * s + 9) 13 + Xl u (64 * s + 9) 14) ≤ form₁ V1 u u
      --> ⊢ (long)
      linarith
  --> O : ∀ {s : ℕ}, s < 2 → ↑(spinCount 16 11 s) * ob_mu s + ∑ k ∈ (range 64).sigma fun l => range (so_cnt (64 * s + l)), ⟪(a1 ψ s) (Ro (so_mem (64 * s + k.fst) k.snd)), (a1 ψ s) (orb 0 k.fst k.snd)⟫ ≤ One ψ s (vone (21 * 32) (flat sfn) (flat scf))
  have O0 := O (s := 0) (by norm_num)
  --> O0 : ↑(spinCount 16 11 0) * ob_mu 0 + ∑ k ∈ (range 64).sigma fun l => range (so_cnt (64 * 0 + l)), ⟪(a1 ψ 0) (Ro (so_mem (64 * 0 + k.fst) k.snd)), (a1 ψ 0) (orb 0 k.fst k.snd)⟫ ≤ One ψ 0 (vone (21 * 32) (flat sfn) (flat scf))
  have O1 := O (s := 1) (by norm_num)
  --> O1 : ↑(spinCount 16 11 1) * ob_mu 1 + ∑ k ∈ (range 64).sigma fun l => range (so_cnt (64 * 1 + l)), ⟪(a1 ψ 1) (Ro (so_mem (64 * 1 + k.fst) k.snd)), (a1 ψ 1) (orb 0 k.fst k.snd)⟫ ≤ One ψ 1 (vone (21 * 32) (flat sfn) (flat scf))
  have e : (h.car g).L1 so_n sq_B - ∑ b ∈ range so_A, ⟪a1 ψ (so_lab b / 64) (Fo b), a1 ψ (so_lab b / 64) (phi0 b)⟫ =
      ∑ s ∈ range 2, ∑ x ∈ (range 64).sigma fun l => range (so_cnt (64 * s + l)), ⟪a1 ψ s (Ro (so_mem (64 * s + x.1) x.2)), a1 ψ s (orb 0 x.1 x.2)⟫ := by
    trans ∑ p ∈ range so_n, ⟪a1 ψ (so_lab p / 64) (Ro p), a1 ψ (so_lab p / 64) (phi0 p)⟫
    --> ⊢ … = ∑ p ∈ range so_n, ⟪(a1 ψ (so_lab p / 64)) (Ro p), (a1 ψ (so_lab p / 64)) (phi0 p)⟫
    · rw [← sum_pad h.leA, CAR.L1, ← sum_sub_distrib]
      --> ⊢ ∑ x ∈ range so_n, (∑ q ∈ range so_n, sq_B x q * (⋯.car g).γ x q - if x < so_A then ⟪(a1 ψ (so_lab x / 64)) (Fo x), (a1 ψ (so_lab x / 64)) (phi0 x)⟫ else 0) = …
      refine sum_congr rfl fun p hp => ?_
      --> p : ℕ;  hp : p ∈ range so_n
      --> ⊢ (∑ q ∈ range so_n, sq_B p q * (⋯.car g).γ p q - if p < so_A then ⟪(a1 ψ (so_lab p / 64)) (Fo p), (a1 ψ (so_lab p / 64)) (phi0 p)⟫ else 0) = …
      rw [Ro, map_sub, inner_sub_left, h.sum_lab (so_lab p) _ fun q _ z => by rw [h.sqB_lab z.symm, zero_mul], map_sum, sum_inner]
      --> ⊢ (∑ k ∈ range (so_cnt (so_lab p)), sq_B p (so_mem (so_lab p) k) * (⋯.car g).γ p (so_mem (so_lab p) k) - …) = ∑ i ∈ range (so_cnt (so_lab p)), ⟪(a1 ψ (so_lab p / 64)) (sq_B p (so_mem (so_lab p) i) • orb 0 (so_lab p % 64) i), (a1 ψ (so_lab p / 64)) (phi0 p)⟫ - ⟪(a1 ψ (so_lab p / 64)) (if p < so_A then Fo p else 0), (a1 ψ (so_lab p / 64)) (phi0 p)⟫
      refine congrArg₂ _ (sum_congr rfl fun k hk => ?_) (by split_ifs <;> simp)
      --> k : ℕ;  hk : k ∈ range (so_cnt (so_lab p))
      --> ⊢ … = ⟪(a1 ψ (so_lab p / 64)) (sq_B p (so_mem (so_lab p) k) • orb 0 (so_lab p % 64) k), (a1 ψ (so_lab p / 64)) (phi0 p)⟫
      obtain ⟨m1, m2, m3⟩ := h.mem_ok (mem_range.1 hk)
      --> m1 : so_mem (so_lab p) k < so_n;  m2 : so_lab (so_mem (so_lab p) k) = so_lab p
      --> m3 : so_pos (so_mem (so_lab p) k) = k
      rw [map_smul, real_inner_smul_left, CAR.γ_comm, CAR.γ, h.car_a g m1, h.car_a g (mem_range.1 hp), phi0, m2, m3]; /-> ⊢ sq_B p (so_mem (so_lab p) k) * ⟪((an (so_lab p / 64)) (orb 0 (so_lab p % 64) k)) (⋯.car g).Ψ, ((an (so_lab p / 64)) (phi0 p)) (⋯.car g).Ψ⟫ = sq_B p (so_mem (so_lab p) k) * ⟪(a1 ψ (so_lab p / 64)) (orb 0 (so_lab p % 64) k), (a1 ψ (so_lab p / 64)) (phi0 p)⟫ -/ rfl
    --> ⊢ ∑ p ∈ range so_n, ⟪(a1 ψ (so_lab p / 64)) (Ro p), (a1 ψ (so_lab p / 64)) (phi0 p)⟫ = …
    · rw [h.sum_all]
      --> ⊢ ∑ l ∈ range 128, ∑ k ∈ range (so_cnt l), ⟪(a1 ψ (so_lab (so_mem l k) / 64)) (Ro (so_mem l k)), (a1 ψ (so_lab (so_mem l k) / 64)) (phi0 (so_mem l k))⟫ = …
      simp only [sum_sigma]
      --> ⊢ … = ∑ x ∈ range 2, ∑ x_1 ∈ range 64, ∑ x_2 ∈ range (so_cnt (64 * x + x_1)), ⟪(a1 ψ x) (Ro (so_mem (64 * x + x_1) x_2)), (a1 ψ x) (orb 0 x_1 x_2)⟫
      rw [← sum_range_div_mod]
      --> ⊢ … = ∑ p ∈ range (2 * 64), ∑ x ∈ range (so_cnt (64 * (p / 64) + p % 64)), ⟪(a1 ψ (p / 64)) (Ro (so_mem (64 * (p / 64) + p % 64) x)), (a1 ψ (p / 64)) (orb 0 (p % 64) x)⟫
      refine sum_congr rfl fun l _ => ?_
      --> l : ℕ;  x✝ : l ∈ range (2 * 64)
      --> ⊢ … = ∑ x ∈ range (so_cnt (64 * (l / 64) + l % 64)), ⟪(a1 ψ (l / 64)) (Ro (so_mem (64 * (l / 64) + l % 64) x)), (a1 ψ (l / 64)) (orb 0 (l % 64) x)⟫
      rw [Nat.div_add_mod]
      --> ⊢ … = ∑ x ∈ range (so_cnt l), ⟪(a1 ψ (l / 64)) (Ro (so_mem l x)), (a1 ψ (l / 64)) (orb 0 (l % 64) x)⟫
      exact sum_congr rfl fun k hk => by simp only [phi0, h.mem_ok (mem_range.1 hk)]
  rw [sum_range_succ _ 1, sum_range_one] at e
  --> e : … = ∑ x ∈ (range 64).sigma fun l => range (so_cnt (64 * 0 + l)), ⟪(a1 ψ 0) (Ro (so_mem (64 * 0 + x.fst) x.snd)), (a1 ψ 0) (orb 0 x.fst x.snd)⟫ + ∑ x ∈ (range 64).sigma fun l => range (so_cnt (64 * 1 + l)), ⟪(a1 ψ 1) (Ro (so_mem (64 * 1 + x.fst) x.snd)), (a1 ψ 1) (orb 0 x.fst x.snd)⟫
  rw [show spinCount 16 11 0 = 11 from rfl, ← V1] at O0
  --> O0 : ↑11 * ob_mu 0 + … ≤ One ψ 0 V1
  rw [show spinCount 16 11 1 = 5 from rfl, ← V1] at O1
  --> O1 : ↑5 * ob_mu 1 + … ≤ One ψ 1 V1
  simp only [Nat.cast_ofNat] at O0 O1
  --> O0 : 11 * ob_mu 0 + … ≤ One ψ 0 V1;  O1 : 5 * ob_mu 1 + … ≤ One ψ 1 V1
  rw [lo_E]; /-> ⊢ sq_E + 11 * ob_mu 0 + 5 * ob_mu 1 ≤ (molecule 16 11 nuclei).energy ψ -/ linarith

theorem claim : lo_E ≤ quantity :=
  (regular_molecule 16 11 nuclei).le_groundEnergy_iff_states.2 fun _ s => h.energy ⟨⟨s.1, s.2.1⟩, s.2.2.1, s.2.2.2⟩

end LowOk
end AX
end
end

-- Module Main
def Main.Facts : Prop :=
  ((-(107.407899 : ℝ)) ≤ Numerics.«lo_E») ∧
  (Numerics.«up_E» < (-(107.013546 : ℝ))) ∧
  True
theorem Facts.Pt (h : _root_.Facts) : Pt.Facts :=
  ⟨h.1, h.2.1, h.2.2.1, h.2.2.2.1, h.2.2.2.2.1, h.2.2.2.2.2.1, h.2.2.2.2.2.2.1, trivial⟩
theorem Facts.Fam (h : _root_.Facts) : Fam.Facts := …  -- left out, as it's much like another proof
theorem Facts.Bas (h : _root_.Facts) : Bas.Facts :=
  ⟨h.2.2.2.2.2.2.2.2.2.2.2.2.1, h.2.2.2.2.2.2.2.2.2.2.2.2.2.1, h.2.2.2.2.2.2.2.2.2.2.2.2.2.2.1, trivial⟩
theorem Facts.FourB (h : _root_.Facts) : FourB.Facts :=
  ⟨h.2.2.2.2.2.2.2.2.2.2.2.2.2.2.2.1, h.2.2.2.2.2.2.2.2.2.2.2.2.2.2.2.2.1, trivial⟩
theorem Facts.Upper (h : _root_.Facts) : Upper.Facts :=
  ⟨h.2.2.2.2.2.2.2.2.2.2.2.2.2.2.2.2.2.1, h.2.2.2.2.2.2.2.2.2.2.2.2.2.2.2.2.2.2.1, h.2.2.2.2.2.2.2.2.2.2.2.2.2.2.2.2.2.2.2.1, h.2.2.2.2.2.2.2.2.2.2.2.2.2.2.2.2.2.2.2.2.1, h.2.2.2.2.2.2.2.2.2.2.2.2.2.2.2.2.2.2.2.2.2.1, h.2.2.2.2.2.2.2.2.2.2.2.2.2.2.2.2.2.2.2.2.2.2.1, trivial⟩
theorem Facts.Lab (h : _root_.Facts) : Lab.Facts :=
  ⟨h.2.2.2.2.2.2.2.2.2.2.2.2.2.2.2.2.2.2.2.2.2.2.2.1, h.2.2.2.2.2.2.2.2.2.2.2.2.2.2.2.2.2.2.2.2.2.2.2.2.1, h.2.2.2.2.2.2.2.2.2.2.2.2.2.2.2.2.2.2.2.2.2.2.2.2.2.1, trivial⟩
theorem Facts.FourA (h : _root_.Facts) : FourA.Facts :=
  ⟨h.2.2.2.2.2.2.2.2.2.2.2.2.2.2.2.2.2.2.2.2.2.2.2.2.2.2.1, h.2.2.2.2.2.2.2.2.2.2.2.2.2.2.2.2.2.2.2.2.2.2.2.2.2.2.2.1, trivial⟩
theorem Facts.Baz (h : _root_.Facts) : Baz.Facts := …  -- left out, as it's much like another proof
theorem Facts.Fold (h : _root_.Facts) : Fold.Facts :=
  ⟨h.2.2.2.2.2.2.2.2.2.2.2.2.2.2.2.2.2.2.2.2.2.2.2.2.2.2.2.2.2.2.2.2.2.2.2.2.1, h.2.2.2.2.2.2.2.2.2.2.2.2.2.2.2.2.2.2.2.2.2.2.2.2.2.2.2.2.2.2.2.2.2.2.2.2.2.1, trivial⟩
theorem Facts.Sos (h : _root_.Facts) : Sos.Facts := …  -- left out, as it's much like another proof
theorem Facts.Bx (h : _root_.Facts) : Bx.Facts :=
  ⟨h.2.2.2.2.2.2.2.2.2.2.2.2.2.2.2.2.2.2.2.2.2.2.2.2.2.2.2.2.2.2.2.2.2.2.2.2.2.2.2.2.2.2.2.1, h.2.2.2.2.2.2.2.2.2.2.2.2.2.2.2.2.2.2.2.2.2.2.2.2.2.2.2.2.2.2.2.2.2.2.2.2.2.2.2.2.2.2.2.2.1, h.2.2.2.2.2.2.2.2.2.2.2.2.2.2.2.2.2.2.2.2.2.2.2.2.2.2.2.2.2.2.2.2.2.2.2.2.2.2.2.2.2.2.2.2.2.1, h.2.2.2.2.2.2.2.2.2.2.2.2.2.2.2.2.2.2.2.2.2.2.2.2.2.2.2.2.2.2.2.2.2.2.2.2.2.2.2.2.2.2.2.2.2.2.1, h.2.2.2.2.2.2.2.2.2.2.2.2.2.2.2.2.2.2.2.2.2.2.2.2.2.2.2.2.2.2.2.2.2.2.2.2.2.2.2.2.2.2.2.2.2.2.2.1, h.2.2.2.2.2.2.2.2.2.2.2.2.2.2.2.2.2.2.2.2.2.2.2.2.2.2.2.2.2.2.2.2.2.2.2.2.2.2.2.2.2.2.2.2.2.2.2.2.1, h.2.2.2.2.2.2.2.2.2.2.2.2.2.2.2.2.2.2.2.2.2.2.2.2.2.2.2.2.2.2.2.2.2.2.2.2.2.2.2.2.2.2.2.2.2.2.2.2.2.1, h.2.2.2.2.2.2.2.2.2.2.2.2.2.2.2.2.2.2.2.2.2.2.2.2.2.2.2.2.2.2.2.2.2.2.2.2.2.2.2.2.2.2.2.2.2.2.2.2.2.2.1, h.2.2.2.2.2.2.2.2.2.2.2.2.2.2.2.2.2.2.2.2.2.2.2.2.2.2.2.2.2.2.2.2.2.2.2.2.2.2.2.2.2.2.2.2.2.2.2.2.2.2.2.1, trivial⟩
theorem Facts.Low (h : _root_.Facts) : Low.Facts :=
  ⟨h.2.2.2.2.2.2.2.2.2.2.2.2.2.2.2.2.2.2.2.2.2.2.2.2.2.2.2.2.2.2.2.2.2.2.2.2.2.2.2.2.2.2.2.2.2.2.2.2.2.2.2.2.1, h.2.2.2.2.2.2.2.2.2.2.2.2.2.2.2.2.2.2.2.2.2.2.2.2.2.2.2.2.2.2.2.2.2.2.2.2.2.2.2.2.2.2.2.2.2.2.2.2.2.2.2.2.2.1, h.2.2.2.2.2.2.2.2.2.2.2.2.2.2.2.2.2.2.2.2.2.2.2.2.2.2.2.2.2.2.2.2.2.2.2.2.2.2.2.2.2.2.2.2.2.2.2.2.2.2.2.2.2.2.1, h.2.2.2.2.2.2.2.2.2.2.2.2.2.2.2.2.2.2.2.2.2.2.2.2.2.2.2.2.2.2.2.2.2.2.2.2.2.2.2.2.2.2.2.2.2.2.2.2.2.2.2.2.2.2.2.1, trivial⟩
theorem Facts.Main (h : _root_.Facts) : Main.Facts :=
  ⟨h.2.2.2.2.2.2.2.2.2.2.2.2.2.2.2.2.2.2.2.2.2.2.2.2.2.2.2.2.2.2.2.2.2.2.2.2.2.2.2.2.2.2.2.2.2.2.2.2.2.2.2.2.2.2.2.2.1, h.2.2.2.2.2.2.2.2.2.2.2.2.2.2.2.2.2.2.2.2.2.2.2.2.2.2.2.2.2.2.2.2.2.2.2.2.2.2.2.2.2.2.2.2.2.2.2.2.2.2.2.2.2.2.2.2.2.1, trivial⟩
section
theorem main : Facts → Claim (-107.407899) ∧ ¬Claim (-107.013546) := fun h =>
  ⟨le_trans h.Main.1 (AX.LowOk.claim ⟨⟨⟨⟨⟨h.Bas, h.Lab⟩, h.FourA, h.Baz⟩, h.Fold⟩, h.Pt, h.Sos⟩, h.Fam, h.Bx, h.Low⟩),
    not_le.2 (lt_of_le_of_lt (AX.UpOk.claim ⟨h.Pt, h.Bas, h.FourB, h.Upper⟩) h.Main.2.1)⟩
end
```
